# C₂H⁵⁺: total scattering: bounds proved in Lean

## Problem

I want rigorous lower and upper bounds on the total X-ray scattering intensity, averaged over orientations, in the ground state of C₂H⁵⁺ in a linear arrangement. That is the mean of Σ sin(q rᵢⱼ)/(q rᵢⱼ) over all i and j, where each term with i = j counts as 1 and q = 4.2 bohr⁻¹. The Hamiltonian is the nonrelativistic Coulomb one, with fixed point nuclei, whose positions the Lean file below gives in bohr. If the lowest level is degenerate, I want the least value over its real wave functions.

## Result

The exact value is between 9.3745 and 11.3371. The bounds differ by 17% of the upper one.

## The claim in Lean 4

```lean
import Mathlib

open MeasureTheory

abbrev Space := EuclideanSpace ℝ (Fin 3)

/-- `N` quantum particles: their masses, their potential energy, and a condition on their wave function. -/
structure Particles (N : ℕ) where
  mass : Fin N → ℝ
  potential : (Fin N → Space) → ℝ
  Allowed : ((Fin N → Space) → ℝ) → Prop

def Particles.IsState {N : ℕ} (S : Particles N) (ψ : (Fin N → Space) → ℝ) : Prop :=
  ContDiff ℝ (⊤ : ℕ∞) ψ ∧ HasCompactSupport ψ ∧ S.Allowed ψ ∧ ∫ x, ψ x ^ 2 = 1

noncomputable def kinetic {N : ℕ} (mass : Fin N → ℝ) (ψ : (Fin N → Space) → ℝ)
    (x : Fin N → Space) : ℝ :=
  ∑ i, ∑ k, fderiv ℝ ψ x (Pi.single i (EuclideanSpace.single k 1)) ^ 2 / (2 * mass i)

noncomputable def Particles.energy {N : ℕ} (S : Particles N) (ψ : (Fin N → Space) → ℝ) : ℝ :=
  ∫ x, (kinetic S.mass ψ x + S.potential x * ψ x ^ 2)

noncomputable def Particles.groundEnergy {N : ℕ} (S : Particles N) : ℝ :=
  sInf (S.energy '' {ψ | S.IsState ψ})

/-- The Pauli principle for electrons, of which the first `up` have spin up and the rest spin down. -/
def Pauli {N : ℕ} (up : ℕ) (ψ : (Fin N → Space) → ℝ) : Prop :=
  ∀ i j : Fin N, i ≠ j → (i.val < up ↔ j.val < up) → ∀ x, ψ (x ∘ Equiv.swap i j) = -ψ x

/-- The Coulomb energy of electrons at `x`, among nuclei given as (charge, position). -/
noncomputable def coulomb {N : ℕ} (nuclei : List (ℝ × Space)) (x : Fin N → Space) : ℝ :=
  ∑ i, ((∑ j ∈ Finset.Iio i, 1 / ‖x i - x j‖) - (nuclei.map fun n => n.1 / ‖x i - n.2‖).sum)

/-- The Coulomb repulsion of the nuclei, with each pair counted once. -/
noncomputable def nuclearRepulsion : List (ℝ × Space) → ℝ
  | [] => 0
  | n :: rest => (rest.map fun m => n.1 * m.1 / ‖n.2 - m.2‖).sum + nuclearRepulsion rest

/-- `N` electrons, `up` of them with spin up, among fixed nuclei. -/
noncomputable def molecule (N up : ℕ) (nuclei : List (ℝ × Space)) : Particles N where
  mass _ := 1
  potential x := coulomb nuclei x + nuclearRepulsion nuclei
  Allowed := Pauli up

/-- The same particles, with a further condition on their wave function. -/
def Particles.restrict {N : ℕ} (S : Particles N) (P : ((Fin N → Space) → ℝ) → Prop) : Particles N :=
  { S with Allowed := fun ψ => S.Allowed ψ ∧ P ψ }

/-- The same particles, with `V` added to their potential energy. -/
def Particles.perturb {N : ℕ} (S : Particles N) (V : (Fin N → Space) → ℝ) : Particles N :=
  { S with potential := fun x => S.potential x + V x }

/-- The energy levels, by the min-max principle. They are counted from 0, with multiplicity. -/
noncomputable def Particles.level {N : ℕ} (S : Particles N) (k : ℕ) : ℝ :=
  sInf {E | ∃ ψ : Fin (k + 1) → (Fin N → Space) → ℝ, ∀ c : Fin (k + 1) → ℝ, ∑ a, c a ^ 2 = 1 →
    S.IsState (∑ a, c a • ψ a) ∧ S.energy (∑ a, c a • ψ a) ≤ E}

noncomputable def mean {N : ℕ} (f ψ : (Fin N → Space) → ℝ) : ℝ :=
  ∫ x, f x * ψ x ^ 2

/-- The value of `A` in the ground state, or its least value if there are several: the lower limit of
`A ψ` as the energy of `ψ` tends to the lowest. -/
noncomputable def Particles.groundValue {N : ℕ} (S : Particles N) (A : ((Fin N → Space) → ℝ) → ℝ) : ℝ :=
  sSup {a | ∃ ε > 0, ∀ ψ, S.IsState ψ → S.energy ψ ≤ S.groundEnergy + ε → a ≤ A ψ}

noncomputable def nuclei : List (ℝ × Space) :=
  [(6, !₂[0, 0, -1.286]), (6, !₂[0, 0, 1.889]), (1, !₂[0, 0, -3.621])]

noncomputable def quantity : ℝ :=
  (molecule 8 4 nuclei).groundValue (mean fun x => ∑ i, ∑ j, Real.sinc (4.2 * ‖x i - x j‖))

def Claim (bound : ℝ) : Prop :=
  bound ≤ quantity
```

## Numerical facts

These assertions were checked in ball arithmetic. The proof assumes them, as the proposition `Facts` about exact real numbers, with their definitions in the namespace `Numerics`. A body of `...` stands for an array in the certificate.

```python
def u_nk() -> Nat: ...
def u_us(i0: Nat) -> Real: ...
def u_um(i0: Nat) -> Real: ...
def u_up(i0: Nat) -> Real: ...
@table(u_nk())
def u_ug(k: Nat) -> Real:
    return u_us(k)**2
def u_Um(r: Real) -> Real:
    return sum(u_um(k)*exp(-u_ug(k)*r) for k in range(u_nk()))
def u_Up(r: Real) -> Real:
    return sum(u_up(k)*exp(-u_ug(k)*r) for k in range(u_nk()))
def u_grid(i: Nat) -> Real:
    return 0.0000004*exp(0.0000065*i)
assert 0<u_nk() and u_ug(0)==0
assert all(0<=u_um(k) and 0<=u_up(k) and u_up(k)<=1.00004*u_um(k)+(0.00401 if k==0 else 0) and (u_um(k)==0 or 0<u_ug(k)) for k in range(u_nk()))
assert u_Um(0)*u_grid(0)<=1
assert 1<=u_up(0)*u_grid(3340000)
assert sum((0 if u_um(k)==0 else u_um(k)/u_ug(k)) for k in range(u_nk()))<=u_grid(3340000)
@table(104375)
def u_gu(j: Nat) -> Real:
    return u_grid(32*j)**2
@table(104375,3)
def u_Mm(j: Nat, n: Nat) -> Real:
    return sum(u_um(k)*exp(-u_ug(k)*u_gu(j))*u_ug(k)**n for k in range(u_nk()))
@table(104375,2)
def u_Mp(j: Nat, n: Nat) -> Real:
    return sum(u_up(k)*exp(-u_ug(k)*u_gu(j))*u_ug(k)**n for k in range(u_nk()))
def u_tm(j: Nat, d: Real) -> Real:
    return u_Mm(j,0)-d*u_Mm(j,1)+d**2*u_Mm(j,2)
assert all(u_tm(i//32,u_grid(i)**2-u_gu(i//32))*u_grid(i+1)<=1 and 1/u_grid(i)<=u_Mp(i//32,0)-(u_grid(i+1)**2-u_gu(i//32))*u_Mp(i//32,1)+0.0000005/u_grid(i+1)**2 for i in range(3340000))
def u_zn(a: Nat) -> Real:
    return -1.286 if a==0 else 1.889 if a==1 else -3.621
def u_ch(a: Nat) -> Real:
    return 6 if a<2 else 1
@table(8)
def u_cm(m: Nat) -> Real:
    return pi*factorial(m)*sqrt(pi)
def u_ov(m: Nat, a: Real, x: Real, r: Real, b: Real, y: Real, s: Real) -> Real:
    p=a+b
    return u_cm(m)*exp(-(a*b/p*(x-y)**2))/(sqrt(p)*(r+s)**(m+1))
def u_l1(m: Nat, a: Real, x: Real, r: Real, b: Real, y: Real, s: Real) -> Real:
    return 4*r*(real(m)+1)*(r/(r+s)-1)+4*a**2*((b*(y-x)/(a+b))**2+1/(2*(a+b)))-2*a
def u_l2(m: Nat, a: Real, x: Real, r: Real, b: Real, y: Real, s: Real) -> Real:
    return u_l1(m,a,x,r,b,y,s)*u_l1(m,b,y,s,a,x,r)+16*(r*s/(r+s))**2*(real(m)+1)+8*(a*b/(a+b))**2*(1-4*a*b*(x-y)**2/(a+b))
def b_nm() -> Nat: ...
def b_n(i0: Nat) -> Nat: ...
def b_nsm(i0: Nat) -> Nat: ...
def b_M(i0: Nat) -> Nat: ...
def b_nc(i0: Nat) -> Nat: ...
def b_iz(i0: Nat, i1: Nat) -> Nat: ...
def b_ir(i0: Nat, i1: Nat) -> Nat: ...
def b_nz() -> Nat: ...
def b_nr() -> Nat: ...
def b_NM() -> Nat: ...
def b_lab(i0: Nat) -> Nat: ...
def b_idx(i0: Nat) -> Nat: ...
def b_lza(i0: Nat) -> Real: ...
def b_zz(i0: Nat) -> Real: ...
def b_lrp(i0: Nat) -> Real: ...
def b_Ca(i0: Nat, i1: Nat, i2: Nat) -> Real: ...
@table(b_nz())
def b_za(i: Nat) -> Real:
    return exp(b_lza(i))
@table(b_nr())
def b_rp(i: Nat) -> Real:
    return exp(b_lrp(i))
def b_am(u: Nat) -> Nat:
    return (u-5)+(5-u)
def b_pA(m: Nat, s: Nat) -> Real:
    return b_za(b_iz(m,s))
def b_pZ(m: Nat, s: Nat) -> Real:
    return b_zz(b_iz(m,s))
def b_pR(m: Nat, s: Nat) -> Real:
    return b_rp(b_ir(m,s))
@table(6,b_nm(),b_nm())
def b_S(m: Nat, s: Nat, t: Nat) -> Real:
    return u_ov(m,b_pA(m,s),b_pZ(m,s),b_pR(m,s),b_pA(m,t),b_pZ(m,t),b_pR(m,t))
@table(6,b_nm(),b_nm())
def b_Sa(m: Nat, s: Nat, j: Nat) -> Real:
    return sum(b_Ca(m,j,t)*b_S(m,s,t) for t in range(b_n(m)))
@table(6,b_nm(),b_nm())
def b_Sb(m: Nat, i: Nat, j: Nat) -> Real:
    return sum(b_Ca(m,i,s)*b_Sa(m,s,j) for s in range(b_n(m)))
@table(6,b_nm(),b_nm())
def b_gs(m: Nat, i: Nat, s: Nat) -> Real:
    @table(i)
    def pj(b: Nat) -> Real:
        return sum(b_gs(m,b,t)*b_Sb(m,t,i) for t in range(b_nc(m))) if b<i else 0
    @table(b_nm())
    def w(t: Nat) -> Real:
        return real(1 if t==i else 0)-sum(pj(b)*b_gs(m,b,t) for b in range(i)) if i<b_nc(m) and s<b_nc(m) else 0
    return w(s)/sqrt(sum(w(a)*sum(w(t)*b_Sb(m,a,t) for t in range(b_nc(m))) for a in range(b_nc(m)))) if i<b_nc(m) and s<b_nc(m) else 0
@table(6,b_nm(),b_nm())
def b_C(m: Nat, i: Nat, s: Nat) -> Real:
    return sum(b_gs(m,i,j)*b_Ca(m,j,s) for j in range(b_nc(m)))
assert all(0<b_gs(m,i,i) for m in range(6) for i in range(b_nc(m)))
assert all(b_nsm(m)<=b_n(m) and b_M(m)<=b_nc(m) for m in range(6))
assert all(s<b_nsm(m) or b_C(m,i,s)==0 for m in range(6) for i in range(b_M(m)) for s in range(b_n(m)))
assert all(2<=b_lab(a) and b_lab(a)<=8 and b_idx(a)<b_M(b_am(b_lab(a))) for a in range(b_NM()))
assert all(a==b or b_lab(a)!=b_lab(b) or b_idx(a)!=b_idx(b) for a in range(b_NM()) for b in range(b_NM()))
def b_di(i0: Nat, i1: Nat, i2: Nat, i3: Nat) -> Nat: ...
def b_dT(i0: Nat) -> Nat: ...
def b_dZ(i0: Nat) -> Nat: ...
def b_tD(i0: Nat) -> Nat: ...
def b_tk(i0: Nat) -> Nat: ...
def b_ta(i0: Nat) -> Nat: ...
def b_tb(i0: Nat) -> Nat: ...
def b_ea(i0: Nat) -> Nat: ...
def b_eb(i0: Nat) -> Nat: ...
def b_nT() -> Nat: ...
def b_nE() -> Nat: ...
def b_wT() -> Nat: ...
def b_tlo(i0: Nat) -> Nat: ...
@table(b_nT())
def b_tp(t: Nat) -> Real:
    return b_rp(b_ta(t))+b_rp(b_tb(t))
@table(b_nE())
def b_ep(e: Nat) -> Real:
    return b_za(b_ea(e))+b_za(b_eb(e))
@table(b_nE())
def b_eP(e: Nat) -> Real:
    return (b_za(b_ea(e))*b_zz(b_ea(e))+b_za(b_eb(e))*b_zz(b_eb(e)))/b_ep(e)
@table(b_nE())
def b_eK(e: Nat) -> Real:
    return exp(-(b_za(b_ea(e))*b_za(b_eb(e))/b_ep(e)*(b_zz(b_ea(e))-b_zz(b_eb(e)))**2))
assert all(b_tD(b_dT(b_di(u,s,v,t)))==(u-v)+(v-u) and 2*b_tk(b_dT(b_di(u,s,v,t)))+b_tD(b_dT(b_di(u,s,v,t)))==b_am(u)+b_am(v) and (b_ta(b_dT(b_di(u,s,v,t)))==b_ir(b_am(u),s) and b_tb(b_dT(b_di(u,s,v,t)))==b_ir(b_am(v),t) or b_tb(b_dT(b_di(u,s,v,t)))==b_ir(b_am(u),s) and b_ta(b_dT(b_di(u,s,v,t)))==b_ir(b_am(v),t)) and (b_ea(b_dZ(b_di(u,s,v,t)))==b_iz(b_am(u),s) and b_eb(b_dZ(b_di(u,s,v,t)))==b_iz(b_am(v),t) or b_eb(b_dZ(b_di(u,s,v,t)))==b_iz(b_am(u),s) and b_ea(b_dZ(b_di(u,s,v,t)))==b_iz(b_am(v),t)) for u in range(11) for v in range(11) for s in range(b_n(b_am(u))) for t in range(b_n(b_am(v))))
def h_ne(i0: Nat) -> Nat: ...
def h_Ek(i0: Nat, i1: Nat, i2: Nat) -> Real: ...
def h_Bz(i0: Nat, i1: Nat, i2: Nat) -> Real: ...
def o5_mm() -> Nat: ...
def o5_na() -> Nat: ...
def o5_ng() -> Nat: ...
def o5_la(i0: Nat) -> Real: ...
def o5_lz(i0: Nat) -> Real: ...
def o5_lr(i0: Nat) -> Real: ...
def o5_G(i0: Nat, i1: Nat, i2: Nat) -> Real: ...
def o5_X(i0: Nat, i1: Nat) -> Real: ...
def o5_Y(i0: Nat, i1: Nat) -> Real: ...
o5_nf=3*o5_ng()+b_n(o5_mm())
def o5_cnt(o: Nat) -> Nat:
    return b_n(o5_mm()) if o==5 else o5_na()
def o5_aA(o: Nat, s: Nat) -> Real:
    return b_pA(o5_mm(),s) if o==5 else exp(o5_la(s))
def o5_aZ(o: Nat, s: Nat) -> Real:
    return b_pZ(o5_mm(),s) if o==5 else o5_lz(s)
def o5_aR(o: Nat, s: Nat) -> Real:
    return b_pR(o5_mm(),s) if o==5 else exp(o5_lr(s))
def o5_kn(o: Nat) -> Nat:
    return u_nk() if o<3 else 1
def o5_kg(o: Nat, k: Nat) -> Real:
    return u_ug(k) if o<3 else 0
@table(6,o5_na(),u_nk())
def o5_bA(o: Nat, s: Nat, k: Nat) -> Real:
    return (o5_aA(o,s)+o5_kg(o,k)) if s<o5_cnt(o) else 0
@table(6,o5_na(),u_nk())
def o5_bR(o: Nat, s: Nat, k: Nat) -> Real:
    return (o5_aR(o,s)+o5_kg(o,k)) if s<o5_cnt(o) else 0
@table(6,o5_na(),u_nk())
def o5_bZ(o: Nat, s: Nat, k: Nat) -> Real:
    return ((o5_aA(o,s)*o5_aZ(o,s)+o5_kg(o,k)*u_zn(o))/(o5_aA(o,s)+o5_kg(o,k))) if s<o5_cnt(o) else 0
@table(6,o5_na(),u_nk())
def o5_bK(o: Nat, s: Nat, k: Nat) -> Real:
    return ((u_up(k) if o<3 else 1)*exp(-(o5_aA(o,s)*o5_kg(o,k)/(o5_aA(o,s)+o5_kg(o,k))*(o5_aZ(o,s)-u_zn(o))**2))) if s<o5_cnt(o) else 0
def o5_tm(o: Nat, s: Nat, k: Nat, q: Nat, t: Nat, l: Nat) -> Real:
    v=o5_bK(o,s,k)*o5_bK(q,t,l)*u_ov(o5_mm(),o5_bA(o,s,k),o5_bZ(o,s,k),o5_bR(o,s,k),o5_bA(q,t,l),o5_bZ(q,t,l),o5_bR(q,t,l))
    return (v*u_l2(o5_mm(),o5_bA(o,s,k),o5_bZ(o,s,k),o5_bR(o,s,k),o5_bA(q,t,l),o5_bZ(q,t,l),o5_bR(q,t,l)) if q==3 else v*u_l1(o5_mm(),o5_bA(o,s,k),o5_bZ(o,s,k),o5_bR(o,s,k),o5_bA(q,t,l),o5_bZ(q,t,l),o5_bR(q,t,l))) if o==3 else v*u_l1(o5_mm(),o5_bA(q,t,l),o5_bZ(q,t,l),o5_bR(q,t,l),o5_bA(o,s,k),o5_bZ(o,s,k),o5_bR(o,s,k)) if q==3 else v
def o5_Gx(o: Nat, q: Nat, s: Nat, t: Nat) -> Real:
    @table(u_nk(),u_nk())
    def fa(k: Nat, l: Nat) -> Real:
        return u_cm(o5_mm())/(sqrt(o5_bA(o,s,k)+o5_bA(q,t,l))*(o5_bR(o,s,k)+o5_bR(q,t,l))**(o5_mm()+1)) if l<=k else 0
    @table(u_nk())
    def fb(k: Nat) -> Real:
        return -1/o5_bA(o,s,k)
    @table(u_nk())
    def fc(k: Nat) -> Real:
        return -1/o5_bA(q,t,k)
    def fd(k: Nat, l: Nat) -> Real:
        d=o5_bZ(o,s,k)-o5_bZ(q,t,l)
        return o5_bK(q,t,l)*fa(max(k,l),min(k,l))*exp(d*d/(fb(k)+fc(l)))
    return sum(o5_bK(o,s,k)*(fd(k,k)+2*sum(fd(k,l) for l in range(k)) if o==q else sum(fd(k,l) for l in range(o5_kn(q)))) for k in range(o5_kn(o)))
@table(6,6,o5_na(),o5_na())
def o5_Ga(o: Nat, q: Nat, s: Nat, t: Nat) -> Real:
    return (o5_Gx(o,q,s,t) if o<3 else sum(o5_tm(o,s,k,q,t,k)+2*sum(o5_tm(o,s,k,q,t,l) for l in range(k)) for k in range(o5_kn(o))) if o==q and o<3 else sum(o5_tm(o,s,k,q,t,l) for k in range(o5_kn(o)) for l in range(o5_kn(q)))) if s<o5_cnt(o) and t<o5_cnt(q) and q<=o and (3<=o or t<=s) else 0
def o5_Gb(o: Nat, q: Nat, s: Nat, t: Nat) -> Real:
    return o5_Ga(o,q,s,t) if 3<=o or t<=s else o5_Ga(o,q,t,s)
def o5_Gc(o: Nat, s: Nat, q: Nat, t: Nat) -> Real:
    return o5_Gb(o,q,s,t) if q<=o else o5_Gb(q,o,t,s)
def o5_qa(a: Nat, o: Nat) -> Real:
    return -13 if o==a else -0.499974 if o==3 else 1.778 if o==4 else 0
@table(o5_nf,6,o5_na())
def o5_fv(j: Nat, o: Nat, s: Nat) -> Real:
    return (0 if o==5 else o5_qa(j%3,o)*o5_G(j%3,j//3,s)) if j<3*o5_ng() else 1 if o==5 and s==j-3*o5_ng() else 0
@table(o5_nf,6,o5_na())
def o5_qv(j: Nat, o: Nat, s: Nat) -> Real:
    return sum(u_ch(a)/13*(0 if o==5 else o5_qa(a,o)*o5_X(j,s)) for a in range(3))
@table(o5_nf,6,o5_na())
def o5_rv(j: Nat, o: Nat, s: Nat) -> Real:
    return o5_qv(j,o,s)-sum(o5_Y(j,k)*o5_fv(k,o,s) for k in range(o5_nf))
@table(3*o5_ng(),o5_na())
def o5_Gf(j: Nat, s: Nat) -> Real:
    return sum(o5_fv(j,q,t)*o5_Gc(4,s,q,t) for q in range(6) for t in range(o5_cnt(q)))
@table(o5_nf,o5_na())
def o5_Gq(j: Nat, s: Nat) -> Real:
    return sum(o5_qv(j,q,t)*o5_Gc(4,s,q,t) for q in range(6) for t in range(o5_cnt(q)))
@table(6,o5_na(),o5_nf)
def o5_Gr(o: Nat, s: Nat, j: Nat) -> Real:
    return sum(o5_rv(j,q,t)*o5_Gc(o,s,q,t) for q in range(6) for t in range(o5_cnt(q)))
@table(3*o5_ng(),o5_nf)
def o5_Nn(g: Nat, i: Nat) -> Real:
    return real(1 if i==g else 0)-sum(o5_X(i,s)*o5_Gf(g,s) for s in range(o5_na()))
def o5_Bp(s: Nat, t: Nat) -> Real:
    return sum(h_Bz(o5_mm(),i,j)*b_C(o5_mm(),i,s)*b_C(o5_mm(),j,t) for i in range(b_M(o5_mm())) for j in range(b_M(o5_mm())))+sum(h_Ek(o5_mm(),b,s)*h_Ek(o5_mm(),b,t) for b in range(h_ne(o5_mm())))
assert all(psd(o5_ng(),lambda i,j: -sum(o5_G(a,i,s)*o5_Gf(3*j+a,s) for s in range(o5_na()))-real(1 if i==j else 0)) for a in range(3))
assert psd(o5_nf,lambda i,j: 2*o5_Y(i,j)-sum(o5_X(i,s)*o5_Gq(j,s) for s in range(o5_na()))-sum(o5_Nn(g,i)*o5_Nn(g,j) for g in range(3*o5_ng()))-sum(o5_rv(i,o,s)*o5_Gr(o,s,j) for o in range(6) for s in range(o5_cnt(o)))/0.707-(o5_Bp(i-3*o5_ng(),j-3*o5_ng()) if 3*o5_ng()<=i and 3*o5_ng()<=j else 0))
# Left out here: 425 repetitive lines, which define o4_mm, o4_na, o4_ng, o4_la, o4_lz, o4_lr, o4_G, o4_X, o4_Y, o4_cnt, o4_aA, o4_aZ and more.

def cb_nm() -> Nat: ...
def cb_n(i0: Nat) -> Nat: ...
def cb_nsm(i0: Nat) -> Nat: ...
def cb_M(i0: Nat) -> Nat: ...
def cb_nc(i0: Nat) -> Nat: ...
def cb_iz(i0: Nat, i1: Nat) -> Nat: ...
def cb_ir(i0: Nat, i1: Nat) -> Nat: ...
def cb_nz() -> Nat: ...
def cb_nr() -> Nat: ...
def cb_NM() -> Nat: ...
def cb_lab(i0: Nat) -> Nat: ...
def cb_idx(i0: Nat) -> Nat: ...
def cb_lza(i0: Nat) -> Real: ...
def cb_zz(i0: Nat) -> Real: ...
def cb_lrp(i0: Nat) -> Real: ...
def cb_Ca(i0: Nat, i1: Nat, i2: Nat) -> Real: ...
@table(cb_nz())
def cb_za(i: Nat) -> Real:
    return exp(cb_lza(i))
@table(cb_nr())
def cb_rp(i: Nat) -> Real:
    return exp(cb_lrp(i))
def cb_am(u: Nat) -> Nat:
    return (u-5)+(5-u)
def cb_pA(m: Nat, s: Nat) -> Real:
    return cb_za(cb_iz(m,s))
def cb_pZ(m: Nat, s: Nat) -> Real:
    return cb_zz(cb_iz(m,s))
def cb_pR(m: Nat, s: Nat) -> Real:
    return cb_rp(cb_ir(m,s))
@table(6,cb_nm(),cb_nm())
def cb_S(m: Nat, s: Nat, t: Nat) -> Real:
    return u_ov(m,cb_pA(m,s),cb_pZ(m,s),cb_pR(m,s),cb_pA(m,t),cb_pZ(m,t),cb_pR(m,t))
@table(6,cb_nm(),cb_nm())
def cb_Sa(m: Nat, s: Nat, j: Nat) -> Real:
    return sum(cb_Ca(m,j,t)*cb_S(m,s,t) for t in range(cb_n(m)))
@table(6,cb_nm(),cb_nm())
def cb_Sb(m: Nat, i: Nat, j: Nat) -> Real:
    return sum(cb_Ca(m,i,s)*cb_Sa(m,s,j) for s in range(cb_n(m)))
@table(6,cb_nm(),cb_nm())
def cb_gs(m: Nat, i: Nat, s: Nat) -> Real:
    @table(i)
    def pj(b: Nat) -> Real:
        return sum(cb_gs(m,b,t)*cb_Sb(m,t,i) for t in range(cb_nc(m))) if b<i else 0
    @table(cb_nm())
    def w(t: Nat) -> Real:
        return real(1 if t==i else 0)-sum(pj(b)*cb_gs(m,b,t) for b in range(i)) if i<cb_nc(m) and s<cb_nc(m) else 0
    return w(s)/sqrt(sum(w(a)*sum(w(t)*cb_Sb(m,a,t) for t in range(cb_nc(m))) for a in range(cb_nc(m)))) if i<cb_nc(m) and s<cb_nc(m) else 0
@table(6,cb_nm(),cb_nm())
def cb_C(m: Nat, i: Nat, s: Nat) -> Real:
    return sum(cb_gs(m,i,j)*cb_Ca(m,j,s) for j in range(cb_nc(m)))
assert all(0<cb_gs(m,i,i) for m in range(6) for i in range(cb_nc(m)))
assert all(cb_nsm(m)<=cb_n(m) and cb_M(m)<=cb_nc(m) for m in range(6))
assert all(s<cb_nsm(m) or cb_C(m,i,s)==0 for m in range(6) for i in range(cb_M(m)) for s in range(cb_n(m)))
assert all(2<=cb_lab(a) and cb_lab(a)<=8 and cb_idx(a)<cb_M(cb_am(cb_lab(a))) for a in range(cb_NM()))
assert all(a==b or cb_lab(a)!=cb_lab(b) or cb_idx(a)!=cb_idx(b) for a in range(cb_NM()) for b in range(cb_NM()))
def cb_di(i0: Nat, i1: Nat, i2: Nat, i3: Nat) -> Nat: ...
def cb_dT(i0: Nat) -> Nat: ...
def cb_dZ(i0: Nat) -> Nat: ...
def cb_tD(i0: Nat) -> Nat: ...
def cb_tk(i0: Nat) -> Nat: ...
def cb_ta(i0: Nat) -> Nat: ...
def cb_tb(i0: Nat) -> Nat: ...
def cb_ea(i0: Nat) -> Nat: ...
def cb_eb(i0: Nat) -> Nat: ...
def cb_nT() -> Nat: ...
def cb_nE() -> Nat: ...
def cb_wT() -> Nat: ...
def cb_tlo(i0: Nat) -> Nat: ...
@table(cb_nT())
def cb_tp(t: Nat) -> Real:
    return cb_rp(cb_ta(t))+cb_rp(cb_tb(t))
@table(cb_nE())
def cb_ep(e: Nat) -> Real:
    return cb_za(cb_ea(e))+cb_za(cb_eb(e))
@table(cb_nE())
def cb_eP(e: Nat) -> Real:
    return (cb_za(cb_ea(e))*cb_zz(cb_ea(e))+cb_za(cb_eb(e))*cb_zz(cb_eb(e)))/cb_ep(e)
@table(cb_nE())
def cb_eK(e: Nat) -> Real:
    return exp(-(cb_za(cb_ea(e))*cb_za(cb_eb(e))/cb_ep(e)*(cb_zz(cb_ea(e))-cb_zz(cb_eb(e)))**2))
assert all(cb_tD(cb_dT(cb_di(u,s,v,t)))==(u-v)+(v-u) and 2*cb_tk(cb_dT(cb_di(u,s,v,t)))+cb_tD(cb_dT(cb_di(u,s,v,t)))==cb_am(u)+cb_am(v) and (cb_ta(cb_dT(cb_di(u,s,v,t)))==cb_ir(cb_am(u),s) and cb_tb(cb_dT(cb_di(u,s,v,t)))==cb_ir(cb_am(v),t) or cb_tb(cb_dT(cb_di(u,s,v,t)))==cb_ir(cb_am(u),s) and cb_ta(cb_dT(cb_di(u,s,v,t)))==cb_ir(cb_am(v),t)) and (cb_ea(cb_dZ(cb_di(u,s,v,t)))==cb_iz(cb_am(u),s) and cb_eb(cb_dZ(cb_di(u,s,v,t)))==cb_iz(cb_am(v),t) or cb_eb(cb_dZ(cb_di(u,s,v,t)))==cb_iz(cb_am(u),s) and cb_ea(cb_dZ(cb_di(u,s,v,t)))==cb_iz(cb_am(v),t)) for u in range(11) for v in range(11) for s in range(cb_n(cb_am(u))) for t in range(cb_n(cb_am(v))))
def ce_K() -> Nat: ...
def ce_gr(i0: Nat) -> Real: ...
def ce_gi(i0: Nat) -> Real: ...
def ce_cr(i0: Nat) -> Real: ...
def ce_ci(i0: Nat) -> Real: ...
assert all(0<ce_gr(k) or ce_gr(k)==0 and ce_gi(k)==0 for k in range(ce_K()))
def ce_md(x: Real, y: Real) -> Real:
    return sqrt(x*x+y*y)
def ce_ag(x: Real, y: Real) -> Real:
    return 0 if y==0 else arctan(y/x)
def ce_qr(p: Real, q: Real, x: Real, y: Real) -> Real:
    return q+p*(x*(p+x)+y*y)/((p+x)*(p+x)+y*y)
def ce_qi(p: Real, x: Real, y: Real) -> Real:
    return p*p*y/((p+x)*(p+x)+y*y)
def ce_cs(h: Nat, x: Real) -> Real:
    return cos(x) if h==0 else sin(x)
def ce_tf(d: Nat, k: Nat, l: Nat, p: Real, q: Real, x: Real, y: Real, h: Nat) -> Real:
    r=ce_qr(p,q,x,y)
    s=ce_qi(p,x,y)
    m0=ce_md(x,y)
    m1=ce_md(p+x,y)
    m2=ce_md(r,s)
    a0=ce_ag(x,y)
    a1=ce_ag(p+x,y)
    a2=ce_ag(r,s)
    return sum(pi**2*choose(k+d,j)*choose(k,j)*factorial(j)*factorial(k-j+d+l)*(m0**(2*(k-j)+d)/m1**(2*(k-j)+d+j+1)/m2**(k-j+d+l+1))*ce_cs(h,(2*(k-j)+d)*a0-(2*(k-j)+d+j+1)*a1-(k-j+d+l+1)*a2) for j in range(k+1))
@table(cb_nT(),cb_wT(),ce_K(),2)
def ce_tt(a: Nat, b: Nat, k: Nat, h: Nat) -> Real:
    return ce_tf(cb_tD(a),cb_tk(a),cb_tk(cb_tlo(cb_tD(a))+b),cb_tp(a),cb_tp(cb_tlo(cb_tD(a))+b),ce_gr(k),ce_gi(k),h) if cb_tD(cb_tlo(cb_tD(a))+b)==cb_tD(a) else 0
def ce_zf(p: Real, q: Real, d: Real, x: Real, y: Real, u: Real, v: Real, h: Nat) -> Real:
    r=ce_qr(p,q,x,y)
    s=ce_qi(p,x,y)
    a=-(ce_ag(p+x,y)+ce_ag(r,s))/2-d*q*q*s/(r*r+s*s)
    return sqrt(pi/ce_md(p+x,y))*sqrt(pi/ce_md(r,s))*exp(d*q*(q*r/(r*r+s*s)-1))*(u*cos(a)-v*sin(a) if h==0 else u*sin(a)+v*cos(a))
def ce_zt(a: Nat, b: Nat, k: Nat, h: Nat) -> Real:
    return cb_eK(a)*cb_eK(b)*ce_zf(cb_ep(a),cb_ep(b),(cb_eP(a)-cb_eP(b))**2,ce_gr(k),ce_gi(k),ce_cr(k),ce_ci(k),h)
def ce_ztok(a: Nat, b: Nat) -> Nat:
    return 1 if b<=a else 0
def ce_ztnr() -> Nat: ...
def ce_ztst(i0: Nat) -> Nat: ...
def ce_ztro(i0: Nat) -> Nat: ...
def ce_ztco(i0: Nat) -> Nat: ...
@table(ce_ztnr(),8,ce_K(),2)
def ce_ztT(r: Nat, c: Nat, k: Nat, h: Nat) -> Real:
    return ce_zt(ce_ztro(r),ce_ztco(r)*8+c,k,h) if ce_ztok(ce_ztro(r),ce_ztco(r)*8+c)==1 else 0
def ce_ztM(a: Nat, b: Nat, k: Nat, h: Nat) -> Real:
    r=ce_ztst(a)+b//8
    return ce_ztT(r,b%8,k,h) if ce_ztro(r)==a and ce_ztco(r)==b//8 and ce_ztok(a,b)==1 else ce_zt(a,b,k,h)
def ce_pr(c: Nat, d: Nat) -> Real:
    a=cb_dT(c)
    b=cb_dT(d)-cb_tlo(cb_tD(a))
    e=max(cb_dZ(c),cb_dZ(d))
    f=min(cb_dZ(c),cb_dZ(d))
    r=ce_ztst(e)+f//8
    return sum(ce_tt(a,b,k,0)*ce_ztT(r,f%8,k,0)-ce_tt(a,b,k,1)*ce_ztT(r,f%8,k,1) for k in range(ce_K())) if ce_ztro(r)==e and ce_ztco(r)==f//8 and ce_ztok(e,f)==1 else sum(ce_tt(a,b,k,0)*ce_zt(e,f,k,0)-ce_tt(a,b,k,1)*ce_zt(e,f,k,1) for k in range(ce_K()))
def ce_prlo(i0: Nat) -> Nat: ...
def ce_prg(i0: Nat) -> Nat: ...
def ce_prof(i0: Nat, i1: Nat) -> Nat: ...
def ce_prok(a: Nat, b: Nat) -> Nat:
    return 1 if b<=a and ce_prlo(a)<=b else 0
def ce_prnr() -> Nat: ...
def ce_prst(i0: Nat) -> Nat: ...
def ce_prro(i0: Nat) -> Nat: ...
def ce_prco(i0: Nat) -> Nat: ...
@table(ce_prnr(),128)
def ce_prT(r: Nat, c: Nat) -> Real:
    return ce_pr(ce_prro(r),ce_prco(r)*128+c) if ce_prok(ce_prro(r),ce_prco(r)*128+c)==1 else 0
def ce_prM(a: Nat, b: Nat) -> Real:
    r=ce_prst(a)+ce_prof(ce_prg(a),b//128)
    return ce_prT(r,b%128) if ce_prro(r)==a and ce_prco(r)==b//128 and ce_prok(a,b)==1 else ce_pr(a,b)
def ce_prS(a: Nat, b: Nat) -> Real:
    return ce_prM(max(a,b),min(a,b))
assert all(cb_tlo(cb_tD(cb_dT(cb_di(u,s,v,t))))<=cb_dT(cb_di(u,s,v,t)) for u in range(11) for v in range(11) for s in range(cb_n(cb_am(u))) for t in range(cb_n(cb_am(v))))
def ce_ha(u: Nat, i: Nat, v: Nat, t: Nat, d: Nat) -> Real:
    return sum(cb_C(cb_am(u),i,s)*ce_prS(cb_di(u,s,v,t),d) for s in range(cb_nsm(cb_am(u))))
def ce_hanr() -> Nat: ...
def ce_hanc() -> Nat: ...
def ce_halo(i0: Nat) -> Nat: ...
def ce_haw(i0: Nat) -> Nat: ...
def ce_hadr(i0: Nat, i1: Nat) -> Nat: ...
def ce_haer(i0: Nat, i1: Nat, i2: Nat, i3: Nat) -> Nat: ...
@table(ce_hanr(),ce_hanc())
def ce_haT(r: Nat, c: Nat) -> Real:
    return ce_ha(ce_hadr(r,0),ce_hadr(r,1),ce_hadr(r,2),ce_hadr(r,3),ce_halo(r)+c) if c<ce_haw(r) else 0
def ce_haM(a0: Nat, a1: Nat, a2: Nat, a3: Nat, b0: Nat) -> Real:
    r=ce_haer(a0,a1,a2,a3)
    c=b0-ce_halo(r)
    return ce_haT(r,c) if c<ce_haw(r) and ce_hadr(r,0)==a0 and ce_hadr(r,1)==a1 and ce_hadr(r,2)==a2 and ce_hadr(r,3)==a3 and ce_halo(r)+c==b0 else ce_ha(a0,a1,a2,a3,b0)
def ce_hb(u: Nat, i: Nat, v: Nat, j: Nat, d: Nat) -> Real:
    return sum(cb_C(cb_am(v),j,s)*ce_haM(u,i,v,s,d) for s in range(cb_nsm(cb_am(v))))
def ce_hbnr() -> Nat: ...
def ce_hbnc() -> Nat: ...
def ce_hblo(i0: Nat) -> Nat: ...
def ce_hbw(i0: Nat) -> Nat: ...
def ce_hbdr(i0: Nat, i1: Nat) -> Nat: ...
def ce_hber(i0: Nat, i1: Nat, i2: Nat, i3: Nat) -> Nat: ...
@table(ce_hbnr(),ce_hbnc())
def ce_hbT(r: Nat, c: Nat) -> Real:
    return ce_hb(ce_hbdr(r,0),ce_hbdr(r,1),ce_hbdr(r,2),ce_hbdr(r,3),ce_hblo(r)+c) if c<ce_hbw(r) else 0
def ce_hbM(a0: Nat, a1: Nat, a2: Nat, a3: Nat, b0: Nat) -> Real:
    r=ce_hber(a0,a1,a2,a3)
    c=b0-ce_hblo(r)
    return ce_hbT(r,c) if c<ce_hbw(r) and ce_hbdr(r,0)==a0 and ce_hbdr(r,1)==a1 and ce_hbdr(r,2)==a2 and ce_hbdr(r,3)==a3 and ce_hblo(r)+c==b0 else ce_hb(a0,a1,a2,a3,b0)
def ce_hc(u: Nat, i: Nat, v: Nat, j: Nat, x: Nat, k: Nat, y: Nat, t: Nat) -> Real:
    return sum(cb_C(cb_am(x),k,s)*ce_hbM(u,i,v,j,cb_di(x,s,y,t)) for s in range(cb_nsm(cb_am(x))))
def ce_hcnr() -> Nat: ...
def ce_hcnc() -> Nat: ...
def ce_hclo(i0: Nat) -> Nat: ...
def ce_hcw(i0: Nat) -> Nat: ...
def ce_hcdr(i0: Nat, i1: Nat) -> Nat: ...
def ce_hcer(i0: Nat, i1: Nat, i2: Nat, i3: Nat) -> Nat: ...
def ce_hcdc(i0: Nat, i1: Nat) -> Nat: ...
def ce_hcec(i0: Nat, i1: Nat, i2: Nat, i3: Nat) -> Nat: ...
@table(ce_hcnr(),ce_hcnc())
def ce_hcT(r: Nat, c: Nat) -> Real:
    return ce_hc(ce_hcdr(r,0),ce_hcdr(r,1),ce_hcdr(r,2),ce_hcdr(r,3),ce_hcdc(ce_hclo(r)+c,0),ce_hcdc(ce_hclo(r)+c,1),ce_hcdc(ce_hclo(r)+c,2),ce_hcdc(ce_hclo(r)+c,3)) if c<ce_hcw(r) else 0
def ce_hcM(a0: Nat, a1: Nat, a2: Nat, a3: Nat, b0: Nat, b1: Nat, b2: Nat, b3: Nat) -> Real:
    r=ce_hcer(a0,a1,a2,a3)
    c=ce_hcec(b0,b1,b2,b3)-ce_hclo(r)
    return ce_hcT(r,c) if c<ce_hcw(r) and ce_hcdr(r,0)==a0 and ce_hcdr(r,1)==a1 and ce_hcdr(r,2)==a2 and ce_hcdr(r,3)==a3 and ce_hcdc(ce_hclo(r)+c,0)==b0 and ce_hcdc(ce_hclo(r)+c,1)==b1 and ce_hcdc(ce_hclo(r)+c,2)==b2 and ce_hcdc(ce_hclo(r)+c,3)==b3 else ce_hc(a0,a1,a2,a3,b0,b1,b2,b3)
def ce_hd(u: Nat, i: Nat, v: Nat, j: Nat, x: Nat, k: Nat, y: Nat, l: Nat) -> Real:
    return sum(cb_C(cb_am(y),l,s)*ce_hcM(u,i,v,j,x,k,y,s) for s in range(cb_nsm(cb_am(y))))
def ce_hdnr() -> Nat: ...
def ce_hdnc() -> Nat: ...
def ce_hdlo(i0: Nat) -> Nat: ...
def ce_hdw(i0: Nat) -> Nat: ...
def ce_hddr(i0: Nat, i1: Nat) -> Nat: ...
def ce_hder(i0: Nat, i1: Nat, i2: Nat, i3: Nat) -> Nat: ...
def ce_hddc(i0: Nat, i1: Nat) -> Nat: ...
def ce_hdec(i0: Nat, i1: Nat, i2: Nat, i3: Nat) -> Nat: ...
@table(ce_hdnr(),ce_hdnc())
def ce_hdT(r: Nat, c: Nat) -> Real:
    return ce_hd(ce_hddr(r,0),ce_hddr(r,1),ce_hddr(r,2),ce_hddr(r,3),ce_hddc(ce_hdlo(r)+c,0),ce_hddc(ce_hdlo(r)+c,1),ce_hddc(ce_hdlo(r)+c,2),ce_hddc(ce_hdlo(r)+c,3)) if c<ce_hdw(r) else 0
def ce_hdM(a0: Nat, a1: Nat, a2: Nat, a3: Nat, b0: Nat, b1: Nat, b2: Nat, b3: Nat) -> Real:
    r=ce_hder(a0,a1,a2,a3)
    c=ce_hdec(b0,b1,b2,b3)-ce_hdlo(r)
    return ce_hdT(r,c) if c<ce_hdw(r) and ce_hddr(r,0)==a0 and ce_hddr(r,1)==a1 and ce_hddr(r,2)==a2 and ce_hddr(r,3)==a3 and ce_hddc(ce_hdlo(r)+c,0)==b0 and ce_hddc(ce_hdlo(r)+c,1)==b1 and ce_hddc(ce_hdlo(r)+c,2)==b2 and ce_hddc(ce_hdlo(r)+c,3)==b3 else ce_hd(a0,a1,a2,a3,b0,b1,b2,b3)
def ce_he(u: Nat, i: Nat, v: Nat, j: Nat, x: Nat, k: Nat, y: Nat, l: Nat) -> Real:
    return ce_hdM(u,i,v,j,x,k,y,l) if 10<=x+y else ce_hdM(u,i,v,j,10-y,l,10-x,k)
def ce_hf(u: Nat, i: Nat, v: Nat, j: Nat, x: Nat, k: Nat, y: Nat, l: Nat) -> Real:
    return ce_he(u,i,v,j,x,k,y,l) if 10<=u+v else ce_he(10-v,j,10-u,i,x,k,y,l)
def ce_hg(u: Nat, i: Nat, v: Nat, j: Nat, x: Nat, k: Nat, y: Nat, l: Nat) -> Real:
    return ce_hf(u,i,v,j,x,k,y,l) if u<=v else ce_hf(v,j,u,i,y,l,x,k)
def ce_V(a: Nat, b: Nat, c: Nat, d: Nat) -> Real:
    return ce_hg(cb_lab(a),cb_idx(a),cb_lab(c),cb_idx(c),cb_lab(b),cb_idx(b),cb_lab(d),cb_idx(d))
def c_nd() -> Nat: ...
def c_oc(i0: Nat, i1: Nat) -> Nat: ...
def c_cf(i0: Nat) -> Real: ...
def c_top() -> Real: ...
def c_gv(m: Nat, a: Real, x: Real, r: Real, b: Real, y: Real, s: Real, g: Real, z: Real) -> Real:
    return exp(-(b*g/(b+g)*(y-z)**2))*u_ov(m,a,x,r,b+g,(b*y+g*z)/(b+g),s+g)
@table(6,cb_nm(),cb_nm())
def c_hp(m: Nat, s: Nat, t: Nat) -> Real:
    return -0.500007*(u_ov(m,cb_pA(m,s),cb_pZ(m,s),cb_pR(m,s),cb_pA(m,t),cb_pZ(m,t),cb_pR(m,t))*u_l1(m,cb_pA(m,t),cb_pZ(m,t),cb_pR(m,t),cb_pA(m,s),cb_pZ(m,s),cb_pR(m,s)))-sum(u_ch(a)*sum(u_um(k)*c_gv(m,cb_pA(m,s),cb_pZ(m,s),cb_pR(m,s),cb_pA(m,t),cb_pZ(m,t),cb_pR(m,t),u_ug(k),u_zn(a)) for k in range(u_nk())) for a in range(3))
@table(cb_NM(),cb_NM())
def c_ho(a: Nat, c: Nat) -> Real:
    m=cb_am(cb_lab(c))
    return sum(cb_C(m,cb_idx(a),s)*sum(cb_C(m,cb_idx(c),t)*c_hp(m,s,t) for t in range(cb_n(m))) for s in range(cb_n(m))) if cb_lab(a)==cb_lab(c) else 0
def c_Hp(a: Nat, b: Nat, c: Nat, d: Nat) -> Real:
    return ((c_ho(a,c)-(c_top()/8 if a==c else 0))/7 if b==d else 0)+ce_V(a,b,c,d)/2
@table(24,4)
def c_pm(k: Nat, i: Nat) -> Nat:
    return (228 if k==0 else 180 if k==1 else 216 if k==2 else 120 if k==3 else 156 if k==4 else 108 if k==5 else 225 if k==6 else 177 if k==7 else 201 if k==8 else 57 if k==9 else 141 if k==10 else 45 if k==11 else 210 if k==12 else 114 if k==13 else 198 if k==14 else 54 if k==15 else 78 if k==16 else 30 if k==17 else 147 if k==18 else 99 if k==19 else 135 if k==20 else 39 if k==21 else 75 if k==22 else 27 if k==23 else 0)//4**i%4
@table(24)
def c_ps(k: Nat) -> Real:
    return 1 if sum((1 if c_pm(k,i)<c_pm(k,j) else 0) for i in range(4) for j in range(i))%2==0 else -1
@table(24,24,8)
def c_pe(k: Nat, l: Nat, i: Nat) -> Nat:
    return c_pm(k,i) if i<4 else 4+c_pm(l,i-4)
@table(c_nd(),cb_NM())
def c_ab(J: Nat, a: Nat) -> Nat:
    return prod((0 if c_oc(J,i)==a else 1) for i in range(8))
def c_ms(I: Nat, J: Nat, k: Nat, l: Nat, i: Nat) -> Nat:
    return 0 if c_oc(I,i)==c_oc(J,c_pe(k,l,i)) else 1
def c_Hm(I: Nat, J: Nat, k: Nat, l: Nat) -> Real:
    n=sum(c_ms(I,J,k,l,i) for i in range(8))
    return 0 if 2<n else c_ps(k)*c_ps(l)*sum((0 if c_ms(I,J,k,l,i)+1<n else sum((c_Hp(c_oc(I,i),c_oc(I,j),c_oc(J,c_pe(k,l,i)),c_oc(J,c_pe(k,l,j))) if i!=j and n==c_ms(I,J,k,l,i)+c_ms(I,J,k,l,j) else 0) for j in range(8))) for i in range(8))
assert all(c_oc(I,i)<cb_NM() for I in range(c_nd()) for i in range(8))
assert all(sum(cb_lab(c_oc(I,i)) for i in range(8))==40 for I in range(c_nd()))
assert show(sum((0 if 2<sum(c_ab(J,c_oc(I,i)) for i in range(8)) else c_cf(I)*c_cf(J)*sum((0 if 2<sum(c_ms(I,J,k,0,i) for i in range(4)) else sum(c_Hm(I,J,k,l) for l in range(24))) for k in range(24))) for J in range(c_nd()) for I in range(c_nd())))<0
assert ce_K()==u_nk() and all(ce_gr(k)==u_ug(k) and ce_gi(k)==0 and ce_cr(k)==u_up(k) for k in range(u_nk()))
def p_np(i0: Nat) -> Nat: ...
def p_pa(i0: Nat, i1: Nat) -> Nat: ...
def p_pb(i0: Nat, i1: Nat) -> Nat: ...
def p_pos(i0: Nat, i1: Nat) -> Nat: ...
def p_gpos(i0: Nat, i1: Nat) -> Nat: ...
def p_nb(i0: Nat, i1: Nat) -> Nat: ...
def p_aL(l: Nat) -> Nat:
    return (l-6)+(6-l)
def p_sl(l: Nat, u: Nat) -> Nat:
    return u if 6<=l else 10-u
def p_lb(a: Nat, b: Nat) -> Nat:
    return b_lab(a)+b_lab(b)-4
def p_lg(a: Nat, b: Nat) -> Nat:
    return b_lab(a)+6-b_lab(b)
def p_sg(e: Nat) -> Real:
    return 1 if e==0 else -1
assert all(p_pa(l,p)<b_NM() and p_pb(l,p)<b_NM() and p_lb(p_pa(l,p),p_pb(l,p))==l and p_pos(p_pa(l,p),p_pb(l,p))==p for l in range(13) for p in range(p_np(l)))
assert all(p_pos(a,b)<p_np(p_lb(a,b)) and p_pa(p_lb(a,b),p_pos(a,b))==a and p_pb(p_lb(a,b),p_pos(a,b))==b for a in range(b_NM()) for b in range(b_NM()))
assert all(p_nb(p_aL(l),e)<=p_np(l) for l in range(13) for e in range(2))
assert all(b_lab(p_pa(l,p))==p_sl(l,b_lab(p_pa(6+p_aL(l),p))) and b_idx(p_pa(l,p))==b_idx(p_pa(6+p_aL(l),p)) and b_lab(p_pb(l,p))==p_sl(l,b_lab(p_pb(6+p_aL(l),p))) and b_idx(p_pb(l,p))==b_idx(p_pb(6+p_aL(l),p)) for l in range(13) for p in range(p_np(l)))
def ep_K() -> Nat: ...
def ep_gr(i0: Nat) -> Real: ...
def ep_gi(i0: Nat) -> Real: ...
def ep_cr(i0: Nat) -> Real: ...
def ep_ci(i0: Nat) -> Real: ...
assert all(0<ep_gr(k) or ep_gr(k)==0 and ep_gi(k)==0 for k in range(ep_K()))
def ep_md(x: Real, y: Real) -> Real:
    return sqrt(x*x+y*y)
def ep_ag(x: Real, y: Real) -> Real:
    return 0 if y==0 else arctan(y/x)
def ep_qr(p: Real, q: Real, x: Real, y: Real) -> Real:
    return q+p*(x*(p+x)+y*y)/((p+x)*(p+x)+y*y)
def ep_qi(p: Real, x: Real, y: Real) -> Real:
    return p*p*y/((p+x)*(p+x)+y*y)
def ep_cs(h: Nat, x: Real) -> Real:
    return cos(x) if h==0 else sin(x)
def ep_tf(d: Nat, k: Nat, l: Nat, p: Real, q: Real, x: Real, y: Real, h: Nat) -> Real:
    r=ep_qr(p,q,x,y)
    s=ep_qi(p,x,y)
    m0=ep_md(x,y)
    m1=ep_md(p+x,y)
    m2=ep_md(r,s)
    a0=ep_ag(x,y)
    a1=ep_ag(p+x,y)
    a2=ep_ag(r,s)
    return sum(pi**2*choose(k+d,j)*choose(k,j)*factorial(j)*factorial(k-j+d+l)*(m0**(2*(k-j)+d)/m1**(2*(k-j)+d+j+1)/m2**(k-j+d+l+1))*ep_cs(h,(2*(k-j)+d)*a0-(2*(k-j)+d+j+1)*a1-(k-j+d+l+1)*a2) for j in range(k+1))
@table(b_nT(),b_wT(),ep_K(),2)
def ep_tt(a: Nat, b: Nat, k: Nat, h: Nat) -> Real:
    return ep_tf(b_tD(a),b_tk(a),b_tk(b_tlo(b_tD(a))+b),b_tp(a),b_tp(b_tlo(b_tD(a))+b),ep_gr(k),ep_gi(k),h) if b_tD(b_tlo(b_tD(a))+b)==b_tD(a) else 0
def ep_zf(p: Real, q: Real, d: Real, x: Real, y: Real, u: Real, v: Real, h: Nat) -> Real:
    r=ep_qr(p,q,x,y)
    s=ep_qi(p,x,y)
    a=-(ep_ag(p+x,y)+ep_ag(r,s))/2-d*q*q*s/(r*r+s*s)
    return sqrt(pi/ep_md(p+x,y))*sqrt(pi/ep_md(r,s))*exp(d*q*(q*r/(r*r+s*s)-1))*(u*cos(a)-v*sin(a) if h==0 else u*sin(a)+v*cos(a))
def ep_zt(a: Nat, b: Nat, k: Nat, h: Nat) -> Real:
    return b_eK(a)*b_eK(b)*ep_zf(b_ep(a),b_ep(b),(b_eP(a)-b_eP(b))**2,ep_gr(k),ep_gi(k),ep_cr(k),ep_ci(k),h)
def ep_ztok(a: Nat, b: Nat) -> Nat:
    return 1 if b<=a else 0
def ep_ztnr() -> Nat: ...
def ep_ztst(i0: Nat) -> Nat: ...
def ep_ztro(i0: Nat) -> Nat: ...
def ep_ztco(i0: Nat) -> Nat: ...
@table(ep_ztnr(),8,ep_K(),2)
def ep_ztT(r: Nat, c: Nat, k: Nat, h: Nat) -> Real:
    return ep_zt(ep_ztro(r),ep_ztco(r)*8+c,k,h) if ep_ztok(ep_ztro(r),ep_ztco(r)*8+c)==1 else 0
def ep_ztM(a: Nat, b: Nat, k: Nat, h: Nat) -> Real:
    r=ep_ztst(a)+b//8
    return ep_ztT(r,b%8,k,h) if ep_ztro(r)==a and ep_ztco(r)==b//8 and ep_ztok(a,b)==1 else ep_zt(a,b,k,h)
def ep_pr(c: Nat, d: Nat) -> Real:
    a=b_dT(c)
    b=b_dT(d)-b_tlo(b_tD(a))
    e=max(b_dZ(c),b_dZ(d))
    f=min(b_dZ(c),b_dZ(d))
    r=ep_ztst(e)+f//8
    return sum(ep_tt(a,b,k,0)*ep_ztT(r,f%8,k,0)-ep_tt(a,b,k,1)*ep_ztT(r,f%8,k,1) for k in range(ep_K())) if ep_ztro(r)==e and ep_ztco(r)==f//8 and ep_ztok(e,f)==1 else sum(ep_tt(a,b,k,0)*ep_zt(e,f,k,0)-ep_tt(a,b,k,1)*ep_zt(e,f,k,1) for k in range(ep_K()))
def ep_prlo(i0: Nat) -> Nat: ...
def ep_prg(i0: Nat) -> Nat: ...
def ep_prof(i0: Nat, i1: Nat) -> Nat: ...
def ep_prok(a: Nat, b: Nat) -> Nat:
    return 1 if b<=a and ep_prlo(a)<=b else 0
def ep_prnr() -> Nat: ...
def ep_prst(i0: Nat) -> Nat: ...
def ep_prro(i0: Nat) -> Nat: ...
def ep_prco(i0: Nat) -> Nat: ...
@table(ep_prnr(),128)
def ep_prT(r: Nat, c: Nat) -> Real:
    return ep_pr(ep_prro(r),ep_prco(r)*128+c) if ep_prok(ep_prro(r),ep_prco(r)*128+c)==1 else 0
def ep_prM(a: Nat, b: Nat) -> Real:
    r=ep_prst(a)+ep_prof(ep_prg(a),b//128)
    return ep_prT(r,b%128) if ep_prro(r)==a and ep_prco(r)==b//128 and ep_prok(a,b)==1 else ep_pr(a,b)
def ep_prS(a: Nat, b: Nat) -> Real:
    return ep_prM(max(a,b),min(a,b))
assert all(b_tlo(b_tD(b_dT(b_di(u,s,v,t))))<=b_dT(b_di(u,s,v,t)) for u in range(11) for v in range(11) for s in range(b_n(b_am(u))) for t in range(b_n(b_am(v))))
def ep_ha(u: Nat, i: Nat, v: Nat, t: Nat, d: Nat) -> Real:
    return sum(b_C(b_am(u),i,s)*ep_prS(b_di(u,s,v,t),d) for s in range(b_nsm(b_am(u))))
def ep_hanr() -> Nat: ...
def ep_hanc() -> Nat: ...
def ep_halo(i0: Nat) -> Nat: ...
def ep_haw(i0: Nat) -> Nat: ...
def ep_hadr(i0: Nat, i1: Nat) -> Nat: ...
def ep_haer(i0: Nat, i1: Nat, i2: Nat, i3: Nat) -> Nat: ...
@table(ep_hanr(),ep_hanc())
def ep_haT(r: Nat, c: Nat) -> Real:
    return ep_ha(ep_hadr(r,0),ep_hadr(r,1),ep_hadr(r,2),ep_hadr(r,3),ep_halo(r)+c) if c<ep_haw(r) else 0
def ep_haM(a0: Nat, a1: Nat, a2: Nat, a3: Nat, b0: Nat) -> Real:
    r=ep_haer(a0,a1,a2,a3)
    c=b0-ep_halo(r)
    return ep_haT(r,c) if c<ep_haw(r) and ep_hadr(r,0)==a0 and ep_hadr(r,1)==a1 and ep_hadr(r,2)==a2 and ep_hadr(r,3)==a3 and ep_halo(r)+c==b0 else ep_ha(a0,a1,a2,a3,b0)
def ep_hb(u: Nat, i: Nat, v: Nat, j: Nat, d: Nat) -> Real:
    return sum(b_C(b_am(v),j,s)*ep_haM(u,i,v,s,d) for s in range(b_nsm(b_am(v))))
def ep_hbnr() -> Nat: ...
def ep_hbnc() -> Nat: ...
def ep_hblo(i0: Nat) -> Nat: ...
def ep_hbw(i0: Nat) -> Nat: ...
def ep_hbdr(i0: Nat, i1: Nat) -> Nat: ...
def ep_hber(i0: Nat, i1: Nat, i2: Nat, i3: Nat) -> Nat: ...
@table(ep_hbnr(),ep_hbnc())
def ep_hbT(r: Nat, c: Nat) -> Real:
    return ep_hb(ep_hbdr(r,0),ep_hbdr(r,1),ep_hbdr(r,2),ep_hbdr(r,3),ep_hblo(r)+c) if c<ep_hbw(r) else 0
def ep_hbM(a0: Nat, a1: Nat, a2: Nat, a3: Nat, b0: Nat) -> Real:
    r=ep_hber(a0,a1,a2,a3)
    c=b0-ep_hblo(r)
    return ep_hbT(r,c) if c<ep_hbw(r) and ep_hbdr(r,0)==a0 and ep_hbdr(r,1)==a1 and ep_hbdr(r,2)==a2 and ep_hbdr(r,3)==a3 and ep_hblo(r)+c==b0 else ep_hb(a0,a1,a2,a3,b0)
def ep_hc(u: Nat, i: Nat, v: Nat, j: Nat, x: Nat, k: Nat, y: Nat, t: Nat) -> Real:
    return sum(b_C(b_am(x),k,s)*ep_hbM(u,i,v,j,b_di(x,s,y,t)) for s in range(b_nsm(b_am(x))))
def ep_hcnr() -> Nat: ...
def ep_hcnc() -> Nat: ...
def ep_hclo(i0: Nat) -> Nat: ...
def ep_hcw(i0: Nat) -> Nat: ...
def ep_hcdr(i0: Nat, i1: Nat) -> Nat: ...
def ep_hcer(i0: Nat, i1: Nat, i2: Nat, i3: Nat) -> Nat: ...
def ep_hcdc(i0: Nat, i1: Nat) -> Nat: ...
def ep_hcec(i0: Nat, i1: Nat, i2: Nat, i3: Nat) -> Nat: ...
@table(ep_hcnr(),ep_hcnc())
def ep_hcT(r: Nat, c: Nat) -> Real:
    return ep_hc(ep_hcdr(r,0),ep_hcdr(r,1),ep_hcdr(r,2),ep_hcdr(r,3),ep_hcdc(ep_hclo(r)+c,0),ep_hcdc(ep_hclo(r)+c,1),ep_hcdc(ep_hclo(r)+c,2),ep_hcdc(ep_hclo(r)+c,3)) if c<ep_hcw(r) else 0
def ep_hcM(a0: Nat, a1: Nat, a2: Nat, a3: Nat, b0: Nat, b1: Nat, b2: Nat, b3: Nat) -> Real:
    r=ep_hcer(a0,a1,a2,a3)
    c=ep_hcec(b0,b1,b2,b3)-ep_hclo(r)
    return ep_hcT(r,c) if c<ep_hcw(r) and ep_hcdr(r,0)==a0 and ep_hcdr(r,1)==a1 and ep_hcdr(r,2)==a2 and ep_hcdr(r,3)==a3 and ep_hcdc(ep_hclo(r)+c,0)==b0 and ep_hcdc(ep_hclo(r)+c,1)==b1 and ep_hcdc(ep_hclo(r)+c,2)==b2 and ep_hcdc(ep_hclo(r)+c,3)==b3 else ep_hc(a0,a1,a2,a3,b0,b1,b2,b3)
def ep_hd(u: Nat, i: Nat, v: Nat, j: Nat, x: Nat, k: Nat, y: Nat, l: Nat) -> Real:
    return sum(b_C(b_am(y),l,s)*ep_hcM(u,i,v,j,x,k,y,s) for s in range(b_nsm(b_am(y))))
def ep_hdnr() -> Nat: ...
def ep_hdnc() -> Nat: ...
def ep_hdlo(i0: Nat) -> Nat: ...
def ep_hdw(i0: Nat) -> Nat: ...
def ep_hddr(i0: Nat, i1: Nat) -> Nat: ...
def ep_hder(i0: Nat, i1: Nat, i2: Nat, i3: Nat) -> Nat: ...
def ep_hddc(i0: Nat, i1: Nat) -> Nat: ...
def ep_hdec(i0: Nat, i1: Nat, i2: Nat, i3: Nat) -> Nat: ...
@table(ep_hdnr(),ep_hdnc())
def ep_hdT(r: Nat, c: Nat) -> Real:
    return ep_hd(ep_hddr(r,0),ep_hddr(r,1),ep_hddr(r,2),ep_hddr(r,3),ep_hddc(ep_hdlo(r)+c,0),ep_hddc(ep_hdlo(r)+c,1),ep_hddc(ep_hdlo(r)+c,2),ep_hddc(ep_hdlo(r)+c,3)) if c<ep_hdw(r) else 0
def ep_hdM(a0: Nat, a1: Nat, a2: Nat, a3: Nat, b0: Nat, b1: Nat, b2: Nat, b3: Nat) -> Real:
    r=ep_hder(a0,a1,a2,a3)
    c=ep_hdec(b0,b1,b2,b3)-ep_hdlo(r)
    return ep_hdT(r,c) if c<ep_hdw(r) and ep_hddr(r,0)==a0 and ep_hddr(r,1)==a1 and ep_hddr(r,2)==a2 and ep_hddr(r,3)==a3 and ep_hddc(ep_hdlo(r)+c,0)==b0 and ep_hddc(ep_hdlo(r)+c,1)==b1 and ep_hddc(ep_hdlo(r)+c,2)==b2 and ep_hddc(ep_hdlo(r)+c,3)==b3 else ep_hd(a0,a1,a2,a3,b0,b1,b2,b3)
def ep_he(u: Nat, i: Nat, v: Nat, j: Nat, x: Nat, k: Nat, y: Nat, l: Nat) -> Real:
    return ep_hdM(u,i,v,j,x,k,y,l) if 10<=x+y else ep_hdM(u,i,v,j,10-y,l,10-x,k)
def ep_hf(u: Nat, i: Nat, v: Nat, j: Nat, x: Nat, k: Nat, y: Nat, l: Nat) -> Real:
    return ep_he(u,i,v,j,x,k,y,l) if 10<=u+v else ep_he(10-v,j,10-u,i,x,k,y,l)
def ep_hg(u: Nat, i: Nat, v: Nat, j: Nat, x: Nat, k: Nat, y: Nat, l: Nat) -> Real:
    return ep_hf(u,i,v,j,x,k,y,l) if u<=v else ep_hf(v,j,u,i,y,l,x,k)
def ep_V(a: Nat, b: Nat, c: Nat, d: Nat) -> Real:
    return ep_hg(b_lab(a),b_idx(a),b_lab(c),b_idx(c),b_lab(b),b_idx(b),b_lab(d),b_idx(d))
def sp_kap() -> Real: ...
def sp_low() -> Real: ...
def sp_neg() -> Nat: ...
def sp_ss() -> Real:
    return 0.52 if sp_neg()==0 else -0.52
def sp_grid(i: Nat) -> Real:
    return 2*(exp(0.00001*(i+3*(i-240000)))-1)
def sp_vv(u: Real) -> Real:
    return sum(exp(-ep_gr(k)*u)*(ep_cr(k)*cos(ep_gi(k)*u)+ep_ci(k)*sin(ep_gi(k)*u)) for k in range(ep_K()))
def sp_vd(u: Real) -> Real:
    return sum(exp(-ep_gr(k)*u)*((ep_cr(k)*ep_gr(k)-ep_ci(k)*ep_gi(k))*cos(ep_gi(k)*u)+(ep_cr(k)*ep_gi(k)+ep_ci(k)*ep_gr(k))*sin(ep_gi(k)*u)) for k in range(ep_K()))
def sp_ve(u: Real) -> Real:
    return sum(exp(-ep_gr(k)*u)*(abs(ep_cr(k))+abs(ep_ci(k)))*(ep_gr(k)**2+ep_gi(k)**2) for k in range(ep_K()))
@table(417500)
def sp_vl(i: Nat) -> Real:
    u=sp_grid(i)**2
    h=sp_grid(i+1)**2-u
    return sp_vv(u)-h*abs(sp_vd(u))-3*h**2*sp_ve(u)
assert 0<sp_kap() and sp_kap()<1 and abs(sp_ss())<1 and ep_gr(0)==0 and ep_gi(0)==0
assert 1<=sp_kap()*sum((ep_cr(k) if k==0 else -(exp(-ep_gr(k)*sp_grid(417500)**2)*(abs(ep_cr(k))+abs(ep_ci(k))))) for k in range(ep_K()))
assert all(0.001<=sp_vl(i) and 1/sp_vl(i)<=max(1-abs(sp_ss()),1+sp_ss()*sin(4.2*sp_grid(i))-abs(sp_ss())*(4.2*(sp_grid(i+1)-sp_grid(i))))/sp_grid(i+1)+sp_kap() for i in range(417500))
def sp_NX() -> Nat: ...
def sp_xm(i0: Nat) -> Nat: ...
def sp_xL(i0: Nat) -> Nat: ...
def sp_xe(i0: Nat) -> Nat: ...
def sp_xo(i0: Nat, i1: Nat) -> Nat: ...
def sp_nx(i0: Nat, i1: Nat) -> Nat: ...
def sp_rk(i0: Nat, i1: Nat) -> Nat: ...
def sp_yo(i0: Nat, i1: Nat) -> Nat: ...
def sp_yN() -> Nat: ...
def sp_yW() -> Nat: ...
def sp_yb(i0: Nat) -> Nat: ...
def sp_yty(i0: Nat) -> Nat: ...
def sp_yn(i0: Nat) -> Nat: ...
def sp_ypos(i0: Nat, i1: Nat) -> Nat: ...
def sp_yqa(i0: Nat) -> Nat: ...
def sp_yqb(i0: Nat) -> Nat: ...
def sp_X(i0: Nat, i1: Nat, i2: Nat, i3: Nat) -> Real: ...
assert all(sp_xL(sp_xo(L,e)+x)==L and sp_xe(sp_xo(L,e)+x)==e for L in range(7) for e in range(2) for x in range(sp_nx(L,e)))
@table(sp_NX(),11,b_nm(),b_nm())
def sp_Xa(x: Nat, w: Nat, b: Nat, t: Nat) -> Real:
    return sum(sp_X(x,w,b,j)*b_C(b_am(10-w),j,t) for j in range(b_nc(b_am(10-w))))
def sp_Rh(x: Nat, w: Nat, s: Nat, t: Nat) -> Real:
    return sum(h_Ek(b_am(sp_xL(x)+w),b,s)*sp_Xa(x,w,b,t) for b in range(h_ne(b_am(sp_xL(x)+w))))
@table(sp_NX(),11,b_nm(),b_nm())
def sp_R(x: Nat, w: Nat, s: Nat, t: Nat) -> Real:
    return sp_Rh(x,w,s,t)+p_sg(sp_xe(x))*sp_Rh(x,10-sp_xL(x)-w,t,s) if w<11-sp_xL(x) else 0
def sp_Vi(x: Nat, v: Nat, a: Nat, d: Nat, u: Nat, t: Nat) -> Real:
    return sum(sp_R(x,v,a,b)*ep_prS(d,b_di(u,t,10-v,b)) for b in range(b_n(b_am(10-v))))
@table(11,b_nm(),b_nm(),sp_NX())
def sp_Va(w: Nat, s: Nat, t: Nat, x: Nat) -> Real:
    return sum(sp_Vi(x,v,a,b_di(sp_xL(x)+w,s,sp_xL(x)+v,a),10-w,t) for v in range(11-sp_xL(x)) for a in range(b_n(b_am(sp_xL(x)+v)))) if w<11-sp_xL(x) and s<b_n(b_am(sp_xL(x)+w)) and t<b_n(b_am(10-w)) and t<=s and (sp_NX()<=x or sp_xm(x)==0 or w<=5) else 0
def sp_Vb(w: Nat, s: Nat, t: Nat, x: Nat) -> Real:
    return sp_Va(w,s,t,x) if sp_NX()<=x or sp_xm(x)==0 or w<=5 else sp_Va(10-w,s,t,x)
def sp_VR(x: Nat, w: Nat, s: Nat, t: Nat) -> Real:
    return sp_Vb(w,s,t,x) if t<=s else p_sg(sp_xe(x))*sp_Vb(10-sp_xL(x)-w,t,s,x)
def sp_PR(x: Nat, a: Nat, b: Nat) -> Real:
    return sum(b_C(b_am(b_lab(a)),b_idx(a),s)*sum(b_C(b_am(b_lab(b)),b_idx(b),t)*sp_VR(x,10-b_lab(b),s,t) for t in range(b_nsm(b_am(b_lab(b))))) for s in range(b_nsm(b_am(b_lab(a)))))
def sp_RR(x: Nat, z: Nat) -> Real:
    return sum(sp_R(x,w,s,t)*sp_VR(z,w,s,t) for w in range(11-sp_xL(x)) for s in range(b_n(b_am(sp_xL(x)+w))) for t in range(b_n(b_am(10-w))))
def sp_XX(x: Nat, z: Nat) -> Real:
    return sum(sp_X(x,w,b,j)*sp_X(z,w,b,j) for w in range(11-sp_xL(x)) for b in range(h_ne(b_am(sp_xL(x)+w))) for j in range(b_nc(b_am(10-w))))
def sp_Om(L: Nat, e: Nat, p: Nat, q: Nat) -> Real:
    n=p_nb(L,e)
    return (2*(ep_V(p_pa(6+L,p),p_pb(6+L,p),p_pa(6+L,q),p_pb(6+L,q))+p_sg(e)*ep_V(p_pa(6+L,p),p_pb(6+L,p),p_pb(6+L,q),p_pa(6+L,q))) if q<n else 2*sp_PR(sp_xo(L,e)+(q-n),p_pa(6+L,p),p_pb(6+L,p))) if p<n else 2*sp_PR(sp_xo(L,e)+(p-n),p_pa(6+L,q),p_pb(6+L,q)) if q<n else sp_RR(sp_xo(L,e)+(p-n),sp_xo(L,e)+(q-n))+14*sp_XX(sp_xo(L,e)+(p-n),sp_xo(L,e)+(q-n))
def sp_Omnr() -> Nat: ...
def sp_Omnc() -> Nat: ...
def sp_Omlo(i0: Nat) -> Nat: ...
def sp_Omw(i0: Nat) -> Nat: ...
def sp_Omdr(i0: Nat, i1: Nat) -> Nat: ...
def sp_Omer(i0: Nat, i1: Nat, i2: Nat) -> Nat: ...
@table(sp_Omnr(),sp_Omnc())
def sp_OmT(r: Nat, c: Nat) -> Real:
    return sp_Om(sp_Omdr(r,0),sp_Omdr(r,1),sp_Omdr(r,2),sp_Omlo(r)+c) if c<sp_Omw(r) else 0
def sp_OmM(a0: Nat, a1: Nat, a2: Nat, b0: Nat) -> Real:
    r=sp_Omer(a0,a1,a2)
    c=b0-sp_Omlo(r)
    return sp_OmT(r,c) if c<sp_Omw(r) and sp_Omdr(r,0)==a0 and sp_Omdr(r,1)==a1 and sp_Omdr(r,2)==a2 and sp_Omlo(r)+c==b0 else sp_Om(a0,a1,a2,b0)
def sp_yrp(i0: Nat) -> Nat: ...
def sp_yrc(i0: Nat) -> Nat: ...
def sp_ysg(i0: Nat, i1: Nat) -> Nat: ...
def sp_ysr(i0: Nat) -> Real: ...
@table(sp_yN(),sp_yW())
def sp_yI(r: Nat, t: Nat) -> Nat:
    c=sp_yrc(r)+t if t<sp_yn(r) else sp_yrc(r)
    i=sp_yb(c)+sp_ypos(sp_yty(c),sp_yrp(r))
    z=sp_yqa(i)+256*sp_yqb(i)
    g=sp_ysg(sp_yty(c),sp_yrp(r))
    return 8388608 if g==0 else 8388608+(z+1)//2 if (z+g)%2==1 else 8388608-(z+1)//2
def sp_yT(r: Nat, t: Nat) -> Real:
    return sp_ysr(r)*(real(sp_yI(r,t))-8388608)
def sp_yu() -> Nat: ...
@table(sp_yW(),sp_yN()-sp_yu())
def sp_yU(t: Nat, r: Nat) -> Real:
    return sp_yT(sp_yu()+r,t)
def sp_UO(L: Nat, e: Nat, p: Nat, t: Nat) -> Real:
    o=sp_yo(e,L)-sp_yu()
    return sum((0 if sp_yI(sp_yo(e,L)+q,t)==8388608 else sp_OmM(L,e,p,q)*sp_yU(t,o+q)) for q in range(p_nb(L,e)+sp_nx(L,e)))
def sp_UOnr() -> Nat: ...
def sp_UOnc() -> Nat: ...
def sp_UOlo(i0: Nat) -> Nat: ...
def sp_UOw(i0: Nat) -> Nat: ...
def sp_UOdr(i0: Nat, i1: Nat) -> Nat: ...
def sp_UOer(i0: Nat, i1: Nat, i2: Nat) -> Nat: ...
@table(sp_UOnr(),sp_UOnc())
def sp_UOT(r: Nat, c: Nat) -> Real:
    return sp_UO(sp_UOdr(r,0),sp_UOdr(r,1),sp_UOdr(r,2),sp_UOlo(r)+c) if c<sp_UOw(r) else 0
def sp_UOM(a0: Nat, a1: Nat, a2: Nat, b0: Nat) -> Real:
    r=sp_UOer(a0,a1,a2)
    c=b0-sp_UOlo(r)
    return sp_UOT(r,c) if c<sp_UOw(r) and sp_UOdr(r,0)==a0 and sp_UOdr(r,1)==a1 and sp_UOdr(r,2)==a2 and sp_UOlo(r)+c==b0 else sp_UO(a0,a1,a2,b0)
assert all(psd(sp_rk(e,L),lambda s,t: real(1 if s==t else 0)-sum((0 if sp_yI(sp_yo(e,L)+p,s)==8388608 else sp_yU(s,sp_yo(e,L)-sp_yu()+p)*sp_UOM(L,e,p,t)) for p in range(p_nb(L,e)+sp_nx(L,e)))) for L in range(7) for e in range(2))
def sp_dt(k: Nat, L: Nat, p: Nat, q: Nat) -> Real:
    a=sp_yo(k,L)+p
    b=sp_yo(k,L)+q
    return sp_ysr(a)*sp_ysr(b)*(real(sum(sp_yI(a,t)*sp_yI(b,t)+70368744177664 for t in range(sp_rk(k,L))))-real(8388608*sum(sp_yI(a,t)+sp_yI(b,t) for t in range(sp_rk(k,L)))))
def sp_dtnr() -> Nat: ...
def sp_dtnc() -> Nat: ...
def sp_dtlo(i0: Nat) -> Nat: ...
def sp_dtw(i0: Nat) -> Nat: ...
def sp_dtdr(i0: Nat, i1: Nat) -> Nat: ...
def sp_dter(i0: Nat, i1: Nat, i2: Nat) -> Nat: ...
@table(sp_dtnr(),sp_dtnc())
def sp_dtT(r: Nat, c: Nat) -> Real:
    return sp_dt(sp_dtdr(r,0),sp_dtdr(r,1),sp_dtdr(r,2),sp_dtlo(r)+c) if c<sp_dtw(r) else 0
def sp_dtM(a0: Nat, a1: Nat, a2: Nat, b0: Nat) -> Real:
    r=sp_dter(a0,a1,a2)
    c=b0-sp_dtlo(r)
    return sp_dtT(r,c) if c<sp_dtw(r) and sp_dtdr(r,0)==a0 and sp_dtdr(r,1)==a1 and sp_dtdr(r,2)==a2 and sp_dtlo(r)+c==b0 else sp_dt(a0,a1,a2,b0)
def sp_dS(k: Nat, l: Nat, p: Nat, q: Nat) -> Real:
    return sp_dtM(k,p_aL(l),max(p,q),min(p,q))
def sp_Wg(e: Nat, a: Nat, b: Nat, c: Nat, d: Nat) -> Real:
    return sp_dS(e,p_lb(a,b),p_pos(a,b),p_pos(c,d)) if p_lb(a,b)==p_lb(c,d) and p_pos(a,b)<p_nb(p_aL(p_lb(a,b)),e) and p_pos(c,d)<p_nb(p_aL(p_lb(a,b)),e) else 0
def sp_YG(k: Nat, a: Nat, b: Nat, c: Nat, d: Nat) -> Real:
    return sp_dS(k,p_lg(a,b),p_gpos(a,b),p_gpos(c,d)) if p_lg(a,b)==p_lg(c,d) else 0
def sp_YQ(a: Nat, b: Nat, c: Nat, d: Nat) -> Real:
    return sp_dS(4,p_lb(a,b),p_pos(a,b),p_pos(c,d)) if p_lb(a,b)==p_lb(c,d) else 0
def sp_YR(i0: Nat, i1: Nat) -> Real: ...
def sp_YP(i0: Nat, i1: Nat) -> Real: ...
def sp_yz(i0: Nat, i1: Nat) -> Real: ...
def sp_mN() -> Real: ...
def sp_mT() -> Real: ...
def sp_dl(a: Nat, b: Nat) -> Real:
    return 1 if a==b else 0
def sp_Z(a: Nat, b: Nat, c: Nat, d: Nat) -> Real:
    return sum(sp_Wg(e,a,b,c,d)+p_sg(e)*sp_Wg(e,a,b,d,c) for e in range(2))-sp_YG(2,c,a,b,d)+sp_YG(3,c,a,b,d)+2*sp_YG(3,d,a,b,c)-sp_YQ(a,b,c,d)+(sp_YR(a,c)-sp_YP(a,c)-sp_mN()*sp_dl(a,c) if b==d else 0)
sp_trP=sum(sp_YP(a,a) for a in range(b_NM()))
def sp_Bf(a: Nat, c: Nat) -> Real:
    return h_Bz(b_am(b_lab(a)),b_idx(a),b_idx(c)) if b_lab(a)==b_lab(c) else 0
def sp_Yz(a: Nat, c: Nat) -> Real:
    return sum(sp_yz(p_lg(a,c),t)*sp_yT(sp_yo(2,p_aL(p_lg(a,c)))+p_gpos(a,c),t) for t in range(sp_rk(2,p_aL(p_lg(a,c)))))
def sp_orb(i0: Nat, i1: Nat) -> Nat: ...
assert all(sp_orb(u,i)<b_NM() and b_lab(sp_orb(u,i))==u and b_idx(sp_orb(u,i))==i for u in range(11) for i in range(b_M(b_am(u))))
assert 0<=sp_mN() and 0<=sp_mT()
assert psd(b_NM(),lambda a,c: sp_YR(a,c))
assert psd(b_NM(),lambda a,c: sp_YP(a,c))
assert psd(b_NM(),lambda a,c: sp_Bf(a,c)-sum(sp_YG(2,b,a,b,c)+3*sp_YG(3,b,a,b,c)-2*sp_YQ(b,a,b,c)-2*sp_YQ(a,b,c,b)+sp_YQ(b,a,c,b)+sp_YQ(a,b,b,c) for b in range(b_NM()))-2*sp_Yz(a,c)-7*sp_YR(a,c)+7*sp_YP(a,c)+(2*sp_trP+14*sp_mN()+sp_mT())*sp_dl(a,c))
assert sp_low()<=show(-sum(sp_yz(l,t)**2 for l in range(13) for t in range(sp_rk(2,p_aL(l))))-sum(4*sp_YQ(a,b,a,b)-2*sp_YQ(a,b,b,a) for a in range(b_NM()) for b in range(b_NM()))-16*sp_trP-56*sp_mN()-8*sp_mT()-19.88-28*sp_kap())
assert all(13<=7*h+l or psd(p_np(7*h+l),lambda p,q: sp_Z(p_pa(7*h+l,p),p_pb(7*h+l,p),p_pa(7*h+l,q),p_pb(7*h+l,q))+sp_Z(p_pb(7*h+l,p),p_pa(7*h+l,p),p_pb(7*h+l,q),p_pa(7*h+l,q))) for h in range(2) for l in range(7))
assert all(b_lab(a)==b_lab(c) or sp_YR(a,c)==0 and sp_YP(a,c)==0 for a in range(b_NM()) for c in range(b_NM()))
assert all(sp_yu()<=sp_yo(e,L) for L in range(7) for e in range(2))
assert all(sp_xm(x)==0 or sp_xL(x)==0 and all(sp_X(x,10-w,b,j)==sp_X(x,w,b,j) for w in range(11) for b in range(h_ne(b_am(w))) for j in range(b_nc(b_am(w)))) for x in range(sp_NX()))
def em_K() -> Nat: ...
def em_gr(i0: Nat) -> Real: ...
def em_gi(i0: Nat) -> Real: ...
def em_cr(i0: Nat) -> Real: ...
def em_ci(i0: Nat) -> Real: ...
assert all(0<em_gr(k) or em_gr(k)==0 and em_gi(k)==0 for k in range(em_K()))
def em_md(x: Real, y: Real) -> Real:
    return sqrt(x*x+y*y)
def em_ag(x: Real, y: Real) -> Real:
    return 0 if y==0 else arctan(y/x)
def em_qr(p: Real, q: Real, x: Real, y: Real) -> Real:
    return q+p*(x*(p+x)+y*y)/((p+x)*(p+x)+y*y)
def em_qi(p: Real, x: Real, y: Real) -> Real:
    return p*p*y/((p+x)*(p+x)+y*y)
def em_cs(h: Nat, x: Real) -> Real:
    return cos(x) if h==0 else sin(x)
def em_tf(d: Nat, k: Nat, l: Nat, p: Real, q: Real, x: Real, y: Real, h: Nat) -> Real:
    r=em_qr(p,q,x,y)
    s=em_qi(p,x,y)
    m0=em_md(x,y)
    m1=em_md(p+x,y)
    m2=em_md(r,s)
    a0=em_ag(x,y)
    a1=em_ag(p+x,y)
    a2=em_ag(r,s)
    return sum(pi**2*choose(k+d,j)*choose(k,j)*factorial(j)*factorial(k-j+d+l)*(m0**(2*(k-j)+d)/m1**(2*(k-j)+d+j+1)/m2**(k-j+d+l+1))*em_cs(h,(2*(k-j)+d)*a0-(2*(k-j)+d+j+1)*a1-(k-j+d+l+1)*a2) for j in range(k+1))
@table(b_nT(),b_wT(),em_K(),2)
def em_tt(a: Nat, b: Nat, k: Nat, h: Nat) -> Real:
    return em_tf(b_tD(a),b_tk(a),b_tk(b_tlo(b_tD(a))+b),b_tp(a),b_tp(b_tlo(b_tD(a))+b),em_gr(k),em_gi(k),h) if b_tD(b_tlo(b_tD(a))+b)==b_tD(a) else 0
def em_zf(p: Real, q: Real, d: Real, x: Real, y: Real, u: Real, v: Real, h: Nat) -> Real:
    r=em_qr(p,q,x,y)
    s=em_qi(p,x,y)
    a=-(em_ag(p+x,y)+em_ag(r,s))/2-d*q*q*s/(r*r+s*s)
    return sqrt(pi/em_md(p+x,y))*sqrt(pi/em_md(r,s))*exp(d*q*(q*r/(r*r+s*s)-1))*(u*cos(a)-v*sin(a) if h==0 else u*sin(a)+v*cos(a))
def em_zt(a: Nat, b: Nat, k: Nat, h: Nat) -> Real:
    return b_eK(a)*b_eK(b)*em_zf(b_ep(a),b_ep(b),(b_eP(a)-b_eP(b))**2,em_gr(k),em_gi(k),em_cr(k),em_ci(k),h)
def em_ztok(a: Nat, b: Nat) -> Nat:
    return 1 if b<=a else 0
def em_ztnr() -> Nat: ...
def em_ztst(i0: Nat) -> Nat: ...
def em_ztro(i0: Nat) -> Nat: ...
def em_ztco(i0: Nat) -> Nat: ...
@table(em_ztnr(),8,em_K(),2)
def em_ztT(r: Nat, c: Nat, k: Nat, h: Nat) -> Real:
    return em_zt(em_ztro(r),em_ztco(r)*8+c,k,h) if em_ztok(em_ztro(r),em_ztco(r)*8+c)==1 else 0
def em_ztM(a: Nat, b: Nat, k: Nat, h: Nat) -> Real:
    r=em_ztst(a)+b//8
    return em_ztT(r,b%8,k,h) if em_ztro(r)==a and em_ztco(r)==b//8 and em_ztok(a,b)==1 else em_zt(a,b,k,h)
def em_pr(c: Nat, d: Nat) -> Real:
    a=b_dT(c)
    b=b_dT(d)-b_tlo(b_tD(a))
    e=max(b_dZ(c),b_dZ(d))
    f=min(b_dZ(c),b_dZ(d))
    r=em_ztst(e)+f//8
    return sum(em_tt(a,b,k,0)*em_ztT(r,f%8,k,0)-em_tt(a,b,k,1)*em_ztT(r,f%8,k,1) for k in range(em_K())) if em_ztro(r)==e and em_ztco(r)==f//8 and em_ztok(e,f)==1 else sum(em_tt(a,b,k,0)*em_zt(e,f,k,0)-em_tt(a,b,k,1)*em_zt(e,f,k,1) for k in range(em_K()))
def em_prlo(i0: Nat) -> Nat: ...
def em_prg(i0: Nat) -> Nat: ...
def em_prof(i0: Nat, i1: Nat) -> Nat: ...
def em_prok(a: Nat, b: Nat) -> Nat:
    return 1 if b<=a and em_prlo(a)<=b else 0
def em_prnr() -> Nat: ...
def em_prst(i0: Nat) -> Nat: ...
def em_prro(i0: Nat) -> Nat: ...
def em_prco(i0: Nat) -> Nat: ...
@table(em_prnr(),128)
def em_prT(r: Nat, c: Nat) -> Real:
    return em_pr(em_prro(r),em_prco(r)*128+c) if em_prok(em_prro(r),em_prco(r)*128+c)==1 else 0
def em_prM(a: Nat, b: Nat) -> Real:
    r=em_prst(a)+em_prof(em_prg(a),b//128)
    return em_prT(r,b%128) if em_prro(r)==a and em_prco(r)==b//128 and em_prok(a,b)==1 else em_pr(a,b)
def em_prS(a: Nat, b: Nat) -> Real:
    return em_prM(max(a,b),min(a,b))
assert all(b_tlo(b_tD(b_dT(b_di(u,s,v,t))))<=b_dT(b_di(u,s,v,t)) for u in range(11) for v in range(11) for s in range(b_n(b_am(u))) for t in range(b_n(b_am(v))))
def em_ha(u: Nat, i: Nat, v: Nat, t: Nat, d: Nat) -> Real:
    return sum(b_C(b_am(u),i,s)*em_prS(b_di(u,s,v,t),d) for s in range(b_nsm(b_am(u))))
def em_hanr() -> Nat: ...
def em_hanc() -> Nat: ...
def em_halo(i0: Nat) -> Nat: ...
def em_haw(i0: Nat) -> Nat: ...
def em_hadr(i0: Nat, i1: Nat) -> Nat: ...
def em_haer(i0: Nat, i1: Nat, i2: Nat, i3: Nat) -> Nat: ...
@table(em_hanr(),em_hanc())
def em_haT(r: Nat, c: Nat) -> Real:
    return em_ha(em_hadr(r,0),em_hadr(r,1),em_hadr(r,2),em_hadr(r,3),em_halo(r)+c) if c<em_haw(r) else 0
def em_haM(a0: Nat, a1: Nat, a2: Nat, a3: Nat, b0: Nat) -> Real:
    r=em_haer(a0,a1,a2,a3)
    c=b0-em_halo(r)
    return em_haT(r,c) if c<em_haw(r) and em_hadr(r,0)==a0 and em_hadr(r,1)==a1 and em_hadr(r,2)==a2 and em_hadr(r,3)==a3 and em_halo(r)+c==b0 else em_ha(a0,a1,a2,a3,b0)
def em_hb(u: Nat, i: Nat, v: Nat, j: Nat, d: Nat) -> Real:
    return sum(b_C(b_am(v),j,s)*em_haM(u,i,v,s,d) for s in range(b_nsm(b_am(v))))
def em_hbnr() -> Nat: ...
def em_hbnc() -> Nat: ...
def em_hblo(i0: Nat) -> Nat: ...
def em_hbw(i0: Nat) -> Nat: ...
def em_hbdr(i0: Nat, i1: Nat) -> Nat: ...
def em_hber(i0: Nat, i1: Nat, i2: Nat, i3: Nat) -> Nat: ...
@table(em_hbnr(),em_hbnc())
def em_hbT(r: Nat, c: Nat) -> Real:
    return em_hb(em_hbdr(r,0),em_hbdr(r,1),em_hbdr(r,2),em_hbdr(r,3),em_hblo(r)+c) if c<em_hbw(r) else 0
def em_hbM(a0: Nat, a1: Nat, a2: Nat, a3: Nat, b0: Nat) -> Real:
    r=em_hber(a0,a1,a2,a3)
    c=b0-em_hblo(r)
    return em_hbT(r,c) if c<em_hbw(r) and em_hbdr(r,0)==a0 and em_hbdr(r,1)==a1 and em_hbdr(r,2)==a2 and em_hbdr(r,3)==a3 and em_hblo(r)+c==b0 else em_hb(a0,a1,a2,a3,b0)
def em_hc(u: Nat, i: Nat, v: Nat, j: Nat, x: Nat, k: Nat, y: Nat, t: Nat) -> Real:
    return sum(b_C(b_am(x),k,s)*em_hbM(u,i,v,j,b_di(x,s,y,t)) for s in range(b_nsm(b_am(x))))
def em_hcnr() -> Nat: ...
def em_hcnc() -> Nat: ...
def em_hclo(i0: Nat) -> Nat: ...
def em_hcw(i0: Nat) -> Nat: ...
def em_hcdr(i0: Nat, i1: Nat) -> Nat: ...
def em_hcer(i0: Nat, i1: Nat, i2: Nat, i3: Nat) -> Nat: ...
def em_hcdc(i0: Nat, i1: Nat) -> Nat: ...
def em_hcec(i0: Nat, i1: Nat, i2: Nat, i3: Nat) -> Nat: ...
@table(em_hcnr(),em_hcnc())
def em_hcT(r: Nat, c: Nat) -> Real:
    return em_hc(em_hcdr(r,0),em_hcdr(r,1),em_hcdr(r,2),em_hcdr(r,3),em_hcdc(em_hclo(r)+c,0),em_hcdc(em_hclo(r)+c,1),em_hcdc(em_hclo(r)+c,2),em_hcdc(em_hclo(r)+c,3)) if c<em_hcw(r) else 0
def em_hcM(a0: Nat, a1: Nat, a2: Nat, a3: Nat, b0: Nat, b1: Nat, b2: Nat, b3: Nat) -> Real:
    r=em_hcer(a0,a1,a2,a3)
    c=em_hcec(b0,b1,b2,b3)-em_hclo(r)
    return em_hcT(r,c) if c<em_hcw(r) and em_hcdr(r,0)==a0 and em_hcdr(r,1)==a1 and em_hcdr(r,2)==a2 and em_hcdr(r,3)==a3 and em_hcdc(em_hclo(r)+c,0)==b0 and em_hcdc(em_hclo(r)+c,1)==b1 and em_hcdc(em_hclo(r)+c,2)==b2 and em_hcdc(em_hclo(r)+c,3)==b3 else em_hc(a0,a1,a2,a3,b0,b1,b2,b3)
def em_hd(u: Nat, i: Nat, v: Nat, j: Nat, x: Nat, k: Nat, y: Nat, l: Nat) -> Real:
    return sum(b_C(b_am(y),l,s)*em_hcM(u,i,v,j,x,k,y,s) for s in range(b_nsm(b_am(y))))
def em_hdnr() -> Nat: ...
def em_hdnc() -> Nat: ...
def em_hdlo(i0: Nat) -> Nat: ...
def em_hdw(i0: Nat) -> Nat: ...
def em_hddr(i0: Nat, i1: Nat) -> Nat: ...
def em_hder(i0: Nat, i1: Nat, i2: Nat, i3: Nat) -> Nat: ...
def em_hddc(i0: Nat, i1: Nat) -> Nat: ...
def em_hdec(i0: Nat, i1: Nat, i2: Nat, i3: Nat) -> Nat: ...
@table(em_hdnr(),em_hdnc())
def em_hdT(r: Nat, c: Nat) -> Real:
    return em_hd(em_hddr(r,0),em_hddr(r,1),em_hddr(r,2),em_hddr(r,3),em_hddc(em_hdlo(r)+c,0),em_hddc(em_hdlo(r)+c,1),em_hddc(em_hdlo(r)+c,2),em_hddc(em_hdlo(r)+c,3)) if c<em_hdw(r) else 0
def em_hdM(a0: Nat, a1: Nat, a2: Nat, a3: Nat, b0: Nat, b1: Nat, b2: Nat, b3: Nat) -> Real:
    r=em_hder(a0,a1,a2,a3)
    c=em_hdec(b0,b1,b2,b3)-em_hdlo(r)
    return em_hdT(r,c) if c<em_hdw(r) and em_hddr(r,0)==a0 and em_hddr(r,1)==a1 and em_hddr(r,2)==a2 and em_hddr(r,3)==a3 and em_hddc(em_hdlo(r)+c,0)==b0 and em_hddc(em_hdlo(r)+c,1)==b1 and em_hddc(em_hdlo(r)+c,2)==b2 and em_hddc(em_hdlo(r)+c,3)==b3 else em_hd(a0,a1,a2,a3,b0,b1,b2,b3)
def em_he(u: Nat, i: Nat, v: Nat, j: Nat, x: Nat, k: Nat, y: Nat, l: Nat) -> Real:
    return em_hdM(u,i,v,j,x,k,y,l) if 10<=x+y else em_hdM(u,i,v,j,10-y,l,10-x,k)
def em_hf(u: Nat, i: Nat, v: Nat, j: Nat, x: Nat, k: Nat, y: Nat, l: Nat) -> Real:
    return em_he(u,i,v,j,x,k,y,l) if 10<=u+v else em_he(10-v,j,10-u,i,x,k,y,l)
def em_hg(u: Nat, i: Nat, v: Nat, j: Nat, x: Nat, k: Nat, y: Nat, l: Nat) -> Real:
    return em_hf(u,i,v,j,x,k,y,l) if u<=v else em_hf(v,j,u,i,y,l,x,k)
def em_V(a: Nat, b: Nat, c: Nat, d: Nat) -> Real:
    return em_hg(b_lab(a),b_idx(a),b_lab(c),b_idx(c),b_lab(b),b_idx(b),b_lab(d),b_idx(d))
def sm_kap() -> Real: ...
def sm_low() -> Real: ...
def sm_neg() -> Nat: ...
def sm_ss() -> Real:
    return 0.52 if sm_neg()==0 else -0.52
def sm_grid(i: Nat) -> Real:
    return 2*(exp(0.00001*(i+3*(i-240000)))-1)
def sm_vv(u: Real) -> Real:
    return sum(exp(-em_gr(k)*u)*(em_cr(k)*cos(em_gi(k)*u)+em_ci(k)*sin(em_gi(k)*u)) for k in range(em_K()))
def sm_vd(u: Real) -> Real:
    return sum(exp(-em_gr(k)*u)*((em_cr(k)*em_gr(k)-em_ci(k)*em_gi(k))*cos(em_gi(k)*u)+(em_cr(k)*em_gi(k)+em_ci(k)*em_gr(k))*sin(em_gi(k)*u)) for k in range(em_K()))
def sm_ve(u: Real) -> Real:
    return sum(exp(-em_gr(k)*u)*(abs(em_cr(k))+abs(em_ci(k)))*(em_gr(k)**2+em_gi(k)**2) for k in range(em_K()))
@table(417500)
def sm_vl(i: Nat) -> Real:
    u=sm_grid(i)**2
    h=sm_grid(i+1)**2-u
    return sm_vv(u)-h*abs(sm_vd(u))-3*h**2*sm_ve(u)
assert 0<sm_kap() and sm_kap()<1 and abs(sm_ss())<1 and em_gr(0)==0 and em_gi(0)==0
assert 1<=sm_kap()*sum((em_cr(k) if k==0 else -(exp(-em_gr(k)*sm_grid(417500)**2)*(abs(em_cr(k))+abs(em_ci(k))))) for k in range(em_K()))
assert all(0.001<=sm_vl(i) and 1/sm_vl(i)<=max(1-abs(sm_ss()),1+sm_ss()*sin(4.2*sm_grid(i))-abs(sm_ss())*(4.2*(sm_grid(i+1)-sm_grid(i))))/sm_grid(i+1)+sm_kap() for i in range(417500))
def sm_NX() -> Nat: ...
def sm_xm(i0: Nat) -> Nat: ...
def sm_xL(i0: Nat) -> Nat: ...
def sm_xe(i0: Nat) -> Nat: ...
def sm_xo(i0: Nat, i1: Nat) -> Nat: ...
def sm_nx(i0: Nat, i1: Nat) -> Nat: ...
def sm_rk(i0: Nat, i1: Nat) -> Nat: ...
def sm_yo(i0: Nat, i1: Nat) -> Nat: ...
def sm_yN() -> Nat: ...
def sm_yW() -> Nat: ...
def sm_yb(i0: Nat) -> Nat: ...
def sm_yty(i0: Nat) -> Nat: ...
def sm_yn(i0: Nat) -> Nat: ...
def sm_ypos(i0: Nat, i1: Nat) -> Nat: ...
def sm_yqa(i0: Nat) -> Nat: ...
def sm_yqb(i0: Nat) -> Nat: ...
def sm_X(i0: Nat, i1: Nat, i2: Nat, i3: Nat) -> Real: ...
assert all(sm_xL(sm_xo(L,e)+x)==L and sm_xe(sm_xo(L,e)+x)==e for L in range(7) for e in range(2) for x in range(sm_nx(L,e)))
@table(sm_NX(),11,b_nm(),b_nm())
def sm_Xa(x: Nat, w: Nat, b: Nat, t: Nat) -> Real:
    return sum(sm_X(x,w,b,j)*b_C(b_am(10-w),j,t) for j in range(b_nc(b_am(10-w))))
def sm_Rh(x: Nat, w: Nat, s: Nat, t: Nat) -> Real:
    return sum(h_Ek(b_am(sm_xL(x)+w),b,s)*sm_Xa(x,w,b,t) for b in range(h_ne(b_am(sm_xL(x)+w))))
@table(sm_NX(),11,b_nm(),b_nm())
def sm_R(x: Nat, w: Nat, s: Nat, t: Nat) -> Real:
    return sm_Rh(x,w,s,t)+p_sg(sm_xe(x))*sm_Rh(x,10-sm_xL(x)-w,t,s) if w<11-sm_xL(x) else 0
def sm_Vi(x: Nat, v: Nat, a: Nat, d: Nat, u: Nat, t: Nat) -> Real:
    return sum(sm_R(x,v,a,b)*em_prS(d,b_di(u,t,10-v,b)) for b in range(b_n(b_am(10-v))))
@table(11,b_nm(),b_nm(),sm_NX())
def sm_Va(w: Nat, s: Nat, t: Nat, x: Nat) -> Real:
    return sum(sm_Vi(x,v,a,b_di(sm_xL(x)+w,s,sm_xL(x)+v,a),10-w,t) for v in range(11-sm_xL(x)) for a in range(b_n(b_am(sm_xL(x)+v)))) if w<11-sm_xL(x) and s<b_n(b_am(sm_xL(x)+w)) and t<b_n(b_am(10-w)) and t<=s and (sm_NX()<=x or sm_xm(x)==0 or w<=5) else 0
def sm_Vb(w: Nat, s: Nat, t: Nat, x: Nat) -> Real:
    return sm_Va(w,s,t,x) if sm_NX()<=x or sm_xm(x)==0 or w<=5 else sm_Va(10-w,s,t,x)
def sm_VR(x: Nat, w: Nat, s: Nat, t: Nat) -> Real:
    return sm_Vb(w,s,t,x) if t<=s else p_sg(sm_xe(x))*sm_Vb(10-sm_xL(x)-w,t,s,x)
def sm_PR(x: Nat, a: Nat, b: Nat) -> Real:
    return sum(b_C(b_am(b_lab(a)),b_idx(a),s)*sum(b_C(b_am(b_lab(b)),b_idx(b),t)*sm_VR(x,10-b_lab(b),s,t) for t in range(b_nsm(b_am(b_lab(b))))) for s in range(b_nsm(b_am(b_lab(a)))))
def sm_RR(x: Nat, z: Nat) -> Real:
    return sum(sm_R(x,w,s,t)*sm_VR(z,w,s,t) for w in range(11-sm_xL(x)) for s in range(b_n(b_am(sm_xL(x)+w))) for t in range(b_n(b_am(10-w))))
def sm_XX(x: Nat, z: Nat) -> Real:
    return sum(sm_X(x,w,b,j)*sm_X(z,w,b,j) for w in range(11-sm_xL(x)) for b in range(h_ne(b_am(sm_xL(x)+w))) for j in range(b_nc(b_am(10-w))))
def sm_Om(L: Nat, e: Nat, p: Nat, q: Nat) -> Real:
    n=p_nb(L,e)
    return (2*(em_V(p_pa(6+L,p),p_pb(6+L,p),p_pa(6+L,q),p_pb(6+L,q))+p_sg(e)*em_V(p_pa(6+L,p),p_pb(6+L,p),p_pb(6+L,q),p_pa(6+L,q))) if q<n else 2*sm_PR(sm_xo(L,e)+(q-n),p_pa(6+L,p),p_pb(6+L,p))) if p<n else 2*sm_PR(sm_xo(L,e)+(p-n),p_pa(6+L,q),p_pb(6+L,q)) if q<n else sm_RR(sm_xo(L,e)+(p-n),sm_xo(L,e)+(q-n))+14*sm_XX(sm_xo(L,e)+(p-n),sm_xo(L,e)+(q-n))
def sm_Omnr() -> Nat: ...
def sm_Omnc() -> Nat: ...
def sm_Omlo(i0: Nat) -> Nat: ...
def sm_Omw(i0: Nat) -> Nat: ...
def sm_Omdr(i0: Nat, i1: Nat) -> Nat: ...
def sm_Omer(i0: Nat, i1: Nat, i2: Nat) -> Nat: ...
@table(sm_Omnr(),sm_Omnc())
def sm_OmT(r: Nat, c: Nat) -> Real:
    return sm_Om(sm_Omdr(r,0),sm_Omdr(r,1),sm_Omdr(r,2),sm_Omlo(r)+c) if c<sm_Omw(r) else 0
def sm_OmM(a0: Nat, a1: Nat, a2: Nat, b0: Nat) -> Real:
    r=sm_Omer(a0,a1,a2)
    c=b0-sm_Omlo(r)
    return sm_OmT(r,c) if c<sm_Omw(r) and sm_Omdr(r,0)==a0 and sm_Omdr(r,1)==a1 and sm_Omdr(r,2)==a2 and sm_Omlo(r)+c==b0 else sm_Om(a0,a1,a2,b0)
def sm_yrp(i0: Nat) -> Nat: ...
def sm_yrc(i0: Nat) -> Nat: ...
def sm_ysg(i0: Nat, i1: Nat) -> Nat: ...
def sm_ysr(i0: Nat) -> Real: ...
@table(sm_yN(),sm_yW())
def sm_yI(r: Nat, t: Nat) -> Nat:
    c=sm_yrc(r)+t if t<sm_yn(r) else sm_yrc(r)
    i=sm_yb(c)+sm_ypos(sm_yty(c),sm_yrp(r))
    z=sm_yqa(i)+256*sm_yqb(i)
    g=sm_ysg(sm_yty(c),sm_yrp(r))
    return 8388608 if g==0 else 8388608+(z+1)//2 if (z+g)%2==1 else 8388608-(z+1)//2
def sm_yT(r: Nat, t: Nat) -> Real:
    return sm_ysr(r)*(real(sm_yI(r,t))-8388608)
def sm_yu() -> Nat: ...
@table(sm_yW(),sm_yN()-sm_yu())
def sm_yU(t: Nat, r: Nat) -> Real:
    return sm_yT(sm_yu()+r,t)
def sm_UO(L: Nat, e: Nat, p: Nat, t: Nat) -> Real:
    o=sm_yo(e,L)-sm_yu()
    return sum((0 if sm_yI(sm_yo(e,L)+q,t)==8388608 else sm_OmM(L,e,p,q)*sm_yU(t,o+q)) for q in range(p_nb(L,e)+sm_nx(L,e)))
def sm_UOnr() -> Nat: ...
def sm_UOnc() -> Nat: ...
def sm_UOlo(i0: Nat) -> Nat: ...
def sm_UOw(i0: Nat) -> Nat: ...
def sm_UOdr(i0: Nat, i1: Nat) -> Nat: ...
def sm_UOer(i0: Nat, i1: Nat, i2: Nat) -> Nat: ...
@table(sm_UOnr(),sm_UOnc())
def sm_UOT(r: Nat, c: Nat) -> Real:
    return sm_UO(sm_UOdr(r,0),sm_UOdr(r,1),sm_UOdr(r,2),sm_UOlo(r)+c) if c<sm_UOw(r) else 0
def sm_UOM(a0: Nat, a1: Nat, a2: Nat, b0: Nat) -> Real:
    r=sm_UOer(a0,a1,a2)
    c=b0-sm_UOlo(r)
    return sm_UOT(r,c) if c<sm_UOw(r) and sm_UOdr(r,0)==a0 and sm_UOdr(r,1)==a1 and sm_UOdr(r,2)==a2 and sm_UOlo(r)+c==b0 else sm_UO(a0,a1,a2,b0)
assert all(psd(sm_rk(e,L),lambda s,t: real(1 if s==t else 0)-sum((0 if sm_yI(sm_yo(e,L)+p,s)==8388608 else sm_yU(s,sm_yo(e,L)-sm_yu()+p)*sm_UOM(L,e,p,t)) for p in range(p_nb(L,e)+sm_nx(L,e)))) for L in range(7) for e in range(2))
def sm_dt(k: Nat, L: Nat, p: Nat, q: Nat) -> Real:
    a=sm_yo(k,L)+p
    b=sm_yo(k,L)+q
    return sm_ysr(a)*sm_ysr(b)*(real(sum(sm_yI(a,t)*sm_yI(b,t)+70368744177664 for t in range(sm_rk(k,L))))-real(8388608*sum(sm_yI(a,t)+sm_yI(b,t) for t in range(sm_rk(k,L)))))
def sm_dtnr() -> Nat: ...
def sm_dtnc() -> Nat: ...
def sm_dtlo(i0: Nat) -> Nat: ...
def sm_dtw(i0: Nat) -> Nat: ...
def sm_dtdr(i0: Nat, i1: Nat) -> Nat: ...
def sm_dter(i0: Nat, i1: Nat, i2: Nat) -> Nat: ...
@table(sm_dtnr(),sm_dtnc())
def sm_dtT(r: Nat, c: Nat) -> Real:
    return sm_dt(sm_dtdr(r,0),sm_dtdr(r,1),sm_dtdr(r,2),sm_dtlo(r)+c) if c<sm_dtw(r) else 0
def sm_dtM(a0: Nat, a1: Nat, a2: Nat, b0: Nat) -> Real:
    r=sm_dter(a0,a1,a2)
    c=b0-sm_dtlo(r)
    return sm_dtT(r,c) if c<sm_dtw(r) and sm_dtdr(r,0)==a0 and sm_dtdr(r,1)==a1 and sm_dtdr(r,2)==a2 and sm_dtlo(r)+c==b0 else sm_dt(a0,a1,a2,b0)
def sm_dS(k: Nat, l: Nat, p: Nat, q: Nat) -> Real:
    return sm_dtM(k,p_aL(l),max(p,q),min(p,q))
def sm_Wg(e: Nat, a: Nat, b: Nat, c: Nat, d: Nat) -> Real:
    return sm_dS(e,p_lb(a,b),p_pos(a,b),p_pos(c,d)) if p_lb(a,b)==p_lb(c,d) and p_pos(a,b)<p_nb(p_aL(p_lb(a,b)),e) and p_pos(c,d)<p_nb(p_aL(p_lb(a,b)),e) else 0
def sm_YG(k: Nat, a: Nat, b: Nat, c: Nat, d: Nat) -> Real:
    return sm_dS(k,p_lg(a,b),p_gpos(a,b),p_gpos(c,d)) if p_lg(a,b)==p_lg(c,d) else 0
def sm_YQ(a: Nat, b: Nat, c: Nat, d: Nat) -> Real:
    return sm_dS(4,p_lb(a,b),p_pos(a,b),p_pos(c,d)) if p_lb(a,b)==p_lb(c,d) else 0
def sm_YR(i0: Nat, i1: Nat) -> Real: ...
def sm_YP(i0: Nat, i1: Nat) -> Real: ...
def sm_yz(i0: Nat, i1: Nat) -> Real: ...
def sm_mN() -> Real: ...
def sm_mT() -> Real: ...
def sm_dl(a: Nat, b: Nat) -> Real:
    return 1 if a==b else 0
def sm_Z(a: Nat, b: Nat, c: Nat, d: Nat) -> Real:
    return sum(sm_Wg(e,a,b,c,d)+p_sg(e)*sm_Wg(e,a,b,d,c) for e in range(2))-sm_YG(2,c,a,b,d)+sm_YG(3,c,a,b,d)+2*sm_YG(3,d,a,b,c)-sm_YQ(a,b,c,d)+(sm_YR(a,c)-sm_YP(a,c)-sm_mN()*sm_dl(a,c) if b==d else 0)
sm_trP=sum(sm_YP(a,a) for a in range(b_NM()))
def sm_Bf(a: Nat, c: Nat) -> Real:
    return h_Bz(b_am(b_lab(a)),b_idx(a),b_idx(c)) if b_lab(a)==b_lab(c) else 0
def sm_Yz(a: Nat, c: Nat) -> Real:
    return sum(sm_yz(p_lg(a,c),t)*sm_yT(sm_yo(2,p_aL(p_lg(a,c)))+p_gpos(a,c),t) for t in range(sm_rk(2,p_aL(p_lg(a,c)))))
def sm_orb(i0: Nat, i1: Nat) -> Nat: ...
assert all(sm_orb(u,i)<b_NM() and b_lab(sm_orb(u,i))==u and b_idx(sm_orb(u,i))==i for u in range(11) for i in range(b_M(b_am(u))))
assert 0<=sm_mN() and 0<=sm_mT()
assert psd(b_NM(),lambda a,c: sm_YR(a,c))
assert psd(b_NM(),lambda a,c: sm_YP(a,c))
assert psd(b_NM(),lambda a,c: sm_Bf(a,c)-sum(sm_YG(2,b,a,b,c)+3*sm_YG(3,b,a,b,c)-2*sm_YQ(b,a,b,c)-2*sm_YQ(a,b,c,b)+sm_YQ(b,a,c,b)+sm_YQ(a,b,b,c) for b in range(b_NM()))-2*sm_Yz(a,c)-7*sm_YR(a,c)+7*sm_YP(a,c)+(2*sm_trP+14*sm_mN()+sm_mT())*sm_dl(a,c))
assert sm_low()<=show(-sum(sm_yz(l,t)**2 for l in range(13) for t in range(sm_rk(2,p_aL(l))))-sum(4*sm_YQ(a,b,a,b)-2*sm_YQ(a,b,b,a) for a in range(b_NM()) for b in range(b_NM()))-16*sm_trP-56*sm_mN()-8*sm_mT()-19.88-28*sm_kap())
assert all(13<=7*h+l or psd(p_np(7*h+l),lambda p,q: sm_Z(p_pa(7*h+l,p),p_pb(7*h+l,p),p_pa(7*h+l,q),p_pb(7*h+l,q))+sm_Z(p_pb(7*h+l,p),p_pa(7*h+l,p),p_pb(7*h+l,q),p_pa(7*h+l,q))) for h in range(2) for l in range(7))
assert all(b_lab(a)==b_lab(c) or sm_YR(a,c)==0 and sm_YP(a,c)==0 for a in range(b_NM()) for c in range(b_NM()))
assert all(sm_yu()<=sm_yo(e,L) for L in range(7) for e in range(2))
assert all(sm_xm(x)==0 or sm_xL(x)==0 and all(sm_X(x,10-w,b,j)==sm_X(x,w,b,j) for w in range(11) for b in range(h_ne(b_am(w))) for j in range(b_nc(b_am(w)))) for x in range(sm_NX()))
assert 1.092*(9.3745-8)<sp_low()-c_top() and c_top()-sm_low()<1.092*(11.3371-8) and sp_neg()==0 and sm_neg()!=0 and o0_mm()==0 and o0_ng()==21 and o1_mm()==1 and o1_ng()==15 and o2_mm()==2 and o2_ng()==10 and o3_mm()==3 and o3_ng()==6 and o4_mm()==4 and o4_ng()==3 and o5_mm()==5 and o5_ng()==1
```

The certificate's arrays, by value or by size: u_nk = 47; u_us: 47; u_um: 47; u_up: 47; b_nm = 80; b_n = [80, 60, 40, 26, 16, 8]; b_nsm = [44, 30, 17, 6, 0, 0]; b_M = [32, 19, 9, 2, 0, 0]; b_nc = [80, 60, 40, 26, 16, 8]; b_iz: 6 × 80; b_ir: 6 × 80; b_nz = 46; b_nr = 37; b_NM = 92; b_lab: 92; b_idx: 92; b_lza: 46; b_zz: 46; b_lrp: 37; b_Ca: 6 × 80 × 80; b_di: 11 × 80 × 11 × 80; b_dT: 36666; b_dZ: 36666; b_tD: 1304; b_tk: 1304; b_ta: 1304; b_tb: 1304; b_ea: 1081; b_eb: 1081; b_nT = 1081; b_nE = 1081; b_wT = 223; b_tlo = [0, 160, 383, 587, 752, 881, 968, 1025, 1056, 1072, 1078]; h_ne = [48, 41, 31, 24, 16, 8]; h_Ek: 6 × 80 × 80; h_Bz: 6 × 32 × 32; o0_mm = 0; o0_na = 268; o0_ng = 21; o0_la: 268; o0_lz: 268; o0_lr: 268; o0_G: 3 × 21 × 268; o0_X: 143 × 268; o0_Y: 143 × 143; o1_mm = 1; o1_na = 145; o1_ng = 15; o1_la: 145; o1_lz: 145; o1_lr: 145; o1_G: 3 × 15 × 145; o1_X: 105 × 145; o1_Y: 105 × 105; o2_mm = 2; o2_na = 90; o2_ng = 10; o2_la: 90; o2_lz: 90; o2_lr: 90; o2_G: 3 × 10 × 90; o2_X: 70 × 90; o2_Y: 70 × 70; o3_mm = 3; o3_na = 64; o3_ng = 6; o3_la: 64; o3_lz: 64; o3_lr: 64; o3_G: 3 × 6 × 64; o3_X: 44 × 64; o3_Y: 44 × 44; o4_mm = 4; o4_na = 44; o4_ng = 3; o4_la: 44; o4_lz: 44; o4_lr: 44; o4_G: 3 × 3 × 44; o4_X: 25 × 44; ….

The calls to `show` printed:

```text
[-0.0002008698229402418728334789 +/- 7.37e-29]
[-84.24501331870574246987261 +/- 3.84e-24]
[-89.39010979430329150316183 +/- 8.91e-25]
```

## Proof

Comments that start with `-->` or `/->` are Lean's own output: what is new in the first goal and its hypotheses before the next tactic, apart from very long entries. In them, … is a subterm that hasn't changed since that goal or hypothesis was last shown.

```lean
section
noncomputable section
open MeasureTheory Finset ComplexConjugate
section
variable {E F : Type*} [NormedAddCommGroup E] [MeasurableSpace E] [NormedAddCommGroup F] [MeasurableSpace F] {f g : E → ℂ}
@[fun_prop] def Dec (f : E → ℂ) : Prop := Measurable f ∧ ∀ k : ℝ, 0 ≤ k → ∃ C, 0 ≤ C ∧ ∀ x, ‖f x‖ ≤ C * Real.exp (-k * ‖x‖)
def Slow (f : E → ℂ) : Prop := Measurable f ∧ ∃ k C : ℝ, 0 ≤ k ∧ 0 ≤ C ∧ ∀ x, ‖f x‖ ≤ C * Real.exp (k * ‖x‖)
def Bd (f : E → ℂ) : Prop := Measurable f ∧ ∃ C : ℝ, ∀ x, ‖f x‖ ≤ C
lemma Bd.slow (h : Bd f) : Slow f := by
  obtain ⟨m, C, h⟩ := h
  --> m : Measurable f;  C : ℝ;  h : ∀ (x : E), ‖f x‖ ≤ C
  exact ⟨m, 0, C, le_rfl, (norm_nonneg _).trans (h 0), by simpa using h⟩
lemma Dec.bd (h : Dec f) : Bd f := by
  obtain ⟨C, _, hC⟩ := h.2 0 le_rfl
  --> C : ℝ;  left✝ : 0 ≤ C;  hC : ∀ (x : E), ‖f x‖ ≤ C * Real.exp (-0 * ‖x‖)
  exact ⟨h.1, C, by simpa using hC⟩
lemma Slow.dec (h : Slow f) (hg : Dec g) : Dec fun x => f x * g x := by
  obtain ⟨m, l, C, hl, hC, h⟩ := h
  --> m : Measurable f;  l C : ℝ;  hl : 0 ≤ l;  hC : 0 ≤ C;  h : ∀ (x : E), ‖f x‖ ≤ C * Real.exp (l * ‖x‖)
  refine ⟨m.mul hg.1, fun k hk => ?_⟩
  --> k : ℝ;  hk : 0 ≤ k  ⊢ ∃ C, 0 ≤ C ∧ ∀ (x : E), ‖(fun x => f x * g x) x‖ ≤ C * Real.exp (-k * ‖x‖)
  obtain ⟨D, hD, h2⟩ := hg.2 (k+l) (by positivity)
  --> D : ℝ;  hD : 0 ≤ D;  h2 : ∀ (x : E), ‖g x‖ ≤ D * Real.exp (-(k + l) * ‖x‖)
  refine ⟨C*D, by positivity, fun x => ?_⟩
  --> x : E  ⊢ ‖(fun x => f x * g x) x‖ ≤ C * D * Real.exp (-k * ‖x‖)
  rw [norm_mul]
  --> ⊢ ‖f x‖ * ‖g x‖ ≤ C * D * Real.exp (-k * ‖x‖)
  refine (mul_le_mul (h x) (h2 x) (by positivity) (by positivity)).trans_eq ?_
  --> ⊢ C * Real.exp (l * ‖x‖) * (D * Real.exp (-(k + l) * ‖x‖)) = C * D * Real.exp (-k * ‖x‖)
  rw [mul_mul_mul_comm, ← Real.exp_add]; /-> ⊢ C * D * Real.exp (l * ‖x‖ + -(k + l) * ‖x‖) = C * D * Real.exp (-k * ‖x‖) -/ ring_nf
lemma Bd.dec (h : Bd f) (hg : Dec g) : Dec fun x => f x * g x := h.slow.dec hg
lemma Bd.const (c : ℂ) : Bd fun _ : E => c := ⟨measurable_const, ‖c‖, by simp⟩
lemma Bd.comp (h : Bd f) {u : F → E} (hu : Measurable u) : Bd fun x => f (u x) :=
  ⟨h.1.comp hu, h.2.imp fun _ h _ => h _⟩
lemma Bd.add (h : Bd f) (hg : Bd g) : Bd fun x => f x + g x := …  -- left out, as it's much like another proof
lemma Bd.mul (h : Bd f) (hg : Bd g) : Bd fun x => f x * g x := …  -- left out, as it's much like another proof
lemma Bd.sum {ι} (s : Finset ι) {f : ι → E → ℂ} (h : ∀ i ∈ s, Bd (f i)) : Bd fun x => ∑ i ∈ s, f i x := by
  rw [← Finset.sum_fn]; /-> ⊢ Bd (∑ c ∈ s, f c) -/ exact Finset.sum_induction _ Bd (fun _ _ => Bd.add) (Bd.const 0) h
@[fun_prop] lemma Dec.cmul (c : ℂ) (h : Dec f) : Dec fun x => c * f x := (Bd.const c).dec h
lemma Dec.mul (h : Dec f) (hg : Dec g) : Dec fun x => f x * g x := h.bd.dec hg
lemma Dec.zero : Dec fun _ : E => 0 := ⟨measurable_const, fun _ _ => ⟨0, by simp⟩⟩
@[fun_prop] lemma Dec.add (h : Dec f) (hg : Dec g) : Dec fun x => f x + g x := by
  refine ⟨h.1.add hg.1, fun k hk => ?_⟩
  --> k : ℝ;  hk : 0 ≤ k  ⊢ ∃ C, 0 ≤ C ∧ ∀ (x : E), ‖(fun x => f x + g x) x‖ ≤ C * Real.exp (-k * ‖x‖)
  obtain ⟨C, _, h⟩ := h.2 k hk; obtain ⟨D, _, hg⟩ := hg.2 k hk
  --> C : ℝ;  left✝¹ : 0 ≤ C;  h : ∀ (x : E), ‖f x‖ ≤ C * Real.exp (-k * ‖x‖);  D : ℝ;  left✝ : 0 ≤ D
  --> hg : ∀ (x : E), ‖g x‖ ≤ D * Real.exp (-k * ‖x‖)
  exact ⟨C+D, by positivity, fun x => by rw [add_mul]; /-> x : E  ⊢ ‖(fun x => f x + g x) x‖ ≤ C * Real.exp (-k * ‖x‖) + D * Real.exp (-k * ‖x‖) -/ exact norm_add_le_of_le (h x) (hg x)⟩
lemma Dec.neg (h : Dec f) : Dec fun x => -f x := by simpa using h.cmul (-1)
lemma Dec.sub (h : Dec f) (hg : Dec g) : Dec fun x => f x - g x := by simpa [sub_eq_add_neg] using h.add hg.neg
lemma Dec.cj (h : Dec f) : Dec fun x => conj (f x) := ⟨Complex.continuous_conj.measurable.comp h.1, by simpa using h.2⟩
lemma Dec.sum {ι} (s : Finset ι) {f : ι → E → ℂ} (h : ∀ i, Dec (f i)) : Dec fun x => ∑ i ∈ s, f i x := …  -- left out, as it's much like another proof
lemma Dec.comp (h : Dec f) {u : F → E} (hu : Measurable u) (a b : ℝ) (ha : 0 ≤ a) (hb : ∀ x, ‖x‖ ≤ a * ‖u x‖ + b) : Dec fun x => f (u x) := by
  refine ⟨h.1.comp hu, fun k hk => ?_⟩
  --> k : ℝ;  hk : 0 ≤ k  ⊢ ∃ C, 0 ≤ C ∧ ∀ (x : F), ‖(fun x => f (u x)) x‖ ≤ C * Real.exp (-k * ‖x‖)
  obtain ⟨C, _, h⟩ := h.2 (k*a) (by positivity)
  --> C : ℝ;  left✝ : 0 ≤ C;  h : ∀ (x : E), ‖f x‖ ≤ C * Real.exp (-(k * a) * ‖x‖)
  refine ⟨C * Real.exp (k*b), by positivity, fun x => (h _).trans ?_⟩
  --> x : F  ⊢ C * Real.exp (-(k * a) * ‖u x‖) ≤ C * Real.exp (k * b) * Real.exp (-k * ‖x‖)
  rw [mul_assoc, ← Real.exp_add]; gcongr; /-> ⊢ -(k * a) * ‖u x‖ ≤ k * b + -k * ‖x‖ -/ nlinarith [hb x]
lemma Dec.tens {g : F → ℂ} (h : Dec f) (hg : Dec g) : Dec fun x : E × F => f x.1 * g x.2 := by
  refine ⟨(h.1.comp measurable_fst).mul (hg.1.comp measurable_snd), fun k hk => ?_⟩
  --> k : ℝ;  hk : 0 ≤ k
  --> ⊢ ∃ C, 0 ≤ C ∧ ∀ (x : E × F), ‖(fun x => f x.1 * g x.2) x‖ ≤ C * Real.exp (-k * ‖x‖)
  obtain ⟨C, _, h⟩ := h.2 k hk; obtain ⟨D, _, hg⟩ := hg.2 k hk
  --> C : ℝ;  left✝¹ : 0 ≤ C;  h : ∀ (x : E), ‖f x‖ ≤ C * Real.exp (-k * ‖x‖);  D : ℝ;  left✝ : 0 ≤ D
  --> hg : ∀ (x : F), ‖g x‖ ≤ D * Real.exp (-k * ‖x‖)
  refine ⟨C*D, by positivity, fun x => (norm_mul_le_of_le (h _) (hg _)).trans ?_⟩
  --> x : E × F  ⊢ C * Real.exp (-k * ‖x.1‖) * (D * Real.exp (-k * ‖x.2‖)) ≤ C * D * Real.exp (-k * ‖x‖)
  rw [mul_mul_mul_comm, ← Real.exp_add]; gcongr
  --> ⊢ -k * ‖x.1‖ + -k * ‖x.2‖ ≤ -k * ‖x‖
  have : ‖x‖ ≤ ‖x.1‖ + ‖x.2‖ := by simp [Prod.norm_def]
  nlinarith
lemma Dec.cpt [BorelSpace E] (h : Continuous f) (hc : HasCompactSupport f) : Dec f := by
  refine ⟨h.measurable, fun k _ => ?_⟩
  --> k : ℝ;  x✝ : 0 ≤ k  ⊢ ∃ C, 0 ≤ C ∧ ∀ (x : E), ‖f x‖ ≤ C * Real.exp (-k * ‖x‖)
  obtain ⟨C, hC⟩ := (hc.norm.mul_right (f' := fun x => Real.exp (k*‖x‖))).exists_bound_of_continuous (by fun_prop)
  --> C : ℝ;  hC : ∀ (x : E), ‖((fun x => ‖f x‖) * fun x => Real.exp (k * ‖x‖)) x‖ ≤ C
  refine ⟨C, (norm_nonneg _).trans (hC 0), fun x => ?_⟩
  --> x : E
  rw [neg_mul, Real.exp_neg, le_mul_inv_iff₀ (Real.exp_pos _)]; /-> ⊢ ‖f x‖ * Real.exp (k * ‖x‖) ≤ C -/ simpa using hC x
lemma Dec.gauss [BorelSpace E] (h : Continuous f) {a : ℝ} (ha : 0 < a) (b : ℝ) (hb : ∀ x, (f x).re ≤ -a*‖x‖^2 + b*‖x‖) : Dec fun x => Complex.exp (f x) := by
  refine ⟨h.cexp.measurable, fun k _ => ⟨Real.exp ((k+b)^2/(4*a)), by positivity, fun x => ?_⟩⟩
  --> k : ℝ;  x✝ : 0 ≤ k;  x : E
  --> ⊢ ‖(fun x => Complex.exp (f x)) x‖ ≤ Real.exp ((k + b) ^ 2 / (4 * a)) * Real.exp (-k * ‖x‖)
  rw [Complex.norm_exp, ← Real.exp_add]; gcongr
  --> ⊢ (f x).re ≤ (k + b) ^ 2 / (4 * a) + -k * ‖x‖
  have : -a*‖x‖^2+(k+b)*‖x‖ ≤ (k+b)^2/(4*a) := by
    rw [le_div_iff₀ (by positivity)]; /-> ⊢ (-a * ‖x‖ ^ 2 + (k + b) * ‖x‖) * (4 * a) ≤ (k + b) ^ 2 -/ nlinarith [sq_nonneg (2*a*‖x‖-(k+b))]
  linarith [hb x]
lemma Slow.lin [BorelSpace E] [NormedSpace ℝ E] (L : E →L[ℝ] ℂ) : Slow L := by
  refine ⟨L.measurable, 1, ‖L‖, by simp, by simp, fun x => (L.le_opNorm x).trans ?_⟩
  --> x : E  ⊢ ‖L‖ * ‖x‖ ≤ ‖L‖ * Real.exp (1 * ‖x‖)
  gcongr; /-> ⊢ ‖x‖ ≤ Real.exp (1 * ‖x‖) -/ linarith [Real.add_one_le_exp (1*‖x‖)]
lemma Slow.pow (h : Slow f) (n : ℕ) (hg : Dec g) : Dec fun x => f x ^ n * g x := by
  induction n with
  --> ⊢ Dec fun x => f x ^ 0 * g x
  | zero => simpa using hg
  --> i : Dec fun x => f x ^ n * g x  ⊢ Dec fun x => f x ^ (n + 1) * g x
  | succ n i => simpa only [pow_succ', mul_assoc] using h.dec i
def lc {E ι : Type*} (s : Finset ι) (c : ι → ℂ) (f : ι → E → ℂ) : E → ℂ := fun x => ∑ i ∈ s, c i * f i x
lemma Dec.lc {ι} {s : Finset ι} {c} {f : ι → E → ℂ} (h : ∀ i, Dec (f i)) : Dec (lc s c f) := Dec.sum s fun i => (h i).cmul _
end
class Sp (E : Type*) [NormedAddCommGroup E] [MeasureSpace E] : Prop where
  int : ∀ k : ℝ, 0 < k → Integrable fun x : E => Real.exp (-k * ‖x‖)
lemma Sp.mk' (E : Type*) [NormedAddCommGroup E] [MeasureSpace E] [NormedSpace ℝ E] [BorelSpace E] [FiniteDimensional ℝ E] (h : (volume : Measure E).IsAddHaarMeasure) : Sp E := by
  refine ⟨fun k hk => ?_⟩
  --> k : ℝ;  hk : 0 < k  ⊢ Integrable (fun x => Real.exp (-k * ‖x‖)) volume
  rcases subsingleton_or_nontrivial E with h | h
  --> h : Subsingleton E
  · exact Continuous.integrable_of_hasCompactSupport (by fun_prop) (HasCompactSupport.of_compactSpace _)
  --> h : Nontrivial E
  rw [integrable_fun_norm_addHaar volume (f := fun r => Real.exp (-k*r))]
  --> ⊢ IntegrableOn (fun y => y ^ (Module.finrank ℝ E - 1) • Real.exp (-k * y)) (Set.Ioi 0) volume
  simpa using integrableOn_rpow_mul_exp_neg_mul_rpow (s := (Module.finrank ℝ E - 1 : ℕ)) (p := 1) (lt_of_lt_of_le (by norm_num) (Nat.cast_nonneg _)) (by norm_num) hk
abbrev Cf (n : ℕ) := Fin n → Space
instance : Sp Space := Sp.mk' _ inferInstance
instance : Sp ℝ := Sp.mk' _ inferInstance
instance : Sp ℂ := Sp.mk' _ inferInstance
instance (n) : Sp (Cf n) := Sp.mk' _ inferInstance
instance spSS : Sp (Space × Space) := Sp.mk' _ (Measure.prod.instIsAddHaarMeasure _ _)
instance spCC : Sp (ℂ × ℂ) := Sp.mk' _ (Measure.prod.instIsAddHaarMeasure _ _)
instance spRR : Sp (ℝ × ℝ) := Sp.mk' _ (Measure.prod.instIsAddHaarMeasure _ _)
def rc (a b : ℂ) : ℝ := a.re * b.re + a.im * b.im
lemma rc_comm (a b) : rc a b = rc b a := by unfold rc; ring
lemma rc_self (a) : rc a a = ‖a‖^2 := by rw [Complex.sq_norm]; rfl
def quad (n : ℕ) (M : ℕ → ℕ → ℝ) (u : ℕ → ℂ) : ℝ := ∑ i ∈ range n, ∑ j ∈ range n, M i j * rc (u i) (u j)
lemma quad_psd {n M} (h : Numerics.psd n M) (u) : 0 ≤ quad n M u := by
  refine (add_nonneg (h fun i => (u i).re) (h fun i => (u i).im)).trans_eq ?_
  simp only [quad, rc, ← sum_add_distrib]; congr! 2; ring
macro "sc" i:ident h:ident : tactic => `(tactic| refine Finset.sum_congr rfl fun $i $h => ?_)
macro "scs" : tactic => `(tactic| repeat (refine Finset.sum_congr rfl fun _ _ => ?_))
lemma rc_sum {ι} (s : Finset ι) (c : ι → ℝ) (u : ι → ℂ) (b) : rc (∑ i ∈ s, c i * u i) b = ∑ i ∈ s, c i * rc (u i) b := by
  simp [rc, sum_mul, ← sum_add_distrib]; scs; /-> x✝¹ : ι;  x✝ : x✝¹ ∈ s  ⊢ c x✝¹ * (u x✝¹).re * b.re + c x✝¹ * (u x✝¹).im * b.im = c x✝¹ * ((u x✝¹).re * b.re + (u x✝¹).im * b.im) -/ ring
lemma rc_sum' {ι} (s : Finset ι) (c : ι → ℝ) (u : ι → ℂ) (b) : rc b (∑ i ∈ s, c i * u i) = ∑ i ∈ s, c i * rc b (u i) := by
  simp only [rc_comm b, rc_sum]
lemma rc_quad (n) (c d : ℕ → ℝ) (u : ℕ → ℂ) : rc (∑ i ∈ range n, c i * u i) (∑ i ∈ range n, d i * u i) = quad n (fun i j => c i * d j) u := by
  rw [rc_sum]; /-> ⊢ ∑ i ∈ range n, c i * rc (u i) (∑ i ∈ range n, ↑(d i) * u i) = quad n (fun i j => c i * d j) u -/ simp only [rc_sum', quad, mul_sum, mul_assoc]
lemma quad_sub (n A B u) : quad n (fun i j => A i j - B i j) u = quad n A u - quad n B u := by simp [quad, sub_mul]
lemma quad_add (n A B u) : quad n (fun i j => A i j + B i j) u = quad n A u + quad n B u := by simp [quad, add_mul, sum_add_distrib]
lemma quad_mul (n c A u) : quad n (fun i j => c * A i j) u = c * quad n A u := by simp [quad, mul_sum, mul_assoc]
lemma quad_neg (n A u) : quad n (fun i j => -A i j) u = -quad n A u := by simp [quad]
lemma quad_div (n c A u) : quad n (fun i j => A i j / c) u = quad n A u / c := by simp only [div_eq_inv_mul, quad_mul]
lemma quad_one (n u) : quad n (fun i j => ((if i = j then 1 else 0 : ℕ) : ℝ)) u = ∑ i ∈ range n, ‖u i‖^2 := by
  unfold quad; sc i h; /-> i : ℕ;  h : i ∈ range n  ⊢ ∑ j ∈ range n, (fun i j => ↑(if i = j then 1 else 0)) i j * rc (u i) (u j) = ‖u i‖ ^ 2 -/ simp [mem_range.1 h, rc_self]
lemma quad_sum {ι} (s : Finset ι) (n) (A : ι → ℕ → ℕ → ℝ) (u) : quad n (fun i j => ∑ t ∈ s, A t i j) u = ∑ t ∈ s, quad n (A t) u := by
  simp only [quad, sum_mul]; rw [sum_comm (s := s)]; sc i h; /-> i : ℕ;  h : i ∈ range n  ⊢ ∑ x ∈ range n, ∑ i_1 ∈ s, A i_1 i x * rc (u i) (u x) = ∑ x ∈ s, ∑ j ∈ range n, A x i j * rc (u i) (u j) -/ exact sum_comm
section
variable {E : Type*} [NormedAddCommGroup E] [MeasureSpace E] {f g h : E → ℂ}
def ip (f g : E → ℂ) : ℂ := ∫ x, conj (f x) * g x
def nn (f : E → ℂ) : ℝ := ∫ x, ‖f x‖^2
lemma nn_pos (f : E → ℂ) : 0 ≤ nn f := integral_nonneg fun _ => by positivity
lemma ip_self (f : E → ℂ) : ip f f = nn f := by
  simp only [ip, nn, ← integral_complex_ofReal, Complex.conj_mul']; /-> ⊢ ∫ (x : E), ↑‖f x‖ ^ 2 = ∫ (x : E), ↑(‖f x‖ ^ 2) -/ simp
lemma ip_conj (f g : E → ℂ) : conj (ip f g) = ip g f := by simp [ip, ← integral_conj, mul_comm]
lemma ip_re (f g : E → ℂ) : (ip f g).re = (ip g f).re := by rw [← ip_conj]; /-> ⊢ ((starRingEnd ℂ) (ip g f)).re = (ip g f).re -/ rfl
lemma ip_flip {r : ℝ} (h : ip f g = r) : ip g f = r := by rw [← ip_conj, h]; /-> ⊢ (starRingEnd ℂ) ↑r = ↑r -/ simp
lemma ip_mulr (c) (f g : E → ℂ) : ip f (fun x => c * g x) = c * ip f g := by simp [ip, ← integral_const_mul, mul_left_comm]
lemma ip_mull (c) (f g : E → ℂ) : ip (fun x => c * f x) g = conj c * ip f g := by simp [ip, ← integral_const_mul, mul_assoc]
variable [Sp E]
lemma Dec.int (h : Dec f) : Integrable f := by
  obtain ⟨C, _, hC⟩ := h.2 1 zero_le_one
  --> C : ℝ;  left✝ : 0 ≤ C;  hC : ∀ (x : E), ‖f x‖ ≤ C * Real.exp (-1 * ‖x‖)
  exact ((Sp.int 1 one_pos).const_mul C).mono' h.1.aestronglyMeasurable (.of_forall hC)
lemma Dec.int2 (h : Dec f) : Integrable fun x => ‖f x‖^2 := by simpa [sq] using (h.mul h).int.norm
lemma Dec.intrc (hf : Dec f) (hg : Dec g) : Integrable fun x => rc (f x) (g x) := by simpa [rc] using (hf.cj.mul hg).int.re
lemma ip_rc (hf : Dec f) (hg : Dec g) : (ip f g).re = ∫ x, rc (f x) (g x) := by simpa [rc, ip] using (integral_re (hf.cj.mul hg).int).symm
lemma ip_addr (hf : Dec f) (hg : Dec g) (hh : Dec h) : ip f (fun x => g x + h x) = ip f g + ip f h := by
  simp only [ip, mul_add]; /-> ⊢ ∫ (x : E), (starRingEnd ℂ) (f x) * g x + (starRingEnd ℂ) (f x) * h x = (∫ (x : E), (starRingEnd ℂ) (f x) * g x) + ∫ (x : E), (starRingEnd ℂ) (f x) * h x -/ exact integral_add (hf.cj.mul hg).int (hf.cj.mul hh).int
lemma ip_subr (hf : Dec f) (hg : Dec g) (hh : Dec h) : ip f (fun x => g x - h x) = ip f g - ip f h := by
  simp only [ip, mul_sub]; exact integral_sub (hf.cj.mul hg).int (hf.cj.mul hh).int
lemma ip_addl (hg : Dec g) (hh : Dec h) (hf : Dec f) : ip (fun x => g x + h x) f = ip g f + ip h f := by
  rw [← ip_conj, ip_addr hf hg hh]; /-> ⊢ (starRingEnd ℂ) (ip f g + ip f h) = ip g f + ip h f -/ simp [ip_conj]
lemma ip_subl (hg : Dec g) (hh : Dec h) (hf : Dec f) : ip (fun x => g x - h x) f = ip g f - ip h f := by
  rw [← ip_conj, ip_subr hf hg hh]; /-> ⊢ (starRingEnd ℂ) (ip f g - ip f h) = ip g f - ip h f -/ simp [ip_conj]
lemma ip_sumr {ι} {s : Finset ι} {g : ι → E → ℂ} (hf : Dec f) (hg : ∀ i, Dec (g i)) : ip f (fun x => ∑ i ∈ s, g i x) = ∑ i ∈ s, ip f (g i) := by
  simp only [ip, mul_sum]; /-> ⊢ ∫ (x : E), ∑ i ∈ s, (starRingEnd ℂ) (f x) * g i x = ∑ i ∈ s, ∫ (x : E), (starRingEnd ℂ) (f x) * g i x -/ exact integral_finset_sum _ fun i _ => (hf.cj.mul (hg i)).int
lemma ip_suml {ι} {s : Finset ι} {g : ι → E → ℂ} (hg : ∀ i, Dec (g i)) (hf : Dec f) : ip (fun x => ∑ i ∈ s, g i x) f = ∑ i ∈ s, ip (g i) f := by
  rw [← ip_conj, ip_sumr hf hg]; /-> ⊢ (starRingEnd ℂ) (∑ i ∈ s, ip f (g i)) = ∑ i ∈ s, ip (g i) f -/ simp [ip_conj]
lemma ip_lcr {ι} {s : Finset ι} {c} {g : ι → E → ℂ} (hf : Dec f) (hg : ∀ i, Dec (g i)) : ip f (lc s c g) = ∑ i ∈ s, c i * ip f (g i) := by
  unfold lc; rw [ip_sumr hf fun i => (hg i).cmul _]; /-> ⊢ (∑ i ∈ s, ip f fun x => c i * g i x) = ∑ i ∈ s, c i * ip f (g i) -/ simp only [ip_mulr]
lemma ip_lcl {ι} {s : Finset ι} {c} {g : ι → E → ℂ} (hg : ∀ i, Dec (g i)) (hf : Dec f) : ip (lc s c g) f = ∑ i ∈ s, conj (c i) * ip (g i) f := by
  rw [← ip_conj, ip_lcr hf hg]; /-> ⊢ (starRingEnd ℂ) (∑ i ∈ s, c i * ip f (g i)) = ∑ i ∈ s, (starRingEnd ℂ) (c i) * ip (g i) f -/ simp [ip_conj]
def rl {E : Type*} (n : ℕ) (c : ℕ → ℝ) (f : ℕ → E → ℂ) := lc (range n) (fun i => c i) f
lemma Dec.rl {n c} {f : ℕ → E → ℂ} (h : ∀ i, Dec (f i)) : Dec (rl n c f) := Dec.lc h
lemma ip_rlr {n c} {r : ℕ → ℝ} {g : ℕ → E → ℂ} (hf : Dec f) (hg : ∀ i, Dec (g i)) (h : ∀ i < n, ip f (g i) = r i) : ip f (rl n c g) = (∑ i ∈ range n, c i * r i : ℝ) := by
  rw [rl, ip_lcr hf hg]; push_cast; sc i hi; /-> i : ℕ;  hi : i ∈ range n  ⊢ ↑(c i) * ip f (g i) = ↑(c i) * ↑(r i) -/ rw [h i (mem_range.1 hi)]
lemma ip_rll {n c} {r : ℕ → ℝ} {g : ℕ → E → ℂ} (hg : ∀ i, Dec (g i)) (hf : Dec f) (h : ∀ i < n, ip (g i) f = r i) : ip (rl n c g) f = (∑ i ∈ range n, c i * r i : ℝ) :=
  ip_flip (ip_rlr hf hg fun i hi => ip_flip (h i hi))
lemma ip_quad {n u} {M : ℕ → ℕ → ℝ} {f g : ℕ → E → ℂ} (hf : ∀ i, Dec (f i)) (hg : ∀ i, Dec (g i)) (h : ∀ i < n, ∀ j < n, ip (f i) (g j) = M i j) :
    (ip (lc (range n) u f) (lc (range n) u g)).re = quad n M u := by
  rw [ip_lcl hf (Dec.lc hg)]; simp only [ip_lcr (hf _) hg, mul_sum, Complex.re_sum, quad]
  --> ⊢ ∑ x ∈ range n, ∑ i ∈ range n, ((starRingEnd ℂ) (u x) * (u i * ip (f x) (g i))).re = ∑ i ∈ range n, ∑ j ∈ range n, M i j * rc (u i) (u j)
  sc i hi; sc j hj; rw [h i (mem_range.1 hi) j (mem_range.1 hj)]; simp [rc]; /-> i : ℕ;  hi : i ∈ range n;  j : ℕ;  hj : j ∈ range n  ⊢ (u i).re * ((u j).re * M i j) + (u i).im * ((u j).im * M i j) = M i j * ((u i).re * (u j).re + (u i).im * (u j).im) -/ ring
lemma ip_orth {ι} {s : Finset ι} {f g : ι → E → ℂ} (hf : ∀ i, Dec (f i)) (hg : ∀ i, Dec (g i)) (h : ∀ i ∈ s, ∀ j ∈ s, i ≠ j → ip (f i) (g j) = 0) :
    ip (fun x => ∑ i ∈ s, f i x) (fun x => ∑ i ∈ s, g i x) = ∑ i ∈ s, ip (f i) (g i) := by
  rw [ip_suml hf (Dec.sum _ hg)]; sc i hi; rw [ip_sumr (hf i) hg]
  --> i : ι;  hi : i ∈ s  ⊢ ∑ i_1 ∈ s, ip (f i) (g i_1) = ip (f i) (g i)
  exact sum_eq_single_of_mem i hi fun j hj n => h i hi j hj n.symm
lemma tangent (a b : ℂ) {v : ℝ} (h : 0 < v) : 2 * rc a b - v * ‖a‖^2 ≤ v⁻¹ * ‖b‖^2 := by
  rw [le_inv_mul_iff₀ h]; simp only [← rc_self, rc]; /-> ⊢ v * (2 * (a.re * b.re + a.im * b.im) - v * (a.re * a.re + a.im * a.im)) ≤ b.re * b.re + b.im * b.im -/ nlinarith [sq_nonneg (v*a.re-b.re), sq_nonneg (v*a.im-b.im)]
lemma ip_tangent (hf : Dec f) (hg : Dec g) {v : ℝ} (h : 0 < v) : 2 * (ip f g).re - v * nn f ≤ v⁻¹ * nn g := by
  simp only [ip_rc hf hg, nn, ← integral_const_mul]
  --> ⊢ (∫ (a : E), 2 * rc (f a) (g a)) - ∫ (a : E), v * ‖f a‖ ^ 2 ≤ ∫ (a : E), v⁻¹ * ‖g a‖ ^ 2
  rw [← integral_sub ((hf.intrc hg).const_mul _) (hf.int2.const_mul _)]
  --> ⊢ ∫ (a : E), 2 * rc (f a) (g a) - v * ‖f a‖ ^ 2 ≤ ∫ (a : E), v⁻¹ * ‖g a‖ ^ 2
  exact integral_mono (((hf.intrc hg).const_mul _).sub (hf.int2.const_mul _)) (hg.int2.const_mul _) fun x => tangent _ _ h
variable [NormedSpace ℝ E]
def dd (v : E) (f : E → ℂ) : E → ℂ := fun x => fderiv ℝ f x v
structure C1 (f : E → ℂ) : Prop where
  sm : ContDiff ℝ (⊤ : ℕ∞) f
  dec : Dec f
  d : ∀ v, Dec (dd v f)
lemma C1.df (h : C1 f) : Differentiable ℝ f := h.sm.differentiable (by simp)
lemma sm_dd (h : ContDiff ℝ (⊤ : ℕ∞) f) (v) : ContDiff ℝ (⊤ : ℕ∞) (dd v f) := (h.fderiv_right (by simp)).clm_apply contDiff_const
lemma dd_lc {ι} {s : Finset ι} {c} {f : ι → E → ℂ} (h : ∀ i, Differentiable ℝ (f i)) (v) : dd v (lc s c f) = lc s c fun i => dd v (f i) := by
  ext x; unfold dd lc
  --> x : E
  --> ⊢ (fderiv ℝ (fun x => ∑ i ∈ s, c i * f i x) x) v = ∑ i ∈ s, c i * (fun i x => (fderiv ℝ (f i) x) v) i x
  rw [(HasFDerivAt.fun_sum fun i _ => ((h i x).hasFDerivAt.const_mul (c i))).fderiv]; /-> ⊢ (∑ i ∈ s, c i • fderiv ℝ (f i) x) v = ∑ i ∈ s, c i * (fun i x => (fderiv ℝ (f i) x) v) i x -/ simp
lemma C1.lc {ι} {s : Finset ι} {c} {f : ι → E → ℂ} (h : ∀ i, C1 (f i)) : C1 (lc s c f) :=
  ⟨ContDiff.sum fun i _ => contDiff_const.mul (h i).sm, Dec.lc fun i => (h i).dec, fun v => by rw [dd_lc fun i => (h i).df]; /-> ⊢ Dec (_root_.lc s c fun i => dd v (f i)) -/ exact Dec.lc fun i => (h i).d v⟩
lemma C1.cpt [BorelSpace E] (h : ContDiff ℝ (⊤ : ℕ∞) f) (hc : HasCompactSupport f) : C1 f :=
  ⟨h, Dec.cpt h.continuous hc, fun v => Dec.cpt (sm_dd h v).continuous (hc.fderiv_apply ℝ v)⟩
lemma dd_line (h : Differentiable ℝ f) (v x : E) : HasDerivAt (fun t : ℝ => f (x + t • v)) (dd v f x) 0 := (h x).hasFDerivAt.hasLineDerivAt v
lemma ip_dd [BorelSpace E] [FiniteDimensional ℝ E] [(volume : Measure E).IsAddHaarMeasure] (hf : C1 f) (hg : C1 g) (v) : ip f (dd v g) = -ip (dd v f) g :=
  integral_bilinear_hasLineDerivAt_right_eq_neg_left_of_integrable (B := ContinuousLinearMap.mul ℝ ℂ) (v := v) (f := fun x => conj (f x)) (f' := fun x => conj (dd v f x))
    ((hf.d v).cj.mul hg.dec).int (hf.dec.cj.mul (hg.d v)).int (hf.dec.cj.mul hg.dec).int (fun x _ => (dd_line hf.df v x).star) fun x _ => dd_line hg.df v x
end
def ee (k : Fin 3) : Space := EuclideanSpace.single k 1
structure Nice (f : Space → ℂ) : Prop extends C1 f where
  d2 : ∀ v, C1 (dd v f)
def lap (f : Space → ℂ) : Space → ℂ := fun x => ∑ k, dd (ee k) (dd (ee k) f) x
lemma Nice.dlap {f} (h : Nice f) : Dec (lap f) := Dec.sum _ fun _ => (h.d2 _).d _
lemma Nice.lc {ι} {s : Finset ι} {c} {f : ι → Space → ℂ} (h : ∀ i, Nice (f i)) : Nice (lc s c f) :=
  ⟨C1.lc fun i => (h i).1, fun v => by rw [dd_lc fun i => (h i).df]; /-> ⊢ C1 (_root_.lc s c fun i => dd v (f i)) -/ exact C1.lc fun i => (h i).d2 v⟩
lemma lap_lc {ι} {s : Finset ι} {c} {f : ι → Space → ℂ} (h : ∀ i, Nice (f i)) : lap (lc s c f) = lc s c fun i => lap (f i) := by
  ext x; simp only [lap, dd_lc fun i => (h i).df, dd_lc fun i => ((h i).d2 _).df]
  --> x : Space
  --> ⊢ ∑ x_1, lc s c (fun i => dd (ee x_1) (dd (ee x_1) (f i))) x = lc s c (fun i => lap (f i)) x
  simp only [lc, lap, mul_sum]; /-> ⊢ ∑ x_1, ∑ x_2 ∈ s, c x_2 * dd (ee x_1) (dd (ee x_1) (f x_2)) x = ∑ i ∈ s, ∑ i_1, c i * dd (ee i_1) (dd (ee i_1) (f i)) x -/ exact sum_comm
lemma Nice.cpt {f} (h : ContDiff ℝ (⊤ : ℕ∞) f) (hc : HasCompactSupport f) : Nice f := ⟨C1.cpt h hc, fun v => C1.cpt (sm_dd h v) (hc.fderiv_apply ℝ v)⟩
lemma ip_lap {f g} (hf : Nice f) (hg : Nice g) : ip f (lap g) = -∑ k, ip (dd (ee k) f) (dd (ee k) g) := by
  unfold lap; rw [ip_sumr hf.dec fun _ => (hg.d2 _).d _]; /-> ⊢ ∑ i, ip f (dd (ee i) (dd (ee i) g)) = -∑ k, ip (dd (ee k) f) (dd (ee k) g) -/ simp only [ip_dd hf.1 (hg.d2 _), sum_neg_distrib]
lemma lap_sym {f g} (hf : Nice f) (hg : Nice g) : ip (lap f) g = ip f (lap g) := by
  rw [← ip_conj, ip_lap hf hg, ip_lap hg hf]; /-> ⊢ (starRingEnd ℂ) (-∑ k, ip (dd (ee k) g) (dd (ee k) f)) = -∑ k, ip (dd (ee k) f) (dd (ee k) g) -/ simp [ip_conj]
end
end
section
set_option genInjectivity false in
set_option genSizeOf false in
structure TUd where
  nk : ℕ
  us : ℕ → ℝ
  um : ℕ → ℝ
  up : ℕ → ℝ
  ug : ℕ → ℝ
  Um : ℝ → ℝ
  Up : ℝ → ℝ
  grid : ℕ → ℝ
  gu : ℕ → ℝ
  Mm : ℕ → ℕ → ℝ
  Mp : ℕ → ℕ → ℝ
  tm : ℕ → ℝ → ℝ
  zn : ℕ → ℝ
  ch : ℕ → ℝ
  cm : ℕ → ℝ
  ov : ℕ → ℝ → ℝ → ℝ → ℝ → ℝ → ℝ → ℝ
  l1 : ℕ → ℝ → ℝ → ℝ → ℝ → ℝ → ℝ → ℝ
  l2 : ℕ → ℝ → ℝ → ℝ → ℝ → ℝ → ℝ → ℝ
set_option genInjectivity false in
set_option genSizeOf false in
structure TU  extends TUd where
  ug_ : ∀ (k : ℕ), ug k = (((us k) ^ (2 : ℕ)))
  Um_ : ∀ (r : ℝ), Um r = ((∑ k ∈ Finset.range (nk), ((um k) * (Real.exp ((-(ug k)) * r)))))
  Up_ : ∀ (r : ℝ), Up r = ((∑ k ∈ Finset.range (nk), ((up k) * (Real.exp ((-(ug k)) * r)))))
  grid_ : ∀ (i : ℕ), grid i = (((0.0000004 : ℝ) * (Real.exp ((0.0000065 : ℝ) * (Nat.cast i : ℝ)))))
  gu_ : ∀ (j : ℕ), gu j = (((grid ((32 : ℕ) * j)) ^ (2 : ℕ)))
  Mm_ : ∀ (j : ℕ) (n : ℕ), Mm j n = ((∑ k ∈ Finset.range (nk), (((um k) * (Real.exp ((-(ug k)) * (gu j)))) * ((ug k) ^ n))))
  Mp_ : ∀ (j : ℕ) (n : ℕ), Mp j n = ((∑ k ∈ Finset.range (nk), (((up k) * (Real.exp ((-(ug k)) * (gu j)))) * ((ug k) ^ n))))
  tm_ : ∀ (j : ℕ) (d : ℝ), tm j d = ((((Mm j (0 : ℕ)) - (d * (Mm j (1 : ℕ)))) + ((d ^ (2 : ℕ)) * (Mm j (2 : ℕ)))))
  zn_ : ∀ (a : ℕ), zn a = ((if (a = (0 : ℕ)) then (-(1.286 : ℝ)) else (if (a = (1 : ℕ)) then (1.889 : ℝ) else (-(3.621 : ℝ)))))
  ch_ : ∀ (a : ℕ), ch a = ((Nat.cast (if (a < (2 : ℕ)) then (6 : ℕ) else (1 : ℕ)) : ℝ))
  cm_ : ∀ (m : ℕ), cm m = (((Real.pi * (Nat.cast (Nat.factorial m) : ℝ)) * (Real.sqrt Real.pi)))
  ov_ : ∀ (m : ℕ) (a : ℝ) (x : ℝ) (r : ℝ) (b : ℝ) (y : ℝ) (s : ℝ), ov m a x r b y s = (let p : ℝ := (a + b); (((cm m) * (Real.exp (-(((a * b) / p) * ((x - y) ^ (2 : ℕ)))))) / ((Real.sqrt p) * ((r + s) ^ (m + (1 : ℕ))))))
  l1_ : ∀ (m : ℕ) (a : ℝ) (x : ℝ) (r : ℝ) (b : ℝ) (y : ℝ) (s : ℝ), l1 m a x r b y s = (((((((4 : ℝ) * r) * (((Nat.cast m : ℝ)) + (1 : ℝ))) * ((r / (r + s)) - (1 : ℝ))) + (((4 : ℝ) * (a ^ (2 : ℕ))) * ((((b * (y - x)) / (a + b)) ^ (2 : ℕ)) + ((1 : ℝ) / ((2 : ℝ) * (a + b)))))) - ((2 : ℝ) * a)))
  l2_ : ∀ (m : ℕ) (a : ℝ) (x : ℝ) (r : ℝ) (b : ℝ) (y : ℝ) (s : ℝ), l2 m a x r b y s = (((((l1 m a x r b y s) * (l1 m b y s a x r)) + (((16 : ℝ) * (((r * s) / (r + s)) ^ (2 : ℕ))) * (((Nat.cast m : ℝ)) + (1 : ℝ)))) + (((8 : ℝ) * (((a * b) / (a + b)) ^ (2 : ℕ))) * ((1 : ℝ) - (((((4 : ℝ) * a) * b) * ((x - y) ^ (2 : ℕ))) / (a + b))))))
  f0 : (((0 : ℕ) < (nk)) ∧ ((ug (0 : ℕ)) = (0 : ℝ)))
  f1 : (∀ k : ℕ, k < (nk) → (((0 : ℝ) ≤ (um k)) ∧ (((0 : ℝ) ≤ (up k)) ∧ (((up k) ≤ (((1.00004 : ℝ) * (um k)) + (if (k = (0 : ℕ)) then (0.00401 : ℝ) else (0 : ℝ)))) ∧ (((um k) = (0 : ℝ)) ∨ ((0 : ℝ) < (ug k)))))))
  f2 : (((Um (0 : ℝ)) * (grid (0 : ℕ))) ≤ (1 : ℝ))
  f3 : ((1 : ℝ) ≤ ((up (0 : ℕ)) * (grid (3340000 : ℕ))))
  f4 : ((∑ k ∈ Finset.range (nk), (if ((um k) = (0 : ℝ)) then (0 : ℝ) else ((um k) / (ug k)))) ≤ (grid (3340000 : ℕ)))
  f5 : (∀ i : ℕ, i < (3340000 : ℕ) → ((((tm (i / (32 : ℕ)) (((grid i) ^ (2 : ℕ)) - (gu (i / (32 : ℕ))))) * (grid (i + (1 : ℕ)))) ≤ (1 : ℝ)) ∧ (((1 : ℝ) / (grid i)) ≤ (((Mp (i / (32 : ℕ)) (0 : ℕ)) - ((((grid (i + (1 : ℕ))) ^ (2 : ℕ)) - (gu (i / (32 : ℕ)))) * (Mp (i / (32 : ℕ)) (1 : ℕ)))) + ((0.0000005 : ℝ) / ((grid (i + (1 : ℕ))) ^ (2 : ℕ)))))))
set_option genInjectivity false in
set_option genSizeOf false in
structure TBd where
  nm : ℕ
  n : ℕ → ℕ
  nsm : ℕ → ℕ
  M : ℕ → ℕ
  nc : ℕ → ℕ
  iz : ℕ → ℕ → ℕ
  ir : ℕ → ℕ → ℕ
  nz : ℕ
  nr : ℕ
  NM : ℕ
  lab : ℕ → ℕ
  idx : ℕ → ℕ
  lza : ℕ → ℝ
  zz : ℕ → ℝ
  lrp : ℕ → ℝ
  Ca : ℕ → ℕ → ℕ → ℝ
  za : ℕ → ℝ
  rp : ℕ → ℝ
  am : ℕ → ℕ
  pA : ℕ → ℕ → ℝ
  pZ : ℕ → ℕ → ℝ
  pR : ℕ → ℕ → ℝ
  S : ℕ → ℕ → ℕ → ℝ
  Sa : ℕ → ℕ → ℕ → ℝ
  Sb : ℕ → ℕ → ℕ → ℝ
  gs : ℕ → ℕ → ℕ → ℝ
  C : ℕ → ℕ → ℕ → ℝ
  di : ℕ → ℕ → ℕ → ℕ → ℕ
  dT : ℕ → ℕ
  dZ : ℕ → ℕ
  tD : ℕ → ℕ
  tk : ℕ → ℕ
  ta : ℕ → ℕ
  tb : ℕ → ℕ
  ea : ℕ → ℕ
  eb : ℕ → ℕ
  nT : ℕ
  nE : ℕ
  wT : ℕ
  tlo : ℕ → ℕ
  tp : ℕ → ℝ
  ep : ℕ → ℝ
  eP : ℕ → ℝ
  eK : ℕ → ℝ
set_option genInjectivity false in
set_option genSizeOf false in
structure TB (U : TU) extends TBd where
  za_ : ∀ (i : ℕ), za i = ((Real.exp (lza i)))
  rp_ : ∀ (i : ℕ), rp i = ((Real.exp (lrp i)))
  am_ : ∀ (u : ℕ), am u = (((u - (5 : ℕ)) + ((5 : ℕ) - u)))
  pA_ : ∀ (m : ℕ) (s : ℕ), pA m s = ((za (iz m s)))
  pZ_ : ∀ (m : ℕ) (s : ℕ), pZ m s = ((zz (iz m s)))
  pR_ : ∀ (m : ℕ) (s : ℕ), pR m s = ((rp (ir m s)))
  S_ : ∀ (m : ℕ) (s : ℕ) (t : ℕ), S m s t = ((U.ov m (pA m s) (pZ m s) (pR m s) (pA m t) (pZ m t) (pR m t)))
  Sa_ : ∀ (m : ℕ) (s : ℕ) (j : ℕ), Sa m s j = ((∑ t ∈ Finset.range (n m), ((Ca m j t) * (S m s t))))
  Sb_ : ∀ (m : ℕ) (i : ℕ) (j : ℕ), Sb m i j = ((∑ s ∈ Finset.range (n m), ((Ca m i s) * (Sa m s j))))
  gs_ : ∀ (m : ℕ) (i : ℕ) (s : ℕ), gs m i s = (let pj (b : ℕ) : ℝ := ((if (b < i) then (∑ t ∈ Finset.range (nc m), ((gs m b t) * (Sb m t i))) else (0 : ℝ))); let w (t : ℕ) : ℝ := ((if ((i < (nc m)) ∧ (s < (nc m))) then (((Nat.cast (if (t = i) then (1 : ℕ) else (0 : ℕ)) : ℝ)) - (∑ b ∈ Finset.range i, ((pj b) * (gs m b t)))) else (0 : ℝ))); (if ((i < (nc m)) ∧ (s < (nc m))) then ((w s) / (Real.sqrt (∑ a ∈ Finset.range (nc m), ((w a) * (∑ t ∈ Finset.range (nc m), ((w t) * (Sb m a t))))))) else (0 : ℝ)))
  C_ : ∀ (m : ℕ) (i : ℕ) (s : ℕ), C m i s = ((∑ j ∈ Finset.range (nc m), ((gs m i j) * (Ca m j s))))
  tp_ : ∀ (t : ℕ), tp t = (((rp (ta t)) + (rp (tb t))))
  ep_ : ∀ (e : ℕ), ep e = (((za (ea e)) + (za (eb e))))
  eP_ : ∀ (e : ℕ), eP e = (((((za (ea e)) * (zz (ea e))) + ((za (eb e)) * (zz (eb e)))) / (ep e)))
  eK_ : ∀ (e : ℕ), eK e = ((Real.exp (-((((za (ea e)) * (za (eb e))) / (ep e)) * (((zz (ea e)) - (zz (eb e))) ^ (2 : ℕ))))))
  f0 : (∀ m : ℕ, m < (6 : ℕ) → (∀ i : ℕ, i < (nc m) → ((0 : ℝ) < (gs m i i))))
  f1 : (∀ m : ℕ, m < (6 : ℕ) → (((nsm m) ≤ (n m)) ∧ ((M m) ≤ (nc m))))
  f2 : (∀ m : ℕ, m < (6 : ℕ) → (∀ i : ℕ, i < (M m) → (∀ s : ℕ, s < (n m) → ((s < (nsm m)) ∨ ((C m i s) = (0 : ℝ))))))
  f3 : (∀ a : ℕ, a < (NM) → (((2 : ℕ) ≤ (lab a)) ∧ (((lab a) ≤ (8 : ℕ)) ∧ ((idx a) < (M (am (lab a)))))))
  f4 : (∀ a : ℕ, a < (NM) → (∀ b : ℕ, b < (NM) → ((a = b) ∨ (((lab a) ≠ (lab b)) ∨ ((idx a) ≠ (idx b))))))
  f5 : (∀ u : ℕ, u < (11 : ℕ) → (∀ v : ℕ, v < (11 : ℕ) → (∀ s : ℕ, s < (n (am u)) → (∀ t : ℕ, t < (n (am v)) → (((tD (dT (di u s v t))) = ((u - v) + (v - u))) ∧ (((((2 : ℕ) * (tk (dT (di u s v t)))) + (tD (dT (di u s v t)))) = ((am u) + (am v))) ∧ (((((ta (dT (di u s v t))) = (ir (am u) s)) ∧ ((tb (dT (di u s v t))) = (ir (am v) t))) ∨ (((tb (dT (di u s v t))) = (ir (am u) s)) ∧ ((ta (dT (di u s v t))) = (ir (am v) t)))) ∧ ((((ea (dZ (di u s v t))) = (iz (am u) s)) ∧ ((eb (dZ (di u s v t))) = (iz (am v) t))) ∨ (((eb (dZ (di u s v t))) = (iz (am u) s)) ∧ ((ea (dZ (di u s v t))) = (iz (am v) t)))))))))))
set_option genInjectivity false in
set_option genSizeOf false in
structure TKd where
  ne : ℕ → ℕ
  Ek : ℕ → ℕ → ℕ → ℝ
  Bz : ℕ → ℕ → ℕ → ℝ
set_option genInjectivity false in
set_option genSizeOf false in
structure TK  extends TKd where
set_option genInjectivity false in
set_option genSizeOf false in
structure TOd where
  mm : ℕ
  na : ℕ
  ng : ℕ
  la : ℕ → ℝ
  lz : ℕ → ℝ
  lr : ℕ → ℝ
  G : ℕ → ℕ → ℕ → ℝ
  X : ℕ → ℕ → ℝ
  Y : ℕ → ℕ → ℝ
  nf : ℕ
  cnt : ℕ → ℕ
  aA : ℕ → ℕ → ℝ
  aZ : ℕ → ℕ → ℝ
  aR : ℕ → ℕ → ℝ
  kn : ℕ → ℕ
  kg : ℕ → ℕ → ℝ
  bA : ℕ → ℕ → ℕ → ℝ
  bR : ℕ → ℕ → ℕ → ℝ
  bZ : ℕ → ℕ → ℕ → ℝ
  bK : ℕ → ℕ → ℕ → ℝ
  tm : ℕ → ℕ → ℕ → ℕ → ℕ → ℕ → ℝ
  Gx : ℕ → ℕ → ℕ → ℕ → ℝ
  Ga : ℕ → ℕ → ℕ → ℕ → ℝ
  Gb : ℕ → ℕ → ℕ → ℕ → ℝ
  Gc : ℕ → ℕ → ℕ → ℕ → ℝ
  qa : ℕ → ℕ → ℝ
  fv : ℕ → ℕ → ℕ → ℝ
  qv : ℕ → ℕ → ℕ → ℝ
  rv : ℕ → ℕ → ℕ → ℝ
  Gf : ℕ → ℕ → ℝ
  Gq : ℕ → ℕ → ℝ
  Gr : ℕ → ℕ → ℕ → ℝ
  Nn : ℕ → ℕ → ℝ
  Bp : ℕ → ℕ → ℝ
set_option genInjectivity false in
set_option genSizeOf false in
structure TO (U : TU) (B : TB U) (H : TK) extends TOd where
  nf_ : nf = (((3 : ℕ) * (ng)) + (B.n (mm)))
  cnt_ : ∀ (o : ℕ), cnt o = ((if (o = (5 : ℕ)) then (B.n (mm)) else (na)))
  aA_ : ∀ (o : ℕ) (s : ℕ), aA o s = ((if (o = (5 : ℕ)) then (B.pA (mm) s) else (Real.exp (la s))))
  aZ_ : ∀ (o : ℕ) (s : ℕ), aZ o s = ((if (o = (5 : ℕ)) then (B.pZ (mm) s) else (lz s)))
  aR_ : ∀ (o : ℕ) (s : ℕ), aR o s = ((if (o = (5 : ℕ)) then (B.pR (mm) s) else (Real.exp (lr s))))
  kn_ : ∀ (o : ℕ), kn o = ((if (o < (3 : ℕ)) then (U.nk) else (1 : ℕ)))
  kg_ : ∀ (o : ℕ) (k : ℕ), kg o k = ((if (o < (3 : ℕ)) then (U.ug k) else (0 : ℝ)))
  bA_ : ∀ (o : ℕ) (s : ℕ) (k : ℕ), bA o s k = ((if (s < (cnt o)) then ((aA o s) + (kg o k)) else (0 : ℝ)))
  bR_ : ∀ (o : ℕ) (s : ℕ) (k : ℕ), bR o s k = ((if (s < (cnt o)) then ((aR o s) + (kg o k)) else (0 : ℝ)))
  bZ_ : ∀ (o : ℕ) (s : ℕ) (k : ℕ), bZ o s k = ((if (s < (cnt o)) then ((((aA o s) * (aZ o s)) + ((kg o k) * (U.zn o))) / ((aA o s) + (kg o k))) else (0 : ℝ)))
  bK_ : ∀ (o : ℕ) (s : ℕ) (k : ℕ), bK o s k = ((if (s < (cnt o)) then ((if (o < (3 : ℕ)) then (U.up k) else (1 : ℝ)) * (Real.exp (-((((aA o s) * (kg o k)) / ((aA o s) + (kg o k))) * (((aZ o s) - (U.zn o)) ^ (2 : ℕ)))))) else (0 : ℝ)))
  tm_ : ∀ (o : ℕ) (s : ℕ) (k : ℕ) (q : ℕ) (t : ℕ) (l : ℕ), tm o s k q t l = (let v : ℝ := (((bK o s k) * (bK q t l)) * (U.ov (mm) (bA o s k) (bZ o s k) (bR o s k) (bA q t l) (bZ q t l) (bR q t l))); (if (o = (3 : ℕ)) then (if (q = (3 : ℕ)) then (v * (U.l2 (mm) (bA o s k) (bZ o s k) (bR o s k) (bA q t l) (bZ q t l) (bR q t l))) else (v * (U.l1 (mm) (bA o s k) (bZ o s k) (bR o s k) (bA q t l) (bZ q t l) (bR q t l)))) else (if (q = (3 : ℕ)) then (v * (U.l1 (mm) (bA q t l) (bZ q t l) (bR q t l) (bA o s k) (bZ o s k) (bR o s k))) else v)))
  Gx_ : ∀ (o : ℕ) (q : ℕ) (s : ℕ) (t : ℕ), Gx o q s t = (let fa (k : ℕ) (l : ℕ) : ℝ := ((if (l ≤ k) then ((U.cm (mm)) / ((Real.sqrt ((bA o s k) + (bA q t l))) * (((bR o s k) + (bR q t l)) ^ ((mm) + (1 : ℕ))))) else (0 : ℝ))); let fb (k : ℕ) : ℝ := (((-(1 : ℝ)) / (bA o s k))); let fc (k : ℕ) : ℝ := (((-(1 : ℝ)) / (bA q t k))); let fd (k : ℕ) (l : ℕ) : ℝ := (let d : ℝ := ((bZ o s k) - (bZ q t l)); (((bK q t l) * (fa (max k l) (min k l))) * (Real.exp ((d * d) / ((fb k) + (fc l)))))); (∑ k ∈ Finset.range (kn o), ((bK o s k) * (if (o = q) then ((fd k k) + ((2 : ℝ) * (∑ l ∈ Finset.range k, (fd k l)))) else (∑ l ∈ Finset.range (kn q), (fd k l))))))
  Ga_ : ∀ (o : ℕ) (q : ℕ) (s : ℕ) (t : ℕ), Ga o q s t = ((if ((s < (cnt o)) ∧ ((t < (cnt q)) ∧ ((q ≤ o) ∧ (((3 : ℕ) ≤ o) ∨ (t ≤ s))))) then (if (o < (3 : ℕ)) then (Gx o q s t) else (if ((o = q) ∧ (o < (3 : ℕ))) then (∑ k ∈ Finset.range (kn o), ((tm o s k q t k) + ((2 : ℝ) * (∑ l ∈ Finset.range k, (tm o s k q t l))))) else (∑ k ∈ Finset.range (kn o), (∑ l ∈ Finset.range (kn q), (tm o s k q t l))))) else (0 : ℝ)))
  Gb_ : ∀ (o : ℕ) (q : ℕ) (s : ℕ) (t : ℕ), Gb o q s t = ((if (((3 : ℕ) ≤ o) ∨ (t ≤ s)) then (Ga o q s t) else (Ga o q t s)))
  Gc_ : ∀ (o : ℕ) (s : ℕ) (q : ℕ) (t : ℕ), Gc o s q t = ((if (q ≤ o) then (Gb o q s t) else (Gb q o t s)))
  qa_ : ∀ (a : ℕ) (o : ℕ), qa a o = ((if (o = a) then (-(13 : ℝ)) else (if (o = (3 : ℕ)) then (-(0.499974 : ℝ)) else (if (o = (4 : ℕ)) then (1.778 : ℝ) else (0 : ℝ)))))
  fv_ : ∀ (j : ℕ) (o : ℕ) (s : ℕ), fv j o s = ((if (j < ((3 : ℕ) * (ng))) then (if (o = (5 : ℕ)) then (0 : ℝ) else ((qa (j % (3 : ℕ)) o) * (G (j % (3 : ℕ)) (j / (3 : ℕ)) s))) else (Nat.cast (if ((o = (5 : ℕ)) ∧ (s = (j - ((3 : ℕ) * (ng))))) then (1 : ℕ) else (0 : ℕ)) : ℝ)))
  qv_ : ∀ (j : ℕ) (o : ℕ) (s : ℕ), qv j o s = ((∑ a ∈ Finset.range (3 : ℕ), (((U.ch a) / (13 : ℝ)) * (if (o = (5 : ℕ)) then (0 : ℝ) else ((qa a o) * (X j s))))))
  rv_ : ∀ (j : ℕ) (o : ℕ) (s : ℕ), rv j o s = (((qv j o s) - (∑ k ∈ Finset.range nf, ((Y j k) * (fv k o s)))))
  Gf_ : ∀ (j : ℕ) (s : ℕ), Gf j s = ((∑ q ∈ Finset.range (6 : ℕ), (∑ t ∈ Finset.range (cnt q), ((fv j q t) * (Gc (4 : ℕ) s q t)))))
  Gq_ : ∀ (j : ℕ) (s : ℕ), Gq j s = ((∑ q ∈ Finset.range (6 : ℕ), (∑ t ∈ Finset.range (cnt q), ((qv j q t) * (Gc (4 : ℕ) s q t)))))
  Gr_ : ∀ (o : ℕ) (s : ℕ) (j : ℕ), Gr o s j = ((∑ q ∈ Finset.range (6 : ℕ), (∑ t ∈ Finset.range (cnt q), ((rv j q t) * (Gc o s q t)))))
  Nn_ : ∀ (g : ℕ) (i : ℕ), Nn g i = ((((Nat.cast (if (i = g) then (1 : ℕ) else (0 : ℕ)) : ℝ)) - (∑ s ∈ Finset.range (na), ((X i s) * (Gf g s)))))
  Bp_ : ∀ (s : ℕ) (t : ℕ), Bp s t = (((∑ i ∈ Finset.range (B.M (mm)), (∑ j ∈ Finset.range (B.M (mm)), (((H.Bz (mm) i j) * (B.C (mm) i s)) * (B.C (mm) j t)))) + (∑ b ∈ Finset.range (H.ne (mm)), ((H.Ek (mm) b s) * (H.Ek (mm) b t)))))
  f0 : (∀ a : ℕ, a < (3 : ℕ) → (Numerics.psd (ng) fun i j : ℕ => ((-(∑ s ∈ Finset.range (na), ((G a i s) * (Gf (((3 : ℕ) * j) + a) s)))) - ((Nat.cast (if (i = j) then (1 : ℕ) else (0 : ℕ)) : ℝ)))))
  f1 : (Numerics.psd nf fun i j : ℕ => ((((((2 : ℝ) * (Y i j)) - (∑ s ∈ Finset.range (na), ((X i s) * (Gq j s)))) - (∑ g ∈ Finset.range ((3 : ℕ) * (ng)), ((Nn g i) * (Nn g j)))) - ((∑ o ∈ Finset.range (6 : ℕ), (∑ s ∈ Finset.range (cnt o), ((rv i o s) * (Gr o s j)))) / (0.707 : ℝ))) - (if ((((3 : ℕ) * (ng)) ≤ i) ∧ (((3 : ℕ) * (ng)) ≤ j)) then (Bp (i - ((3 : ℕ) * (ng))) (j - ((3 : ℕ) * (ng)))) else (0 : ℝ))))
set_option genInjectivity false in
set_option genSizeOf false in
structure TEd where
  K : ℕ
  gr : ℕ → ℝ
  gi : ℕ → ℝ
  cr : ℕ → ℝ
  ci : ℕ → ℝ
  md : ℝ → ℝ → ℝ
  ag : ℝ → ℝ → ℝ
  qr : ℝ → ℝ → ℝ → ℝ → ℝ
  qi : ℝ → ℝ → ℝ → ℝ
  cs : ℕ → ℝ → ℝ
  tf : ℕ → ℕ → ℕ → ℝ → ℝ → ℝ → ℝ → ℕ → ℝ
  tt : ℕ → ℕ → ℕ → ℕ → ℝ
  zf : ℝ → ℝ → ℝ → ℝ → ℝ → ℝ → ℝ → ℕ → ℝ
  zt : ℕ → ℕ → ℕ → ℕ → ℝ
  ztok : ℕ → ℕ → ℕ
  ztnr : ℕ
  ztst : ℕ → ℕ
  ztro : ℕ → ℕ
  ztco : ℕ → ℕ
  ztT : ℕ → ℕ → ℕ → ℕ → ℝ
  ztM : ℕ → ℕ → ℕ → ℕ → ℝ
  pr : ℕ → ℕ → ℝ
  prlo : ℕ → ℕ
  prg : ℕ → ℕ
  prof : ℕ → ℕ → ℕ
  prok : ℕ → ℕ → ℕ
  prnr : ℕ
  prst : ℕ → ℕ
  prro : ℕ → ℕ
  prco : ℕ → ℕ
  prT : ℕ → ℕ → ℝ
  prM : ℕ → ℕ → ℝ
  prS : ℕ → ℕ → ℝ
  ha : ℕ → ℕ → ℕ → ℕ → ℕ → ℝ
  hanr : ℕ
  hanc : ℕ
  halo : ℕ → ℕ
  haw : ℕ → ℕ
  hadr : ℕ → ℕ → ℕ
  haer : ℕ → ℕ → ℕ → ℕ → ℕ
  haT : ℕ → ℕ → ℝ
  haM : ℕ → ℕ → ℕ → ℕ → ℕ → ℝ
  hb : ℕ → ℕ → ℕ → ℕ → ℕ → ℝ
  hbnr : ℕ
  hbnc : ℕ
  hblo : ℕ → ℕ
  hbw : ℕ → ℕ
  hbdr : ℕ → ℕ → ℕ
  hber : ℕ → ℕ → ℕ → ℕ → ℕ
  hbT : ℕ → ℕ → ℝ
  hbM : ℕ → ℕ → ℕ → ℕ → ℕ → ℝ
  hc : ℕ → ℕ → ℕ → ℕ → ℕ → ℕ → ℕ → ℕ → ℝ
  hcnr : ℕ
  hcnc : ℕ
  hclo : ℕ → ℕ
  hcw : ℕ → ℕ
  hcdr : ℕ → ℕ → ℕ
  hcer : ℕ → ℕ → ℕ → ℕ → ℕ
  hcdc : ℕ → ℕ → ℕ
  hcec : ℕ → ℕ → ℕ → ℕ → ℕ
  hcT : ℕ → ℕ → ℝ
  hcM : ℕ → ℕ → ℕ → ℕ → ℕ → ℕ → ℕ → ℕ → ℝ
  hd : ℕ → ℕ → ℕ → ℕ → ℕ → ℕ → ℕ → ℕ → ℝ
  hdnr : ℕ
  hdnc : ℕ
  hdlo : ℕ → ℕ
  hdw : ℕ → ℕ
  hddr : ℕ → ℕ → ℕ
  hder : ℕ → ℕ → ℕ → ℕ → ℕ
  hddc : ℕ → ℕ → ℕ
  hdec : ℕ → ℕ → ℕ → ℕ → ℕ
  hdT : ℕ → ℕ → ℝ
  hdM : ℕ → ℕ → ℕ → ℕ → ℕ → ℕ → ℕ → ℕ → ℝ
  he : ℕ → ℕ → ℕ → ℕ → ℕ → ℕ → ℕ → ℕ → ℝ
  hf : ℕ → ℕ → ℕ → ℕ → ℕ → ℕ → ℕ → ℕ → ℝ
  hg : ℕ → ℕ → ℕ → ℕ → ℕ → ℕ → ℕ → ℕ → ℝ
  V : ℕ → ℕ → ℕ → ℕ → ℝ
set_option genInjectivity false in
set_option genSizeOf false in
structure TE (U : TU) (B : TB U) extends TEd where
  md_ : ∀ (x : ℝ) (y : ℝ), md x y = ((Real.sqrt ((x * x) + (y * y))))
  ag_ : ∀ (x : ℝ) (y : ℝ), ag x y = ((if (y = (0 : ℝ)) then (0 : ℝ) else (Real.arctan (y / x))))
  qr_ : ∀ (p : ℝ) (q : ℝ) (x : ℝ) (y : ℝ), qr p q x y = ((q + ((p * ((x * (p + x)) + (y * y))) / (((p + x) * (p + x)) + (y * y)))))
  qi_ : ∀ (p : ℝ) (x : ℝ) (y : ℝ), qi p x y = ((((p * p) * y) / (((p + x) * (p + x)) + (y * y))))
  cs_ : ∀ (h : ℕ) (x : ℝ), cs h x = ((if (h = (0 : ℕ)) then (Real.cos x) else (Real.sin x)))
  tf_ : ∀ (d : ℕ) (k : ℕ) (l : ℕ) (p : ℝ) (q : ℝ) (x : ℝ) (y : ℝ) (h : ℕ), tf d k l p q x y h = (let r : ℝ := (qr p q x y); let s : ℝ := (qi p x y); let m0 : ℝ := (md x y); let m1 : ℝ := (md (p + x) y); let m2 : ℝ := (md r s); let a0 : ℝ := (ag x y); let a1 : ℝ := (ag (p + x) y); let a2 : ℝ := (ag r s); (∑ j ∈ Finset.range (k + (1 : ℕ)), (((((((Real.pi ^ (2 : ℕ)) * (Nat.cast (Nat.choose (k + d) j) : ℝ)) * (Nat.cast (Nat.choose k j) : ℝ)) * (Nat.cast (Nat.factorial j) : ℝ)) * (Nat.cast (Nat.factorial (((k - j) + d) + l)) : ℝ)) * (((m0 ^ (((2 : ℕ) * (k - j)) + d)) / (m1 ^ (((((2 : ℕ) * (k - j)) + d) + j) + (1 : ℕ)))) / (m2 ^ ((((k - j) + d) + l) + (1 : ℕ))))) * (cs h ((((Nat.cast (((2 : ℕ) * (k - j)) + d) : ℝ) * a0) - ((Nat.cast (((((2 : ℕ) * (k - j)) + d) + j) + (1 : ℕ)) : ℝ) * a1)) - ((Nat.cast ((((k - j) + d) + l) + (1 : ℕ)) : ℝ) * a2))))))
  tt_ : ∀ (a : ℕ) (b : ℕ) (k : ℕ) (h : ℕ), tt a b k h = ((if ((B.tD ((B.tlo (B.tD a)) + b)) = (B.tD a)) then (tf (B.tD a) (B.tk a) (B.tk ((B.tlo (B.tD a)) + b)) (B.tp a) (B.tp ((B.tlo (B.tD a)) + b)) (gr k) (gi k) h) else (0 : ℝ)))
  zf_ : ∀ (p : ℝ) (q : ℝ) (d : ℝ) (x : ℝ) (y : ℝ) (u : ℝ) (v : ℝ) (h : ℕ), zf p q d x y u v h = (let r : ℝ := (qr p q x y); let s : ℝ := (qi p x y); let a : ℝ := (((-((ag (p + x) y) + (ag r s))) / (2 : ℝ)) - ((((d * q) * q) * s) / ((r * r) + (s * s)))); ((((Real.sqrt (Real.pi / (md (p + x) y))) * (Real.sqrt (Real.pi / (md r s)))) * (Real.exp ((d * q) * (((q * r) / ((r * r) + (s * s))) - (1 : ℝ))))) * (if (h = (0 : ℕ)) then ((u * (Real.cos a)) - (v * (Real.sin a))) else ((u * (Real.sin a)) + (v * (Real.cos a))))))
  zt_ : ∀ (a : ℕ) (b : ℕ) (k : ℕ) (h : ℕ), zt a b k h = ((((B.eK a) * (B.eK b)) * (zf (B.ep a) (B.ep b) (((B.eP a) - (B.eP b)) ^ (2 : ℕ)) (gr k) (gi k) (cr k) (ci k) h)))
  ztok_ : ∀ (a : ℕ) (b : ℕ), ztok a b = ((if (b ≤ a) then (1 : ℕ) else (0 : ℕ)))
  ztT_ : ∀ (r : ℕ) (c : ℕ) (k : ℕ) (h : ℕ), ztT r c k h = ((if ((ztok (ztro r) (((ztco r) * (8 : ℕ)) + c)) = (1 : ℕ)) then (zt (ztro r) (((ztco r) * (8 : ℕ)) + c) k h) else (0 : ℝ)))
  ztM_ : ∀ (a : ℕ) (b : ℕ) (k : ℕ) (h : ℕ), ztM a b k h = (let r : ℕ := ((ztst a) + (b / (8 : ℕ))); (if (((ztro r) = a) ∧ (((ztco r) = (b / (8 : ℕ))) ∧ ((ztok a b) = (1 : ℕ)))) then (ztT r (b % (8 : ℕ)) k h) else (zt a b k h)))
  pr_ : ∀ (c : ℕ) (d : ℕ), pr c d = (let a : ℕ := (B.dT c); let b : ℕ := ((B.dT d) - (B.tlo (B.tD a))); let e : ℕ := (max (B.dZ c) (B.dZ d)); let f : ℕ := (min (B.dZ c) (B.dZ d)); let r : ℕ := ((ztst e) + (f / (8 : ℕ))); (if (((ztro r) = e) ∧ (((ztco r) = (f / (8 : ℕ))) ∧ ((ztok e f) = (1 : ℕ)))) then (∑ k ∈ Finset.range (K), (((tt a b k (0 : ℕ)) * (ztT r (f % (8 : ℕ)) k (0 : ℕ))) - ((tt a b k (1 : ℕ)) * (ztT r (f % (8 : ℕ)) k (1 : ℕ))))) else (∑ k ∈ Finset.range (K), (((tt a b k (0 : ℕ)) * (zt e f k (0 : ℕ))) - ((tt a b k (1 : ℕ)) * (zt e f k (1 : ℕ)))))))
  prok_ : ∀ (a : ℕ) (b : ℕ), prok a b = ((if ((b ≤ a) ∧ ((prlo a) ≤ b)) then (1 : ℕ) else (0 : ℕ)))
  prT_ : ∀ (r : ℕ) (c : ℕ), prT r c = ((if ((prok (prro r) (((prco r) * (128 : ℕ)) + c)) = (1 : ℕ)) then (pr (prro r) (((prco r) * (128 : ℕ)) + c)) else (0 : ℝ)))
  prM_ : ∀ (a : ℕ) (b : ℕ), prM a b = (let r : ℕ := ((prst a) + (prof (prg a) (b / (128 : ℕ)))); (if (((prro r) = a) ∧ (((prco r) = (b / (128 : ℕ))) ∧ ((prok a b) = (1 : ℕ)))) then (prT r (b % (128 : ℕ))) else (pr a b)))
  prS_ : ∀ (a : ℕ) (b : ℕ), prS a b = ((prM (max a b) (min a b)))
  ha_ : ∀ (u : ℕ) (i : ℕ) (v : ℕ) (t : ℕ) (d : ℕ), ha u i v t d = ((∑ s ∈ Finset.range (B.nsm (B.am u)), ((B.C (B.am u) i s) * (prS (B.di u s v t) d))))
  haT_ : ∀ (r : ℕ) (c : ℕ), haT r c = ((if (c < (haw r)) then (ha (hadr r (0 : ℕ)) (hadr r (1 : ℕ)) (hadr r (2 : ℕ)) (hadr r (3 : ℕ)) ((halo r) + c)) else (0 : ℝ)))
  haM_ : ∀ (a0 : ℕ) (a1 : ℕ) (a2 : ℕ) (a3 : ℕ) (b0 : ℕ), haM a0 a1 a2 a3 b0 = (let r : ℕ := (haer a0 a1 a2 a3); let c : ℕ := (b0 - (halo r)); (if ((c < (haw r)) ∧ (((hadr r (0 : ℕ)) = a0) ∧ (((hadr r (1 : ℕ)) = a1) ∧ (((hadr r (2 : ℕ)) = a2) ∧ (((hadr r (3 : ℕ)) = a3) ∧ (((halo r) + c) = b0)))))) then (haT r c) else (ha a0 a1 a2 a3 b0)))
  hb_ : ∀ (u : ℕ) (i : ℕ) (v : ℕ) (j : ℕ) (d : ℕ), hb u i v j d = ((∑ s ∈ Finset.range (B.nsm (B.am v)), ((B.C (B.am v) j s) * (haM u i v s d))))
  hbT_ : ∀ (r : ℕ) (c : ℕ), hbT r c = ((if (c < (hbw r)) then (hb (hbdr r (0 : ℕ)) (hbdr r (1 : ℕ)) (hbdr r (2 : ℕ)) (hbdr r (3 : ℕ)) ((hblo r) + c)) else (0 : ℝ)))
  hbM_ : ∀ (a0 : ℕ) (a1 : ℕ) (a2 : ℕ) (a3 : ℕ) (b0 : ℕ), hbM a0 a1 a2 a3 b0 = (let r : ℕ := (hber a0 a1 a2 a3); let c : ℕ := (b0 - (hblo r)); (if ((c < (hbw r)) ∧ (((hbdr r (0 : ℕ)) = a0) ∧ (((hbdr r (1 : ℕ)) = a1) ∧ (((hbdr r (2 : ℕ)) = a2) ∧ (((hbdr r (3 : ℕ)) = a3) ∧ (((hblo r) + c) = b0)))))) then (hbT r c) else (hb a0 a1 a2 a3 b0)))
  hc_ : ∀ (u : ℕ) (i : ℕ) (v : ℕ) (j : ℕ) (x : ℕ) (k : ℕ) (y : ℕ) (t : ℕ), hc u i v j x k y t = ((∑ s ∈ Finset.range (B.nsm (B.am x)), ((B.C (B.am x) k s) * (hbM u i v j (B.di x s y t)))))
  hcT_ : ∀ (r : ℕ) (c : ℕ), hcT r c = ((if (c < (hcw r)) then (hc (hcdr r (0 : ℕ)) (hcdr r (1 : ℕ)) (hcdr r (2 : ℕ)) (hcdr r (3 : ℕ)) (hcdc ((hclo r) + c) (0 : ℕ)) (hcdc ((hclo r) + c) (1 : ℕ)) (hcdc ((hclo r) + c) (2 : ℕ)) (hcdc ((hclo r) + c) (3 : ℕ))) else (0 : ℝ)))
  hcM_ : ∀ (a0 : ℕ) (a1 : ℕ) (a2 : ℕ) (a3 : ℕ) (b0 : ℕ) (b1 : ℕ) (b2 : ℕ) (b3 : ℕ), hcM a0 a1 a2 a3 b0 b1 b2 b3 = (let r : ℕ := (hcer a0 a1 a2 a3); let c : ℕ := ((hcec b0 b1 b2 b3) - (hclo r)); (if ((c < (hcw r)) ∧ (((hcdr r (0 : ℕ)) = a0) ∧ (((hcdr r (1 : ℕ)) = a1) ∧ (((hcdr r (2 : ℕ)) = a2) ∧ (((hcdr r (3 : ℕ)) = a3) ∧ (((hcdc ((hclo r) + c) (0 : ℕ)) = b0) ∧ (((hcdc ((hclo r) + c) (1 : ℕ)) = b1) ∧ (((hcdc ((hclo r) + c) (2 : ℕ)) = b2) ∧ ((hcdc ((hclo r) + c) (3 : ℕ)) = b3))))))))) then (hcT r c) else (hc a0 a1 a2 a3 b0 b1 b2 b3)))
  hd_ : ∀ (u : ℕ) (i : ℕ) (v : ℕ) (j : ℕ) (x : ℕ) (k : ℕ) (y : ℕ) (l : ℕ), hd u i v j x k y l = ((∑ s ∈ Finset.range (B.nsm (B.am y)), ((B.C (B.am y) l s) * (hcM u i v j x k y s))))
  hdT_ : ∀ (r : ℕ) (c : ℕ), hdT r c = ((if (c < (hdw r)) then (hd (hddr r (0 : ℕ)) (hddr r (1 : ℕ)) (hddr r (2 : ℕ)) (hddr r (3 : ℕ)) (hddc ((hdlo r) + c) (0 : ℕ)) (hddc ((hdlo r) + c) (1 : ℕ)) (hddc ((hdlo r) + c) (2 : ℕ)) (hddc ((hdlo r) + c) (3 : ℕ))) else (0 : ℝ)))
  hdM_ : ∀ (a0 : ℕ) (a1 : ℕ) (a2 : ℕ) (a3 : ℕ) (b0 : ℕ) (b1 : ℕ) (b2 : ℕ) (b3 : ℕ), hdM a0 a1 a2 a3 b0 b1 b2 b3 = (let r : ℕ := (hder a0 a1 a2 a3); let c : ℕ := ((hdec b0 b1 b2 b3) - (hdlo r)); (if ((c < (hdw r)) ∧ (((hddr r (0 : ℕ)) = a0) ∧ (((hddr r (1 : ℕ)) = a1) ∧ (((hddr r (2 : ℕ)) = a2) ∧ (((hddr r (3 : ℕ)) = a3) ∧ (((hddc ((hdlo r) + c) (0 : ℕ)) = b0) ∧ (((hddc ((hdlo r) + c) (1 : ℕ)) = b1) ∧ (((hddc ((hdlo r) + c) (2 : ℕ)) = b2) ∧ ((hddc ((hdlo r) + c) (3 : ℕ)) = b3))))))))) then (hdT r c) else (hd a0 a1 a2 a3 b0 b1 b2 b3)))
  he_ : ∀ (u : ℕ) (i : ℕ) (v : ℕ) (j : ℕ) (x : ℕ) (k : ℕ) (y : ℕ) (l : ℕ), he u i v j x k y l = ((if ((10 : ℕ) ≤ (x + y)) then (hdM u i v j x k y l) else (hdM u i v j ((10 : ℕ) - y) l ((10 : ℕ) - x) k)))
  hf_ : ∀ (u : ℕ) (i : ℕ) (v : ℕ) (j : ℕ) (x : ℕ) (k : ℕ) (y : ℕ) (l : ℕ), hf u i v j x k y l = ((if ((10 : ℕ) ≤ (u + v)) then (he u i v j x k y l) else (he ((10 : ℕ) - v) j ((10 : ℕ) - u) i x k y l)))
  hg_ : ∀ (u : ℕ) (i : ℕ) (v : ℕ) (j : ℕ) (x : ℕ) (k : ℕ) (y : ℕ) (l : ℕ), hg u i v j x k y l = ((if (u ≤ v) then (hf u i v j x k y l) else (hf v j u i y l x k)))
  V_ : ∀ (a : ℕ) (b : ℕ) (c : ℕ) (d : ℕ), V a b c d = ((hg (B.lab a) (B.idx a) (B.lab c) (B.idx c) (B.lab b) (B.idx b) (B.lab d) (B.idx d)))
  f0 : (∀ k : ℕ, k < (K) → (((0 : ℝ) < (gr k)) ∨ (((gr k) = (0 : ℝ)) ∧ ((gi k) = (0 : ℝ)))))
  f1 : (∀ u : ℕ, u < (11 : ℕ) → (∀ v : ℕ, v < (11 : ℕ) → (∀ s : ℕ, s < (B.n (B.am u)) → (∀ t : ℕ, t < (B.n (B.am v)) → ((B.tlo (B.tD (B.dT (B.di u s v t)))) ≤ (B.dT (B.di u s v t)))))))
set_option genInjectivity false in
set_option genSizeOf false in
structure TCd where
  nd : ℕ
  oc : ℕ → ℕ → ℕ
  cf : ℕ → ℝ
  top : ℝ
  gv : ℕ → ℝ → ℝ → ℝ → ℝ → ℝ → ℝ → ℝ → ℝ → ℝ
  hp : ℕ → ℕ → ℕ → ℝ
  ho : ℕ → ℕ → ℝ
  Hp : ℕ → ℕ → ℕ → ℕ → ℝ
  pm : ℕ → ℕ → ℕ
  ps : ℕ → ℝ
  pe : ℕ → ℕ → ℕ → ℕ
  ab : ℕ → ℕ → ℕ
  ms : ℕ → ℕ → ℕ → ℕ → ℕ → ℕ
  Hm : ℕ → ℕ → ℕ → ℕ → ℝ
set_option genInjectivity false in
set_option genSizeOf false in
structure TC (U : TU) (B : TB U) (E : TE U B) extends TCd where
  gv_ : ∀ (m : ℕ) (a : ℝ) (x : ℝ) (r : ℝ) (b : ℝ) (y : ℝ) (s : ℝ) (g : ℝ) (z : ℝ), gv m a x r b y s g z = (((Real.exp (-(((b * g) / (b + g)) * ((y - z) ^ (2 : ℕ))))) * (U.ov m a x r (b + g) (((b * y) + (g * z)) / (b + g)) (s + g))))
  hp_ : ∀ (m : ℕ) (s : ℕ) (t : ℕ), hp m s t = ((((-(0.500007 : ℝ)) * ((U.ov m (B.pA m s) (B.pZ m s) (B.pR m s) (B.pA m t) (B.pZ m t) (B.pR m t)) * (U.l1 m (B.pA m t) (B.pZ m t) (B.pR m t) (B.pA m s) (B.pZ m s) (B.pR m s)))) - (∑ a ∈ Finset.range (3 : ℕ), ((U.ch a) * (∑ k ∈ Finset.range (U.nk), ((U.um k) * (gv m (B.pA m s) (B.pZ m s) (B.pR m s) (B.pA m t) (B.pZ m t) (B.pR m t) (U.ug k) (U.zn a))))))))
  ho_ : ∀ (a : ℕ) (c : ℕ), ho a c = (let m : ℕ := (B.am (B.lab c)); (if ((B.lab a) = (B.lab c)) then (∑ s ∈ Finset.range (B.n m), ((B.C m (B.idx a) s) * (∑ t ∈ Finset.range (B.n m), ((B.C m (B.idx c) t) * (hp m s t))))) else (0 : ℝ)))
  Hp_ : ∀ (a : ℕ) (b : ℕ) (c : ℕ) (d : ℕ), Hp a b c d = (((if (b = d) then (((ho a c) - (if (a = c) then ((top) / (8 : ℝ)) else (0 : ℝ))) / (7 : ℝ)) else (0 : ℝ)) + ((E.V a b c d) / (2 : ℝ))))
  pm_ : ∀ (k : ℕ) (i : ℕ), pm k i = ((((if (k = (0 : ℕ)) then (228 : ℕ) else (if (k = (1 : ℕ)) then (180 : ℕ) else (if (k = (2 : ℕ)) then (216 : ℕ) else (if (k = (3 : ℕ)) then (120 : ℕ) else (if (k = (4 : ℕ)) then (156 : ℕ) else (if (k = (5 : ℕ)) then (108 : ℕ) else (if (k = (6 : ℕ)) then (225 : ℕ) else (if (k = (7 : ℕ)) then (177 : ℕ) else (if (k = (8 : ℕ)) then (201 : ℕ) else (if (k = (9 : ℕ)) then (57 : ℕ) else (if (k = (10 : ℕ)) then (141 : ℕ) else (if (k = (11 : ℕ)) then (45 : ℕ) else (if (k = (12 : ℕ)) then (210 : ℕ) else (if (k = (13 : ℕ)) then (114 : ℕ) else (if (k = (14 : ℕ)) then (198 : ℕ) else (if (k = (15 : ℕ)) then (54 : ℕ) else (if (k = (16 : ℕ)) then (78 : ℕ) else (if (k = (17 : ℕ)) then (30 : ℕ) else (if (k = (18 : ℕ)) then (147 : ℕ) else (if (k = (19 : ℕ)) then (99 : ℕ) else (if (k = (20 : ℕ)) then (135 : ℕ) else (if (k = (21 : ℕ)) then (39 : ℕ) else (if (k = (22 : ℕ)) then (75 : ℕ) else (if (k = (23 : ℕ)) then (27 : ℕ) else (0 : ℕ))))))))))))))))))))))))) / ((4 : ℕ) ^ i)) % (4 : ℕ)))
  ps_ : ∀ (k : ℕ), ps k = ((if (((∑ i ∈ Finset.range (4 : ℕ), (∑ j ∈ Finset.range i, (if ((pm k i) < (pm k j)) then (1 : ℕ) else (0 : ℕ)))) % (2 : ℕ)) = (0 : ℕ)) then (1 : ℝ) else (-(1 : ℝ))))
  pe_ : ∀ (k : ℕ) (l : ℕ) (i : ℕ), pe k l i = ((if (i < (4 : ℕ)) then (pm k i) else ((4 : ℕ) + (pm l (i - (4 : ℕ))))))
  ab_ : ∀ (J : ℕ) (a : ℕ), ab J a = ((∏ i ∈ Finset.range (8 : ℕ), (if ((oc J i) = a) then (0 : ℕ) else (1 : ℕ))))
  ms_ : ∀ (I : ℕ) (J : ℕ) (k : ℕ) (l : ℕ) (i : ℕ), ms I J k l i = ((if ((oc I i) = (oc J (pe k l i))) then (0 : ℕ) else (1 : ℕ)))
  Hm_ : ∀ (I : ℕ) (J : ℕ) (k : ℕ) (l : ℕ), Hm I J k l = (let n : ℕ := (∑ i ∈ Finset.range (8 : ℕ), (ms I J k l i)); (if ((2 : ℕ) < n) then (0 : ℝ) else (((ps k) * (ps l)) * (∑ i ∈ Finset.range (8 : ℕ), (if (((ms I J k l i) + (1 : ℕ)) < n) then (0 : ℝ) else (∑ j ∈ Finset.range (8 : ℕ), (if ((i ≠ j) ∧ (n = ((ms I J k l i) + (ms I J k l j)))) then (Hp (oc I i) (oc I j) (oc J (pe k l i)) (oc J (pe k l j))) else (0 : ℝ))))))))
  f0 : (∀ I : ℕ, I < (nd) → (∀ i : ℕ, i < (8 : ℕ) → ((oc I i) < (B.NM))))
  f1 : (∀ I : ℕ, I < (nd) → ((∑ i ∈ Finset.range (8 : ℕ), (B.lab (oc I i))) = (40 : ℕ)))
  f2 : (((∑ J ∈ Finset.range (nd), (∑ I ∈ Finset.range (nd), (if ((2 : ℕ) < (∑ i ∈ Finset.range (8 : ℕ), (ab J (oc I i)))) then (0 : ℝ) else (((cf I) * (cf J)) * (∑ k ∈ Finset.range (24 : ℕ), (if ((2 : ℕ) < (∑ i ∈ Finset.range (4 : ℕ), (ms I J k (0 : ℕ) i))) then (0 : ℝ) else (∑ l ∈ Finset.range (24 : ℕ), (Hm I J k l))))))))) < (0 : ℝ))
  f3 : (((E.K) = (U.nk)) ∧ (∀ k : ℕ, k < (U.nk) → (((E.gr k) = (U.ug k)) ∧ (((E.gi k) = (0 : ℝ)) ∧ ((E.cr k) = (U.up k))))))
set_option genInjectivity false in
set_option genSizeOf false in
structure TPd where
  np : ℕ → ℕ
  pa : ℕ → ℕ → ℕ
  pb : ℕ → ℕ → ℕ
  pos : ℕ → ℕ → ℕ
  gpos : ℕ → ℕ → ℕ
  nb : ℕ → ℕ → ℕ
  aL : ℕ → ℕ
  sl : ℕ → ℕ → ℕ
  lb : ℕ → ℕ → ℕ
  lg : ℕ → ℕ → ℕ
  sg : ℕ → ℝ
set_option genInjectivity false in
set_option genSizeOf false in
structure TP (U : TU) (B : TB U) extends TPd where
  aL_ : ∀ (l : ℕ), aL l = (((l - (6 : ℕ)) + ((6 : ℕ) - l)))
  sl_ : ∀ (l : ℕ) (u : ℕ), sl l u = ((if ((6 : ℕ) ≤ l) then u else ((10 : ℕ) - u)))
  lb_ : ∀ (a : ℕ) (b : ℕ), lb a b = ((((B.lab a) + (B.lab b)) - (4 : ℕ)))
  lg_ : ∀ (a : ℕ) (b : ℕ), lg a b = ((((B.lab a) + (6 : ℕ)) - (B.lab b)))
  sg_ : ∀ (e : ℕ), sg e = ((if (e = (0 : ℕ)) then (1 : ℝ) else (-(1 : ℝ))))
  f0 : (∀ l : ℕ, l < (13 : ℕ) → (∀ p : ℕ, p < (np l) → (((pa l p) < (B.NM)) ∧ (((pb l p) < (B.NM)) ∧ (((lb (pa l p) (pb l p)) = l) ∧ ((pos (pa l p) (pb l p)) = p))))))
  f1 : (∀ a : ℕ, a < (B.NM) → (∀ b : ℕ, b < (B.NM) → (((pos a b) < (np (lb a b))) ∧ (((pa (lb a b) (pos a b)) = a) ∧ ((pb (lb a b) (pos a b)) = b)))))
  f2 : (∀ l : ℕ, l < (13 : ℕ) → (∀ e : ℕ, e < (2 : ℕ) → ((nb (aL l) e) ≤ (np l))))
  f3 : (∀ l : ℕ, l < (13 : ℕ) → (∀ p : ℕ, p < (np l) → (((B.lab (pa l p)) = (sl l (B.lab (pa ((6 : ℕ) + (aL l)) p)))) ∧ (((B.idx (pa l p)) = (B.idx (pa ((6 : ℕ) + (aL l)) p))) ∧ (((B.lab (pb l p)) = (sl l (B.lab (pb ((6 : ℕ) + (aL l)) p)))) ∧ ((B.idx (pb l p)) = (B.idx (pb ((6 : ℕ) + (aL l)) p))))))))
set_option genInjectivity false in
set_option genSizeOf false in
structure TSd where
  kap : ℝ
  low : ℝ
  neg : ℕ
  ss : ℝ
  grid : ℕ → ℝ
  vv : ℝ → ℝ
  vd : ℝ → ℝ
  ve : ℝ → ℝ
  vl : ℕ → ℝ
  NX : ℕ
  xm : ℕ → ℕ
  xL : ℕ → ℕ
  xe : ℕ → ℕ
  xo : ℕ → ℕ → ℕ
  nx : ℕ → ℕ → ℕ
  rk : ℕ → ℕ → ℕ
  yo : ℕ → ℕ → ℕ
  yN : ℕ
  yW : ℕ
  yb : ℕ → ℕ
  yty : ℕ → ℕ
  yn : ℕ → ℕ
  ypos : ℕ → ℕ → ℕ
  yqa : ℕ → ℕ
  yqb : ℕ → ℕ
  X : ℕ → ℕ → ℕ → ℕ → ℝ
  Xa : ℕ → ℕ → ℕ → ℕ → ℝ
  Rh : ℕ → ℕ → ℕ → ℕ → ℝ
  R : ℕ → ℕ → ℕ → ℕ → ℝ
  Vi : ℕ → ℕ → ℕ → ℕ → ℕ → ℕ → ℝ
  Va : ℕ → ℕ → ℕ → ℕ → ℝ
  Vb : ℕ → ℕ → ℕ → ℕ → ℝ
  VR : ℕ → ℕ → ℕ → ℕ → ℝ
  PR : ℕ → ℕ → ℕ → ℝ
  RR : ℕ → ℕ → ℝ
  XX : ℕ → ℕ → ℝ
  Om : ℕ → ℕ → ℕ → ℕ → ℝ
  Omnr : ℕ
  Omnc : ℕ
  Omlo : ℕ → ℕ
  Omw : ℕ → ℕ
  Omdr : ℕ → ℕ → ℕ
  Omer : ℕ → ℕ → ℕ → ℕ
  OmT : ℕ → ℕ → ℝ
  OmM : ℕ → ℕ → ℕ → ℕ → ℝ
  yrp : ℕ → ℕ
  yrc : ℕ → ℕ
  ysg : ℕ → ℕ → ℕ
  ysr : ℕ → ℝ
  yI : ℕ → ℕ → ℕ
  yT : ℕ → ℕ → ℝ
  yu : ℕ
  yU : ℕ → ℕ → ℝ
  UO : ℕ → ℕ → ℕ → ℕ → ℝ
  UOnr : ℕ
  UOnc : ℕ
  UOlo : ℕ → ℕ
  UOw : ℕ → ℕ
  UOdr : ℕ → ℕ → ℕ
  UOer : ℕ → ℕ → ℕ → ℕ
  UOT : ℕ → ℕ → ℝ
  UOM : ℕ → ℕ → ℕ → ℕ → ℝ
  dt : ℕ → ℕ → ℕ → ℕ → ℝ
  dtnr : ℕ
  dtnc : ℕ
  dtlo : ℕ → ℕ
  dtw : ℕ → ℕ
  dtdr : ℕ → ℕ → ℕ
  dter : ℕ → ℕ → ℕ → ℕ
  dtT : ℕ → ℕ → ℝ
  dtM : ℕ → ℕ → ℕ → ℕ → ℝ
  dS : ℕ → ℕ → ℕ → ℕ → ℝ
  Wg : ℕ → ℕ → ℕ → ℕ → ℕ → ℝ
  YG : ℕ → ℕ → ℕ → ℕ → ℕ → ℝ
  YQ : ℕ → ℕ → ℕ → ℕ → ℝ
  YR : ℕ → ℕ → ℝ
  YP : ℕ → ℕ → ℝ
  yz : ℕ → ℕ → ℝ
  mN : ℝ
  mT : ℝ
  dl : ℕ → ℕ → ℝ
  Z : ℕ → ℕ → ℕ → ℕ → ℝ
  trP : ℝ
  Bf : ℕ → ℕ → ℝ
  Yz : ℕ → ℕ → ℝ
  orb : ℕ → ℕ → ℕ
set_option genInjectivity false in
set_option genSizeOf false in
structure TS (U : TU) (B : TB U) (H : TK) (P : TP U B) (E : TE U B) extends TSd where
  ss_ : ss = ((if ((neg) = (0 : ℕ)) then (0.52 : ℝ) else (-(0.52 : ℝ))))
  grid_ : ∀ (i : ℕ), grid i = (((2 : ℝ) * ((Real.exp ((0.00001 : ℝ) * (Nat.cast (i + ((3 : ℕ) * (i - (240000 : ℕ)))) : ℝ))) - (1 : ℝ))))
  vv_ : ∀ (u : ℝ), vv u = ((∑ k ∈ Finset.range (E.K), ((Real.exp ((-(E.gr k)) * u)) * (((E.cr k) * (Real.cos ((E.gi k) * u))) + ((E.ci k) * (Real.sin ((E.gi k) * u)))))))
  vd_ : ∀ (u : ℝ), vd u = ((∑ k ∈ Finset.range (E.K), ((Real.exp ((-(E.gr k)) * u)) * (((((E.cr k) * (E.gr k)) - ((E.ci k) * (E.gi k))) * (Real.cos ((E.gi k) * u))) + ((((E.cr k) * (E.gi k)) + ((E.ci k) * (E.gr k))) * (Real.sin ((E.gi k) * u)))))))
  ve_ : ∀ (u : ℝ), ve u = ((∑ k ∈ Finset.range (E.K), (((Real.exp ((-(E.gr k)) * u)) * ((|(E.cr k)|) + (|(E.ci k)|))) * (((E.gr k) ^ (2 : ℕ)) + ((E.gi k) ^ (2 : ℕ))))))
  vl_ : ∀ (i : ℕ), vl i = (let u : ℝ := ((grid i) ^ (2 : ℕ)); let h : ℝ := (((grid (i + (1 : ℕ))) ^ (2 : ℕ)) - u); (((vv u) - (h * (|(vd u)|))) - (((3 : ℝ) * (h ^ (2 : ℕ))) * (ve u))))
  Xa_ : ∀ (x : ℕ) (w : ℕ) (b : ℕ) (t : ℕ), Xa x w b t = ((∑ j ∈ Finset.range (B.nc (B.am ((10 : ℕ) - w))), ((X x w b j) * (B.C (B.am ((10 : ℕ) - w)) j t))))
  Rh_ : ∀ (x : ℕ) (w : ℕ) (s : ℕ) (t : ℕ), Rh x w s t = ((∑ b ∈ Finset.range (H.ne (B.am ((xL x) + w))), ((H.Ek (B.am ((xL x) + w)) b s) * (Xa x w b t))))
  R_ : ∀ (x : ℕ) (w : ℕ) (s : ℕ) (t : ℕ), R x w s t = ((if (w < ((11 : ℕ) - (xL x))) then ((Rh x w s t) + ((P.sg (xe x)) * (Rh x (((10 : ℕ) - (xL x)) - w) t s))) else (0 : ℝ)))
  Vi_ : ∀ (x : ℕ) (v : ℕ) (a : ℕ) (d : ℕ) (u : ℕ) (t : ℕ), Vi x v a d u t = ((∑ b ∈ Finset.range (B.n (B.am ((10 : ℕ) - v))), ((R x v a b) * (E.prS d (B.di u t ((10 : ℕ) - v) b)))))
  Va_ : ∀ (w : ℕ) (s : ℕ) (t : ℕ) (x : ℕ), Va w s t x = ((if ((w < ((11 : ℕ) - (xL x))) ∧ ((s < (B.n (B.am ((xL x) + w)))) ∧ ((t < (B.n (B.am ((10 : ℕ) - w)))) ∧ ((t ≤ s) ∧ (((NX) ≤ x) ∨ (((xm x) = (0 : ℕ)) ∨ (w ≤ (5 : ℕ)))))))) then (∑ v ∈ Finset.range ((11 : ℕ) - (xL x)), (∑ a ∈ Finset.range (B.n (B.am ((xL x) + v))), (Vi x v a (B.di ((xL x) + w) s ((xL x) + v) a) ((10 : ℕ) - w) t))) else (0 : ℝ)))
  Vb_ : ∀ (w : ℕ) (s : ℕ) (t : ℕ) (x : ℕ), Vb w s t x = ((if (((NX) ≤ x) ∨ (((xm x) = (0 : ℕ)) ∨ (w ≤ (5 : ℕ)))) then (Va w s t x) else (Va ((10 : ℕ) - w) s t x)))
  VR_ : ∀ (x : ℕ) (w : ℕ) (s : ℕ) (t : ℕ), VR x w s t = ((if (t ≤ s) then (Vb w s t x) else ((P.sg (xe x)) * (Vb (((10 : ℕ) - (xL x)) - w) t s x))))
  PR_ : ∀ (x : ℕ) (a : ℕ) (b : ℕ), PR x a b = ((∑ s ∈ Finset.range (B.nsm (B.am (B.lab a))), ((B.C (B.am (B.lab a)) (B.idx a) s) * (∑ t ∈ Finset.range (B.nsm (B.am (B.lab b))), ((B.C (B.am (B.lab b)) (B.idx b) t) * (VR x ((10 : ℕ) - (B.lab b)) s t))))))
  RR_ : ∀ (x : ℕ) (z : ℕ), RR x z = ((∑ w ∈ Finset.range ((11 : ℕ) - (xL x)), (∑ s ∈ Finset.range (B.n (B.am ((xL x) + w))), (∑ t ∈ Finset.range (B.n (B.am ((10 : ℕ) - w))), ((R x w s t) * (VR z w s t))))))
  XX_ : ∀ (x : ℕ) (z : ℕ), XX x z = ((∑ w ∈ Finset.range ((11 : ℕ) - (xL x)), (∑ b ∈ Finset.range (H.ne (B.am ((xL x) + w))), (∑ j ∈ Finset.range (B.nc (B.am ((10 : ℕ) - w))), ((X x w b j) * (X z w b j))))))
  Om_ : ∀ (L : ℕ) (e : ℕ) (p : ℕ) (q : ℕ), Om L e p q = (let n : ℕ := (P.nb L e); (if (p < n) then (if (q < n) then ((2 : ℝ) * ((E.V (P.pa ((6 : ℕ) + L) p) (P.pb ((6 : ℕ) + L) p) (P.pa ((6 : ℕ) + L) q) (P.pb ((6 : ℕ) + L) q)) + ((P.sg e) * (E.V (P.pa ((6 : ℕ) + L) p) (P.pb ((6 : ℕ) + L) p) (P.pb ((6 : ℕ) + L) q) (P.pa ((6 : ℕ) + L) q))))) else ((2 : ℝ) * (PR ((xo L e) + (q - n)) (P.pa ((6 : ℕ) + L) p) (P.pb ((6 : ℕ) + L) p)))) else (if (q < n) then ((2 : ℝ) * (PR ((xo L e) + (p - n)) (P.pa ((6 : ℕ) + L) q) (P.pb ((6 : ℕ) + L) q))) else ((RR ((xo L e) + (p - n)) ((xo L e) + (q - n))) + ((14 : ℝ) * (XX ((xo L e) + (p - n)) ((xo L e) + (q - n))))))))
  OmT_ : ∀ (r : ℕ) (c : ℕ), OmT r c = ((if (c < (Omw r)) then (Om (Omdr r (0 : ℕ)) (Omdr r (1 : ℕ)) (Omdr r (2 : ℕ)) ((Omlo r) + c)) else (0 : ℝ)))
  OmM_ : ∀ (a0 : ℕ) (a1 : ℕ) (a2 : ℕ) (b0 : ℕ), OmM a0 a1 a2 b0 = (let r : ℕ := (Omer a0 a1 a2); let c : ℕ := (b0 - (Omlo r)); (if ((c < (Omw r)) ∧ (((Omdr r (0 : ℕ)) = a0) ∧ (((Omdr r (1 : ℕ)) = a1) ∧ (((Omdr r (2 : ℕ)) = a2) ∧ (((Omlo r) + c) = b0))))) then (OmT r c) else (Om a0 a1 a2 b0)))
  yI_ : ∀ (r : ℕ) (t : ℕ), yI r t = (let c : ℕ := (if (t < (yn r)) then ((yrc r) + t) else (yrc r)); let i : ℕ := ((yb c) + (ypos (yty c) (yrp r))); let z : ℕ := ((yqa i) + ((256 : ℕ) * (yqb i))); let g : ℕ := (ysg (yty c) (yrp r)); (if (g = (0 : ℕ)) then (8388608 : ℕ) else (if (((z + g) % (2 : ℕ)) = (1 : ℕ)) then ((8388608 : ℕ) + ((z + (1 : ℕ)) / (2 : ℕ))) else ((8388608 : ℕ) - ((z + (1 : ℕ)) / (2 : ℕ))))))
  yT_ : ∀ (r : ℕ) (t : ℕ), yT r t = (((ysr r) * (((Nat.cast (yI r t) : ℝ)) - (8388608 : ℝ))))
  yU_ : ∀ (t : ℕ) (r : ℕ), yU t r = ((yT ((yu) + r) t))
  UO_ : ∀ (L : ℕ) (e : ℕ) (p : ℕ) (t : ℕ), UO L e p t = (let o : ℕ := ((yo e L) - (yu)); (∑ q ∈ Finset.range ((P.nb L e) + (nx L e)), (if ((yI ((yo e L) + q) t) = (8388608 : ℕ)) then (0 : ℝ) else ((OmM L e p q) * (yU t (o + q))))))
  UOT_ : ∀ (r : ℕ) (c : ℕ), UOT r c = ((if (c < (UOw r)) then (UO (UOdr r (0 : ℕ)) (UOdr r (1 : ℕ)) (UOdr r (2 : ℕ)) ((UOlo r) + c)) else (0 : ℝ)))
  UOM_ : ∀ (a0 : ℕ) (a1 : ℕ) (a2 : ℕ) (b0 : ℕ), UOM a0 a1 a2 b0 = (let r : ℕ := (UOer a0 a1 a2); let c : ℕ := (b0 - (UOlo r)); (if ((c < (UOw r)) ∧ (((UOdr r (0 : ℕ)) = a0) ∧ (((UOdr r (1 : ℕ)) = a1) ∧ (((UOdr r (2 : ℕ)) = a2) ∧ (((UOlo r) + c) = b0))))) then (UOT r c) else (UO a0 a1 a2 b0)))
  dt_ : ∀ (k : ℕ) (L : ℕ) (p : ℕ) (q : ℕ), dt k L p q = (let a : ℕ := ((yo k L) + p); let b : ℕ := ((yo k L) + q); (((ysr a) * (ysr b)) * (((Nat.cast (∑ t ∈ Finset.range (rk k L), (((yI a t) * (yI b t)) + (70368744177664 : ℕ))) : ℝ)) - ((Nat.cast ((8388608 : ℕ) * (∑ t ∈ Finset.range (rk k L), ((yI a t) + (yI b t)))) : ℝ)))))
  dtT_ : ∀ (r : ℕ) (c : ℕ), dtT r c = ((if (c < (dtw r)) then (dt (dtdr r (0 : ℕ)) (dtdr r (1 : ℕ)) (dtdr r (2 : ℕ)) ((dtlo r) + c)) else (0 : ℝ)))
  dtM_ : ∀ (a0 : ℕ) (a1 : ℕ) (a2 : ℕ) (b0 : ℕ), dtM a0 a1 a2 b0 = (let r : ℕ := (dter a0 a1 a2); let c : ℕ := (b0 - (dtlo r)); (if ((c < (dtw r)) ∧ (((dtdr r (0 : ℕ)) = a0) ∧ (((dtdr r (1 : ℕ)) = a1) ∧ (((dtdr r (2 : ℕ)) = a2) ∧ (((dtlo r) + c) = b0))))) then (dtT r c) else (dt a0 a1 a2 b0)))
  dS_ : ∀ (k : ℕ) (l : ℕ) (p : ℕ) (q : ℕ), dS k l p q = ((dtM k (P.aL l) (max p q) (min p q)))
  Wg_ : ∀ (e : ℕ) (a : ℕ) (b : ℕ) (c : ℕ) (d : ℕ), Wg e a b c d = ((if (((P.lb a b) = (P.lb c d)) ∧ (((P.pos a b) < (P.nb (P.aL (P.lb a b)) e)) ∧ ((P.pos c d) < (P.nb (P.aL (P.lb a b)) e)))) then (dS e (P.lb a b) (P.pos a b) (P.pos c d)) else (0 : ℝ)))
  YG_ : ∀ (k : ℕ) (a : ℕ) (b : ℕ) (c : ℕ) (d : ℕ), YG k a b c d = ((if ((P.lg a b) = (P.lg c d)) then (dS k (P.lg a b) (P.gpos a b) (P.gpos c d)) else (0 : ℝ)))
  YQ_ : ∀ (a : ℕ) (b : ℕ) (c : ℕ) (d : ℕ), YQ a b c d = ((if ((P.lb a b) = (P.lb c d)) then (dS (4 : ℕ) (P.lb a b) (P.pos a b) (P.pos c d)) else (0 : ℝ)))
  dl_ : ∀ (a : ℕ) (b : ℕ), dl a b = ((Nat.cast (if (a = b) then (1 : ℕ) else (0 : ℕ)) : ℝ))
  Z_ : ∀ (a : ℕ) (b : ℕ) (c : ℕ) (d : ℕ), Z a b c d = (((((((∑ e ∈ Finset.range (2 : ℕ), ((Wg e a b c d) + ((P.sg e) * (Wg e a b d c)))) - (YG (2 : ℕ) c a b d)) + (YG (3 : ℕ) c a b d)) + ((2 : ℝ) * (YG (3 : ℕ) d a b c))) - (YQ a b c d)) + (if (b = d) then (((YR a c) - (YP a c)) - ((mN) * (dl a c))) else (0 : ℝ))))
  trP_ : trP = (∑ a ∈ Finset.range (B.NM), (YP a a))
  Bf_ : ∀ (a : ℕ) (c : ℕ), Bf a c = ((if ((B.lab a) = (B.lab c)) then (H.Bz (B.am (B.lab a)) (B.idx a) (B.idx c)) else (0 : ℝ)))
  Yz_ : ∀ (a : ℕ) (c : ℕ), Yz a c = ((∑ t ∈ Finset.range (rk (2 : ℕ) (P.aL (P.lg a c))), ((yz (P.lg a c) t) * (yT ((yo (2 : ℕ) (P.aL (P.lg a c))) + (P.gpos a c)) t))))
  f0 : (((0 : ℝ) < (kap)) ∧ (((kap) < (1 : ℝ)) ∧ (((|(ss)|) < (1 : ℝ)) ∧ (((E.gr (0 : ℕ)) = (0 : ℝ)) ∧ ((E.gi (0 : ℕ)) = (0 : ℝ))))))
  f1 : ((1 : ℝ) ≤ ((kap) * (∑ k ∈ Finset.range (E.K), (if (k = (0 : ℕ)) then (E.cr k) else (-((Real.exp ((-(E.gr k)) * ((grid (417500 : ℕ)) ^ (2 : ℕ)))) * ((|(E.cr k)|) + (|(E.ci k)|))))))))
  f2 : (∀ i : ℕ, i < (417500 : ℕ) → (((0.001 : ℝ) ≤ (vl i)) ∧ (((1 : ℝ) / (vl i)) ≤ (((max ((1 : ℝ) - (|(ss)|)) (((1 : ℝ) + ((ss) * (Real.sin ((4.2 : ℝ) * (grid i))))) - ((|(ss)|) * ((4.2 : ℝ) * ((grid (i + (1 : ℕ))) - (grid i)))))) / (grid (i + (1 : ℕ)))) + (kap)))))
  f3 : (∀ L : ℕ, L < (7 : ℕ) → (∀ e : ℕ, e < (2 : ℕ) → (∀ x : ℕ, x < (nx L e) → (((xL ((xo L e) + x)) = L) ∧ ((xe ((xo L e) + x)) = e)))))
  f4 : (∀ L : ℕ, L < (7 : ℕ) → (∀ e : ℕ, e < (2 : ℕ) → (Numerics.psd (rk e L) fun s t : ℕ => (((Nat.cast (if (s = t) then (1 : ℕ) else (0 : ℕ)) : ℝ)) - (∑ p ∈ Finset.range ((P.nb L e) + (nx L e)), (if ((yI ((yo e L) + p) s) = (8388608 : ℕ)) then (0 : ℝ) else ((yU s (((yo e L) - (yu)) + p)) * (UOM L e p t))))))))
  f5 : (∀ u : ℕ, u < (11 : ℕ) → (∀ i : ℕ, i < (B.M (B.am u)) → (((orb u i) < (B.NM)) ∧ (((B.lab (orb u i)) = u) ∧ ((B.idx (orb u i)) = i)))))
  f6 : (((0 : ℝ) ≤ (mN)) ∧ ((0 : ℝ) ≤ (mT)))
  f7 : (Numerics.psd (B.NM) fun a c : ℕ => (YR a c))
  f8 : (Numerics.psd (B.NM) fun a c : ℕ => (YP a c))
  f9 : (Numerics.psd (B.NM) fun a c : ℕ => ((((((Bf a c) - (∑ b ∈ Finset.range (B.NM), ((((((YG (2 : ℕ) b a b c) + ((3 : ℝ) * (YG (3 : ℕ) b a b c))) - ((2 : ℝ) * (YQ b a b c))) - ((2 : ℝ) * (YQ a b c b))) + (YQ b a c b)) + (YQ a b b c)))) - ((2 : ℝ) * (Yz a c))) - ((7 : ℝ) * (YR a c))) + ((7 : ℝ) * (YP a c))) + (((((2 : ℝ) * trP) + ((14 : ℝ) * (mN))) + (mT)) * (dl a c))))
  f10 : ((low) ≤ ((((((((-(∑ l ∈ Finset.range (13 : ℕ), (∑ t ∈ Finset.range (rk (2 : ℕ) (P.aL l)), ((yz l t) ^ (2 : ℕ))))) - (∑ a ∈ Finset.range (B.NM), (∑ b ∈ Finset.range (B.NM), (((4 : ℝ) * (YQ a b a b)) - ((2 : ℝ) * (YQ a b b a)))))) - ((16 : ℝ) * trP)) - ((56 : ℝ) * (mN))) - ((8 : ℝ) * (mT))) - (19.88 : ℝ)) - ((28 : ℝ) * (kap)))))
  f11 : (∀ h : ℕ, h < (2 : ℕ) → (∀ l : ℕ, l < (7 : ℕ) → (((13 : ℕ) ≤ (((7 : ℕ) * h) + l)) ∨ (Numerics.psd (P.np (((7 : ℕ) * h) + l)) fun p q : ℕ => ((Z (P.pa (((7 : ℕ) * h) + l) p) (P.pb (((7 : ℕ) * h) + l) p) (P.pa (((7 : ℕ) * h) + l) q) (P.pb (((7 : ℕ) * h) + l) q)) + (Z (P.pb (((7 : ℕ) * h) + l) p) (P.pa (((7 : ℕ) * h) + l) p) (P.pb (((7 : ℕ) * h) + l) q) (P.pa (((7 : ℕ) * h) + l) q)))))))
  f12 : (∀ a : ℕ, a < (B.NM) → (∀ c : ℕ, c < (B.NM) → (((B.lab a) = (B.lab c)) ∨ (((YR a c) = (0 : ℝ)) ∧ ((YP a c) = (0 : ℝ))))))
  f13 : (∀ L : ℕ, L < (7 : ℕ) → (∀ e : ℕ, e < (2 : ℕ) → ((yu) ≤ (yo e L))))
  f14 : (∀ x : ℕ, x < (NX) → (((xm x) = (0 : ℕ)) ∨ (((xL x) = (0 : ℕ)) ∧ (∀ w : ℕ, w < (11 : ℕ) → (∀ b : ℕ, b < (H.ne (B.am w)) → (∀ j : ℕ, j < (B.nc (B.am w)) → ((X x ((10 : ℕ) - w) b j) = (X x w b j))))))))
end
section
noncomputable section
open MeasureTheory Finset ComplexConjugate
open scoped InnerProductSpace in
lemma tri_spec {H ι : Type*} [NormedAddCommGroup H] [InnerProductSpace ℂ H] [CompleteSpace H]
    (e l : ι → H) (dg : ι → ℕ) (μ : ℕ → ℝ) (hμ : Monotone μ) (fin : ∀ d, {i | dg i < d}.Finite)
    (sy : ∀ i j, ⟪l i, e j⟫_ℂ = ⟪e i, l j⟫_ℂ)
    (tr : ∀ i, l i - (μ (dg i) : ℂ) • e i ∈ Submodule.span ℂ (e '' {j | dg j < dg i}))
    (de : ∀ h, (∀ i, ⟪e i, h⟫_ℂ = 0) → h = 0) (f g : H) (fg : ∀ i, ⟪g, e i⟫_ℂ = ⟪f, l i⟫_ℂ)
    (N : ℕ) (hN : ∀ i, dg i < N → ⟪e i, f⟫_ℂ = 0) : μ N * (⟪f, f⟫_ℂ).re ≤ (⟪g, f⟫_ℂ).re := by
  let V d := Submodule.span ℂ (e '' {j | dg j < d})
  have fd d : FiniteDimensional ℂ (V d) := FiniteDimensional.span_of_finite _ ((fin d).image _)
  have mo : Monotone V := fun a b h => Submodule.span_mono (Set.image_mono fun _ hi => lt_of_lt_of_le hi h)
  let Ad (f g : H) := ∀ i, ⟪g, e i⟫_ℂ = ⟪f, l i⟫_ℂ
  have key d : ∀ q ∈ V (d+1), ∃ r, r - (μ d : ℂ) • q ∈ V d ∧ (∀ f g, Ad f g → ⟪g, q⟫_ℂ = ⟪f, r⟫_ℂ) := by
    intro q hq
    --> q : H;  hq : q ∈ V (d + 1)
    induction hq using Submodule.span_induction with
    | mem x hx =>
      --> x : H;  hx : x ∈ e '' {j | dg j < d + 1}
      --> ⊢ ∃ r, r - ↑(μ d) • x ∈ V d ∧ ∀ (f g : H), Ad f g → ⟪g, x⟫_ℂ = ⟪f, r⟫_ℂ
      obtain ⟨i, hi, rfl⟩ := hx
      --> i : ι;  hi : i ∈ {j | dg j < d + 1}
      --> ⊢ ∃ r, r - ↑(μ d) • e i ∈ V d ∧ ∀ (f g : H), Ad f g → ⟪g, e i⟫_ℂ = ⟪f, r⟫_ℂ
      refine ⟨l i, ?_, fun f g h => h i⟩
      --> ⊢ l i - ↑(μ d) • e i ∈ V d
      rcases Nat.lt_succ_iff_lt_or_eq.1 hi with h | h
      --> h : dg i < d
      · have m : e i ∈ V d := Submodule.subset_span ⟨i, h, rfl⟩
        exact sub_mem (by simpa using add_mem (mo h.le (tr i)) ((V d).smul_mem (μ (dg i) : ℂ) m)) ((V d).smul_mem _ m)
      --> h : dg i = d
      · exact h ▸ tr i
    --> ⊢ ∃ r, r - ↑(μ d) • 0 ∈ V d ∧ ∀ (f g : H), Ad f g → ⟪g, 0⟫_ℂ = ⟪f, r⟫_ℂ
    | zero => exact ⟨0, by simp⟩
    | add x y _ _ a b =>
      --> x y : H;  hx✝ : x ∈ Submodule.span ℂ (e '' {j | dg j < d + 1})
      --> hy✝ : y ∈ Submodule.span ℂ (e '' {j | dg j < d + 1})
      --> a : ∃ r, r - ↑(μ d) • x ∈ V d ∧ ∀ (f g : H), Ad f g → ⟪g, x⟫_ℂ = ⟪f, r⟫_ℂ
      --> b : ∃ r, r - ↑(μ d) • y ∈ V d ∧ ∀ (f g : H), Ad f g → ⟪g, y⟫_ℂ = ⟪f, r⟫_ℂ
      --> ⊢ ∃ r, r - ↑(μ d) • (x + y) ∈ V d ∧ ∀ (f g : H), Ad f g → ⟪g, x + y⟫_ℂ = ⟪f, r⟫_ℂ
      obtain ⟨r, a, a'⟩ := a; obtain ⟨s, b, b'⟩ := b
      --> r : H;  a : r - ↑(μ d) • x ∈ V d;  a' : ∀ (f g : H), Ad f g → ⟪g, x⟫_ℂ = ⟪f, r⟫_ℂ;  s : H
      --> b : s - ↑(μ d) • y ∈ V d;  b' : ∀ (f g : H), Ad f g → ⟪g, y⟫_ℂ = ⟪f, s⟫_ℂ
      exact ⟨r+s, by convert add_mem a b using 1; module, fun f g h => by simp [inner_add_right, a' f g h, b' f g h]⟩
    | smul c x _ a =>
      --> c : ℂ;  x : H;  hx✝ : x ∈ Submodule.span ℂ (e '' {j | dg j < d + 1})
      --> a : ∃ r, r - ↑(μ d) • x ∈ V d ∧ ∀ (f g : H), Ad f g → ⟪g, x⟫_ℂ = ⟪f, r⟫_ℂ
      --> ⊢ ∃ r, r - ↑(μ d) • c • x ∈ V d ∧ ∀ (f g : H), Ad f g → ⟪g, c • x⟫_ℂ = ⟪f, r⟫_ℂ
      obtain ⟨r, a, a'⟩ := a
      --> r : H;  a : r - ↑(μ d) • x ∈ V d;  a' : ∀ (f g : H), Ad f g → ⟪g, x⟫_ℂ = ⟪f, r⟫_ℂ
      exact ⟨c • r, by convert (V d).smul_mem c a using 1; module, fun f g h => by simp [inner_smul_right, a' f g h]⟩
  have ort d h (hh : ∀ i, dg i < d → ⟪e i, h⟫_ℂ = 0) : h ∈ (V d)ᗮ := by
    intro q hq
    --> q : H;  hq : q ∈ V d  ⊢ ⟪q, h⟫_ℂ = 0
    induction hq using Submodule.span_induction with
    --> x : H;  hx : x ∈ e '' {j | dg j < d}  ⊢ ⟪x, h⟫_ℂ = 0
    | mem x hx => obtain ⟨i, hi, rfl⟩ := hx; /-> i : ι;  hi : i ∈ {j | dg j < d}  ⊢ ⟪e i, h⟫_ℂ = 0 -/ exact hh i hi
    --> ⊢ ⟪0, h⟫_ℂ = 0
    | zero => simp
    --> x y : H;  hx✝ : x ∈ Submodule.span ℂ (e '' {j | dg j < d})
    --> hy✝ : y ∈ Submodule.span ℂ (e '' {j | dg j < d});  a : ⟪x, h⟫_ℂ = 0;  b : ⟪y, h⟫_ℂ = 0
    --> ⊢ ⟪x + y, h⟫_ℂ = 0
    | add x y _ _ a b => simp [inner_add_left, a, b]
    --> c : ℂ;  x : H;  hx✝ : x ∈ Submodule.span ℂ (e '' {j | dg j < d});  a : ⟪x, h⟫_ℂ = 0
    --> ⊢ ⟪c • x, h⟫_ℂ = 0
    | smul c x _ a => simp [inner_smul_left, a]
  let p d := (V d).starProjection f
  have pm d : p d ∈ V d := Submodule.starProjection_apply_mem _ _
  have po d : f - p d ∈ (V d)ᗮ := Submodule.sub_starProjection_mem_orthogonal _
  have main : ∀ d, N ≤ d → μ N * (⟪f, p d⟫_ℂ).re ≤ (⟪g, p d⟫_ℂ).re := by
    apply Nat.le_induction
    --> ⊢ μ N * (⟪f, p N⟫_ℂ).re ≤ (⟪g, p N⟫_ℂ).re
    · have : p N = 0 := (Submodule.starProjection_apply_eq_zero_iff _).2 (ort N f hN)
      simp [this]
    --> ⊢ ∀ (n : ℕ), N ≤ n → μ N * (⟪f, p n⟫_ℂ).re ≤ (⟪g, p n⟫_ℂ).re → μ N * (⟪f, p (n + 1)⟫_ℂ).re ≤ (⟪g, p (n + 1)⟫_ℂ).re
    intro d hd ih
    --> d : ℕ;  hd : N ≤ d;  ih : μ N * (⟪f, p d⟫_ℂ).re ≤ (⟪g, p d⟫_ℂ).re
    --> ⊢ μ N * (⟪f, p (d + 1)⟫_ℂ).re ≤ (⟪g, p (d + 1)⟫_ℂ).re
    obtain ⟨q, hq⟩ : ∃ q, q = p (d+1) - p d := ⟨_, rfl⟩
    have q1 : q ∈ V (d+1) := hq ▸ sub_mem (pm _) (mo d.le_succ (pm _))
    have q2 : q ∈ (V d)ᗮ := by
      convert sub_mem (po d) (Submodule.orthogonal_le (mo d.le_succ) (po (d+1))) using 1; rw [hq]; /-> ⊢ p (d + 1) - p d = f - p d - (f - p (d + 1)) -/ abel
    obtain ⟨r, r1, r2⟩ := key d q q1
    --> r : H;  r1 : r - ↑(μ d) • q ∈ V d;  r2 : ∀ (f g : H), Ad f g → ⟪g, q⟫_ℂ = ⟪f, r⟫_ℂ
    have r3 : r = (μ d : ℂ) • q := by
      refine sub_eq_zero.1 ((inner_self_eq_zero (𝕜 := ℂ)).1 (ort d _ (fun i h => ?_) _ r1))
      --> i : ι;  h : dg i < d  ⊢ ⟪e i, r - ↑(μ d) • q⟫_ℂ = 0
      have m : e i ∈ V d := Submodule.subset_span ⟨i, h, rfl⟩
      rw [inner_sub_right, inner_smul_right, ← r2 _ _ (sy i), q2 _ m, q2 (l i) (by simpa using add_mem (mo h.le (tr i)) ((V d).smul_mem (μ (dg i) : ℂ) m))]; /-> ⊢ 0 - ↑(μ d) * 0 = 0 -/ simp
    have q3 : ⟪f, q⟫_ℂ = ⟪q, q⟫_ℂ := by
      have : f = (f - p (d+1)) + p d + q := by rw [hq]; /-> ⊢ f = f - p (d + 1) + p d + (p (d + 1) - p d) -/ abel
      rw [this, inner_add_left, inner_add_left, q2 _ (pm d), inner_eq_zero_symm.1 (po _ _ q1)]; /-> ⊢ 0 + 0 + ⟪q, q⟫_ℂ = ⟪q, q⟫_ℂ -/ simp
    have q4 : 0 ≤ (⟪q, q⟫_ℂ).re := inner_self_nonneg (𝕜 := ℂ)
    rw [show p (d+1) = p d + q by rw [hq]; /-> ⊢ p (d + 1) = p d + (p (d + 1) - p d) -/ abel]
    --> ⊢ μ N * (⟪f, p d + q⟫_ℂ).re ≤ (⟪g, p d + q⟫_ℂ).re
    simp only [inner_add_right, r2 f g fg, r3, inner_smul_right, q3, Complex.add_re, Complex.re_ofReal_mul]
    --> ⊢ μ N * ((⟪f, p d⟫_ℂ).re + (⟪q, q⟫_ℂ).re) ≤ (⟪g, p d⟫_ℂ).re + μ d * (⟪q, q⟫_ℂ).re
    nlinarith [hμ hd]
  have li : Filter.Tendsto p .atTop (nhds f) := by
    refine Submodule.starProjection_tendsto_self V mo f (ge_of_eq ?_)
    --> ⊢ (⨆ t, V t).topologicalClosure = ⊤
    rw [Submodule.topologicalClosure_eq_top_iff, Submodule.eq_bot_iff]
    --> ⊢ ∀ x ∈ (⨆ t, V t)ᗮ, x = 0
    exact fun h hh => de h fun i => hh _ (le_iSup V (dg i+1) (Submodule.subset_span ⟨i, by simp, rfl⟩))
  exact (isClosed_le (f := fun x => μ N * (⟪f, x⟫_ℂ).re) (g := fun x => (⟪g, x⟫_ℂ).re) (by fun_prop) (by fun_prop)).mem_of_tendsto li (Filter.eventually_atTop.2 ⟨N, main⟩)

lemma mom_step (F L : Space → ℂ) (hF : AEStronglyMeasurable F) (hL : Continuous L) (w : Space → ℝ) (hw : Integrable w)
    (hb : ∀ x, ‖F x‖ * Real.exp ‖L x‖ ^ 2 ≤ w x) (h : ∀ n, ∫ x, L x ^ n * F x = 0) (n : ℕ) : ∫ x, L x ^ n * (Complex.exp (L x) * F x) = 0 := by
  have hs x := (NormedSpace.expSeries_div_hasSum_exp ‖L x‖).mul_right (‖L x‖^n * ‖F x‖)
  --> hs : ∀ (x : Space), HasSum (fun i => ‖L x‖ ^ i / ↑i.factorial * (‖L x‖ ^ n * ‖F x‖)) (NormedSpace.exp ‖L x‖ * (‖L x‖ ^ n * ‖F x‖))
  have := hasSum_integral_of_dominated_convergence (μ := volume) (F := fun (j : ℕ) x => L x ^ j / j.factorial * (L x ^ n * F x)) (f := fun x => Complex.exp (L x) * (L x ^ n * F x))
    (fun j x => ‖L x‖^j / j.factorial * (‖L x‖^n * ‖F x‖)) (fun j => (Continuous.aestronglyMeasurable (by fun_prop)).mul (by fun_prop)) (fun j => by simp) (.of_forall fun x => (hs x).summable)
    (by
      --> ⊢ Integrable (fun a => ∑' (n_1 : ℕ), ‖L a‖ ^ n_1 / ↑n_1.factorial * (‖L a‖ ^ n * ‖F a‖)) volume
      simp only [(hs _).tsum_eq, ← Real.exp_eq_exp_ℝ]
      --> ⊢ Integrable (fun a => Real.exp ‖L a‖ * (‖L a‖ ^ n * ‖F a‖)) volume
      refine (hw.const_mul n.factorial).mono' (by fun_prop) (.of_forall fun x => ?_)
      --> x : Space  ⊢ ‖Real.exp ‖L x‖ * (‖L x‖ ^ n * ‖F x‖)‖ ≤ ↑n.factorial * w x
      have := Real.pow_div_factorial_le_exp _ (norm_nonneg (L x)) n
      --> this : ‖L x‖ ^ n / ↑n.factorial ≤ Real.exp ‖L x‖
      rw [div_le_iff₀ (by positivity)] at this
      --> this : ‖L x‖ ^ n ≤ Real.exp ‖L x‖ * ↑n.factorial
      rw [Real.norm_of_nonneg (by positivity)]; grw [this, ← hb x]; apply le_of_eq; /-> ⊢ Real.exp ‖L x‖ * (Real.exp ‖L x‖ * ↑n.factorial * ‖F x‖) = ↑n.factorial * (‖F x‖ * Real.exp ‖L x‖ ^ 2) -/ ring)
    (.of_forall fun x => by rw [Complex.exp_eq_exp_ℂ]; /-> x : Space  ⊢ HasSum (fun n_1 => L x ^ n_1 / ↑n_1.factorial * (L x ^ n * F x)) (NormedSpace.exp (L x) * (L x ^ n * F x)) -/ exact (NormedSpace.expSeries_div_hasSum_exp (L x)).mul_right _)
  --> this : HasSum (fun n_1 => ∫ (a : Space), L a ^ n_1 / ↑n_1.factorial * (L a ^ n * F a)) (∫ (a : Space), Complex.exp (L a) * (L a ^ n * F a))
  have z (j : ℕ) : ∫ x, L x ^ j / j.factorial * (L x ^ n * F x) = 0 := by
    simp only [div_mul_eq_mul_div, ← mul_assoc, ← pow_add, integral_div, h, zero_div]
  simp only [z] at this
  --> this : HasSum (fun n => 0) (∫ (a : Space), Complex.exp (L a) * (L a ^ n * F a))
  simpa only [mul_left_comm] using this.unique hasSum_zero

open scoped FourierTransform in
lemma mom_zero (F : Space → ℂ) (hF : AEStronglyMeasurable F) (hw : Integrable fun x => ‖F x‖ * Real.exp ‖x‖)
    (h : ∀ (ξ : Space) (n : ℕ), ∫ x, ((inner ℝ x ξ : ℝ) : ℂ) ^ n * F x = 0) : ∀ᵐ x, F x = 0 := by
  have hi : Integrable F := hw.mono' hF (.of_forall fun x => le_mul_of_one_le_right (by simp) (by simp))
  have z (ξ : Space) : ∫ x, Complex.exp ((inner ℝ x ξ : ℝ) * Complex.I) * F x = 0 := by
    obtain ⟨N, hN⟩ := exists_nat_gt (2*‖ξ‖)
    --> N : ℕ;  hN : 2 * ‖ξ‖ < ↑N
    have N0 : (0:ℝ) < N := lt_of_le_of_lt (by positivity) hN
    obtain ⟨η, rfl⟩ : ∃ η, ξ = (N:ℝ) • η := ⟨(N:ℝ)⁻¹ • ξ, by simp [N0.ne']⟩
    --> ⊢ ∫ (x : Space), Complex.exp (↑(inner ℝ x (↑N • η)) * Complex.I) * F x = 0
    have hη : 2*‖η‖ ≤ 1 := by rw [norm_smul] at hN; simp at hN; /-> hN : 2 * (↑N * ‖η‖) < ↑N -/ nlinarith
    let L (x : Space) : ℂ := (inner ℝ x η : ℝ) * Complex.I
    have (t : ℕ) : ∀ n, ∫ x, L x ^ n * (Complex.exp (L x) ^ t * F x) = 0 := by
      induction t with
      --> ⊢ ∀ (n : ℕ), ∫ (x : Space), L x ^ n * (Complex.exp (L x) ^ 0 * F x) = 0
      | zero => intro n; /-> n : ℕ -/ simp [L, mul_pow, mul_right_comm _ (Complex.I^n), integral_mul_const, h]
      | succ t ih =>
        --> ih : ∀ (n : ℕ), ∫ (x : Space), L x ^ n * (Complex.exp (L x) ^ t * F x) = 0
        --> ⊢ ∀ (n : ℕ), ∫ (x : Space), L x ^ n * (Complex.exp (L x) ^ (t + 1) * F x) = 0
        simp only [pow_succ', mul_assoc]
        --> ⊢ ∀ (n : ℕ), ∫ (x : Space), L x ^ n * (Complex.exp (L x) * (Complex.exp (L x) ^ t * F x)) = 0
        refine mom_step _ L (by fun_prop) (by fun_prop) _ hw (fun x => ?_) ih
        --> x : Space  ⊢ ‖Complex.exp (L x) ^ t * F x‖ * Real.exp ‖L x‖ ^ 2 ≤ ‖F x‖ * Real.exp ‖x‖
        simp only [L, norm_mul, norm_pow, Complex.norm_exp_ofReal_mul_I, one_pow, one_mul, Complex.norm_I, mul_one, Complex.norm_real, ← Real.exp_nat_mul]
        --> ⊢ ‖F x‖ * Real.exp (↑2 * ‖inner ℝ x η‖) ≤ ‖F x‖ * Real.exp ‖x‖
        gcongr; push_cast; /-> ⊢ 2 * ‖inner ℝ x η‖ ≤ ‖x‖ -/ nlinarith [norm_inner_le_norm (𝕜 := ℝ) x η, norm_nonneg x]
    simpa [L, ← Complex.exp_nat_mul, inner_smul_right, mul_assoc] using this N 0
  have z2 (ξ) : 𝓕 F ξ = 0 := by
    rw [Real.fourier_eq']; /-> ⊢ ∫ (v : Space), Complex.exp (↑(-2 * Real.pi * inner ℝ v ξ) * Complex.I) • F v = 0 -/ simpa only [inner_smul_right, smul_eq_mul] using z ((-2*Real.pi) • ξ)
  refine ae_eq_zero_of_integral_contDiff_smul_eq_zero hi.locallyIntegrable fun g hg hc => ?_
  --> g : Space → ℝ;  hg : ContDiff ℝ (↑⊤) g;  hc : HasCompactSupport g  ⊢ ∫ (x : Space), g x • F x = 0
  let G : SchwartzMap Space ℂ := (hc.comp_left (g := Complex.ofRealCLM) rfl).toSchwartzMap (Complex.ofRealCLM.contDiff.comp hg)
  have := VectorFourier.integral_fourierIntegral_smul_eq_flip (L := innerₗ Space) (μ := volume) (ν := volume) Real.continuous_fourierChar continuous_inner (𝓕⁻ G).integrable hi
  --> this : ∫ (ξ : Space), VectorFourier.fourierIntegral 𝐞 volume (innerₗ Space) (⇑(𝓕⁻ G)) ξ • F ξ = ∫ (x : Space), (𝓕⁻ G) x • VectorFourier.fourierIntegral 𝐞 volume (innerₗ Space).flip F x
  rw [flip_innerₗ] at this
  --> this : … = ∫ (x : Space), (𝓕⁻ G) x • VectorFourier.fourierIntegral 𝐞 volume (innerₗ Space) F x
  change ∫ x, 𝓕 (𝓕⁻ G) x • F x = ∫ x, _ • 𝓕 F x at this
  --> this : ∫ (x : Space), (𝓕 (𝓕⁻ G)) x • F x = ∫ (x : Space), (𝓕⁻ G) x • 𝓕 F x
  simp only [z2, smul_zero, integral_zero, FourierTransform.fourier_fourierInv_eq] at this
  --> this : ∫ (x : Space), G x • F x = 0
  rw [← this]; /-> ⊢ ∫ (x : Space), g x • F x = ∫ (x : Space), G x • F x -/ rfl

lemma rad_int {j k : ℝ} (hj : -3 < j) (hk : 0 < k) : Integrable fun x : Space => ‖x‖ ^ j * Real.exp (-k*‖x‖) := by
  rw [integrable_fun_norm_addHaar volume (f := fun r => r^j * Real.exp (-k*r))]
  --> ⊢ IntegrableOn (fun y => y ^ (Module.finrank ℝ Space - 1) • (y ^ j * Real.exp (-k * y))) (Set.Ioi 0) volume
  refine (integrableOn_rpow_mul_exp_neg_mul_rpow (s := 2+j) (p := 1) (by linarith) (by norm_num) hk).congr_fun (fun x hx => ?_) measurableSet_Ioi
  --> x : ℝ;  hx : x ∈ Set.Ioi 0
  --> ⊢ (fun x => x ^ (2 + j) * Real.exp (-k * x ^ 1)) x = x ^ (Module.finrank ℝ Space - 1) • (x ^ j * Real.exp (-k * x))
  simp [Real.rpow_add hx, mul_assoc]
lemma Dec.rad {f : Space → ℂ} (h : Dec f) {j : ℝ} (hj : -3 < j) : Integrable fun x => ‖x‖^j * ‖f x‖^2 := by
  obtain ⟨C, _, hC⟩ := (h.mul h).2 1 zero_le_one
  --> C : ℝ;  left✝ : 0 ≤ C;  hC : ∀ (x : Space), ‖(fun x => f x * f x) x‖ ≤ C * Real.exp (-1 * ‖x‖)
  have := h.1
  --> this : Measurable f
  refine ((rad_int hj one_pos).const_mul C).mono' (Measurable.aestronglyMeasurable (by fun_prop)) (.of_forall fun x => ?_)
  --> x : Space  ⊢ ‖‖x‖ ^ j * ‖f x‖ ^ 2‖ ≤ C * (‖x‖ ^ j * Real.exp (-1 * ‖x‖))
  rw [Real.norm_of_nonneg (by positivity), mul_left_comm]; gcongr; /-> ⊢ ‖f x‖ ^ 2 ≤ C * Real.exp (-1 * ‖x‖) -/ simpa [sq] using hC x
lemma ae_ne0 : ∀ᵐ x : Space, x ≠ 0 := by simp [ae_iff]
def LD {G} [NormedAddCommGroup G] [NormedSpace ℝ G] (i : Fin 3) (f f' : Space → G) := ∀ x, x ≠ 0 → HasDerivAt (fun t : ℝ => f (x + t • ee i)) (f' x) 0
lemma LD.int {G} [NormedAddCommGroup G] [NormedSpace ℝ G] {i} {f f' : Space → G} (h : LD i f f') (a : Integrable f) (b : Integrable f') : ∫ x, f' x = 0 := by
  let e : ℝ × (Fin 2 → ℝ) ≃ᵐ Space := (MeasurableEquiv.piFinSuccAbove (fun _ => ℝ) i).symm.trans (MeasurableEquiv.toLp 2 _)
  have mp : MeasurePreserving e (volume.prod volume) volume := (PiLp.volume_preserving_toLp _).comp (volume_preserving_piFinSuccAbove (fun _ => ℝ) i).symm
  have ea (t y) : e (t,y) = WithLp.toLp 2 (i.insertNth t y) := rfl
  have a := mp.integrable_comp_of_integrable a
  --> a : Integrable (f ∘ ⇑e) (volume.prod volume)
  have b := mp.integrable_comp_of_integrable b
  --> b : Integrable (f' ∘ ⇑e) (volume.prod volume)
  rw [← mp.integral_comp', integral_prod_symm (fun x => f' (e x)) b]
  --> ⊢ ∫ (y : Fin 2 → ℝ) (x : ℝ), f' (e (x, y)) = 0
  apply integral_eq_zero_of_ae
  --> ⊢ (fun a => ∫ (x : ℝ), f' (e (x, a))) =ᵐ[volume] 0
  filter_upwards [a.prod_left_ae, b.prod_left_ae, show ∀ᵐ y : Fin 2 → ℝ, y ≠ 0 by simp [ae_iff]] with y a b hy
  --> y : Fin 2 → ℝ;  a : Integrable (fun x => (f ∘ ⇑e) (x, y)) volume
  --> b : Integrable (fun x => (f' ∘ ⇑e) (x, y)) volume;  hy : y ≠ 0  ⊢ ∫ (x : ℝ), f' (e (x, y)) = 0 y
  refine integral_eq_zero_of_hasDerivAt_of_integrable (fun t => ?_) b a
  --> t : ℝ  ⊢ HasDerivAt (fun x => (f ∘ ⇑e) (x, y)) (f' (e (t, y))) t
  have := h (e (t,y)) (fun z => hy (funext fun j => by simpa [ea] using congrArg (fun x : Space => x (i.succAbove j)) z))
  --> this : HasDerivAt (fun t_1 => f (e (t, y) + t_1 • ee i)) (f' (e (t, y))) 0
  rw [← sub_self t] at this
  --> this : HasDerivAt (fun t_1 => f (e (t, y) + t_1 • ee i)) (f' (e (t, y))) (t - t)
  refine (this.comp_sub_const t t).congr_of_eventuallyEq (.of_forall fun s => congrArg f ?_)
  --> s : ℝ  ⊢ e (s, y) = e (t, y) + (s - t) • ee i
  ext j; /-> j : Fin 3  ⊢ (e (s, y)).ofLp j = (e (t, y) + (s - t) • ee i).ofLp j -/ refine Fin.succAboveCases i ?_ (fun j => ?_) j <;> simp [ea, ee]
lemma ld_norm (i) : LD i (‖·‖) fun x => x i / ‖x‖ := by
  intro x hx
  --> x : Space;  hx : x ≠ 0
  --> ⊢ HasDerivAt (fun t => (fun x => ‖x‖) (x + t • ee i)) ((fun x => x.ofLp i / ‖x‖) x) 0
  have := ((((hasDerivAt_id (0:ℝ)).smul_const (ee i)).const_add x).norm_sq).sqrt (by simpa using hx)
  --> this : HasDerivAt (fun y => √(‖x + id y • ee i‖ ^ 2)) (2 * inner ℝ (x + id 0 • ee i) (1 • ee i) / (2 * √(‖x + id 0 • ee i‖ ^ 2))) 0
  simp only [Real.sqrt_sq (norm_nonneg _)] at this
  --> this : HasDerivAt (fun y => ‖x + id y • ee i‖) (2 * inner ℝ (x + id 0 • ee i) (1 • ee i) / (2 * ‖x + id 0 • ee i‖)) 0
  refine this.congr_deriv ?_
  --> ⊢ 2 * inner ℝ (x + id 0 • ee i) (1 • ee i) / (2 * ‖x + id 0 • ee i‖) = (fun x => x.ofLp i / ‖x‖) x
  simp [ee, EuclideanSpace.inner_single_right]; /-> ⊢ 2 * x.ofLp i / (2 * ‖x‖) = x.ofLp i / ‖x‖ -/ ring
lemma ld_co (i j) (x : Space) : HasDerivAt (fun t : ℝ => (x + t • ee i) j) (if j = i then 1 else 0) 0 :=
  (((hasDerivAt_id (0:ℝ)).mul_const (ee i j)).const_add (x j)).congr_deriv (by simp [ee])
lemma co_le (x : Space) (i) : |x i| ≤ ‖x‖ := PiLp.norm_apply_le x i
lemma nsq (x : Space) : ‖x‖^2 = x 0^2 + x 1^2 + x 2^2 := by simp [EuclideanSpace.norm_sq_eq, Fin.sum_univ_three]
lemma Dec.inv2 {f : Space → ℂ} (h : Dec f) : Integrable fun x => ‖f x‖^2 / ‖x‖^2 := by
  simpa [div_eq_inv_mul, zpow_ofNat] using h.rad (j := -2) (by norm_num)
lemma Dec.inv1 {f : Space → ℂ} (h : Dec f) : Integrable fun x => ‖f x‖^2 / ‖x‖ := by
  simpa [div_eq_inv_mul, Real.rpow_neg_one] using h.rad (j := -1) (by norm_num)
lemma hardy0 {f : Space → ℂ} (h : C1 f) : ∫ x, ‖f x‖^2 / ‖x‖^2 ≤ 4 * ∑ k, nn (dd (ee k) f) := by
  have m := h.dec.1
  --> m : Measurable f
  let F i (x : Space) := 2 * inner ℝ (f x) (dd (ee i) f x) * (x i / ‖x‖^2) + (1 - 2*(x i/‖x‖)^2) * (‖f x‖^2/‖x‖^2)
  have u i (x : Space) : |x i/‖x‖| ≤ 1 := by rw [abs_div, abs_norm]; /-> ⊢ |x.ofLp i| / ‖x‖ ≤ 1 -/ exact div_le_one_of_le₀ (co_le x i) (by simp)
  have cs i (x : Space) : |2 * inner ℝ (f x) (dd (ee i) f x) * (x i / ‖x‖^2)| ≤ 2*‖dd (ee i) f x‖^2 + (x i/‖x‖)^2 * (‖f x‖^2/‖x‖^2)/2 := by
    rw [abs_mul, abs_mul, abs_two, show (x i/‖x‖)^2 * (‖f x‖^2/‖x‖^2) = |x i/‖x‖^2|^2 * ‖f x‖^2 by rw [sq_abs]; /-> ⊢ (x.ofLp i / ‖x‖) ^ 2 * (‖f x‖ ^ 2 / ‖x‖ ^ 2) = (x.ofLp i / ‖x‖ ^ 2) ^ 2 * ‖f x‖ ^ 2 -/ ring]
    --> ⊢ 2 * |inner ℝ (f x) (dd (ee i) f x)| * |x.ofLp i / ‖x‖ ^ 2| ≤ 2 * ‖dd (ee i) f x‖ ^ 2 + |x.ofLp i / ‖x‖ ^ 2| ^ 2 * ‖f x‖ ^ 2 / 2
    grw [abs_real_inner_le_norm]; /-> ⊢ 2 * (‖f x‖ * ‖dd (ee i) f x‖) * |x.ofLp i / ‖x‖ ^ 2| ≤ … -/ nlinarith [sq_nonneg (2*‖dd (ee i) f x‖ - |x i/‖x‖^2| * ‖f x‖)]
  have Fi i : Integrable (F i) := by
    have := (h.d (ee i)).1
    --> this : Measurable (dd (ee i) f)
    refine (((h.d (ee i)).int2.const_mul 2).add (h.dec.inv2.const_mul 4)).mono' (Measurable.aestronglyMeasurable (by fun_prop)) (.of_forall fun x => ?_)
    --> x : Space  ⊢ ‖F i x‖ ≤ ((fun x => 2 * ‖dd (ee i) f x‖ ^ 2) + fun x => 4 * (‖f x‖ ^ 2 / ‖x‖ ^ 2)) x
    have a := abs_le.1 (cs i x); have b := (sq_le_one_iff_abs_le_one _).2 (u i x)
    --> a : -(2 * ‖dd (ee i) f x‖ ^ 2 + (x.ofLp i / ‖x‖) ^ 2 * (‖f x‖ ^ 2 / ‖x‖ ^ 2) / 2) ≤ 2 * inner ℝ (f x) (dd (ee i) f x) * (x.ofLp i / ‖x‖ ^ 2) ∧ 2 * inner ℝ (f x) (dd (ee i) f x) * (x.ofLp i / ‖x‖ ^ 2) ≤ 2 * ‖dd (ee i) f x‖ ^ 2 + (x.ofLp i / ‖x‖) ^ 2 * (‖f x‖ ^ 2 / ‖x‖ ^ 2) / 2
    --> b : (x.ofLp i / ‖x‖) ^ 2 ≤ 1
    have c : 0 ≤ ‖f x‖^2/‖x‖^2 := by positivity
    simp only [F, Real.norm_eq_abs, abs_le, Pi.add_apply]; /-> ⊢ -(2 * ‖dd (ee i) f x‖ ^ 2 + 4 * (‖f x‖ ^ 2 / ‖x‖ ^ 2)) ≤ 2 * inner ℝ (f x) (dd (ee i) f x) * (x.ofLp i / ‖x‖ ^ 2) + (1 - 2 * (x.ofLp i / ‖x‖) ^ 2) * (‖f x‖ ^ 2 / ‖x‖ ^ 2) ∧ 2 * inner ℝ (f x) (dd (ee i) f x) * (x.ofLp i / ‖x‖ ^ 2) + (1 - 2 * (x.ofLp i / ‖x‖) ^ 2) * (‖f x‖ ^ 2 / ‖x‖ ^ 2) ≤ 2 * ‖dd (ee i) f x‖ ^ 2 + 4 * (‖f x‖ ^ 2 / ‖x‖ ^ 2) -/ constructor <;> nlinarith [sq_nonneg (x i/‖x‖)]
  have Fz i : ∫ x, F i x = 0 := by
    refine LD.int (i := i) (f := fun x => ‖f x‖^2 * (x i/‖x‖^2)) (fun x hx => ?_) ?_ (Fi i)
    --> x : Space;  hx : x ≠ 0
    --> ⊢ HasDerivAt (fun t => (fun x => ‖f x‖ ^ 2 * (x.ofLp i / ‖x‖ ^ 2)) (x + t • ee i)) (F i x) 0
    · refine ((dd_line h.df (ee i) x).norm_sq.fun_mul ((ld_co i i x).fun_div ((ld_norm i x hx).fun_pow 2) (by simpa using hx))).congr_deriv ?_
      --> ⊢ 2 * inner ℝ (f (x + 0 • ee i)) (dd (ee i) f x) * ((x + 0 • ee i).ofLp i / (fun x => ‖x‖) (x + 0 • ee i) ^ 2) + ‖f (x + 0 • ee i)‖ ^ 2 * (((if i = i then 1 else 0) * (fun x => ‖x‖) (x + 0 • ee i) ^ 2 - (x + 0 • ee i).ofLp i * (↑2 * (fun x => ‖x‖) (x + 0 • ee i) ^ (2 - 1) * (fun x => x.ofLp i / ‖x‖) x)) / ((fun x => ‖x‖) (x + 0 • ee i) ^ 2) ^ 2) = F i x
      have := norm_ne_zero_iff.2 hx
      --> this : ‖x‖ ≠ 0
      simp only [F, zero_smul, add_zero, if_true]; norm_num; /-> ⊢ ‖f x‖ ^ 2 * ((‖x‖ ^ 2 - x.ofLp i * (2 * ‖x‖ * (x.ofLp i / ‖x‖))) / (‖x‖ ^ 2) ^ 2) = (1 - 2 * (x.ofLp i / ‖x‖) ^ 2) * (‖f x‖ ^ 2 / ‖x‖ ^ 2) -/ field_simp
    --> ⊢ Integrable (fun x => ‖f x‖ ^ 2 * (x.ofLp i / ‖x‖ ^ 2)) volume
    · refine (h.dec.inv1.bdd_mul (f := fun x : Space => x i/‖x‖) (Measurable.aestronglyMeasurable (by fun_prop)) (.of_forall (u i))).congr (.of_forall fun x => by simp only []; /-> x : Space  ⊢ x.ofLp i / ‖x‖ * (‖f x‖ ^ 2 / ‖x‖) = ‖f x‖ ^ 2 * (x.ofLp i / ‖x‖ ^ 2) -/ ring)
  have I i := ((Fi i).const_mul 2).fun_add ((h.d (ee i)).int2.const_mul 4)
  --> I : ∀ (i : Fin 3), Integrable (fun i_1 => 2 * F i i_1 + 4 * ‖dd (ee i) f i_1‖ ^ 2) volume
  refine (integral_mono_ae h.dec.inv2 (integrable_finset_sum univ fun i _ => I i) ?_).trans_eq ?_
  --> ⊢ (fun x => ‖f x‖ ^ 2 / ‖x‖ ^ 2) ≤ᵐ[volume] fun a => ∑ i, (2 * F i a + 4 * ‖dd (ee i) f a‖ ^ 2)
  · filter_upwards [ae_ne0] with x hx
    --> x : Space;  hx : x ≠ 0  ⊢ ‖f x‖ ^ 2 / ‖x‖ ^ 2 ≤ ∑ i, (2 * F i x + 4 * ‖dd (ee i) f x‖ ^ 2)
    have := norm_ne_zero_iff.2 hx
    --> this : ‖x‖ ≠ 0
    have e : ((x 0/‖x‖)^2+(x 1/‖x‖)^2+(x 2/‖x‖)^2) * (‖f x‖^2/‖x‖^2) = ‖f x‖^2/‖x‖^2 := by field_simp; rw [nsq x]; try ring
    simp only [Fin.sum_univ_three, F]; linarith [(abs_le.1 (cs 0 x)).1, (abs_le.1 (cs 1 x)).1, (abs_le.1 (cs 2 x)).1]
  --> ⊢ ∫ (x : Space), ∑ i, (2 * F i x + 4 * ‖dd (ee i) f x‖ ^ 2) = 4 * ∑ k, nn (dd (ee k) f)
  · rw [integral_finset_sum _ fun i _ => I i, mul_sum]; sc i hi
    --> i : Fin 3;  hi : i ∈ univ
    --> ⊢ ∫ (a : Space), 2 * F i a + 4 * ‖dd (ee i) f a‖ ^ 2 = 4 * nn (dd (ee i) f)
    rw [integral_add ((Fi i).const_mul 2) ((h.d (ee i)).int2.const_mul 4)]; /-> ⊢ (∫ (a : Space), 2 * F i a) + ∫ (a : Space), 4 * ‖dd (ee i) f a‖ ^ 2 = 4 * nn (dd (ee i) f) -/ simp [integral_const_mul, Fz, nn]
lemma Dec.sh {f : Space → ℂ} (h : Dec f) (c) : Dec fun x => f (x+c) := h.comp (by fun_prop) 1 ‖c‖ zero_le_one fun x => by simpa using norm_sub_le (x+c) c
lemma dd_sh (f : Space → ℂ) (c v) : dd v (fun x => f (x+c)) = fun x => dd v f (x+c) := by ext; /-> ⊢ dd v (fun x => f (x + c)) x✝ = dd v f (x✝ + c) -/ simp [dd, fderiv_comp_add_right]
lemma C1.sh {f : Space → ℂ} (h : C1 f) (c) : C1 fun x => f (x+c) := ⟨h.sm.comp (by fun_prop), h.dec.sh c, fun v => dd_sh f c v ▸ (h.d v).sh c⟩
lemma hardy {f : Space → ℂ} (h : C1 f) (c) : Integrable (fun x => ‖f x‖^2 / ‖x-c‖^2) ∧ ∫ x, ‖f x‖^2 / ‖x-c‖^2 ≤ 4 * ∑ k, nn (dd (ee k) f) := by
  refine ⟨by simpa using (h.dec.sh c).inv2.comp_sub_right c, ?_⟩
  --> ⊢ ∫ (x : Space), ‖f x‖ ^ 2 / ‖x - c‖ ^ 2 ≤ 4 * ∑ k, nn (dd (ee k) f)
  rw [← integral_add_right_eq_self _ c]; simp only [add_sub_cancel_right]
  --> ⊢ ∫ (x : Space), ‖f (x + c)‖ ^ 2 / ‖x‖ ^ 2 ∂volume ≤ 4 * ∑ k, nn (dd (ee k) f)
  refine (hardy0 (h.sh c)).trans_eq ?_
  --> ⊢ 4 * ∑ k, nn (dd (ee k) fun x => f (x + c)) = 4 * ∑ k, nn (dd (ee k) f)
  congr 1; sc k hk; rw [dd_sh]; /-> k : Fin 3;  hk : k ∈ univ  ⊢ (nn fun x => dd (ee k) f (x + c)) = nn (dd (ee k) f) -/ exact integral_add_right_eq_self (fun x => ‖dd (ee k) f x‖^2) c
end
end
section
noncomputable section
open MeasureTheory Finset ComplexConjugate
namespace Hy
abbrev MI := Fin 3 → ℕ
def k : ℝ := 1.8574
def u (i : Fin 3) : MI := Pi.single i 1
def dg (a : MI) := a 0 + a 1 + a 2
def mon (a : MI) (x : Space) := x 0 ^ a 0 * x 1 ^ a 1 * x 2 ^ a 2
lemma mon_add (a i x) : mon (a + u i) x = x i * mon a x := by fin_cases i <;> simp [mon, u] <;> ring
lemma dg_add (a i) : dg (a + u i) = dg a + 1 := by fin_cases i <;> simp [dg, u] <;> omega
lemma dg_sub (a i) : (dg a : ℝ) ≤ dg (a - u i) + 1 := by norm_cast; /-> ⊢ dg a ≤ dg (a - u i) + 1 -/ fin_cases i <;> simp [dg, u] <;> omega
lemma sub_add {a : MI} {i} (h : a i ≠ 0) : a - u i + u i = a := by ext j; by_cases e : j = i <;> simp [u, e]; omega
def B (a : MI) (j : ℝ) (x : Space) := mon a x * ‖x‖^j * Real.exp (-k*‖x‖)
def D (i : Fin 3) (F : MI → ℝ → Space → ℝ) (a : MI) (j : ℝ) (x : Space) := a i * F (a - u i) j x + j * F (a + u i) (j-2) x - k * F (a + u i) (j-1) x
lemma ldB (i a j) : LD i (B a j) (D i B a j) := by
  intro x hx
  --> x : Space;  hx : x ≠ 0  ⊢ HasDerivAt (fun t => B a j (x + t • ee i)) (D i B a j x) 0
  have n := norm_pos_iff.2 hx
  --> n : 0 < ‖x‖
  have m : HasDerivAt (fun t : ℝ => mon a (x + t • ee i)) (a i * mon (a - u i) x) 0 := by
    refine ((((ld_co i 0 x).fun_pow _).fun_mul ((ld_co i 1 x).fun_pow _)).fun_mul ((ld_co i 2 x).fun_pow _)).congr_deriv ?_
    --> ⊢ ((↑(a 0) * (x + 0 • ee i).ofLp 0 ^ (a 0 - 1) * if 0 = i then 1 else 0) * (x + 0 • ee i).ofLp 1 ^ a 1 + (x + 0 • ee i).ofLp 0 ^ a 0 * (↑(a 1) * (x + 0 • ee i).ofLp 1 ^ (a 1 - 1) * if 1 = i then 1 else 0)) * (x + 0 • ee i).ofLp 2 ^ a 2 + (x + 0 • ee i).ofLp 0 ^ a 0 * (x + 0 • ee i).ofLp 1 ^ a 1 * (↑(a 2) * (x + 0 • ee i).ofLp 2 ^ (a 2 - 1) * if 2 = i then 1 else 0) = ↑(a i) * mon (a - u i) x
    fin_cases i <;> simp [mon, u] <;> ring
  refine ((m.fun_mul ((ld_norm i x hx).rpow_const (p := j) (by simp [hx]))).fun_mul ((ld_norm i x hx).const_mul (-k)).exp).congr_deriv ?_
  --> ⊢ (↑(a i) * mon (a - u i) x * (fun x => ‖x‖) (x + 0 • ee i) ^ j + mon a (x + 0 • ee i) * ((fun x => x.ofLp i / ‖x‖) x * j * (fun x => ‖x‖) (x + 0 • ee i) ^ (j - 1))) * Real.exp (-k * (fun x => ‖x‖) (x + 0 • ee i)) + mon a (x + 0 • ee i) * (fun x => ‖x‖) (x + 0 • ee i) ^ j * (Real.exp (-k * (fun x => ‖x‖) (x + 0 • ee i)) * (-k * (fun x => x.ofLp i / ‖x‖) x)) = D i B a j x
  simp [D, B, mon_add, Real.rpow_sub n]; field_simp; /-> ⊢ ↑(a i) * mon (a - u i) x * ‖x‖ ^ 2 + mon a x * x.ofLp i * j + -(mon a x * x.ofLp i * ‖x‖ * k) = ↑(a i) * mon (a - u i) x * ‖x‖ ^ 2 + mon a x * x.ofLp i * j - mon a x * x.ofLp i * ‖x‖ * k -/ ring
lemma ldD (i a j) : LD i (D i B a j) (D i (D i B) a j) := fun x hx =>
  (((ldB i _ _ x hx).const_mul _).add ((ldB i _ _ x hx).const_mul _)).sub ((ldB i _ _ x hx).const_mul _)
@[fun_prop] lemma mB (a j) : Measurable (B a j) := by unfold B mon; /-> ⊢ Measurable fun x => x.ofLp 0 ^ a 0 * x.ofLp 1 ^ a 1 * x.ofLp 2 ^ a 2 * ‖x‖ ^ j * Real.exp (-k * ‖x‖) -/ fun_prop
lemma bB (a j) {x} (hx : x ≠ 0) : |B a j x| ≤ ‖x‖^(dg a + j) * Real.exp (-k*‖x‖) := by
  rw [Real.rpow_add (norm_pos_iff.2 hx), Real.rpow_natCast]
  --> ⊢ |B a j x| ≤ ‖x‖ ^ dg a * ‖x‖ ^ j * Real.exp (-k * ‖x‖)
  simp only [B, mon, dg, pow_add, abs_mul, abs_pow, Real.abs_exp, abs_of_nonneg (Real.rpow_nonneg (norm_nonneg x) j)]
  --> ⊢ |x.ofLp 0| ^ a 0 * |x.ofLp 1| ^ a 1 * |x.ofLp 2| ^ a 2 * ‖x‖ ^ j * Real.exp (-k * ‖x‖) ≤ ‖x‖ ^ a 0 * ‖x‖ ^ a 1 * ‖x‖ ^ a 2 * ‖x‖ ^ j * Real.exp (-k * ‖x‖)
  gcongr <;> exact co_le _ _
lemma iB {a} {j : ℝ} (h : -3 < dg a + j) : Integrable (B a j) :=
  (rad_int h (k := k) (by norm_num [k])).mono' (mB a j).aestronglyMeasurable (ae_ne0.mono fun _ => bB a j)
lemma iD {F : MI → ℝ → Space → ℝ} {c : ℝ} (H : ∀ a (j : ℝ), c < dg a + j → Integrable (F a j)) (i a) (j : ℝ) (h : c+1 < dg a + j) : Integrable (D i F a j) :=
  (((H _ _ (by linarith [dg_sub a i])).const_mul _).add ((H _ _ (by rw [dg_add]; push_cast; linarith)).const_mul _)).sub ((H _ _ (by rw [dg_add]; push_cast; linarith)).const_mul _)
lemma l2B (a) (j : ℕ) (c : ℝ) (hc : c < k) : MemLp (fun x => ((B a (j-1/2) x * Real.exp (c*‖x‖) : ℝ) : ℂ)) 2 := by
  rw [memLp_two_iff_integrable_sq_norm (Measurable.aestronglyMeasurable (by fun_prop))]
  --> ⊢ Integrable (fun x => ‖↑(B a (↑j - 1 / 2) x * Real.exp (c * ‖x‖))‖ ^ 2) volume
  refine (rad_int (j := (dg a + (j-1/2))*2) (k := 2*(k-c)) (by linarith [(dg a).cast_nonneg (α := ℝ), j.cast_nonneg (α := ℝ)]) (by linarith)).mono' (Measurable.aestronglyMeasurable (by fun_prop)) (ae_ne0.mono fun x hx => ?_)
  --> x : Space;  hx : x ≠ 0
  --> ⊢ ‖…‖ ≤ ‖x‖ ^ ((↑(dg a) + (↑j - 1 / 2)) * 2) * Real.exp (-(2 * (k - c)) * ‖x‖)
  rw [norm_pow, norm_norm, Complex.norm_real, Real.norm_eq_abs, abs_mul, Real.abs_exp]
  --> ⊢ (|B a (↑j - 1 / 2) x| * Real.exp (c * ‖x‖)) ^ 2 ≤ …
  grw [bB a _ hx]; rw [Real.rpow_mul (norm_nonneg _), Real.rpow_two, mul_assoc, mul_pow, ← Real.exp_add, ← Real.exp_nat_mul]
  --> ⊢ (‖x‖ ^ (↑(dg a) + (↑j - 1 / 2))) ^ 2 * Real.exp (↑2 * (-k * ‖x‖ + c * ‖x‖)) ≤ (‖x‖ ^ (↑(dg a) + (↑j - 1 / 2))) ^ 2 * Real.exp (-(2 * (k - c)) * ‖x‖)
  apply le_of_eq; congr 2; push_cast; /-> ⊢ 2 * (-k * ‖x‖ + c * ‖x‖) = -(2 * (k - c)) * ‖x‖ -/ ring
structure Sg (f L : Space → ℂ) : Prop where
  i : Integrable f
  b : ∃ C, ∀ᵐ x, ‖f x‖ ≤ C
  d : ∃ p q : Fin 3 → Space → ℂ, (∀ i, LD i f (p i) ∧ LD i (p i) (q i) ∧ Integrable (p i) ∧ Integrable (q i)) ∧ ∀ x, L x = k^2 * f x - ∑ i, q i x
lemma icj {f : Space → ℂ} (h : Integrable f) : Integrable fun x => conj (f x) := Complex.conjCLE.toContinuousLinearMap.integrable_comp h
lemma Sg.sym {f L g M} (hf : Sg f L) (hg : Sg g M) : ip L g = ip f M := by
  obtain ⟨fi, ⟨C, hC⟩, p, q, h, hL⟩ := hf; obtain ⟨gi, ⟨C', hC'⟩, r, s, h', hM⟩ := hg
  --> fi : Integrable f volume;  C : ℝ;  hC : ∀ᵐ (x : Space), ‖f x‖ ≤ C;  p q : Fin 3 → Space → ℂ
  --> h : ∀ (i : Fin 3), LD i f (p i) ∧ LD i (p i) (q i) ∧ Integrable (p i) volume ∧ Integrable (q i) volume
  --> hL : ∀ (x : Space), L x = ↑k ^ 2 * f x - ∑ i, q i x;  gi : Integrable g volume;  C' : ℝ
  --> hC' : ∀ᵐ (x : Space), ‖g x‖ ≤ C';  r s : Fin 3 → Space → ℂ
  --> h' : ∀ (i : Fin 3), LD i g (r i) ∧ LD i (r i) (s i) ∧ Integrable (r i) volume ∧ Integrable (s i) volume
  --> hM : ∀ (x : Space), M x = ↑k ^ 2 * g x - ∑ i, s i x
  have A {w : Space → ℂ} (hw : Integrable w) : Integrable fun x => conj (f x) * w x := hw.bdd_mul (c := C) (icj fi).1 (by simpa using hC)
  have A' {w : Space → ℂ} (hw : Integrable w) : Integrable fun x => conj (w x) * g x := (icj hw).mul_bdd gi.1 hC'
  have I i : Integrable fun x => conj (f x) * s i x - conj (q i x) * g x := (A (h' i).2.2.2).sub (A' (h i).2.2.2)
  have iL : Integrable L := funext hL ▸ (fi.const_mul _).sub (integrable_finset_sum _ fun i _ => (h i).2.2.2)
  have iM : Integrable M := funext hM ▸ (gi.const_mul _).sub (integrable_finset_sum _ fun i _ => (h' i).2.2.2)
  rw [← sub_eq_zero, ip, ip, ← integral_sub (A' iL) (A iM)]
  --> ⊢ ∫ (a : Space), (starRingEnd ℂ) (L a) * g a - (starRingEnd ℂ) (f a) * M a = 0
  refine Eq.trans ?_ ((integral_finset_sum univ fun i _ => I i).trans (sum_eq_zero fun i _ => ?_))
  --> ⊢ … = ∫ (a : Space), ∑ i, ((starRingEnd ℂ) (f a) * s i a - (starRingEnd ℂ) (q i a) * g a)
  · congr 1; ext x; simp [hL, hM, Fin.sum_univ_three]; /-> x : Space  ⊢ (↑k ^ 2 * (starRingEnd ℂ) (f x) - ((starRingEnd ℂ) (q 0 x) + (starRingEnd ℂ) (q 1 x) + (starRingEnd ℂ) (q 2 x))) * g x - (starRingEnd ℂ) (f x) * (↑k ^ 2 * g x - (s 0 x + s 1 x + s 2 x)) = (starRingEnd ℂ) (f x) * s 0 x + (starRingEnd ℂ) (f x) * s 1 x + (starRingEnd ℂ) (f x) * s 2 x - ((starRingEnd ℂ) (q 0 x) * g x + (starRingEnd ℂ) (q 1 x) * g x + (starRingEnd ℂ) (q 2 x) * g x) -/ ring
  --> i : Fin 3;  x✝ : i ∈ univ
  --> ⊢ ∫ (a : Space), (starRingEnd ℂ) (f a) * s i a - (starRingEnd ℂ) (q i a) * g a = 0
  refine LD.int (i := i) (fun x hx => ?_) ((A (h' i).2.2.1).sub (A' (h i).2.2.1)) (I i)
  --> x : Space;  hx : x ≠ 0
  --> ⊢ HasDerivAt (fun t => ((fun x => (starRingEnd ℂ) (f x) * r i x) - fun x => (starRingEnd ℂ) (p i x) * g x) (x + t • ee i)) ((starRingEnd ℂ) (f x) * s i x - (starRingEnd ℂ) (q i x) * g x) 0
  refine ((((h i).1 x hx).star.fun_mul ((h' i).2.1 x hx)).fun_sub (((h i).2.1 x hx).star.fun_mul ((h' i).1 x hx))).congr_deriv ?_
  --> ⊢ star (p i x) * r i (x + 0 • ee i) + star (f (x + 0 • ee i)) * s i x - (star (q i x) * g (x + 0 • ee i) + star (p i (x + 0 • ee i)) * r i x) = (starRingEnd ℂ) (f x) * s i x - (starRingEnd ℂ) (q i x) * g x
  simp; /-> ⊢ (starRingEnd ℂ) (p i x) * r i x + (starRingEnd ℂ) (f x) * s i x - ((starRingEnd ℂ) (q i x) * g x + (starRingEnd ℂ) (p i x) * r i x) = … -/ ring
def LB (a : MI) (j : ℕ) (x : Space) : ℝ := k^2 * B a j x - ∑ i, D i (D i B) a j x
lemma sgB (a) (j : ℕ) : Sg (fun x => B a j x) fun x => LB a j x := by
  have p : (0:ℝ) ≤ dg a + j := by positivity
  refine ⟨(iB (by linarith)).ofReal, ⟨(dg a + j).factorial, ae_ne0.mono fun x hx => ?_⟩, fun i x => D i B a j x, fun i x => D i (D i B) a j x, fun i => ⟨fun x hx => (ldB i a j x hx).ofReal_comp, fun x hx => (ldD i a j x hx).ofReal_comp, (iD @iB i a j (by linarith)).ofReal, (iD (iD @iB i) i a j (by linarith)).ofReal⟩, by simp [LB]⟩
  --> x : Space;  hx : x ≠ 0  ⊢ ‖↑(B a (↑j) x)‖ ≤ ↑(dg a + j).factorial
  rw [Complex.norm_real]; refine (bB a j hx).trans ?_
  --> ⊢ ‖x‖ ^ (↑(dg a) + ↑j) * Real.exp (-k * ‖x‖) ≤ ↑(dg a + j).factorial
  rw [← Nat.cast_add, Real.rpow_natCast, neg_mul, Real.exp_neg, mul_inv_le_iff₀ (Real.exp_pos _), ← div_le_iff₀' (by positivity)]
  --> ⊢ ‖x‖ ^ (dg a + j) / ↑(dg a + j).factorial ≤ Real.exp (k * ‖x‖)
  refine (Real.pow_div_factorial_le_exp _ (norm_nonneg x) _).trans ?_
  --> ⊢ Real.exp ‖x‖ ≤ Real.exp (k * ‖x‖)
  gcongr; unfold k; /-> ⊢ ‖x‖ ≤ 1.8574 * ‖x‖ -/ linarith [norm_nonneg x]
lemma LB_eq (a : MI) (j : ℕ) {x : Space} (hx : x ≠ 0) : ‖x‖^(1/2:ℝ) * LB a j x = 2*k*((dg a+j : ℕ)+1) * B a (j-1/2) x - (j*(j+1+2*dg a) * B a ((j-1:ℕ)-1/2) x + ∑ i, (a i * (a i-1) : ℕ) * B (a-u i-u i) ((j+1:ℕ)-1/2) x) := by
  have n := norm_pos_iff.2 hx
  --> n : 0 < ‖x‖
  have e i : D i (D i B) a j x = (a i * (a i-1) : ℕ) * B (a-u i-u i) j x + B a j x * ((2*a i+1)*(j/‖x‖^2-k/‖x‖) + x i^2*(j*(j-2)/‖x‖^4-k*(2*j-1)/‖x‖^3+k^2/‖x‖^2)) := by
    have ui : u i i = 1 := by simp [u]
    by_cases h : a i = 0
    --> h : a i = 0
    · simp [D, B, h, ui, mon_add, Real.rpow_sub n]; field_simp; /-> ⊢ mon a x * (↑j * (‖x‖ ^ 2 + (↑j - 2) * x.ofLp i ^ 2 - ‖x‖ * k * x.ofLp i ^ 2) - ‖x‖ * k * (‖x‖ ^ 2 + x.ofLp i ^ 2 * (↑j - 1) - ‖x‖ * k * x.ofLp i ^ 2)) = mon a x * (‖x‖ ^ 2 * (↑j - ‖x‖ * k) + x.ofLp i ^ 2 * (↑j * (↑j - 2) - ‖x‖ * k * (↑j * 2 - 1) + ‖x‖ ^ 2 * k ^ 2)) -/ ring
    --> h : ¬a i = 0
    · simp [D, B, sub_add h, ui, mon_add, Real.rpow_sub n]; field_simp; ring
  have e2 : j*(j+1+2*dg a) * B a ((j-1:ℕ)-1/2) x = j*(j+1+2*dg a) * B a (j-1-1/2) x := by cases j <;> simp
  have e3 : x 2^2 = ‖x‖^2 - x 0^2 - x 1^2 := by linarith [nsq x]
  rw [e2]; simp only [LB, e]; simp only [Fin.sum_univ_three, B, dg, e3, Nat.cast_add, Nat.cast_one, Real.rpow_sub n, Real.rpow_add n, Real.rpow_one]
  have s0 := Real.rpow_pos_of_pos n (1/2)
  --> s0 : 0 < ‖x‖ ^ (1 / 2)  ⊢ (long)
  have s2 : ‖x‖ = (‖x‖^(1/2:ℝ))^2 := by rw [← Real.sqrt_eq_rpow]; /-> ⊢ ‖x‖ = √‖x‖ ^ 2 -/ simp
  generalize ‖x‖^(1/2:ℝ) = s at *; generalize ‖x‖^(j:ℝ) = t; generalize Real.exp _ = w
  --> s : ℝ;  s0 : 0 < s;  s2 : ‖x‖ = s ^ 2;  t w : ℝ  ⊢ (long)
  rw [s2]; field_simp; ring
abbrev H := Lp ℂ 2 (volume : Measure Space)
lemma l2 (a) (j : ℕ) : MemLp (fun x => (B a (j-1/2) x : ℂ)) 2 := by simpa using l2B a j 0 (by norm_num [k])
def v (p : MI × ℕ) : H := (l2 p.1 p.2).toLp
lemma v_ae (p) : ∀ᵐ x, v p x = B p.1 (p.2-1/2) x := MemLp.coeFn_toLp _
def l (p : MI × ℕ) : H := ((2*k*((dg p.1+p.2 : ℕ)+1) : ℝ) : ℂ) • v p - ((p.2*(p.2+1+2*dg p.1) : ℂ) • v (p.1,p.2-1) + ∑ i, ((p.1 i * (p.1 i-1) : ℕ) : ℂ) • v (p.1-u i-u i,p.2+1))
def Rep (h : H) (f : Space → ℂ) := ∀ᵐ x, h x = f x
lemma Rep.add {a b f g} (h : Rep a f) (i : Rep b g) : Rep (a+b) (f+g) := (Lp.coeFn_add a b).trans (Filter.EventuallyEq.add h i)
lemma Rep.sub {a b f g} (h : Rep a f) (i : Rep b g) : Rep (a-b) (f-g) := (Lp.coeFn_sub a b).trans (Filter.EventuallyEq.sub h i)
lemma rv (c : ℂ) (p) : Rep (c • v p) fun x => c * B p.1 (p.2-1/2) x := (Lp.coeFn_smul c _).trans (Filter.EventuallyEq.const_smul (v_ae p) c)
def sr (x : Space) : ℂ := (‖x‖^(1/2:ℝ) : ℝ)
lemma l_rep (p) : Rep (l p) fun x => sr x * LB p.1 p.2 x := by
  unfold l; rw [Fin.sum_univ_three]
  --> ⊢ Rep (↑(2 * k * (↑(dg p.1 + p.2) + 1)) • v p - ((↑p.2 * (↑p.2 + 1 + 2 * ↑(dg p.1))) • v (p.1, p.2 - 1) + (↑(p.1 0 * (p.1 0 - 1)) • v (p.1 - u 0 - u 0, p.2 + 1) + ↑(p.1 1 * (p.1 1 - 1)) • v (p.1 - u 1 - u 1, p.2 + 1) + ↑(p.1 2 * (p.1 2 - 1)) • v (p.1 - u 2 - u 2, p.2 + 1)))) fun x => sr x * ↑(LB p.1 p.2 x)
  refine Filter.EventuallyEq.trans ((rv _ _).sub ((rv _ _).add (((rv _ _).add (rv _ _)).add (rv _ _)))) (ae_ne0.mono fun x hx => ?_)
  --> x : Space;  hx : x ≠ 0  ⊢ (long)
  dsimp only; rw [sr, ← Complex.ofReal_mul, LB_eq _ _ hx]; simp [Fin.sum_univ_three]
lemma v_rep (p) : Rep (v p) fun x => B p.1 p.2 x / sr x := by
  filter_upwards [v_ae p, ae_ne0] with x h hx
  --> x : Space;  h : ↑↑(v p) x = ↑(B p.1 (↑p.2 - 1 / 2) x);  hx : x ≠ 0
  --> ⊢ ↑↑(v p) x = ↑(B p.1 (↑p.2) x) / sr x
  simp only [h, B, Real.rpow_sub (norm_pos_iff.2 hx), sr]; push_cast; /-> ⊢ ↑(mon p.1 x) * (↑(‖x‖ ^ ↑p.2) / ↑(‖x‖ ^ (1 / 2))) * Complex.exp (-↑k * ↑‖x‖) = ↑(mon p.1 x) * ↑(‖x‖ ^ ↑p.2) * Complex.exp (-↑k * ↑‖x‖) / ↑(‖x‖ ^ (1 / 2)) -/ ring
lemma Rep.inner {a b f g} (h : Rep a f) (i : Rep b g) (w : Space → ℂ) (e : ∀ x, sr x ≠ 0 → conj (sr x) = sr x → (‖x‖ : ℂ) = sr x^2 → conj (f x) * g x = w x) : inner ℂ a b = ∫ x, w x := by
  rw [L2.inner_def]; apply integral_congr_ae
  --> ⊢ (fun a_1 => Inner.inner ℂ (↑↑a a_1) (↑↑b a_1)) =ᵐ[volume] w
  filter_upwards [h, i, ae_ne0] with x h i hx
  --> x : Space;  h : ↑↑a x = f x;  i : ↑↑b x = g x;  hx : x ≠ 0  ⊢ Inner.inner ℂ (↑↑a x) (↑↑b x) = w x
  rw [h, i, RCLike.inner_apply']
  --> ⊢ (starRingEnd ℂ) (f x) * g x = w x
  exact e x (by simp [sr, hx]) (by simp [sr]) (by rw [sr, ← Real.sqrt_eq_rpow]; norm_cast; simp)
lemma adj {a b f L} (s : Sg f L) (h : Rep a fun x => f x / sr x) (i : Rep b fun x => sr x * L x) (p) : inner ℂ b (v p) = inner ℂ a (l p) := by
  refine (i.inner (v_rep p) _ ?_).trans ((s.sym (sgB p.1 p.2)).trans (h.inner (l_rep p) _ ?_).symm) <;>
  · intro x h e _; simp only [map_mul, map_div₀, e]; field_simp
lemma dense (h : H) (o : ∀ p, inner ℂ (v p) h = 0) : h = 0 := by
  have key (ξ : Space) (n : ℕ) : ∀ a, Integrable (fun x => ((inner ℝ x ξ : ℝ) : ℂ)^n * (B a ((0:ℕ)-1/2) x * h x)) ∧ ∫ x, ((inner ℝ x ξ : ℝ) : ℂ)^n * (B a ((0:ℕ)-1/2) x * h x) = 0 := by
    induction n with
    | zero =>
      --> ⊢ ∀ (a : MI), Integrable (fun x => ↑(inner ℝ x ξ) ^ 0 * (↑(B a (↑0 - 1 / 2) x) * ↑↑h x)) volume ∧ ∫ (x : Space), ↑(inner ℝ x ξ) ^ 0 * (↑(B a (↑0 - 1 / 2) x) * ↑↑h x) = 0
      intro a; simp only [pow_zero, one_mul]
      --> a : MI
      --> ⊢ Integrable (fun x => ↑(B a (↑0 - 1 / 2) x) * ↑↑h x) volume ∧ ∫ (x : Space), ↑(B a (↑0 - 1 / 2) x) * ↑↑h x = 0
      exact ⟨(l2 a 0).integrable_mul (Lp.memLp h), (Rep.inner (v_ae (a,0)) (.of_forall fun _ => rfl) _ (by simp)).symm.trans (o (a,0))⟩
    | succ n ih =>
      --> ih : ∀ (a : MI), Integrable (fun x => ↑(inner ℝ x ξ) ^ n * (↑(B a (↑0 - 1 / 2) x) * ↑↑h x)) volume ∧ ∫ (x : Space), ↑(inner ℝ x ξ) ^ n * (↑(B a (↑0 - 1 / 2) x) * ↑↑h x) = 0
      --> ⊢ ∀ (a : MI), Integrable (fun x => ↑(inner ℝ x ξ) ^ (n + 1) * (↑(B a (↑0 - 1 / 2) x) * ↑↑h x)) volume ∧ ∫ (x : Space), ↑(inner ℝ x ξ) ^ (n + 1) * (↑(B a (↑0 - 1 / 2) x) * ↑↑h x) = 0
      intro a
      --> a : MI
      have e (x : Space) : ((inner ℝ x ξ : ℝ) : ℂ)^(n+1) * (B a ((0:ℕ)-1/2) x * h x) = ∑ i, ξ i * (((inner ℝ x ξ : ℝ) : ℂ)^n * (B (a+u i) ((0:ℕ)-1/2) x * h x)) := by
        rw [pow_succ]; generalize ((inner ℝ x ξ : ℝ) : ℂ)^n = t
        --> t : ℂ  ⊢ t * ↑(inner ℝ x ξ) * (↑(B a (↑0 - 1 / 2) x) * ↑↑h x) = ∑ i, ↑(ξ.ofLp i) * (t * …)
        simp [B, mon_add, PiLp.inner_apply, Fin.sum_univ_three]; ring
      simp only [e]
      --> ⊢ Integrable (fun x => ∑ x_1, ↑(ξ.ofLp x_1) * (↑(inner ℝ x ξ) ^ n * (↑(B (a + u x_1) (↑0 - 1 / 2) x) * ↑↑h x))) volume ∧ ∫ (x : Space), ∑ x_1, ↑(ξ.ofLp x_1) * (↑(inner ℝ x ξ) ^ n * (↑(B (a + u x_1) (↑0 - 1 / 2) x) * ↑↑h x)) = 0
      refine ⟨integrable_finset_sum _ fun i _ => (ih _).1.const_mul _, ?_⟩
      --> ⊢ ∫ (x : Space), ∑ x_1, ↑(ξ.ofLp x_1) * (↑(inner ℝ x ξ) ^ n * (↑(B (a + u x_1) (↑0 - 1 / 2) x) * ↑↑h x)) = 0
      rw [integral_finset_sum _ fun i _ => (ih _).1.const_mul _]; simp only [integral_const_mul, (ih _).2]; /-> ⊢ ∑ x, ↑(ξ.ofLp x) * 0 = 0 -/ simp
  have := mom_zero _ ((l2 0 0).1.mul (Lp.memLp h).1) (by
    --> ⊢ Integrable (fun x => ‖((fun x => ↑(B 0 (↑0 - 1 / 2) x)) * ↑↑h) x‖ * Real.exp ‖x‖) volume
    refine ((l2B 0 0 1 (by norm_num [k])).integrable_mul (Lp.memLp h)).norm.congr (.of_forall fun x => ?_)
    --> x : Space  ⊢ (fun a => ‖((fun x => ↑(B 0 (↑0 - 1 / 2) x * Real.exp (1 * ‖x‖))) * ↑↑h) a‖) x = … x
    simp; ring) fun ξ n => (key ξ n 0).2
  --> this : ∀ᵐ (x : Space), ((fun x => ↑(B 0 (↑0 - 1 / 2) x)) * ↑↑h) x = 0
  rw [Lp.eq_zero_iff_ae_eq_zero]
  --> ⊢ ↑↑h =ᵐ[volume] 0
  filter_upwards [this, ae_ne0] with x e hx
  --> x : Space;  e : ((fun x => ↑(B 0 (↑0 - 1 / 2) x)) * ↑↑h) x = 0;  hx : x ≠ 0  ⊢ ↑↑h x = 0 x
  refine (mul_eq_zero.1 e).resolve_left (Complex.ofReal_ne_zero.2 ?_)
  --> ⊢ B 0 (↑0 - 1 / 2) x ≠ 0
  have := norm_pos_iff.2 hx
  --> this : 0 < ‖x‖
  simp only [B, mon, Pi.zero_apply, pow_zero]; /-> ⊢ 1 * 1 * 1 * ‖x‖ ^ (↑0 - 1 / 2) * Real.exp (-k * ‖x‖) ≠ 0 -/ positivity
def box (d : ℕ) : Finset (MI × ℕ) := Fintype.piFinset (fun _ => range d) ×ˢ range d
lemma mem_box {p : MI × ℕ} {d} (h : dg p.1 + p.2 < d) : p ∈ box d := by simp [box, Fin.forall_fin_succ, dg] at *; /-> h : p.1 0 + p.1 1 + p.1 2 + p.2 < d  ⊢ (p.1 0 < d ∧ p.1 1 < d ∧ p.1 2 < d) ∧ p.2 < d -/ omega
def S' (n : ℕ) := (box n).filter fun p => dg p.1 + p.2 < n ∧ p.2 < 2
lemma mem_S' {p : MI × ℕ} {n} (h : dg p.1 + p.2 < n) (j : p.2 < 2) : p ∈ S' n := mem_filter.2 ⟨mem_box h, h, j⟩
lemma exS' (n) : ∃ S : Finset (MI × ℕ), S.card = (S' n).card ∧ ∀ p : MI × ℕ, dg p.1 + p.2 < n → p.2 < 2 → p ∈ S := ⟨S' n, rfl, fun _ => mem_S'⟩
def S := (exS' 6).choose
lemma cS : S.card = 91 := (exS' 6).choose_spec.1.trans (by decide +kernel)
lemma mem_S {p : MI × ℕ} (h : dg p.1 + p.2 < 6) (j : p.2 < 2) : p ∈ S := (exS' 6).choose_spec.2 p h j
attribute [irreducible] S
lemma main {f} (hf : Nice f) (o : ∀ p ∈ S, ip (fun x => B p.1 (p.2-1) x) f = 0) : 14*k*∫ x, ‖f x‖^2/‖x‖ ≤ k^2 * nn f - (ip f (lap f)).re := by
  have m := hf.dec.1
  --> m : Measurable f
  have dL := (hf.dec.cmul (k^2)).sub hf.dlap
  --> dL : Dec fun x => ↑k ^ 2 * f x - lap f x
  have m2 := hf.dlap.1
  --> m2 : Measurable (lap f)
  have s2 x : ‖sr x‖^2 = ‖x‖ := by rw [sr, ← Real.sqrt_eq_rpow]; /-> ⊢ ‖↑√‖x‖‖ ^ 2 = ‖x‖ -/ simp
  have a : MemLp (fun x => f x / sr x) 2 := by
    rw [memLp_two_iff_integrable_sq_norm (Measurable.aestronglyMeasurable (by unfold sr; /-> ⊢ Measurable fun x => f x / ↑(‖x‖ ^ (1 / 2)) -/ fun_prop))]
    --> ⊢ Integrable (fun x => ‖f x / sr x‖ ^ 2) volume
    simpa [div_pow, s2] using hf.dec.inv1
  have b : MemLp (fun x => sr x * (k^2*f x - lap f x)) 2 := by
    rw [memLp_two_iff_integrable_sq_norm (Measurable.aestronglyMeasurable (by unfold sr; /-> ⊢ Measurable fun x => ↑(‖x‖ ^ (1 / 2)) * (↑k ^ 2 * f x - lap f x) -/ fun_prop))]
    --> ⊢ Integrable (fun x => ‖sr x * (↑k ^ 2 * f x - lap f x)‖ ^ 2) volume
    simpa [mul_pow, s2] using dL.rad (j := 1) (by norm_num)
  have ra : Rep a.toLp _ := a.coeFn_toLp
  --> ra : Rep (MemLp.toLp (fun x => f x / sr x) a) fun x => f x / sr x
  have rb : Rep b.toLp _ := b.coeFn_toLp
  --> rb : Rep (MemLp.toLp (fun x => sr x * (↑k ^ 2 * f x - lap f x)) b) fun x => sr x * (↑k ^ 2 * f x - lap f x)
  have sg : Sg f fun x => k^2*f x - lap f x := ⟨hf.dec.int, hf.dec.bd.2.imp fun _ => .of_forall, _, _, fun i => ⟨fun x _ => dd_line hf.df _ x, fun x _ => dd_line (hf.d2 (ee i)).df _ x, (hf.d _).int, ((hf.d2 _).d _).int⟩, fun _ => rfl⟩
  have := tri_spec v l (fun p => dg p.1 + p.2) (fun n => 2*k*(n+1)) (fun a b h => by unfold k; dsimp only; /-> ra : Rep (MemLp.toLp (fun x => f x / sr x) a✝) fun x => f x / sr x;  rb : Rep (MemLp.toLp (fun x => sr x * (↑k ^ 2 * f x - lap f x)) b✝) fun x => sr x * (↑k ^ 2 * f x - lap f x);  a b : ℕ;  h : a ≤ b  ⊢ 2 * 1.8574 * (↑a + 1) ≤ 2 * 1.8574 * (↑b + 1) -/ gcongr)
    (fun d => (box d).finite_toSet.subset fun _ => mem_box) (fun p => adj (sgB p.1 p.2) (v_rep p) (l_rep p)) ?_ dense _ _ (adj sg ra rb) 6 ?_
  --> this : 2 * k * (↑6 + 1) * (inner ℂ (MemLp.toLp (fun x => f x / sr x) a) (MemLp.toLp (fun x => f x / sr x) a)).re ≤ (inner ℂ (MemLp.toLp (fun x => sr x * (↑k ^ 2 * f x - lap f x)) b) (MemLp.toLp (fun x => f x / sr x) a)).re
  · rw [ra.inner ra (fun x => (‖f x‖^2/‖x‖ : ℝ)) (fun x h e n => by push_cast; simp only [map_div₀, e, n, ← Complex.conj_mul']; ring), integral_complex_ofReal,
      show inner ℂ b.toLp a.toLp = ip (fun x => k^2*f x - lap f x) f from rb.inner ra _ (fun x h e _ => by rw [map_mul, e]; field_simp), ip_re,
      ip_subr hf.dec (hf.dec.cmul _) hf.dlap, ip_mulr, ip_self] at this
    --> this : 2 * k * (↑6 + 1) * (↑(∫ (x : Space), ‖f x‖ ^ 2 / ‖x‖)).re ≤ (↑k ^ 2 * ↑(nn f) - ip f (lap f)).re
    simp [← Complex.ofReal_pow] at this; /-> this : 2 * k * (6 + 1) * ∫ (x : Space), ‖f x‖ ^ 2 / ‖x‖ ≤ k ^ 2 * nn f - (ip f (lap f)).re -/ linarith
  --> ⊢ ∀ (i : MI × ℕ), l i - ↑(2 * k * (↑(dg i.1 + i.2) + 1)) • v i ∈ Submodule.span ℂ (v '' {j | dg j.1 + j.2 < dg i.1 + i.2})
  · intro ⟨a, j⟩
    --> ra : Rep (MemLp.toLp (fun x => f x / sr x) a✝) fun x => f x / sr x;  a : MI;  j : ℕ
    --> ⊢ l (a, j) - ↑(2 * k * (↑(dg (a, j).1 + (a, j).2) + 1)) • v (a, j) ∈ Submodule.span ℂ (v '' {j_1 | dg j_1.1 + j_1.2 < dg (a, j).1 + (a, j).2})
    simp only [l, sub_sub_cancel_left, neg_mem_iff]
    --> ⊢ (↑j * (↑j + 1 + 2 * ↑(dg a))) • v (a, j - 1) + ∑ x, ↑(a x * (a x - 1)) • v (a - u x - u x, j + 1) ∈ Submodule.span ℂ (v '' {j_1 | dg j_1.1 + j_1.2 < dg a + j})
    refine add_mem ?_ (sum_mem fun i _ => ?_)
    --> ⊢ (↑j * (↑j + 1 + 2 * ↑(dg a))) • v (a, j - 1) ∈ Submodule.span ℂ (v '' {j_1 | dg j_1.1 + j_1.2 < dg a + j})
    · cases j with
      --> ⊢ (↑0 * (↑0 + 1 + 2 * ↑(dg a))) • v (a, 0 - 1) ∈ Submodule.span ℂ (v '' {j | dg j.1 + j.2 < dg a + 0})
      | zero => simp
      --> ⊢ (↑(j + 1) * (↑(j + 1) + 1 + 2 * ↑(dg a))) • v (a, j + 1 - 1) ∈ Submodule.span ℂ (v '' {j_1 | dg j_1.1 + j_1.2 < dg a + (j + 1)})
      | succ j => exact Submodule.smul_mem _ _ (Submodule.subset_span ⟨_, by simp, rfl⟩)
    --> i : Fin 3;  x✝ : i ∈ univ
    --> ⊢ ↑(a i * (a i - 1)) • v (a - u i - u i, j + 1) ∈ Submodule.span ℂ (v '' {j_1 | dg j_1.1 + j_1.2 < dg a + j})
    · by_cases h : a i - 1 = 0
      --> h : a i - 1 = 0
      · simp [h]
      --> h : ¬a i - 1 = 0
      refine Submodule.smul_mem _ _ (Submodule.subset_span ⟨_, ?_, rfl⟩)
      --> ⊢ (a - u i - u i, j + 1) ∈ {j_1 | dg j_1.1 + j_1.2 < dg a + j}
      fin_cases i <;> simp [dg, u] at h ⊢ <;> omega
  --> ⊢ ∀ (i : MI × ℕ), dg i.1 + i.2 < 6 → inner ℂ (v i) (MemLp.toLp (fun x => f x / sr x) a) = 0
  · intro ⟨α, j⟩
    --> α : MI;  j : ℕ
    --> ⊢ dg (α, j).1 + (α, j).2 < 6 → inner ℂ (v (α, j)) (MemLp.toLp (fun x => f x / sr x) a) = 0
    induction j using Nat.strong_induction_on generalizing α with | _ j ih => ?_
    --> ih : ∀ m < j, ∀ (α : MI), dg (α, m).1 + (α, m).2 < 6 → inner ℂ (v (α, m)) (MemLp.toLp (fun x => f x / sr x) a) = 0
    intro h
    --> h : dg (α, j).1 + (α, j).2 < 6
    by_cases hj : j < 2
    --> hj : j < 2
    · refine ((v_rep _).inner ra _ fun x h e n => ?_).trans (o _ (mem_S h hj))
      --> x : Space;  h : sr x ≠ 0;  e : (starRingEnd ℂ) (sr x) = sr x;  n : ↑‖x‖ = sr x ^ 2
      --> ⊢ (starRingEnd ℂ) (↑(B (α, j).1 (↑(α, j).2) x) / sr x) * (f x / sr x) = (starRingEnd ℂ) ((fun x => ↑(B (α, j).1 (↑(α, j).2 - 1) x)) x) * f x
      have : 0 < ‖x‖ := norm_pos_iff.2 (by rintro rfl; /-> h : sr 0 ≠ 0;  e : (starRingEnd ℂ) (sr 0) = sr 0;  n : ↑‖0‖ = sr 0 ^ 2  ⊢ False -/ simp [sr] at h)
      simp only [map_div₀, e, Complex.conj_ofReal, B, Real.rpow_sub this, Real.rpow_one]; simp only [Complex.ofReal_mul, Complex.ofReal_div, n]; /-> ⊢ ↑(mon α x) * ↑(‖x‖ ^ ↑j) * ↑(Real.exp (-k * ‖x‖)) / sr x * (f x / sr x) = ↑(mon α x) * (↑(‖x‖ ^ ↑j) / sr x ^ 2) * ↑(Real.exp (-k * ‖x‖)) * f x -/ ring
    --> hj : ¬j < 2
    obtain ⟨j, rfl⟩ := Nat.exists_eq_add_of_le' (not_lt.1 hj)
    --> ih : ∀ m < j + 2, …;  h : dg (α, j + 2).1 + (α, j + 2).2 < 6;  hj : ¬j + 2 < 2
    --> ⊢ inner ℂ (v (α, j + 2)) (MemLp.toLp (fun x => f x / sr x) a) = 0
    have : v (α,j+2) = (1:ℂ) • v (α+u 0+u 0,j) + (1:ℂ) • v (α+u 1+u 1,j) + (1:ℂ) • v (α+u 2+u 2,j) := by
      refine Lp.ext (Filter.EventuallyEq.trans ?_ (Filter.EventuallyEq.symm (((rv _ _).add (rv _ _)).add (rv _ _))))
      --> ⊢ ↑↑(v (α, j + 2)) =ᵐ[volume] ((fun x => 1 * ↑(B (α + u 0 + u 0, j).1 (↑(α + u 0 + u 0, j).2 - 1 / 2) x)) + fun x => 1 * ↑(B (α + u 1 + u 1, j).1 (↑(α + u 1 + u 1, j).2 - 1 / 2) x)) + fun x => 1 * ↑(B (α + u 2 + u 2, j).1 (↑(α + u 2 + u 2, j).2 - 1 / 2) x)
      filter_upwards [v_ae (α,j+2), ae_ne0] with x h hx
      --> x : Space;  h : ↑↑(v (α, j + 2)) x = ↑(B α (↑(j + 2) - 1 / 2) x);  hx : x ≠ 0
      --> ⊢ ↑↑(v (α, j + 2)) x = (((fun x => 1 * ↑(B (α + u 0 + u 0) (↑j - 1 / 2) x)) + fun x => 1 * ↑(B (α + u 1 + u 1) (↑j - 1 / 2) x)) + fun x => 1 * ↑(B (α + u 2 + u 2) (↑j - 1 / 2) x)) x
      have n := norm_pos_iff.2 hx
      --> n : 0 < ‖x‖
      simp [h, B, mon_add, Real.rpow_sub n, Real.rpow_add n, nsq]; ring
    have z i := ih j (by omega) (α+u i+u i) (by simp only [dg_add] at h ⊢; /-> h : dg α + (j + 2) < 6;  i : Fin 3  ⊢ dg α + 1 + 1 + j < 6 -/ omega)
    --> z : ∀ (i : Fin 3), inner ℂ (v (α + u i + u i, j)) (MemLp.toLp (fun x => f x / sr x) a) = 0
    simp only [this, one_smul, inner_add_left, z, add_zero]
end Hy
lemma hydrogen (c : Space) : ∃ b : Hy.S → Space → ℂ, (∀ i, Integrable (b i)) ∧ ∀ f, Nice f → (∀ i, ip (b i) f = 0) →
    14*1.8574*∫ x, ‖f x‖^2/‖x-c‖ ≤ 1.8574^2 * nn f - (ip f (lap f)).re := by
  refine ⟨fun p x => Hy.B p.1.1 (p.1.2-1) (x-c), fun p => ((Hy.iB ?_).comp_sub_right c).ofReal, fun f hf o => ?_⟩
  --> p : ↥Hy.S  ⊢ -3 < ↑(Hy.dg (↑p).1) + (↑(↑p).2 - 1)
  · linarith [(Hy.dg p.1.1).cast_nonneg (α := ℝ), p.1.2.cast_nonneg (α := ℝ)]
  --> f : Space → ℂ;  hf : Nice f
  --> o : ∀ (i : ↥Hy.S), ip ((fun p x => ↑(Hy.B (↑p).1 (↑(↑p).2 - 1) (x - c))) i) f = 0
  have := Hy.main (f := fun x => f (x+c)) ⟨hf.1.sh c, fun v => dd_sh f c v ▸ (hf.d2 v).sh c⟩ fun p hp => by
    --> p : Hy.MI × ℕ;  hp : p ∈ Hy.S  ⊢ (ip (fun x => ↑(Hy.B p.1 (↑p.2 - 1) x)) fun x => f (x + c)) = 0
    have := o ⟨p, hp⟩
    --> this : ip ((fun p x => ↑(Hy.B (↑p).1 (↑(↑p).2 - 1) (x - c))) ⟨p, hp⟩) f = 0
    rw [ip, ← integral_add_right_eq_self _ c] at this; /-> this : ∫ (x : Space), (starRingEnd ℂ) (… ⟨p, hp⟩ (x + c)) * f (x + c) ∂volume = 0 -/ simpa [ip] using this
  --> this : 14 * Hy.k * ∫ (x : Space), ‖f (x + c)‖ ^ 2 / ‖x‖ ≤ (Hy.k ^ 2 * nn fun x => f (x + c)) - (ip (fun x => f (x + c)) (lap fun x => f (x + c))).re
  rw [nn, ip, ← integral_add_right_eq_self _ c, ← integral_add_right_eq_self (fun x => ‖f x‖^2) c, ← integral_add_right_eq_self (fun x => conj (f x) * lap f x) c]
  --> ⊢ 14 * 1.8574 * ∫ (x : Space), ‖f (x + c)‖ ^ 2 / ‖x + c - c‖ ∂volume ≤ 1.8574 ^ 2 * ∫ (x : Space), ‖f (x + c)‖ ^ 2 ∂volume - (∫ (x : Space), (starRingEnd ℂ) (f (x + c)) * lap f (x + c) ∂volume).re
  simpa only [nn, ip, lap, dd_sh, add_sub_cancel_right, Hy.k] using this
end
end
section
noncomputable section
open MeasureTheory Finset ComplexConjugate
def Wc : Space →L[ℝ] ℂ := Complex.ofRealCLM.comp (EuclideanSpace.proj 0) + Complex.I • Complex.ofRealCLM.comp (EuclideanSpace.proj 1)
def Wb : Space →L[ℝ] ℂ := Complex.conjCLE.toContinuousLinearMap.comp Wc
def Zc : Space →L[ℝ] ℂ := Complex.ofRealCLM.comp (EuclideanSpace.proj 2)
lemma Wc_ap (x : Space) : Wc x = x 0 + Complex.I * x 1 := rfl
lemma Wb_cj (x : Space) : Wb x = conj (Wc x) := rfl
lemma Wb_ap (x : Space) : Wb x = x 0 - Complex.I * x 1 := by simp [Wb_cj, Wc_ap]; /-> ⊢ ↑(x.ofLp 0) + -(Complex.I * ↑(x.ofLp 1)) = ↑(x.ofLp 0) - Complex.I * ↑(x.ofLp 1) -/ ring
lemma Zc_ap (x : Space) : Zc x = x 2 := rfl
lemma WW (x : Space) : Wc x * Wb x = x 0^2 + x 1^2 := by rw [Wc_ap, Wb_ap]; ring_nf; /-> ⊢ ↑(x.ofLp 0) ^ 2 - Complex.I ^ 2 * ↑(x.ofLp 1) ^ 2 = ↑(x.ofLp 0) ^ 2 + ↑(x.ofLp 1) ^ 2 -/ simp
lemma cyl_mp : ∃ e : Space ≃ᵐ ℝ × ℂ, MeasurePreserving e ∧ ∀ x, e x = (x 2, Wc x) := by
  refine ⟨((MeasurableEquiv.toLp 2 _).symm.trans (MeasurableEquiv.piFinSuccAbove (fun _ => ℝ) 2)).trans ((MeasurableEquiv.refl ℝ).prodCongr Complex.measurableEquivPi.symm),
    ((MeasurePreserving.id volume).prod Complex.volume_preserving_equiv_pi.symm).comp ((volume_preserving_piFinSuccAbove (fun _ => ℝ) 2).comp (PiLp.volume_preserving_ofLp _)), fun x => Prod.ext rfl ?_⟩
  --> x : Space
  --> ⊢ ((((MeasurableEquiv.toLp 2 (Fin (2 + 1) → ℝ)).symm.trans (MeasurableEquiv.piFinSuccAbove (fun x => ℝ) 2)).trans ((MeasurableEquiv.refl ℝ).prodCongr Complex.measurableEquivPi.symm)) x).2 = (x.ofLp 2, Wc x).2
  rw [Wc_ap, mul_comm]; /-> ⊢ … = (x.ofLp 2, ↑(x.ofLp 0) + ↑(x.ofLp 1) * Complex.I).2 -/ rfl
lemma cyl (f : ℝ → ℂ) (g : ℂ → ℂ) : ∫ x : Space, f (x 2) * g (Wc x) = (∫ z, f z) * ∫ w, g w := by
  obtain ⟨e, mp, h⟩ := cyl_mp
  --> e : Space ≃ᵐ ℝ × ℂ;  mp : MeasurePreserving (⇑e) volume volume
  --> h : ∀ (x : Space), e x = (x.ofLp 2, Wc x)
  rw [← integral_prod_mul]; refine Eq.trans ?_ (mp.integral_comp' _); /-> ⊢ ∫ (x : Space), f (x.ofLp 2) * g (Wc x) = ∫ (x : Space), f (e x).1 * g (e x).2 ∂volume -/ simp only [h]
def g2 (a s t : ℂ) (A B : ℕ) (w : ℂ) := w^A * (conj w^B * Complex.exp (-a*(w*conj w) + s*conj w + t*w))
lemma g2_dec {a : ℂ} (h : 0 < a.re) (s t A B) : Dec (g2 a s t A B) := by
  refine (Slow.lin (ContinuousLinearMap.id ℝ ℂ)).pow A ((Slow.lin Complex.conjCLE.toContinuousLinearMap).pow B (Dec.gauss (by fun_prop) h (‖s‖+‖t‖) fun w => ?_))
  --> w : ℂ
  --> ⊢ (-a * (w * (starRingEnd ℂ) w) + s * (starRingEnd ℂ) w + t * w).re ≤ -a.re * ‖w‖ ^ 2 + (‖s‖ + ‖t‖) * ‖w‖
  have p := Complex.re_le_norm (s*conj w); have q := Complex.re_le_norm (t*w)
  --> p : (s * (starRingEnd ℂ) w).re ≤ ‖s * (starRingEnd ℂ) w‖;  q : (t * w).re ≤ ‖t * w‖
  simp only [norm_mul, Complex.norm_conj] at p q
  --> p : (s * (starRingEnd ℂ) w).re ≤ ‖s‖ * ‖w‖;  q : (t * w).re ≤ ‖t‖ * ‖w‖
  simp only [Complex.add_re, Complex.mul_conj', ← Complex.ofReal_pow, Complex.re_mul_ofReal, Complex.neg_re]; /-> ⊢ -a.re * ‖w‖ ^ 2 + (s * (starRingEnd ℂ) w).re + (t * w).re ≤ -a.re * ‖w‖ ^ 2 + (‖s‖ + ‖t‖) * ‖w‖ -/ linarith
lemma line_int {E} [NormedAddCommGroup E] [MeasureSpace E] [NormedSpace ℝ E] [BorelSpace E] [FiniteDimensional ℝ E] [(volume : Measure E).IsAddHaarMeasure] {f g : E → ℂ} (v : E)
    (hf : Integrable f) (hg : Integrable g) (h : ∀ x, HasDerivAt (fun t : ℝ => f (x + t • v)) (g x) 0) : ∫ x, g x = 0 := …  -- left out, as it's much like another proof
lemma g2_rec {a : ℂ} (h : 0 < a.re) (s t A B) : a * (∫ w, g2 a s t (A+1) B w) = B * (∫ w, g2 a s t A (B-1) w) + s * (∫ w, g2 a s t A B w) ∧
    a * (∫ w, g2 a s t A (B+1) w) = A * (∫ w, g2 a s t (A-1) B w) + t * ∫ w, g2 a s t A B w := by
  have I A B := (g2_dec h s t A B).int
  --> I : ∀ (A B : ℕ), Integrable (g2 a s t A B) volume
  have e (v : ℂ) := line_int (g := fun w => v*A*g2 a s t (A-1) B w + conj v*B*g2 a s t A (B-1) w + (s*conj v+t*v)*g2 a s t A B w + (-a*v)*g2 a s t A (B+1) w + (-a*conj v)*g2 a s t (A+1) B w) v (I A B) (by fun_prop) fun w => by
    --> v w : ℂ
    --> ⊢ HasDerivAt (fun t_1 => g2 a s t A B (w + t_1 • v)) (v * ↑A * g2 a s t (A - 1) B w + (starRingEnd ℂ) v * ↑B * g2 a s t A (B - 1) w + (s * (starRingEnd ℂ) v + t * v) * g2 a s t A B w + -a * v * g2 a s t A (B + 1) w + -a * (starRingEnd ℂ) v * g2 a s t (A + 1) B w) 0
    have p := ((hasDerivAt_id (0:ℝ)).smul_const v).const_add w
    --> p : HasDerivAt (fun x => w + id x • v) (1 • v) 0
    refine ((p.fun_pow A).fun_mul ((p.star.fun_pow B).fun_mul ((((p.fun_mul p.star).const_mul (-a)).fun_add (p.star.const_mul s)).fun_add (p.const_mul t)).cexp)).congr_deriv ?_
    simp [g2]; ring
  --> e : ∀ (v : ℂ), ∫ (x : ℂ), v * ↑A * g2 a s t (A - 1) B x + (starRingEnd ℂ) v * ↑B * g2 a s t A (B - 1) x + (s * (starRingEnd ℂ) v + t * v) * g2 a s t A B x + -a * v * g2 a s t A (B + 1) x + -a * (starRingEnd ℂ) v * g2 a s t (A + 1) B x = 0
  simp (disch := fun_prop) only [integral_add, integral_const_mul] at e
  --> e : ∀ (v : ℂ), ((((v * ↑A * ∫ (a_1 : ℂ), g2 a s t (A - 1) B a_1) + (starRingEnd ℂ) v * ↑B * ∫ (a_1 : ℂ), g2 a s t A (B - 1) a_1) + (s * (starRingEnd ℂ) v + t * v) * ∫ (a_1 : ℂ), g2 a s t A B a_1) + -a * v * ∫ (a_1 : ℂ), g2 a s t A (B + 1) a_1) + -a * (starRingEnd ℂ) v * ∫ (a_1 : ℂ), g2 a s t (A + 1) B a_1 = 0
  have p := e 1; have q := congrArg (Complex.I * ·) (e Complex.I)
  --> p : ((((1 * ↑A * ∫ (a_1 : ℂ), g2 a s t (A - 1) B a_1) + (starRingEnd ℂ) 1 * ↑B * ∫ (a_1 : ℂ), g2 a s t A (B - 1) a_1) + (s * (starRingEnd ℂ) 1 + t * 1) * ∫ (a_1 : ℂ), g2 a s t A B a_1) + -a * 1 * ∫ (a_1 : ℂ), g2 a s t A (B + 1) a_1) + -a * (starRingEnd ℂ) 1 * ∫ (a_1 : ℂ), g2 a s t (A + 1) B a_1 = 0
  --> q : Complex.I * (((((Complex.I * ↑A * ∫ (a_1 : ℂ), g2 a s t (A - 1) B a_1) + (starRingEnd ℂ) Complex.I * ↑B * ∫ (a_1 : ℂ), g2 a s t A (B - 1) a_1) + (s * (starRingEnd ℂ) Complex.I + t * Complex.I) * ∫ (a_1 : ℂ), g2 a s t A B a_1) + -a * Complex.I * ∫ (a_1 : ℂ), g2 a s t A (B + 1) a_1) + -a * (starRingEnd ℂ) Complex.I * ∫ (a_1 : ℂ), g2 a s t (A + 1) B a_1) = Complex.I * 0
  simp only [map_one, Complex.conj_I] at p q
  --> p : (((… + 1 * ↑B * ∫ (a_1 : ℂ), g2 a s t A (B - 1) a_1) + (s * 1 + t * 1) * ∫ (a_1 : ℂ), g2 a s t A B a_1) + …) + -a * 1 * ∫ (a_1 : ℂ), g2 a s t (A + 1) B a_1 = 0
  --> q : Complex.I * ((((… + -Complex.I * ↑B * ∫ (a_1 : ℂ), g2 a s t A (B - 1) a_1) + (s * -Complex.I + t * Complex.I) * ∫ (a_1 : ℂ), g2 a s t A B a_1) + …) + -a * -Complex.I * ∫ (a_1 : ℂ), g2 a s t (A + 1) B a_1) = Complex.I * 0
  have i := Complex.I_sq
  --> i : Complex.I ^ 2 = -1
  constructor <;> grind
lemma g2_zero {a : ℂ} (h : 0 < a.re) (s t) : ∫ w, g2 a s t 0 0 w = Real.pi/a * Complex.exp (s*t/a) := by
  have a0 : a ≠ 0 := by rintro rfl; /-> h : 0 < Complex.re 0  ⊢ False -/ simp at h
  have := GaussianFourier.integral_cexp_neg_mul_sum_add h ![s+t, Complex.I*(t-s)]
  --> this : ∫ (v : Fin (Nat.succ 0).succ → ℝ), Complex.exp (-a * ∑ i, ↑(v i) ^ 2 + ∑ i, ![s + t, Complex.I * (t - s)] i * ↑(v i)) = (↑Real.pi / a) ^ (↑(Fintype.card (Fin (Nat.succ 0).succ)) / 2) * Complex.exp ((∑ i, ![s + t, Complex.I * (t - s)] i ^ 2) / (4 * a))
  rw [← Complex.volume_preserving_equiv_pi.symm.integral_comp']
  --> ⊢ ∫ (x : Fin 2 → ℝ), g2 a s t 0 0 (Complex.measurableEquivPi.symm x) ∂volume = …
  refine Eq.trans ?_ (this.trans ?_)
  --> ⊢ … = ∫ (v : Fin (Nat.succ 0).succ → ℝ), Complex.exp (-a * ∑ i, ↑(v i) ^ 2 + ∑ i, ![s + t, Complex.I * (t - s)] i * ↑(v i))
  · congr 1; ext x; simp [g2]; congr 1; ring_nf; simp; /-> x : Fin 2 → ℝ  ⊢ -(a * ↑(x 0) ^ 2) + -(a * ↑(x 1) ^ 2) = -(a * ↑(x 0) ^ 2) - a * ↑(x 1) ^ 2 -/ try ring
  --> ⊢ (↑Real.pi / a) ^ (↑(Fintype.card (Fin (Nat.succ 0).succ)) / 2) * Complex.exp ((∑ i, ![s + t, Complex.I * (t - s)] i ^ 2) / (4 * a)) = …
  · simp [mul_pow]; left; congr 1; field_simp; /-> ⊢ (s + t) ^ 2 + -(t - s) ^ 2 = s * t * 4 -/ ring
lemma g2_int {a : ℂ} (h : 0 < a.re) (s t : ℂ) (A B) : ∫ w, g2 a (a*s) (a*t) A B w = Real.pi/a * Complex.exp (a*s*t) * ∑ j ∈ range (A+1), A.choose j * (B.descFactorial j * a⁻¹^j * s^(A-j) * t^(B-j)) := by
  have a0 : a ≠ 0 := by rintro rfl; simp at h
  induction A generalizing B with
  | zero =>
    --> ⊢ ∫ (w : ℂ), g2 a (a * s) (a * t) 0 B w = … * ∑ j ∈ range (0 + 1), ↑(Nat.choose 0 j) * (↑(B.descFactorial j) * a⁻¹ ^ j * s ^ (0 - j) * t ^ (B - j))
    induction B with
    --> ⊢ ∫ (w : ℂ), g2 a (a * s) (a * t) 0 0 w = … * ∑ j ∈ range (0 + 1), ↑(Nat.choose 0 j) * (↑(Nat.descFactorial 0 j) * a⁻¹ ^ j * s ^ (0 - j) * t ^ (0 - j))
    | zero => rw [g2_zero h, show a*s*(a*t)/a = a*s*t by field_simp]; /-> ⊢ … = ↑Real.pi / a * Complex.exp (a * s * t) * … -/ simp
    --> ih : ∫ (w : ℂ), g2 a (a * s) (a * t) 0 B w = ↑Real.pi / a * Complex.exp (a * s * t) * ∑ j ∈ range (0 + 1), ↑(Nat.choose 0 j) * (↑(B.descFactorial j) * a⁻¹ ^ j * s ^ (0 - j) * t ^ (B - j))
    --> ⊢ ∫ (w : ℂ), g2 a (a * s) (a * t) 0 (B + 1) w = … * ∑ j ∈ range (0 + 1), ↑(Nat.choose 0 j) * (↑((B + 1).descFactorial j) * a⁻¹ ^ j * s ^ (0 - j) * t ^ (B + 1 - j))
    | succ B ih => apply mul_left_cancel₀ a0; rw [(g2_rec h _ _ 0 B).2, ih]; simp; /-> ⊢ a * t * (… * t ^ B) = a * (↑Real.pi / a * Complex.exp (a * s * t) * t ^ (B + 1)) -/ ring
  | succ A ih =>
    --> ih : ∀ (B : ℕ), ∫ (w : ℂ), g2 a (a * s) (a * t) A B w = ↑Real.pi / a * Complex.exp (a * s * t) * ∑ j ∈ range (A + 1), ↑(A.choose j) * (↑(B.descFactorial j) * a⁻¹ ^ j * s ^ (A - j) * t ^ (B - j))
    --> ⊢ ∫ (w : ℂ), g2 a (a * s) (a * t) (A + 1) B w = … * ∑ j ∈ range (A + 1 + 1), ↑((A + 1).choose j) * (↑(B.descFactorial j) * a⁻¹ ^ j * s ^ (A + 1 - j) * t ^ (B - j))
    apply mul_left_cancel₀ a0
    --> ⊢ a * … = a * (… * …)
    rw [(g2_rec h _ _ A B).1, ih, ih, sum_choose_succ_mul (fun j k => B.descFactorial j * a⁻¹^j * s^k * t^(B-j))]
    simp only [mul_sum, ← sum_add_distrib]; sc j hj
    --> j : ℕ;  hj : j ∈ range (A + 1)
    --> ⊢ ↑B * (… * (↑(A.choose j) * (↑((B - 1).descFactorial j) * a⁻¹ ^ j * s ^ (A - j) * t ^ (B - 1 - j)))) + a * s * (↑Real.pi / a * Complex.exp (a * s * t) * (↑(A.choose j) * (↑(B.descFactorial j) * a⁻¹ ^ j * s ^ (A - j) * t ^ (B - j)))) = a * (↑Real.pi / a * Complex.exp (a * s * t) * (↑(A.choose j) * … + ↑(A.choose j) * (↑(B.descFactorial (j + 1)) * a⁻¹ ^ (j + 1) * s ^ (A - j) * t ^ (B - (j + 1)))))
    have : B.descFactorial (j+1) = B * (B-1).descFactorial j := by cases B; simp; /-> ⊢ (n✝ + 1).descFactorial (j + 1) = (n✝ + 1) * (n✝ + 1 - 1).descFactorial j -/ exact Nat.succ_descFactorial_succ _ _
    rw [this, show A+1-j = A-j+1 by have := mem_range.1 hj; omega, show B-1-j = B-(j+1) by omega]
    --> ⊢ ↑B * (… * (↑(A.choose j) * (… * t ^ (B - (j + 1))))) + … = a * (… * (↑(A.choose j) * (↑(B.descFactorial j) * a⁻¹ ^ j * s ^ (A - j + 1) * t ^ (B - j)) + ↑(A.choose j) * (↑(B * (B - 1).descFactorial j) * a⁻¹ ^ (j + 1) * s ^ (A - j) * t ^ (B - (j + 1)))))
    simp only [pow_succ, Nat.cast_mul]; field_simp; /-> ⊢ ↑(A.choose j) * s ^ (A - j) * (↑B * ↑((B - 1).descFactorial j) * t ^ (B - (j + 1)) + a * s * ↑(B.descFactorial j) * t ^ (B - j)) = ↑(A.choose j) * s ^ (A - j) * (a * s * ↑(B.descFactorial j) * t ^ (B - j) + ↑B * ↑((B - 1).descFactorial j) * t ^ (B - (j + 1))) -/ ring
lemma g2_mom {a : ℂ} (h : 0 < a.re) (A B) : ∫ w, g2 a 0 0 A B w = if A = B then Real.pi * A.factorial / a^(A+1) else 0 := by
  have := g2_int h 0 0 A B
  --> this : ∫ (w : ℂ), g2 a (a * 0) (a * 0) A B w = ↑Real.pi / a * Complex.exp (a * 0 * 0) * ∑ j ∈ range (A + 1), ↑(A.choose j) * (↑(B.descFactorial j) * a⁻¹ ^ j * 0 ^ (A - j) * 0 ^ (B - j))
  rw [mul_zero, sum_range_succ, sum_eq_zero fun j hj => by simp [Nat.sub_ne_zero_of_lt (mem_range.1 hj)]] at this
  --> this : ∫ (w : ℂ), g2 a 0 0 A B w = ↑Real.pi / a * Complex.exp (0 * 0) * (0 + ↑(A.choose A) * (↑(B.descFactorial A) * a⁻¹ ^ A * 0 ^ (A - A) * 0 ^ (B - A)))
  rw [this]; rcases lt_trichotomy A B with l | rfl | l
  --> l : A < B
  --> ⊢ ↑Real.pi / a * Complex.exp (0 * 0) * (0 + ↑(A.choose A) * (↑(B.descFactorial A) * a⁻¹ ^ A * 0 ^ (A - A) * 0 ^ (B - A))) = …
  · simp [l.ne, Nat.sub_ne_zero_of_lt l]
  --> this : ∫ (w : ℂ), g2 a 0 0 A A w = ↑Real.pi / a * Complex.exp (0 * 0) * (0 + ↑(A.choose A) * (↑(A.descFactorial A) * a⁻¹ ^ A * 0 ^ (A - A) * 0 ^ (A - A)))
  --> ⊢ ↑Real.pi / a * Complex.exp (0 * 0) * (0 + ↑(A.choose A) * (↑(A.descFactorial A) * a⁻¹ ^ A * 0 ^ (A - A) * 0 ^ (A - A))) = if A = A then … else 0
  · simp [Nat.descFactorial_self]; /-> ⊢ ↑Real.pi / a * (↑A.factorial * (a ^ A)⁻¹) = ↑Real.pi * ↑A.factorial / a ^ (A + 1) -/ ring
  --> l : B < A
  --> ⊢ ↑Real.pi / a * Complex.exp (0 * 0) * (0 + ↑(A.choose A) * (↑(B.descFactorial A) * a⁻¹ ^ A * 0 ^ (A - A) * 0 ^ (B - A))) = …
  · simp [l.ne', Nat.descFactorial_of_lt l]
structure Pm where
  a : ℝ
  z : ℝ
  r : ℝ
  ha : 0 < a
  hr : 0 < r
def ga (p : Pm) (x : Space) := Complex.exp (-p.r*(Wc x*Wb x) - p.a*(Zc x-p.z)^2)
def mo (p : Pm) (A B c : ℕ) (x : Space) := Wc x^A * (Wb x^B * ((Zc x-p.z)^c * ga p x))
@[fun_prop] lemma mo_dec (p A B c) : Dec (mo p A B c) := by
  refine (Slow.lin Wc).pow A ((Slow.lin Wb).pow B ?_)
  --> ⊢ Dec fun x => (Zc x - ↑p.z) ^ c * ga p x
  induction c with
  --> ih : Dec fun x => (Zc x - ↑p.z) ^ c * ga p x  ⊢ Dec fun x => (Zc x - ↑p.z) ^ (c + 1) * ga p x
  | succ c ih => convert ((Slow.lin Zc).dec ih).sub (ih.cmul p.z) using 2; /-> x✝ : Space  ⊢ (Zc x✝ - ↑p.z) ^ (c + 1) * ga p x✝ = Zc x✝ * ((Zc x✝ - ↑p.z) ^ c * ga p x✝) - ↑p.z * ((Zc x✝ - ↑p.z) ^ c * ga p x✝) -/ ring
  | zero =>
    --> ⊢ Dec fun x => (Zc x - ↑p.z) ^ 0 * ga p x
    simp only [pow_zero, one_mul]
    --> ⊢ Dec fun x => ga p x
    refine Dec.gauss (by fun_prop) (lt_min p.ha p.hr) (2*p.a*|p.z|) fun x => ?_
    --> x : Space
    --> ⊢ (-↑p.r * (Wc x * Wb x) - ↑p.a * (Zc x - ↑p.z) ^ 2).re ≤ -min p.a p.r * ‖x‖ ^ 2 + 2 * p.a * |p.z| * ‖x‖
    have : p.z * x 2 ≤ |p.z| * ‖x‖ := (le_abs_self _).trans (by rw [abs_mul]; gcongr; /-> ⊢ |x.ofLp 2| ≤ ‖x‖ -/ exact PiLp.norm_apply_le x 2)
    rw [WW, Zc_ap]; norm_cast; simp only [EuclideanSpace.norm_sq_eq, Fin.sum_univ_three, Real.norm_eq_abs, sq_abs]
    --> ⊢ -p.r * (x.ofLp 0 ^ 2 + x.ofLp 1 ^ 2) - p.a * (x.ofLp 2 - p.z) ^ 2 ≤ -min p.a p.r * (x.ofLp 0 ^ 2 + x.ofLp 1 ^ 2 + x.ofLp 2 ^ 2) + 2 * p.a * |p.z| * ‖x‖
    nlinarith [mul_le_mul_of_nonneg_left this p.ha.le, mul_le_mul_of_nonneg_right (min_le_left p.a p.r) (sq_nonneg (x 2)), mul_le_mul_of_nonneg_right (min_le_right p.a p.r) (show 0 ≤ x 0^2+x 1^2 by positivity), mul_nonneg p.ha.le (sq_nonneg p.z)]
lemma mo_sm (p A B c) : ContDiff ℝ (⊤ : ℕ∞) (mo p A B c) := by unfold mo ga; /-> ⊢ ContDiff ℝ ↑⊤ fun x => Wc x ^ A * (Wb x ^ B * ((Zc x - ↑p.z) ^ c * Complex.exp (-↑p.r * (Wc x * Wb x) - ↑p.a * (Zc x - ↑p.z) ^ 2))) -/ fun_prop
lemma mo_dd (p A B c v) : dd v (mo p A B c) = lc univ ![A*Wc v, B*Wb v, c*Zc v, -p.r*Wc v, -p.r*Wb v, -2*p.a*Zc v] fun i => mo p (![A-1,A,A,A,A+1,A] i) (![B,B-1,B,B+1,B,B] i) (![c,c,c-1,c,c,c+1] i) := by
  ext x
  --> x : Space  ⊢ dd v (mo p A B c) x = lc univ … (fun i => …) x
  have l (L : Space →L[ℝ] ℂ) : HasDerivAt (fun t : ℝ => L (x+t•v)) (L v) 0 := L.hasFDerivAt.hasLineDerivAt v
  have z := (l Zc).sub_const (p.z:ℂ)
  --> z : HasDerivAt (fun x_1 => Zc (x + x_1 • v) - ↑p.z) (Zc v) 0
  rw [(dd_line ((mo_sm p A B c).differentiable (by simp)) v x).unique (((l Wc).fun_pow A).fun_mul (((l Wb).fun_pow B).fun_mul ((z.fun_pow c).fun_mul ((((l Wc).fun_mul (l Wb)).const_mul (-p.r:ℂ)).fun_sub ((z.fun_pow 2).const_mul (p.a:ℂ))).cexp)))]
  simp [lc, Fin.sum_univ_succ, mo, ga]; generalize Complex.exp _ = e; /-> e : ℂ  ⊢ (long) -/ ring
lemma mo_c1 (p A B c) : C1 (mo p A B c) := ⟨mo_sm .., mo_dec .., fun v => by rw [mo_dd]; /-> ⊢ Dec (lc univ ![↑A * Wc v, ↑B * Wb v, ↑c * Zc v, -↑p.r * Wc v, -↑p.r * Wb v, -2 * ↑p.a * Zc v] fun i => mo p (![A - 1, A, A, A, A + 1, A] i) (![B, B - 1, B, B + 1, B, B] i) (![c, c, c - 1, c, c, c + 1] i)) -/ exact Dec.lc fun _ => mo_dec ..⟩
def prim (m : ℤ) (p : Pm) := mo p m.toNat (-m).toNat 0
lemma prim_nice (m p) : Nice (prim m p) := ⟨mo_c1 .., fun v => by rw [prim, mo_dd]; /-> ⊢ C1 (lc univ ![↑m.toNat * Wc v, ↑(-m).toNat * Wb v, ↑0 * Zc v, -↑p.r * Wc v, -↑p.r * Wb v, -2 * ↑p.a * Zc v] fun i => mo p (![m.toNat - 1, m.toNat, m.toNat, m.toNat, m.toNat + 1, m.toNat] i) (![(-m).toNat, (-m).toNat - 1, (-m).toNat, (-m).toNat + 1, (-m).toNat, (-m).toNat] i) (![0, 0, 0 - 1, 0, 0, 0 + 1] i)) -/ exact C1.lc fun _ => mo_c1 ..⟩
lemma prim_dec (m p) : Dec (prim m p) := mo_dec ..
def gp (m : ℤ) (p : Pm) (a b c : ℝ) (x : Space) := (a + b*(Wc x*Wb x) + c*(Zc x-p.z)^2) * prim m p x
lemma prim_gp (m p) : prim m p = gp m p 1 0 0 := by ext; /-> x✝ : Space  ⊢ prim m p x✝ = gp m p 1 0 0 x✝ -/ simp [gp]
lemma lap_prim (m : ℤ) (p) : lap (prim m p) = gp m p (-4*p.r*(m.natAbs+1)-2*p.a) (4*p.r^2) (4*p.a^2) := by
  ext x; simp only [lap, gp, prim, mo_dd, dd_lc fun _ => (mo_c1 _ _ _ _).df]
  --> x : Space  ⊢ (long)
  have h : m.toNat = 0 ∨ (-m).toNat = 0 := by omega
  rw [show m.natAbs = m.toNat + (-m).toNat by omega]
  generalize m.toNat = A at *; generalize (-m).toNat = B at *
  --> A B : ℕ;  h : A = 0 ∨ B = 0  ⊢ (long)
  simp [lc, Fin.sum_univ_three, Fin.sum_univ_six, Wc_ap (ee _), Wb_ap (ee _), Zc_ap (ee _)]
  rcases h with rfl | rfl
  · cases B <;> simp [ee, mo] <;> ring_nf <;> simp only [Complex.I_sq] <;> ring
  · cases A <;> simp [ee, mo] <;> ring_nf <;> simp only [Complex.I_sq] <;> ring
lemma sqrt_cpow {x : ℝ} (h : 0 ≤ x) : (x:ℂ)^(1/2:ℂ) = Real.sqrt x := by rw [Real.sqrt_eq_rpow, Complex.ofReal_cpow h]; simp
lemma mo_int0 (p : Pm) (A B) : ∫ x, mo p A B 0 x = if A = B then (Real.sqrt Real.pi / Real.sqrt p.a * (Real.pi * A.factorial / p.r^(A+1)) : ℂ) else 0 := by
  refine Eq.trans ?_ ((cyl (fun z => (Real.exp (-p.a*(z-p.z)^2) : ℝ)) (g2 p.r 0 0 A B)).trans ?_)
  --> ⊢ ∫ (x : Space), mo p A B 0 x = ∫ (x : Space), ↑(Real.exp (-p.a * (x.ofLp 2 - p.z) ^ 2)) * g2 (↑p.r) 0 0 A B (Wc x)
  · congr 1; ext x; simp [mo, ga, g2, Wb_cj, Zc_ap, sub_eq_add_neg, Complex.exp_add]; /-> x : Space  ⊢ Wc x ^ A * ((starRingEnd ℂ) (Wc x) ^ B * (Complex.exp (-(↑p.r * (Wc x * (starRingEnd ℂ) (Wc x)))) * Complex.exp (-(↑p.a * (↑(x.ofLp 2) + -↑p.z) ^ 2)))) = Complex.exp (-(↑p.a * (↑(x.ofLp 2) + -↑p.z) ^ 2)) * (Wc x ^ A * ((starRingEnd ℂ) (Wc x) ^ B * Complex.exp (-(↑p.r * (Wc x * (starRingEnd ℂ) (Wc x)))))) -/ ring
  --> ⊢ (∫ (z : ℝ), ↑(Real.exp (-p.a * (z - p.z) ^ 2))) * ∫ (w : ℂ), g2 (↑p.r) 0 0 A B w = …
  rw [integral_complex_ofReal, integral_sub_right_eq_self (fun z => Real.exp (-p.a*z^2)), integral_gaussian, g2_mom (by exact p.hr), Real.sqrt_div' _ p.ha.le]; /-> ⊢ (↑(√Real.pi / √p.a) * if A = B then ↑Real.pi * ↑A.factorial / ↑p.r ^ (A + 1) else 0) = … -/ simp
lemma mo_int (p : Pm) (A B c) : ∫ x, mo p A B (c+1) x = c/(2*p.a) * ∫ x, mo p A B (c-1) x := by
  have := line_int (ee 2) (mo_dec p A B c).int ((mo_c1 p A B c).d _).int (dd_line (mo_c1 p A B c).df _)
  --> this : ∫ (x : Space), dd (ee 2) (mo p A B c) x = 0
  rw [mo_dd] at this; unfold lc at this
  --> this : ∫ (x : Space), ∑ i, ![↑A * Wc (ee 2), ↑B * Wb (ee 2), ↑c * Zc (ee 2), -↑p.r * Wc (ee 2), -↑p.r * Wb (ee 2), -2 * ↑p.a * Zc (ee 2)] i * (fun i => mo p (![A - 1, A, A, A, A + 1, A] i) (![B, B - 1, B, B + 1, B, B] i) (![c, c, c - 1, c, c, c + 1] i)) i x = 0
  rw [integral_finset_sum _ fun _ _ => (mo_dec ..).int.const_mul _] at this
  --> this : ∑ i, ∫ (a : Space), … * mo p (![A - 1, A, A, A, A + 1, A] i) (![B, B - 1, B, B + 1, B, B] i) (![c, c, c - 1, c, c, c + 1] i) a = 0
  simp only [integral_const_mul] at this
  --> this : ∑ x, … x * ∫ (a : Space), mo p (![A - 1, A, A, A, A + 1, A] x) (![B, B - 1, B, B + 1, B, B] x) (![c, c, c - 1, c, c, c + 1] x) a = 0
  simp [Fin.sum_univ_six, Wc_ap, Wb_ap, Zc_ap, ee] at this
  --> this : (↑c * ∫ (a : Space), mo p A B (c - 1) a) + -(2 * ↑p.a * ∫ (a : Space), mo p A B (c + 1) a) = 0
  have a := Complex.ofReal_ne_zero.2 p.ha.ne'
  --> a : ↑p.a ≠ 0
  rw [div_mul_eq_mul_div, eq_div_iff (by simpa using a)]; /-> ⊢ (∫ (x : Space), mo p A B (c + 1) x) * (2 * ↑p.a) = ↑c * ∫ (x : Space), mo p A B (c - 1) x -/ linear_combination -this
def Pm.mul (p q : Pm) : Pm := ⟨p.a+q.a, (p.a*p.z+q.a*q.z)/(p.a+q.a), p.r+q.r, add_pos p.ha q.ha, add_pos p.hr q.hr⟩
def Pm.K (p q : Pm) : ℝ := Real.exp (-(p.a*q.a/(p.a+q.a)*(p.z-q.z)^2))
lemma prim_mul (m n p q x) : conj (prim m p x) * prim n q x = p.K q * mo (p.mul q) ((-m).toNat+n.toNat) (m.toNat+(-n).toNat) 0 x := by
  have : conj (ga p x) * ga q x = p.K q * ga (p.mul q) x := by
    have := Complex.ofReal_ne_zero.2 (add_pos p.ha q.ha).ne'; push_cast at this
    --> this : ↑p.a + ↑q.a ≠ 0
    simp [ga, Pm.K, Pm.mul, ← Complex.exp_conj, ← Complex.exp_add, Wb_cj, Zc_ap]; congr 1; field_simp; /-> ⊢ (-(↑p.r * (starRingEnd ℂ) (Wc x) * Wc x) - ↑p.a * (↑(x.ofLp 2) - ↑p.z) ^ 2 + (-((starRingEnd ℂ) (Wc x) * Wc x * ↑q.r) - ↑q.a * (↑(x.ofLp 2) - ↑q.z) ^ 2)) * (↑p.a + ↑q.a) = -(↑p.a * ↑q.a * (↑p.z - ↑q.z) ^ 2) + ((starRingEnd ℂ) (Wc x) * Wc x * (↑p.a + ↑q.a) * (-↑q.r + -↑p.r) - (↑(x.ofLp 2) * (↑p.a + ↑q.a) - (↑p.a * ↑p.z + ↑q.a * ↑q.z)) ^ 2) -/ ring
  simp only [prim, mo, pow_zero, one_mul, map_mul, map_pow, Wb_cj, Complex.conj_conj]
  --> ⊢ (starRingEnd ℂ) (Wc x) ^ m.toNat * (Wc x ^ (-m).toNat * (starRingEnd ℂ) (ga p x)) * (Wc x ^ n.toNat * ((starRingEnd ℂ) (Wc x) ^ (-n).toNat * ga q x)) = ↑(p.K q) * (Wc x ^ ((-m).toNat + n.toNat) * ((starRingEnd ℂ) (Wc x) ^ (m.toNat + (-n).toNat) * ga (p.mul q) x))
  linear_combination Wc x^((-m).toNat+n.toNat) * conj (Wc x)^(m.toNat+(-n).toNat) * this
def gf (m : ℕ) (p q : Pm) (a b c a' b' c' : ℝ) : ℝ :=
  (a+b*(m+1)/(p.r+q.r)+c*(((p.mul q).z-p.z)^2+1/(2*(p.a+q.a)))) * (a'+b'*(m+1)/(p.r+q.r)+c'*(((p.mul q).z-q.z)^2+1/(2*(p.a+q.a))))
  + b*b'*(m+1)/(p.r+q.r)^2 + c*c'*(1/(2*(p.a+q.a)^2)+2*((p.mul q).z-p.z)*((p.mul q).z-q.z)/(p.a+q.a))
set_option maxHeartbeats 1000000 in
lemma ip_gp (U : TU) (m n p q a b c a' b' c') : ip (gp m p a b c) (gp n q a' b' c') = (if m = n then U.ov m.natAbs p.a p.z p.r q.a q.z q.r * gf m.natAbs p q a b c a' b' c' else 0 : ℝ) := by
  unfold gf
  --> ⊢ ip (gp m p a b c) (gp n q a' b' c') = ↑(if m = n then … * ((a + b * (↑m.natAbs + 1) / (p.r + q.r) + c * (((p.mul q).z - p.z) ^ 2 + 1 / (2 * (p.a + q.a)))) * (a' + b' * (↑m.natAbs + 1) / (p.r + q.r) + c' * (((p.mul q).z - q.z) ^ 2 + 1 / (2 * (p.a + q.a)))) + b * b' * (↑m.natAbs + 1) / (p.r + q.r) ^ 2 + c * c' * (1 / (2 * (p.a + q.a) ^ 2) + 2 * ((p.mul q).z - p.z) * ((p.mul q).z - q.z) / (p.a + q.a))) else 0)
  generalize hd : (p.mul q).z-p.z = d; generalize he : (p.mul q).z-q.z = e
  --> d : ℝ;  hd : (p.mul q).z - p.z = d;  e : ℝ;  he : (p.mul q).z - q.z = e
  --> ⊢ ip (gp m p a b c) (gp n q a' b' c') = ↑(if m = n then … * ((… + c * (d ^ 2 + 1 / (2 * (p.a + q.a)))) * (… + c' * (e ^ 2 + 1 / (2 * (p.a + q.a)))) + … + c * c' * (1 / (2 * (p.a + q.a) ^ 2) + 2 * d * e / (p.a + q.a))) else 0)
  have E x : conj (gp m p a b c x) * gp n q a' b' c' x = ∑ i : Fin 4 × Fin 4, (![a+c*d^2,b,2*c*d,c] i.1 * ![a'+c'*e^2,b',2*c'*e,c'] i.2 * p.K q : ℝ) *
      mo (p.mul q) ((-m).toNat+n.toNat+(![0,1,0,0] i.1+![0,1,0,0] i.2)) (m.toNat+(-n).toNat+(![0,1,0,0] i.1+![0,1,0,0] i.2)) (![0,0,1,2] i.1+![0,0,1,2] i.2) x := by
    rw [gp, gp, map_mul, mul_mul_mul_comm, prim_mul]
    --> ⊢ (starRingEnd ℂ) (↑a + ↑b * (Wc x * Wb x) + ↑c * (Zc x - ↑p.z) ^ 2) * (↑a' + ↑b' * (Wc x * Wb x) + ↑c' * (Zc x - ↑q.z) ^ 2) * (↑(p.K q) * mo (p.mul q) ((-m).toNat + n.toNat) (m.toNat + (-n).toNat) 0 x) = …
    simp [Fintype.sum_prod_type, Fin.sum_univ_four, mo, ← hd, ← he, Wb_cj, Zc_ap]; ring
  simp only [ip, E]; rw [integral_finset_sum _ fun _ _ => (mo_dec ..).int.const_mul _]; simp only [integral_const_mul]
  --> ⊢ ∑ x, ↑(![a + c * d ^ 2, b, 2 * c * d, c] x.1 * ![a' + c' * e ^ 2, b', 2 * c' * e, c'] x.2 * p.K q) * ∫ (a : Space), mo (p.mul q) ((-m).toNat + n.toNat + (![0, 1, 0, 0] x.1 + ![0, 1, 0, 0] x.2)) (m.toNat + (-n).toNat + (![0, 1, 0, 0] x.1 + ![0, 1, 0, 0] x.2)) (![0, 0, 1, 2] x.1 + ![0, 0, 1, 2] x.2) a = …
  by_cases h : m = n
  --> h : m = n
  · subst h
    --> E : ∀ (x : Space), (starRingEnd ℂ) (gp m p a b c x) * gp m q a' b' c' x = ∑ i, … * mo (p.mul q) ((-m).toNat + m.toNat + …) (m.toNat + (-m).toNat + …) … x
    --> ⊢ ∑ x, … * ∫ (a : Space), mo (p.mul q) ((-m).toNat + m.toNat + …) (m.toNat + (-m).toNat + …) … a = ↑(if m = m then … else 0)
    rw [show (-m).toNat+m.toNat = m.natAbs by omega, show m.toNat+(-m).toNat = m.natAbs by omega]; generalize m.natAbs = k
    --> k : ℕ
    --> ⊢ ∑ x, … * ∫ (a : Space), mo (p.mul q) (k + …) (k + …) … a = ↑(if m = m then U.ov k p.a p.z p.r q.a q.z q.r * ((a + b * (↑k + 1) / (p.r + q.r) + c * (d ^ 2 + 1 / (2 * (p.a + q.a)))) * (a' + b' * (↑k + 1) / (p.r + q.r) + …) + b * b' * (↑k + 1) / (p.r + q.r) ^ 2 + …) else 0)
    have h1 := Complex.ofReal_ne_zero.2 (add_pos p.ha q.ha).ne'; have h2 := Complex.ofReal_ne_zero.2 (add_pos p.hr q.hr).ne'; push_cast at h1 h2
    --> h1 : ↑p.a + ↑q.a ≠ 0;  h2 : ↑p.r + ↑q.r ≠ 0
    simp [Fintype.sum_prod_type, Fin.sum_univ_four, mo_int, mo_int0, U.ov_, U.cm_, Pm.K, Pm.mul, Nat.factorial]
    generalize Complex.exp _ = K; generalize (p.a+q.a:ℂ) = A at *; generalize (p.r+q.r:ℂ) = R at *
    --> K A : ℂ;  h1 : A ≠ 0;  R : ℂ;  h2 : R ≠ 0  ⊢ (long)
    ring
  --> h : ¬m = n
  · have : (-m).toNat+n.toNat ≠ m.toNat+(-n).toNat := by omega
    simp [Fintype.sum_prod_type, Fin.sum_univ_four, mo_int, mo_int0, h, this]
def ax (z : ℝ) : Space := !₂[0,0,z]
def Pm.ad (p : Pm) (g z : ℝ) (h : 0 ≤ g) : Pm := ⟨p.a+g, (p.a*p.z+g*z)/(p.a+g), p.r+g, by linarith [p.ha], by linarith [p.hr]⟩
lemma prim_ad (m p g z h x) : (Real.exp (-g*‖x-ax z‖^2) : ℝ) * prim m p x = (Real.exp (-(p.a*g/(p.a+g)*(p.z-z)^2)) : ℝ) * prim m (p.ad g z h) x := by
  have : (Real.exp (-g*‖x-ax z‖^2) : ℝ) * ga p x = (Real.exp (-(p.a*g/(p.a+g)*(p.z-z)^2)) : ℝ) * ga (p.ad g z h) x := by
    have := Complex.ofReal_ne_zero.2 (add_pos_of_pos_of_nonneg p.ha h).ne'; push_cast at this
    --> this : ↑p.a + ↑g ≠ 0
    simp [ga, Pm.ad, ← Complex.exp_add, WW, Zc_ap, EuclideanSpace.norm_sq_eq, Fin.sum_univ_three, ax]; congr 1; field_simp; /-> ⊢ (-(↑g * (↑(x.ofLp 0) ^ 2 + ↑(x.ofLp 1) ^ 2 + (↑(x.ofLp 2) - ↑z) ^ 2)) + (-((↑(x.ofLp 0) ^ 2 + ↑(x.ofLp 1) ^ 2) * ↑p.r) - ↑p.a * (↑(x.ofLp 2) - ↑p.z) ^ 2)) * (↑p.a + ↑g) = -(↑g * ↑p.a * (↑p.z - ↑z) ^ 2) + ((↑(x.ofLp 0) ^ 2 + ↑(x.ofLp 1) ^ 2) * (↑p.a + ↑g) * (-↑g + -↑p.r) - (↑(x.ofLp 2) * (↑p.a + ↑g) - (↑p.a * ↑p.z + ↑g * ↑z)) ^ 2) -/ ring
  simp only [prim, mo]; /-> ⊢ ↑(Real.exp (-g * ‖x - ax z‖ ^ 2)) * (Wc x ^ m.toNat * (Wb x ^ (-m).toNat * ((Zc x - ↑p.z) ^ 0 * ga p x))) = … * (Wc x ^ m.toNat * (Wb x ^ (-m).toNat * ((Zc x - ↑(p.ad g z h).z) ^ 0 * ga (p.ad g z h) x))) -/ linear_combination Wc x^m.toNat * Wb x^(-m).toNat * this
section
variable (U : TU) (m : ℕ) (p q : Pm)
lemma gf00 : gf m p q 1 0 0 1 0 0 = 1 := by simp [gf]
lemma gf10 : gf m p q (-4*p.r*(m+1)-2*p.a) (4*p.r^2) (4*p.a^2) 1 0 0 = U.l1 m p.a p.z p.r q.a q.z q.r := by
  have := p.ha; have := q.ha; have := p.hr; have := q.hr
  --> this✝² : 0 < p.a;  this✝¹ : 0 < q.a;  this✝ : 0 < p.r;  this : 0 < q.r
  simp only [gf, U.l1_, Pm.mul]; field_simp; ring
lemma gf01 : gf m p q 1 0 0 (-4*q.r*(m+1)-2*q.a) (4*q.r^2) (4*q.a^2) = U.l1 m q.a q.z q.r p.a p.z p.r := by
  have := p.ha; have := q.ha; have := p.hr; have := q.hr
  --> this✝² : 0 < p.a;  this✝¹ : 0 < q.a;  this✝ : 0 < p.r;  this : 0 < q.r
  simp only [gf, U.l1_, Pm.mul]; field_simp; ring
lemma gf11 : gf m p q (-4*p.r*(m+1)-2*p.a) (4*p.r^2) (4*p.a^2) (-4*q.r*(m+1)-2*q.a) (4*q.r^2) (4*q.a^2) = U.l2 m p.a p.z p.r q.a q.z q.r := by
  have := p.ha; have := q.ha; have := p.hr; have := q.hr
  --> this✝² : 0 < p.a;  this✝¹ : 0 < q.a;  this✝ : 0 < p.r;  this : 0 < q.r
  rw [U.l2_, ← gf10 U m p q, ← gf01 U m p q]
  --> ⊢ … = gf m p q (-4 * p.r * (↑m + 1) - 2 * p.a) (4 * p.r ^ 2) (4 * p.a ^ 2) 1 0 0 * gf m p q 1 0 0 (-4 * q.r * (↑m + 1) - 2 * q.a) (4 * q.r ^ 2) (4 * q.a ^ 2) + 16 * (p.r * q.r / (p.r + q.r)) ^ 2 * (↑m + 1) + 8 * (p.a * q.a / (p.a + q.a)) ^ 2 * (1 - 4 * p.a * q.a * (p.z - q.z) ^ 2 / (p.a + q.a))
  simp only [gf, Pm.mul, zero_mul, mul_zero, zero_div, add_zero, mul_one, one_mul]; congr 1
  · congr 1; field_simp; /-> ⊢ 4 ^ 2 = 16 -/ ring
  --> ⊢ 4 * p.a ^ 2 * (4 * q.a ^ 2) * (1 / (2 * (p.a + q.a) ^ 2) + 2 * ((p.a * p.z + q.a * q.z) / (p.a + q.a) - p.z) * ((p.a * p.z + q.a * q.z) / (p.a + q.a) - q.z) / (p.a + q.a)) = …
  · field_simp; /-> ⊢ 4 ^ 2 * (p.a + q.a + 2 ^ 2 * (p.a * p.z + q.a * q.z - (p.a + q.a) * p.z) * (p.a * p.z + q.a * q.z - (p.a + q.a) * q.z)) = 2 * 8 * (p.a + q.a - 4 * p.a * q.a * (p.z - q.z) ^ 2) -/ ring
end
end
end
section
noncomputable section
open MeasureTheory Finset ComplexConjugate
lemma grid_find (g : ℕ → ℝ) {r : ℝ} (h : g 0 < r) (N : ℕ) (hN : r ≤ g N) : ∃ i < N, g i < r ∧ r ≤ g (i+1) := by
  induction N with
  | zero => linarith
  | succ N ih =>
    rcases le_or_gt r (g N) with l | l
    · obtain ⟨i, a, b⟩ := ih l; exact ⟨i, by omega, b⟩
    · exact ⟨N, by omega, l, hN⟩
namespace TU
variable (U : TU)
lemma ug0 (k) : 0 ≤ U.ug k := by rw [U.ug_]; /-> ⊢ 0 ≤ U.us k ^ 2 -/ positivity
lemma Um_anti {a b} (h : a ≤ b) : U.Um b ≤ U.Um a := by
  simp only [U.Um_]; /-> ⊢ ∑ k ∈ range U.nk, U.um k * Real.exp (-U.ug k * b) ≤ ∑ k ∈ range U.nk, U.um k * Real.exp (-U.ug k * a) -/ exact sum_le_sum fun k hk => mul_le_mul_of_nonneg_left (Real.exp_le_exp.2 (by nlinarith [U.ug0 k])) (U.f1 k (mem_range.1 hk)).1
lemma Up_anti {a b} (h : a ≤ b) : U.Up b ≤ U.Up a := by
  simp only [U.Up_]; /-> ⊢ ∑ k ∈ range U.nk, U.up k * Real.exp (-U.ug k * b) ≤ ∑ k ∈ range U.nk, U.up k * Real.exp (-U.ug k * a) -/ exact sum_le_sum fun k hk => mul_le_mul_of_nonneg_left (Real.exp_le_exp.2 (by nlinarith [U.ug0 k])) (U.f1 k (mem_range.1 hk)).2.1
lemma Um0 (a) : 0 ≤ U.Um a := by rw [U.Um_]; /-> ⊢ 0 ≤ ∑ k ∈ range U.nk, U.um k * Real.exp (-U.ug k * a) -/ exact sum_nonneg fun k hk => mul_nonneg (U.f1 k (mem_range.1 hk)).1 (by positivity)
lemma Up0 (a) : 0 ≤ U.Up a := by rw [U.Up_]; /-> ⊢ 0 ≤ ∑ k ∈ range U.nk, U.up k * Real.exp (-U.ug k * a) -/ exact sum_nonneg fun k hk => mul_nonneg (U.f1 k (mem_range.1 hk)).2.1 (by positivity)
lemma grid0 (i) : 0 < U.grid i := by rw [U.grid_]; /-> ⊢ 0 < 4e-7 * Real.exp (65e-7 * ↑i) -/ positivity
lemma f5' (i) (hi : i < 3340000) : U.Um (U.grid i^2) * U.grid (i+1) ≤ 1 ∧ 1/U.grid i ≤ U.Up (U.grid (i+1)^2) + 0.0000005/U.grid (i+1)^2 := by
  have e k (u v : ℝ) : Real.exp (-U.ug k*u) = Real.exp (-U.ug k*v) * Real.exp (-(U.ug k*(u-v))) := by rw [← Real.exp_add]; /-> ⊢ Real.exp (-U.ug k * u) = Real.exp (-U.ug k * v + -(U.ug k * (u - v))) -/ ring_nf
  refine ⟨le_trans (mul_le_mul_of_nonneg_right ?_ (U.grid0 _).le) (U.f5 i hi).1, (U.f5 i hi).2.trans (add_le_add ?_ le_rfl)⟩
  --> ⊢ U.Um (U.grid i ^ 2) ≤ U.tm (i / 32) (U.grid i ^ 2 - U.gu (i / 32))
  · have l : U.gu (i/32) ≤ U.grid i^2 := by rw [U.gu_, U.grid_, U.grid_]; gcongr; /-> ⊢ 32 * (i / 32) ≤ i -/ omega
    simp only [U.tm_, U.Mm_, U.Um_, mul_sum, ← sum_sub_distrib, ← sum_add_distrib]; refine sum_le_sum fun k hk => ?_
    --> k : ℕ;  hk : k ∈ range U.nk
    --> ⊢ U.um k * Real.exp (-U.ug k * U.grid i ^ 2) ≤ U.um k * Real.exp (-U.ug k * U.gu (i / 32)) * U.ug k ^ 0 - (U.grid i ^ 2 - U.gu (i / 32)) * (U.um k * Real.exp (-U.ug k * U.gu (i / 32)) * U.ug k ^ 1) + (U.grid i ^ 2 - U.gu (i / 32)) ^ 2 * (U.um k * Real.exp (-U.ug k * U.gu (i / 32)) * U.ug k ^ 2)
    have t (x : ℝ) (h : 0 ≤ x) : Real.exp (-x) ≤ 1-x+x^2 := by
      rw [Real.exp_neg, inv_le_iff_one_le_mul₀ (Real.exp_pos _)]
      --> ⊢ 1 ≤ (1 - x + x ^ 2) * Real.exp x
      nlinarith [mul_le_mul_of_nonneg_left (Real.add_one_le_exp x) (show 0 ≤ 1-x+x^2 by nlinarith [sq_nonneg (x-1)]), pow_nonneg h 3]
    rw [e k (U.grid i^2) (U.gu (i/32))]
    --> ⊢ U.um k * (Real.exp (-U.ug k * U.gu (i / 32)) * Real.exp (-(U.ug k * (U.grid i ^ 2 - U.gu (i / 32))))) ≤ …
    linarith [mul_le_mul_of_nonneg_left (t _ (mul_nonneg (U.ug0 k) (sub_nonneg.2 l))) (mul_nonneg (U.f1 k (mem_range.1 hk)).1 (Real.exp_pos (-U.ug k*U.gu (i/32))).le)]
  --> ⊢ U.Mp (i / 32) 0 - (U.grid (i + 1) ^ 2 - U.gu (i / 32)) * U.Mp (i / 32) 1 ≤ U.Up (U.grid (i + 1) ^ 2)
  · simp only [U.Mp_, U.Up_, mul_sum, ← sum_sub_distrib]; refine sum_le_sum fun k hk => ?_
    --> k : ℕ;  hk : k ∈ range U.nk
    --> ⊢ U.up k * Real.exp (-U.ug k * U.gu (i / 32)) * U.ug k ^ 0 - … * (U.up k * Real.exp (-U.ug k * U.gu (i / 32)) * U.ug k ^ 1) ≤ U.up k * Real.exp (-U.ug k * U.grid (i + 1) ^ 2)
    rw [e k (U.grid (i+1)^2) (U.gu (i/32))]
    --> ⊢ … ≤ U.up k * (Real.exp (-U.ug k * U.gu (i / 32)) * Real.exp (-(U.ug k * (U.grid (i + 1) ^ 2 - U.gu (i / 32)))))
    linarith [mul_le_mul_of_nonneg_left (Real.add_one_le_exp (-(U.ug k*(U.grid (i+1)^2-U.gu (i/32))))) (mul_nonneg (U.f1 k (mem_range.1 hk)).2.1 (Real.exp_pos (-U.ug k*U.gu (i/32))).le)]
lemma Um_le {r : ℝ} (h : 0 < r) : U.Um (r^2) ≤ 1/r := by
  rw [le_div_iff₀ h]
  --> ⊢ U.Um (r ^ 2) * r ≤ 1
  rcases le_or_gt r (U.grid 0) with a | a
  --> a : r ≤ U.grid 0
  · exact (mul_le_mul (U.Um_anti (by positivity)) a h.le (U.Um0 _)).trans U.f2
  --> a : U.grid 0 < r
  rcases le_or_gt r (U.grid 3340000) with b | b
  --> b : r ≤ U.grid 3340000
  · obtain ⟨i, hi, a, b⟩ := grid_find _ a _ b
    --> i : ℕ;  hi : i < 3340000;  a : U.grid i < r;  b : r ≤ U.grid (i + 1)
    have := U.grid0 i
    --> this : 0 < U.grid i
    exact (mul_le_mul (U.Um_anti (by gcongr)) b h.le (U.Um0 _)).trans (U.f5' i hi).1
  --> b : U.grid 3340000 < r
  refine le_of_mul_le_mul_right ?_ h
  --> ⊢ U.Um (r ^ 2) * r * r ≤ 1 * r
  rw [one_mul]; refine le_trans ?_ (U.f4.trans b.le)
  --> ⊢ U.Um (r ^ 2) * r * r ≤ ∑ k ∈ range U.nk, if U.um k = 0 then 0 else U.um k / U.ug k
  rw [U.Um_, sum_mul, sum_mul]; refine sum_le_sum fun k hk => ?_
  --> k : ℕ;  hk : k ∈ range U.nk
  --> ⊢ U.um k * Real.exp (-U.ug k * r ^ 2) * r * r ≤ if U.um k = 0 then 0 else U.um k / U.ug k
  obtain ⟨p, -, -, q⟩ := U.f1 k (mem_range.1 hk)
  --> p : 0 ≤ U.um k;  q : U.um k = 0 ∨ 0 < U.ug k
  split_ifs with z; /-> z : U.um k = 0  ⊢ U.um k * Real.exp (-U.ug k * r ^ 2) * r * r ≤ 0 -/ · simp [z]
  --> z : ¬U.um k = 0  ⊢ U.um k * Real.exp (-U.ug k * r ^ 2) * r * r ≤ U.um k / U.ug k
  have : Real.exp (-U.ug k*r^2) * (U.ug k*r^2) ≤ 1 := by
    rw [neg_mul, Real.exp_neg, inv_mul_le_iff₀ (by positivity)]; /-> ⊢ U.ug k * r ^ 2 ≤ Real.exp (U.ug k * r ^ 2) * 1 -/ linarith [Real.add_one_le_exp (U.ug k*r^2)]
  rw [le_div_iff₀ (q.resolve_left z)]; /-> ⊢ U.um k * Real.exp (-U.ug k * r ^ 2) * r * r * U.ug k ≤ U.um k -/ nlinarith
lemma le_Up {r : ℝ} (h : 0 ≤ r) : 1/r ≤ U.Up (r^2) + 0.0000005/r^2 := by
  rcases h.eq_or_lt with rfl | h; /-> h : 0 ≤ 0  ⊢ 1 / 0 ≤ U.Up (0 ^ 2) + 5e-7 / 0 ^ 2 -/ · simpa using U.Up0 0
  --> h : 0 < r
  rcases le_or_gt r (U.grid 0) with a | a
  --> a : r ≤ U.grid 0
  · refine le_add_of_nonneg_of_le (U.Up0 _) ?_
    --> ⊢ 1 / r ≤ 5e-7 / r ^ 2
    norm_num [U.grid_] at a; rw [div_le_div_iff₀ h (by positivity)]; /-> a : r ≤ 1 / 2500000  ⊢ 1 * r ^ 2 ≤ 5e-7 * r -/ nlinarith
  --> a : U.grid 0 < r
  rcases le_or_gt r (U.grid 3340000) with b | b
  --> b : r ≤ U.grid 3340000
  · obtain ⟨i, hi, a, b⟩ := grid_find _ a _ b
    --> i : ℕ;  hi : i < 3340000;  a : U.grid i < r;  b : r ≤ U.grid (i + 1)
    have := U.grid0 i
    --> this : 0 < U.grid i
    exact le_trans (by gcongr) ((U.f5' i hi).2.trans (add_le_add (U.Up_anti (by gcongr)) (by gcongr)))
  --> b : U.grid 3340000 < r
  refine le_add_of_le_of_nonneg ?_ (by positivity)
  --> ⊢ 1 / r ≤ U.Up (r ^ 2)
  rw [U.Up_]; refine le_trans ?_ (single_le_sum (fun k hk => mul_nonneg (U.f1 k (mem_range.1 hk)).2.1 (Real.exp_pos _).le) (mem_range.2 U.f0.1))
  --> ⊢ 1 / r ≤ U.up 0 * Real.exp (-U.ug 0 * r ^ 2)
  rw [U.f0.2, div_le_iff₀ h]; simp; /-> ⊢ 1 ≤ U.up 0 * r -/ nlinarith [U.f3, (U.f1 0 U.f0.1).2.1]
lemma Up_le {r : ℝ} (h : 0 < r) : U.Up (r^2) ≤ 1.00004*(1/r) + 0.00401 := by
  grw [← U.Um_le h]
  --> ⊢ U.Up (r ^ 2) ≤ 1.00004 * U.Um (r ^ 2) + 401e-5
  rw [U.Up_, U.Um_]; refine (sum_le_sum fun k hk => mul_le_mul_of_nonneg_right (U.f1 k (mem_range.1 hk)).2.2.1 (Real.exp_pos _).le).trans_eq ?_
  --> ⊢ ∑ i ∈ range U.nk, (1.00004 * U.um i + if i = 0 then 401e-5 else 0) * Real.exp (-U.ug i * r ^ 2) = 1.00004 * ∑ k ∈ range U.nk, U.um k * Real.exp (-U.ug k * r ^ 2) + 401e-5
  simp [add_mul, sum_add_distrib, U.f0.1, U.f0.2, mul_sum, mul_assoc]
def P (x : Space) : ℝ := U.Up (‖x‖^2)
def M (x : Space) : ℝ := U.Um (‖x‖^2)
lemma bP : Bd fun x => (U.P x : ℂ) := ⟨by simp only [P, U.Up_]; fun_prop, U.Up 0, fun x => by dsimp only [P]; rw [Complex.norm_of_nonneg (U.Up0 _)]; /-> ⊢ U.Up (‖x‖ ^ 2) ≤ U.Up 0 -/ exact U.Up_anti (by positivity)⟩
lemma bM : Bd fun x => (U.M x : ℂ) := ⟨by simp only [M, U.Um_]; fun_prop, U.Um 0, fun x => by dsimp only [M]; rw [Complex.norm_of_nonneg (U.Um0 _)]; /-> ⊢ U.Um (‖x‖ ^ 2) ≤ U.Um 0 -/ exact U.Um_anti (by positivity)⟩
end TU
lemma ip_prim (U : TU) (m n p q) : ip (prim m p) (prim n q) = (if m = n then U.ov m.natAbs p.a p.z p.r q.a q.z q.r else 0 : ℝ) := by
  rw [prim_gp, prim_gp, ip_gp U, gf00, mul_one]
def mz (u : ℕ) : ℤ := u - 5
lemma mz_inj (u v) : mz u = mz v ↔ u = v := by unfold mz; /-> ⊢ ↑u - 5 = ↑v - 5 ↔ u = v -/ omega
namespace TB
variable {U : TU} (B : TB U)
lemma za0 (i) : 0 < B.za i := by rw [B.za_]; /-> ⊢ 0 < Real.exp (B.lza i) -/ positivity
lemma rp0 (i) : 0 < B.rp i := by rw [B.rp_]; /-> ⊢ 0 < Real.exp (B.lrp i) -/ positivity
def pm (m s : ℕ) : Pm := ⟨B.pA m s, B.pZ m s, B.pR m s, by rw [B.pA_]; exact B.za0 _, by rw [B.pR_]; /-> ⊢ 0 < B.rp (B.ir m s) -/ exact B.rp0 _⟩
lemma mza (u) : (mz u).natAbs = B.am u := by rw [B.am_, mz]; /-> ⊢ (↑u - 5).natAbs = u - 5 + (5 - u) -/ omega
lemma am6 {u} (h : u < 11) : B.am u < 6 := by rw [B.am_]; /-> ⊢ u - 5 + (5 - u) < 6 -/ omega
lemma am_mir {u} (h : u < 11) : B.am (10-u) = B.am u := by simp only [B.am_]; /-> ⊢ 10 - u - 5 + (5 - (10 - u)) = u - 5 + (5 - u) -/ omega
def χ (u s : ℕ) := prim (mz u) (B.pm (B.am u) s)
def φ (u i : ℕ) := rl (B.n (B.am u)) (B.C (B.am u) i) (B.χ u)
lemma dχ (u s) : Dec (B.χ u s) := prim_dec ..
lemma nφ (u i) : Nice (B.φ u i) := by unfold φ rl; /-> ⊢ Nice (lc (range (B.n (B.am u))) (fun i_1 => ↑(B.C (B.am u) i i_1)) (B.χ u)) -/ exact Nice.lc (f := B.χ u) fun _ => prim_nice ..
lemma dφ (u i) : Dec (B.φ u i) := (B.nφ u i).dec
lemma φ_on1 {u} (hu : u < 11) : ∀ i < B.nc (B.am u), ∀ j ≤ i, ip (B.φ u j) (B.φ u i) = (if j = i then 1 else 0 : ℝ) := by
  set m := B.am u with hm
  --> ⊢ ∀ i < B.nc m, ∀ j ≤ i, ip (B.φ u j) (B.φ u i) = ↑(if j = i then 1 else 0)
  let a i := rl (B.n m) (B.Ca m i) (B.χ u)
  have da i : Dec (a i) := Dec.rl (B.dχ u)
  have aa i j : ip (a i) (a j) = B.Sb m i j := by
    rw [B.Sb_]; refine ip_rll (B.dχ u) (da j) fun s _ => ?_
    --> s : ℕ;  x✝ : s < B.n m  ⊢ ip (B.χ u s) (a j) = ↑(B.Sa m s j)
    rw [B.Sa_]; refine ip_rlr (B.dχ u s) (B.dχ u) fun t _ => ?_
    --> t : ℕ;  x✝ : t < B.n m  ⊢ ip (B.χ u s) (B.χ u t) = ↑(B.S m s t)
    rw [χ, χ, ip_prim U, if_pos rfl, B.S_, B.mza]; /-> ⊢ ↑(U.ov (B.am u) (B.pm (B.am u) s).a (B.pm (B.am u) s).z (B.pm (B.am u) s).r (B.pm (B.am u) t).a (B.pm (B.am u) t).z (B.pm (B.am u) t).r) = ↑(U.ov m (B.pA m s) (B.pZ m s) (B.pR m s) (B.pA m t) (B.pZ m t) (B.pR m t)) -/ rfl
  have e i : B.φ u i = rl (B.nc m) (B.gs m i) a := by
    ext x; simp only [φ, a, rl, lc, B.C_]; push_cast; simp only [sum_mul, mul_sum, mul_assoc]; /-> x : Space  ⊢ ∑ x_1 ∈ range (B.n (B.am u)), ∑ x_2 ∈ range (B.nc (B.am u)), ↑(B.gs (B.am u) i x_2) * (↑(B.Ca (B.am u) x_2 x_1) * B.χ u x_1 x) = ∑ x_1 ∈ range (B.nc m), ∑ i_1 ∈ range (B.n m), ↑(B.gs m i x_1) * (↑(B.Ca m x_1 i_1) * B.χ u i_1 x) -/ exact sum_comm
  intro i; induction i using Nat.strong_induction_on with | _ i ih => ?_
  --> i : ℕ
  --> ih : ∀ m_1 < i, m_1 < B.nc m → ∀ j ≤ m_1, ip (B.φ u j) (B.φ u m_1) = ↑(if j = m_1 then 1 else 0)
  --> ⊢ i < B.nc m → ∀ j ≤ i, ip (B.φ u j) (B.φ u i) = ↑(if j = i then 1 else 0)
  intro hi j hj
  --> hi : i < B.nc m;  j : ℕ;  hj : j ≤ i
  let pj b := if b < i then ∑ t ∈ range (B.nc m), B.gs m b t * B.Sb m t i else 0
  let w t : ℝ := ((if t = i then 1 else 0 : ℕ) : ℝ) - ∑ b ∈ range i, pj b * B.gs m b t
  let N := ∑ s ∈ range (B.nc m), w s * ∑ t ∈ range (B.nc m), w t * B.Sb m s t
  have g s (hs : s < B.nc m) : B.gs m i s = w s / Real.sqrt N := by rw [B.gs_]; simp only [hi, hs, and_self, if_true]; rfl
  have N0 : Real.sqrt N ≠ 0 := fun z => by simpa [g i hi, z] using B.f0 m (B.am6 hu) i hi
  have e1 : B.φ u i = fun x => ((Real.sqrt N)⁻¹ : ℝ) * rl (B.nc m) w a x := by
    ext x; simp only [e, rl, lc, mul_sum]; sc s hs; rw [g s (mem_range.1 hs)]; push_cast; /-> x : Space;  s : ℕ;  hs : s ∈ range (B.nc m)  ⊢ ↑(w s) / ↑√N * a s x = (↑√N)⁻¹ * (↑(w s) * a s x) -/ ring
  rcases hj.eq_or_lt with rfl | hj
  --> ih : ∀ m_1 < j, m_1 < B.nc m → ∀ j ≤ m_1, ip (B.φ u j) (B.φ u m_1) = ↑(if j = m_1 then 1 else 0)
  --> hi : j < B.nc m;  hj : j ≤ j;  g : ∀ s < B.nc m, B.gs m j s = w s / √N
  --> e1 : B.φ u j = fun x => ↑(√N)⁻¹ * rl (B.nc m) w a x
  --> ⊢ ip (B.φ u j) (B.φ u j) = ↑(if j = j then 1 else 0)
  · have : ip (rl (B.nc m) w a) (rl (B.nc m) w a) = N := ip_rll da (Dec.rl da) fun s _ => ip_rlr (da s) da fun t _ => aa s t
    rw [e1, ip_mull, ip_mulr, this, Complex.conj_ofReal, if_pos rfl]; norm_cast
    --> ⊢ (√N)⁻¹ * ((√N)⁻¹ * N) = 1
    field_simp; /-> ⊢ N = √N ^ 2 -/ exact (Real.sq_sqrt (Real.sqrt_ne_zero'.1 N0).le).symm
  --> hj : j < i
  have e2 : rl (B.nc m) w a = fun x => a i x - rl i pj (B.φ u) x := by
    ext x; simp only [e, rl, lc, w, Complex.ofReal_sub, sub_mul, sum_sub_distrib]; congr 1
    --> x : Space  ⊢ ∑ x_1 ∈ range (B.nc m), ↑↑(if x_1 = i then 1 else 0) * a x_1 x = a i x
    · simp [apply_ite Complex.ofReal, hi]
    --> x : Space
    --> ⊢ ∑ x_1 ∈ range (B.nc m), ↑(∑ b ∈ range i, pj b * B.gs m b x_1) * a x_1 x = ∑ x_1 ∈ range i, ↑(pj x_1) * ∑ x_2 ∈ range (B.nc m), ↑(B.gs m x_1 x_2) * a x_2 x
    · push_cast; simp only [sum_mul, mul_sum, mul_assoc]; /-> ⊢ ∑ x_1 ∈ range (B.nc m), ∑ x_2 ∈ range i, ↑(pj x_2) * (↑(B.gs m x_2 x_1) * a x_1 x) = ∑ x_1 ∈ range i, ∑ i ∈ range (B.nc m), ↑(pj x_1) * (↑(B.gs m x_1 i) * a i x) -/ exact sum_comm
  have e3 : ip (B.φ u j) (a i) = pj j := by simp only [e, pj, hj, if_true]; /-> ⊢ ip (rl (B.nc m) (B.gs m j) a) (a i) = ↑(∑ t ∈ range (B.nc m), B.gs m j t * B.Sb m t i) -/ exact ip_rll da (da i) fun s _ => aa s i
  rw [e1, ip_mulr, e2, ip_subr (B.dφ ..) (da i) (Dec.rl (B.dφ u)), e3, ip_rlr (r := fun b => if j = b then 1 else 0) (B.dφ ..) (B.dφ u)]
  --> ⊢ ↑(√N)⁻¹ * (↑(pj j) - ↑(∑ i ∈ range i, pj i * if j = i then 1 else 0)) = ↑(if j = i then 1 else 0)
  · simp [hj, hj.ne]
  --> ⊢ ∀ i_1 < i, ip (B.φ u j) (B.φ u i_1) = ↑(if j = i_1 then 1 else 0)
  intro b hb; rcases le_total j b with l | l
  --> b : ℕ;  hb : b < i;  l : j ≤ b  ⊢ ip (B.φ u j) (B.φ u b) = ↑(if j = b then 1 else 0)
  · exact ih b hb (by omega) j l
  --> b : ℕ;  hb : b < i;  l : b ≤ j  ⊢ ip (B.φ u j) (B.φ u b) = ↑(if j = b then 1 else 0)
  · simpa only [eq_comm (a := b)] using ip_flip (ih j hj (by omega) b l)
lemma φ_on {u v i j} (hu : u < 11) (hi : i < B.nc (B.am u)) (hj : j < B.nc (B.am v)) : ip (B.φ u i) (B.φ v j) = if u = v ∧ i = j then 1 else 0 := by
  by_cases h : u = v
  --> h : u = v
  · subst h; rcases le_total i j with l | l
    --> hj : j < B.nc (B.am u);  l : i ≤ j  ⊢ ip (B.φ u i) (B.φ u j) = if u = u ∧ i = j then 1 else 0
    · simp [B.φ_on1 hu j hj i l, apply_ite Complex.ofReal]
    --> hj : j < B.nc (B.am u);  l : j ≤ i  ⊢ ip (B.φ u i) (B.φ u j) = if u = u ∧ i = j then 1 else 0
    · simp [ip_flip (B.φ_on1 hu i hi j l), apply_ite Complex.ofReal, eq_comm]
  --> h : ¬u = v
  · refine (ip_rll (B.dχ u) (B.dφ ..) fun s _ => ip_rlr (B.dχ u s) (B.dχ v) fun t _ => ip_prim U ..).trans ?_
    --> ⊢ ↑(∑ i_1 ∈ range (B.n (B.am u)), B.C (B.am u) i i_1 * ∑ i ∈ range (B.n (B.am v)), B.C (B.am v) j i * if mz u = mz v then U.ov (mz u).natAbs (B.pm (B.am u) i_1).a (B.pm (B.am u) i_1).z (B.pm (B.am u) i_1).r (B.pm (B.am v) i).a (B.pm (B.am v) i).z (B.pm (B.am v) i).r else 0) = if u = v ∧ i = j then 1 else 0
    simp [mz_inj, h]
def o (a : ℕ) := B.φ (B.lab a) (B.idx a)
lemma lab11 {a} (h : a < B.NM) : B.lab a < 11 := by have := B.f3 a h; /-> this : 2 ≤ B.lab a ∧ B.lab a ≤ 8 ∧ B.idx a < B.M (B.am (B.lab a)) -/ omega
lemma o_on {a b} (ha : a < B.NM) (hb : b < B.NM) : ip (B.o a) (B.o b) = if a = b then 1 else 0 := by
  have l {a} (h : a < B.NM) := (B.f3 a h).2.2.trans_le (B.f1 _ (B.am6 (B.lab11 h))).2
  --> l : ∀ {a : ℕ}, a < B.NM → B.idx a < B.nc (B.am (B.lab a))
  rw [o, o, B.φ_on (B.lab11 ha) (l ha) (l hb)]
  --> ⊢ (if B.lab a = B.lab b ∧ B.idx a = B.idx b then 1 else 0) = if a = b then 1 else 0
  have := B.f4 a ha b hb; /-> this : a = b ∨ B.lab a ≠ B.lab b ∨ B.idx a ≠ B.idx b -/ exact if_congr (by grind) rfl rfl
lemma φ_sm {u i} (hu : u < 11) (hi : i < B.M (B.am u)) : B.φ u i = rl (B.nsm (B.am u)) (B.C (B.am u) i) (B.χ u) := by
  ext x; refine (sum_subset (range_mono (B.f1 _ (B.am6 hu)).1) fun s a b => ?_).symm
  --> x : Space;  s : ℕ;  a : s ∈ range (B.n (B.am u));  b : s ∉ range (B.nsm (B.am u))
  --> ⊢ (fun i_1 => ↑(B.C (B.am u) i i_1)) s * B.χ u s x = 0
  simp [(B.f2 _ (B.am6 hu) i hi s (mem_range.1 a)).resolve_left (by simpa using b)]
lemma χ_mir {u} (hu : u < 11) (s x) : B.χ (10-u) s x = conj (B.χ u s x) := by
  rw [χ, χ, B.am_mir hu, show mz (10-u) = -mz u by unfold mz; /-> ⊢ ↑(10 - u) - 5 = -(↑u - 5) -/ omega]
  --> ⊢ prim (-mz u) (B.pm (B.am u) s) x = (starRingEnd ℂ) (prim (mz u) (B.pm (B.am u) s) x)
  simp [prim, mo, ga, ← Complex.exp_conj, Wb_cj, Zc_ap]; /-> ⊢ Wc x ^ (-mz u).toNat * ((starRingEnd ℂ) (Wc x) ^ (mz u).toNat * Complex.exp (-(↑(B.pm (B.am u) s).r * (Wc x * (starRingEnd ℂ) (Wc x))) - ↑(B.pm (B.am u) s).a * (↑(x.ofLp 2) - ↑(B.pm (B.am u) s).z) ^ 2)) = (starRingEnd ℂ) (Wc x) ^ (mz u).toNat * (Wc x ^ (-mz u).toNat * Complex.exp (-(↑(B.pm (B.am u) s).r * ((starRingEnd ℂ) (Wc x) * Wc x)) - ↑(B.pm (B.am u) s).a * (↑(x.ofLp 2) - ↑(B.pm (B.am u) s).z) ^ 2)) -/ ring_nf
lemma φ_mir {u} (hu : u < 11) (s x) : B.φ (10-u) s x = conj (B.φ u s x) := by simp [φ, rl, lc, B.am_mir hu, B.χ_mir hu]
end TB
end
end
section
noncomputable section
open MeasureTheory Finset ComplexConjugate
lemma ne_of_re {a : ℂ} (h : 0 < a.re) : a ≠ 0 := by rintro rfl; simp at h
def qq (p q : ℝ) (γ : ℂ) : ℂ := q + p*(γ/(p+γ))
lemma qq_re (p q γ) : (qq p q γ).re = q+p*(γ.re*(p+γ.re)+γ.im*γ.im)/((p+γ.re)*(p+γ.re)+γ.im*γ.im) := by simp [qq, Complex.div_re, Complex.normSq_apply]; /-> ⊢ p * (γ.re * (p + γ.re) / … + γ.im * γ.im / ((p + γ.re) * (p + γ.re) + γ.im * γ.im)) = p * (γ.re * (p + γ.re) + γ.im * γ.im) / ((p + γ.re) * (p + γ.re) + γ.im * γ.im) -/ ring
lemma qq_im (p q γ) : (qq p q γ).im = p*p*γ.im/((p+γ.re)*(p+γ.re)+γ.im*γ.im) := by simp [qq, Complex.div_im, Complex.normSq_apply]; /-> ⊢ p * (γ.im * (p + γ.re) / … - γ.re * γ.im / ((p + γ.re) * (p + γ.re) + γ.im * γ.im)) = p * p * γ.im / ((p + γ.re) * (p + γ.re) + γ.im * γ.im) -/ ring
lemma bd_ker {E} [NormedAddCommGroup E] [MeasurableSpace E] {γ : ℂ} (h : 0 ≤ γ.re) {u : E → ℝ} (m : Measurable u) : Bd fun x => Complex.exp (-γ * (u x^2 : ℝ)) :=
  ⟨by fun_prop, 1, fun x => by rw [Complex.norm_exp, Complex.re_mul_ofReal, Real.exp_le_one_iff]; simp; /-> ⊢ 0 ≤ γ.re * u x ^ 2 -/ positivity⟩
def ZI (γ : ℂ) (p q P Q : ℝ) := ∫ y : ℝ, ∫ x : ℝ, Complex.exp (-γ*((x-y)^2 : ℝ)) * (Complex.exp (-q*(y-Q)^2) * Complex.exp (-p*(x-P)^2))
def TI (γ : ℂ) (p q : ℝ) (A B C D : ℕ) := ∫ y : ℂ, ∫ x : ℂ, Complex.exp (-γ*((x-y)*conj (x-y))) * (g2 q 0 0 C D y * g2 p 0 0 A B x)
def TF (γ : ℂ) (p q : ℝ) (d k l : ℕ) : ℂ := ∑ j ∈ range (k+1), (Real.pi^2*(k+d).choose j*k.choose j*j.factorial*(k-j+d+l).factorial : ℝ) * (γ^(2*(k-j)+d)/(p+γ)^(2*(k-j)+d+j+1)/qq p q γ^(k-j+d+l+1))
section
variable {γ : ℂ} {p q : ℝ} (hγ : 0 ≤ γ.re) (hp : 0 < p) (hq : 0 < q)
include hγ hp hq
lemma qq_pos : 0 < (p+γ).re ∧ 0 < (qq p q γ).re := ⟨by simp; positivity, by rw [qq_re]; have := mul_self_nonneg γ.im; generalize γ.im*γ.im = t at *; /-> t : ℝ;  this : 0 ≤ t  ⊢ 0 < q + p * (γ.re * (p + γ.re) + t) / ((p + γ.re) * (p + γ.re) + t) -/ positivity⟩
lemma ZI_sym (P Q) : ZI γ p q P Q = ZI γ q p Q P := by
  have d {p : ℝ} (hp : 0 < p) (P : ℝ) : Dec fun x : ℝ => Complex.exp (-p*(x-P)^2) := Dec.gauss (by fun_prop) hp (2*p*|P|) fun x => by
    --> hp✝ : 0 < p✝;  x : ℝ  ⊢ (-↑p * (↑x - ↑P) ^ 2).re ≤ -p * ‖x‖ ^ 2 + 2 * p * |P| * ‖x‖
    have := le_abs_self (P*x); rw [abs_mul] at this
    --> this : P * x ≤ |P| * |x|
    norm_cast; simp only [Real.norm_eq_abs, sq_abs]; /-> ⊢ -p * (x - P) ^ 2 ≤ -p * x ^ 2 + 2 * p * |P| * |x| -/ nlinarith [sq_nonneg P]
  rw [ZI, integral_integral_swap ((bd_ker hγ (u := fun x : ℝ × ℝ => x.2-x.1) (by fun_prop)).dec ((d hq Q).tens (d hp P))).int, ZI]
  --> ⊢ ∫ (y : ℝ) (x : ℝ), Complex.exp (-γ * ↑((y - x) ^ 2)) * (Complex.exp (-↑q * (↑x - ↑Q) ^ 2) * Complex.exp (-↑p * (↑y - ↑P) ^ 2)) = ∫ (y : ℝ) (x : ℝ), Complex.exp (-γ * ↑((x - y) ^ 2)) * (Complex.exp (-↑p * (↑y - ↑P) ^ 2) * Complex.exp (-↑q * (↑x - ↑Q) ^ 2))
  congr 1; ext x; congr 1; ext y; rw [show (x-y)^2 = (y-x)^2 by ring]; /-> x y : ℝ  ⊢ Complex.exp (-γ * ↑((y - x) ^ 2)) * (Complex.exp (-↑q * (↑y - ↑Q) ^ 2) * Complex.exp (-↑p * (↑x - ↑P) ^ 2)) = Complex.exp (-γ * ↑((y - x) ^ 2)) * (Complex.exp (-↑p * (↑x - ↑P) ^ 2) * Complex.exp (-↑q * (↑y - ↑Q) ^ 2)) -/ ring
lemma ZI_eq (P Q) : ZI γ p q P Q = (Real.pi/(p+γ))^(1/2:ℂ) * (Real.pi/qq p q γ)^(1/2:ℂ) * Complex.exp (((P-Q)^2 : ℝ)*q*(q/qq p q γ-1)) := by
  obtain ⟨a, b⟩ := qq_pos hγ hp hq; have a0 := ne_of_re a; have b0 := ne_of_re b
  --> a : 0 < (↑p + γ).re;  b : 0 < (qq p q γ).re;  a0 : ↑p + γ ≠ 0;  b0 : qq p q γ ≠ 0
  have i (y : ℝ) : ∫ x : ℝ, Complex.exp (-γ*((x-y)^2 : ℝ)) * (Complex.exp (-q*(y-Q)^2) * Complex.exp (-p*(x-P)^2)) =
      (Real.pi/(p+γ))^(1/2:ℂ) * Complex.exp (-qq p q γ*y^2 + (2*q*Q+2*(qq p q γ-q)*P)*y + (-q*Q^2-(qq p q γ-q)*P^2)) := by
    refine Eq.trans ?_ ((integral_cexp_quadratic (b := -(p+γ)) (neg_lt_zero.2 a) (2*γ*y+2*p*P) (-γ*y^2-q*(y-Q)^2-p*P^2)).trans ?_)
    --> ⊢ … = ∫ (x : ℝ), Complex.exp (-(↑p + γ) * ↑x ^ 2 + (2 * γ * ↑y + 2 * ↑p * ↑P) * ↑x + (-γ * ↑y ^ 2 - ↑q * (↑y - ↑Q) ^ 2 - ↑p * ↑P ^ 2))
    · congr 1; ext x; simp only [← Complex.exp_add]; congr 1; push_cast; /-> x : ℝ  ⊢ -γ * (↑x - ↑y) ^ 2 + (-↑q * (↑y - ↑Q) ^ 2 + -↑p * (↑x - ↑P) ^ 2) = … + … -/ ring
    --> ⊢ (↑Real.pi / - -(↑p + γ)) ^ (1 / 2) * Complex.exp (-γ * ↑y ^ 2 - ↑q * (↑y - ↑Q) ^ 2 - ↑p * ↑P ^ 2 - (2 * γ * ↑y + 2 * ↑p * ↑P) ^ 2 / (4 * -(↑p + γ))) = …
    · rw [neg_neg, qq]; congr 2; field_simp; /-> ⊢ (-(γ * ↑y ^ 2) - ↑q * (↑y - ↑Q) ^ 2 - ↑p * ↑P ^ 2) * 4 * (↑p + γ) - -(2 ^ 2 * (γ * ↑y + ↑p * ↑P) ^ 2) = 4 * (↑y * (-(↑y * (↑q * (↑p + γ) + γ * ↑p)) + 2 * (↑q * ↑Q * (↑p + γ) + ↑P * (↑q * (↑p + γ) + γ * ↑p - ↑q * (↑p + γ)))) + (-(↑q * ↑Q ^ 2 * (↑p + γ)) - ↑P ^ 2 * (↑q * (↑p + γ) + γ * ↑p - ↑q * (↑p + γ)))) -/ ring
  simp only [ZI, i]; rw [integral_const_mul, integral_cexp_quadratic (b := -qq p q γ) (neg_lt_zero.2 b), neg_neg, ← mul_assoc]
  --> ⊢ … * Complex.exp (-↑q * ↑Q ^ 2 - (qq p q γ - ↑q) * ↑P ^ 2 - (2 * ↑q * ↑Q + 2 * (qq p q γ - ↑q) * ↑P) ^ 2 / (4 * -qq p q γ)) = (↑Real.pi / (↑p + γ)) ^ (1 / 2) * (↑Real.pi / qq p q γ) ^ (1 / 2) * …
  congr 2; push_cast; field_simp; /-> ⊢ qq p q γ * (-(↑q * ↑Q ^ 2) - (qq p q γ - ↑q) * ↑P ^ 2) * 4 - -(2 ^ 2 * (↑q * ↑Q + (qq p q γ - ↑q) * ↑P) ^ 2) = ↑q * 4 * (↑P - ↑Q) ^ 2 * (↑q - qq p q γ) -/ ring
lemma TI_eq (k l A B : ℕ) (z : A = 0 ∨ B = 0) : TI γ p q (k+A) (k+B) (l+B) (l+A) = TF γ p q (A+B) k l := by
  obtain ⟨a, b⟩ := qq_pos hγ hp hq; have a0 := ne_of_re a
  --> a : 0 < (↑p + γ).re;  b : 0 < (qq p q γ).re;  a0 : ↑p + γ ≠ 0
  have i (y : ℂ) : ∫ x : ℂ, Complex.exp (-γ*((x-y)*conj (x-y))) * (g2 q 0 0 (l+B) (l+A) y * g2 p 0 0 (k+A) (k+B) x) =
      ∑ j ∈ range (k+1), (Real.pi/(p+γ) * (k+A).choose j * (k+B).descFactorial j * (p+γ)⁻¹^j * (γ/(p+γ))^(2*(k-j)+(A+B))) * g2 (qq p q γ) 0 0 (k-j+(A+B)+l) (k-j+(A+B)+l) y := by
    trans g2 (q+γ) 0 0 (l+B) (l+A) y * ∫ x, g2 (p+γ) ((p+γ)*(γ/(p+γ)*y)) ((p+γ)*(γ/(p+γ)*conj y)) (k+A) (k+B) x
    --> ⊢ … = g2 (↑q + γ) 0 0 (l + B) (l + A) y * ∫ (x : ℂ), g2 (↑p + γ) ((↑p + γ) * (γ / (↑p + γ) * y)) ((↑p + γ) * (γ / (↑p + γ) * (starRingEnd ℂ) y)) (k + A) (k + B) x
    · rw [← integral_const_mul]; congr 1; ext x
      --> x : ℂ  ⊢ … = g2 (↑q + γ) 0 0 (l + B) (l + A) y * …
      have : Complex.exp (-γ*((x-y)*conj (x-y))) * Complex.exp (-q*(y*conj y)) * Complex.exp (-p*(x*conj x)) = Complex.exp (-(q+γ)*(y*conj y)) * Complex.exp (-(p+γ)*(x*conj x) + (p+γ)*(γ/(p+γ)*y)*conj x + (p+γ)*(γ/(p+γ)*conj y)*x) := by
        simp only [← Complex.exp_add, map_sub]; congr 1; field_simp; /-> ⊢ -(γ * (x - y) * ((starRingEnd ℂ) x - (starRingEnd ℂ) y)) + -(y * (starRingEnd ℂ) y * ↑q) + -(x * (starRingEnd ℂ) x * ↑p) = -(y * (starRingEnd ℂ) y * (↑q + γ)) + ((starRingEnd ℂ) x * (-(x * (↑p + γ)) + γ * y) + γ * x * (starRingEnd ℂ) y) -/ ring
      simp only [g2, zero_mul, add_zero]; linear_combination y^(l+B)*conj y^(l+A)*x^(k+A)*conj x^(k+B)*this
    --> ⊢ g2 (↑q + γ) 0 0 (l + B) (l + A) y * ∫ (x : ℂ), g2 (↑p + γ) ((↑p + γ) * (γ / (↑p + γ) * y)) ((↑p + γ) * (γ / (↑p + γ) * (starRingEnd ℂ) y)) (k + A) (k + B) x = …
    rw [g2_int a, ← sum_subset (range_mono (show k+1 ≤ k+A+1 by omega)) fun j h1 h2 => by simp at h1 h2; simp [Nat.descFactorial_of_lt (show k+B < j by omega)], mul_sum, mul_sum]
    --> ⊢ ∑ i ∈ range (k + 1), g2 (↑q + γ) 0 0 (l + B) (l + A) y * (↑Real.pi / (↑p + γ) * Complex.exp ((↑p + γ) * (γ / (↑p + γ) * y) * (γ / (↑p + γ) * (starRingEnd ℂ) y)) * (↑((k + A).choose i) * (↑((k + B).descFactorial i) * (↑p + γ)⁻¹ ^ i * (γ / (↑p + γ) * y) ^ (k + A - i) * (γ / (↑p + γ) * (starRingEnd ℂ) y) ^ (k + B - i)))) = …
    sc j hj; have hj := mem_range.1 hj
    --> j : ℕ;  hj✝ : j ∈ range (k + 1);  hj : j < k + 1
    --> ⊢ g2 (↑q + γ) 0 0 (l + B) (l + A) y * (… * (↑((k + A).choose j) * (↑((k + B).descFactorial j) * (↑p + γ)⁻¹ ^ j * (γ / (↑p + γ) * y) ^ (k + A - j) * (γ / (↑p + γ) * (starRingEnd ℂ) y) ^ (k + B - j)))) = …
    have : Complex.exp (-qq p q γ*(y*conj y)) = Complex.exp (-(q+γ)*(y*conj y)) * Complex.exp ((p+γ)*(γ/(p+γ)*y)*(γ/(p+γ)*conj y)) := by
      rw [← Complex.exp_add, qq]; congr 1; field_simp; /-> ⊢ -((↑q * (↑p + γ) + ↑p * γ) * y * (starRingEnd ℂ) y) = y * (starRingEnd ℂ) y * (-((↑p + γ) * (↑q + γ)) + γ ^ 2) -/ ring
    simp only [g2, zero_mul, add_zero, this]; rw [show k+A-j = k-j+A by omega, show k+B-j = k-j+B by omega]
    generalize γ/(p+γ) = β; generalize p+γ = α; /-> β α : ℂ  ⊢ (long) -/ ring
  simp only [TI, i]; rw [integral_finset_sum _ fun _ _ => (g2_dec b ..).int.const_mul _, TF]; sc j hj
  --> j : ℕ;  hj : j ∈ range (k + 1)  ⊢ (long)
  rw [integral_const_mul, g2_mom b, if_pos rfl, Nat.descFactorial_eq_factorial_mul_choose]; push_cast; generalize p+γ = α
  --> α : ℂ  ⊢ (long)
  rcases z with rfl | rfl <;> simp only [add_zero, zero_add] <;> ring
end
lemma mo_two (γ : ℂ) (p q : Pm) (A B C D) : ∫ y, ∫ x, Complex.exp (-γ*(‖x-y‖^2 : ℝ)) * (mo p A B 0 x * mo q C D 0 y) = ZI γ p.a q.a p.z q.z * TI γ p.r q.r A B C D := by
  rw [ZI, TI, ← cyl]; congr 1; ext y; rw [← cyl]; congr 1; ext x
  --> y x : Space
  --> ⊢ … = Complex.exp (-γ * ↑((x.ofLp 2 - y.ofLp 2) ^ 2)) * (Complex.exp (-↑q.a * (↑(y.ofLp 2) - ↑q.z) ^ 2) * Complex.exp (-↑p.a * (↑(x.ofLp 2) - ↑p.z) ^ 2)) * (Complex.exp (-γ * ((Wc x - Wc y) * (starRingEnd ℂ) (Wc x - Wc y))) * (g2 (↑q.r) 0 0 C D (Wc y) * g2 (↑p.r) 0 0 A B (Wc x)))
  have e p A B x : mo p A B 0 x = Complex.exp (-p.a*(x 2-p.z)^2) * g2 p.r 0 0 A B (Wc x) := by
    simp [mo, ga, g2, Wb_cj, Zc_ap, sub_eq_add_neg, Complex.exp_add]; /-> ⊢ Wc x ^ A * ((starRingEnd ℂ) (Wc x) ^ B * (Complex.exp (-(↑p.r * (Wc x * (starRingEnd ℂ) (Wc x)))) * Complex.exp (-(↑p.a * (↑(x.ofLp 2) + -↑p.z) ^ 2)))) = Complex.exp (-(↑p.a * (↑(x.ofLp 2) + -↑p.z) ^ 2)) * (Wc x ^ A * ((starRingEnd ℂ) (Wc x) ^ B * Complex.exp (-(↑p.r * (Wc x * (starRingEnd ℂ) (Wc x)))))) -/ ring
  have : ((‖x-y‖^2 : ℝ) : ℂ) = ((x 2-y 2)^2 : ℝ) + (Wc x-Wc y)*conj (Wc x-Wc y) := by
    rw [← map_sub, ← Wb_cj, WW, EuclideanSpace.norm_sq_eq]; simp [Fin.sum_univ_three]; /-> ⊢ (↑(x.ofLp 0) - ↑(y.ofLp 0)) ^ 2 + (↑(x.ofLp 1) - ↑(y.ofLp 1)) ^ 2 + (↑(x.ofLp 2) - ↑(y.ofLp 2)) ^ 2 = (↑(x.ofLp 2) - ↑(y.ofLp 2)) ^ 2 + ((↑(x.ofLp 0) - ↑(y.ofLp 0)) ^ 2 + (↑(x.ofLp 1) - ↑(y.ofLp 1)) ^ 2) -/ ring
  rw [this, mul_add, Complex.exp_add, e, e]; /-> ⊢ … * … * (Complex.exp (-↑p.a * (↑(x.ofLp 2) - ↑p.z) ^ 2) * g2 (↑p.r) 0 0 A B (Wc x) * (Complex.exp (-↑q.a * (↑(y.ofLp 2) - ↑q.z) ^ 2) * g2 (↑q.r) 0 0 C D (Wc y))) = Complex.exp (-γ * ↑((x.ofLp 2 - y.ofLp 2) ^ 2)) * (Complex.exp (-↑q.a * (↑(y.ofLp 2) - ↑q.z) ^ 2) * Complex.exp (-↑p.a * (↑(x.ofLp 2) - ↑p.z) ^ 2)) * (Complex.exp (-γ * ((Wc x - Wc y) * (starRingEnd ℂ) (Wc x - Wc y))) * …) -/ ring
namespace TE
variable {U : TU} {B : TB U} (E : TE U B)
lemma md_eq (z : ℂ) : E.md z.re z.im = ‖z‖ := by rw [E.md_]; /-> ⊢ √(z.re * z.re + z.im * z.im) = ‖z‖ -/ rfl
lemma ag_eq {z : ℂ} (h : 0 < z.re) : E.ag z.re z.im = z.arg := by
  have := abs_lt.1 (Complex.abs_arg_lt_pi_div_two_iff.2 (.inl h))
  --> this : -(Real.pi / 2) < z.arg ∧ z.arg < Real.pi / 2
  rw [← Real.arctan_tan this.1 this.2, Complex.tan_arg, E.ag_]; /-> ⊢ (if z.im = 0 then 0 else Real.arctan (z.im / z.re)) = Real.arctan (z.im / z.re) -/ split_ifs with h <;> simp [h]
lemma polar {z : ℂ} (h : 0 < z.re ∨ z.re = 0 ∧ z.im = 0) : z = E.md z.re z.im * Complex.exp (E.ag z.re z.im * Complex.I) := by
  rw [E.md_eq]; rcases h with h | h
  --> h : 0 < z.re  ⊢ z = ↑‖z‖ * Complex.exp (↑(E.ag z.re z.im) * Complex.I)
  · simp [E.ag_eq h]
  --> h : z.re = 0 ∧ z.im = 0  ⊢ z = ↑‖z‖ * Complex.exp (↑(E.ag z.re z.im) * Complex.I)
  · simp [show z = 0 from Complex.ext h.1 h.2]
lemma root {z : ℂ} (h : 0 < z.re) : (Real.pi/z)^(1/2:ℂ) = Real.sqrt (Real.pi/E.md z.re z.im) * Complex.exp ((-E.ag z.re z.im/2 : ℝ) * Complex.I) := by
  have z0 := ne_of_re h
  --> z0 : z ≠ 0
  have : (Real.pi/z).arg = -z.arg := by
    rw [div_eq_mul_inv, Complex.arg_real_mul _ Real.pi_pos, Complex.arg_inv, if_neg fun e => by linarith [(Complex.arg_eq_pi_iff.1 e).1]]
  rw [E.md_eq, E.ag_eq h, show (1/2:ℂ) = (1/2:ℝ) by simp, Complex.cpow_ofReal, this, ← Real.sqrt_eq_rpow, Complex.exp_mul_I, norm_div, Complex.norm_of_nonneg Real.pi_pos.le]
  --> ⊢ ↑√(Real.pi / ‖z‖) * (↑(Real.cos (-z.arg * (1 / 2))) + ↑(Real.sin (-z.arg * (1 / 2))) * Complex.I) = ↑√(Real.pi / ‖z‖) * (Complex.cos ↑(-z.arg / 2) + Complex.sin ↑(-z.arg / 2) * Complex.I)
  simp [div_eq_mul_inv]
lemma qr_eq (p q) (γ : ℂ) : E.qr p q γ.re γ.im = (qq p q γ).re := by rw [E.qr_, qq_re]
lemma qi_eq (p q) (γ : ℂ) : E.qi p γ.re γ.im = (qq p q γ).im := by rw [E.qi_, qq_im]
lemma zf_eq {γ : ℂ} {p q : ℝ} (hγ : 0 ≤ γ.re) (hp : 0 < p) (hq : 0 < q) (P Q) (c : ℂ) :
    c * ZI γ p q P Q = ⟨E.zf p q ((P-Q)^2) γ.re γ.im c.re c.im 0, E.zf p q ((P-Q)^2) γ.re γ.im c.re c.im 1⟩ := by
  obtain ⟨a, b⟩ := qq_pos hγ hp hq
  --> a : 0 < (↑p + γ).re;  b : 0 < (qq p q γ).re
  rw [ZI_eq hγ hp hq, E.root a, E.root b, mul_mul_mul_comm, mul_assoc, ← Complex.exp_add, ← Complex.exp_add]
  --> ⊢ c * (↑√(Real.pi / E.md (↑p + γ).re (↑p + γ).im) * ↑√(Real.pi / E.md (qq p q γ).re (qq p q γ).im) * Complex.exp (↑(-E.ag (↑p + γ).re (↑p + γ).im / 2) * Complex.I + ↑(-E.ag (qq p q γ).re (qq p q γ).im / 2) * Complex.I + ↑((P - Q) ^ 2) * ↑q * (↑q / qq p q γ - 1))) = …
  simp only [E.zf_, E.qr_eq, E.qi_eq p q, Complex.add_re, Complex.add_im, Complex.ofReal_re, Complex.ofReal_im, zero_add]
  generalize qq p q γ = w; generalize (P-Q)^2 = d; generalize E.ag (p+γ.re) γ.im = s; generalize E.ag w.re w.im = t
  --> w : ℂ;  d s t : ℝ  ⊢ (long)
  rw [show ((-s/2:ℝ)*Complex.I+(-t/2:ℝ)*Complex.I+d*q*(q/w-1) : ℂ) = ⟨d*q*(q*w.re/(w.re*w.re+w.im*w.im)-1), -(s+t)/2-d*q*q*w.im/(w.re*w.re+w.im*w.im)⟩ by
    apply Complex.ext <;> simp [Complex.div_re, Complex.div_im, Complex.normSq_apply] <;> ring]
  generalize Real.sqrt _ = x; generalize Real.sqrt _ = y
  --> x y : ℝ  ⊢ (long)
  apply Complex.ext <;> simp [Complex.exp_re, Complex.exp_im] <;> ring
lemma tf_eq {γ : ℂ} {p q : ℝ} (h : 0 < γ.re ∨ γ.re = 0 ∧ γ.im = 0) (hp : 0 < p) (hq : 0 < q) (d k l) :
    TF γ p q d k l = ⟨E.tf d k l p q γ.re γ.im 0, E.tf d k l p q γ.re γ.im 1⟩ := by
  obtain ⟨a, b⟩ := qq_pos (γ := γ) (by rcases h with h | ⟨h, _⟩ <;> linarith) hp hq
  --> a : 0 < (↑p + γ).re;  b : 0 < (qq p q γ).re
  have e {x y z : ℂ} {r s t a b c : ℝ} (hx : x = r*Complex.exp (a*Complex.I)) (hy : y = s*Complex.exp (b*Complex.I)) (hz : z = t*Complex.exp (c*Complex.I)) (i j k : ℕ) :
      x^i/y^j/z^k = (r^i/s^j/t^k : ℝ) * Complex.exp ((i*a-j*b-k*c : ℝ)*Complex.I) := by
    subst hx hy hz; push_cast; simp only [sub_mul, Complex.exp_sub, mul_assoc, Complex.exp_nat_mul]; /-> ⊢ (↑r * Complex.exp (↑a * Complex.I)) ^ i / (↑s * Complex.exp (↑b * Complex.I)) ^ j / (↑t * Complex.exp (↑c * Complex.I)) ^ k = ↑r ^ i / ↑s ^ j / ↑t ^ k * (Complex.exp (↑a * Complex.I) ^ i / Complex.exp (↑b * Complex.I) ^ j / Complex.exp (↑c * Complex.I) ^ k) -/ ring
  apply Complex.ext <;>
  simp only [TF, E.tf_, E.cs_, E.qr_eq, E.qi_eq p q, e (E.polar h) (E.polar (.inl a)) (E.polar (.inl b)), Complex.re_sum, Complex.im_sum, Complex.re_ofReal_mul, Complex.im_ofReal_mul,
    Complex.exp_ofReal_mul_I_re, Complex.exp_ofReal_mul_I_im, Complex.add_re, Complex.add_im, Complex.ofReal_re, Complex.ofReal_im, zero_add, if_true, one_ne_zero, if_false, mul_assoc]
end TE
end
end
section
noncomputable section
open MeasureTheory Finset ComplexConjugate
abbrev S2 := Space × Space
def ts (f g : Space → ℂ) : S2 → ℂ := fun x => f x.1 * g x.2
lemma Dec.ts {f g} (h : Dec f) (i : Dec g) : Dec (ts f g) := h.tens i
lemma ts_l (n c f g) : ts (rl n c f) g = rl n c fun i => ts (f i) g := by ext x; /-> x : S2  ⊢ ts (rl n c f) g x = rl n c (fun i => ts (f i) g) x -/ simp [ts, rl, lc, sum_mul, mul_assoc]
lemma ts_r (n c f g) : ts g (rl n c f) = rl n c fun i => ts g (f i) := by ext x; /-> x : S2  ⊢ ts g (rl n c f) x = rl n c (fun i => ts g (f i)) x -/ simp [ts, rl, lc, mul_sum, mul_left_comm]
namespace TB
variable {U : TU} (B : TB U)
def dp (d : ℕ) : Pm := ⟨B.ep (B.dZ d), B.eP (B.dZ d), B.tp (B.dT d), by rw [B.ep_]; exact add_pos (B.za0 _) (B.za0 _), by rw [B.tp_]; /-> ⊢ 0 < B.rp (B.ta (B.dT d)) + B.rp (B.tb (B.dT d)) -/ exact add_pos (B.rp0 _) (B.rp0 _)⟩
lemma den {u v s t} (hu : u < 11) (hv : v < 11) (hs : s < B.n (B.am u)) (ht : t < B.n (B.am v)) (x) :
    conj (B.χ u s x) * B.χ v t x = B.eK (B.dZ (B.di u s v t)) * mo (B.dp (B.di u s v t)) (B.tk (B.dT (B.di u s v t))+(v-u)) (B.tk (B.dT (B.di u s v t))+(u-v)) 0 x := by
  obtain ⟨a, b, c, d⟩ := B.f5 u hu v hv s hs t ht
  --> a : B.tD (B.dT (B.di u s v t)) = u - v + (v - u)
  --> b : 2 * B.tk (B.dT (B.di u s v t)) + B.tD (B.dT (B.di u s v t)) = B.am u + B.am v
  --> c : B.ta (B.dT (B.di u s v t)) = B.ir (B.am u) s ∧ B.tb (B.dT (B.di u s v t)) = B.ir (B.am v) t ∨ B.tb (B.dT (B.di u s v t)) = B.ir (B.am u) s ∧ B.ta (B.dT (B.di u s v t)) = B.ir (B.am v) t
  --> d : B.ea (B.dZ (B.di u s v t)) = B.iz (B.am u) s ∧ B.eb (B.dZ (B.di u s v t)) = B.iz (B.am v) t ∨ B.eb (B.dZ (B.di u s v t)) = B.iz (B.am u) s ∧ B.ea (B.dZ (B.di u s v t)) = B.iz (B.am v) t
  rw [χ, χ, prim_mul]; simp only [B.am_] at b; congr 2
  --> b : 2 * B.tk (B.dT (B.di u s v t)) + B.tD (B.dT (B.di u s v t)) = u - 5 + (5 - u) + (v - 5 + (5 - v))
  --> ⊢ (B.pm (B.am u) s).K (B.pm (B.am v) t) = B.eK (B.dZ (B.di u s v t))
  · simp only [Pm.K, pm, B.eK_, B.ep_, B.pA_, B.pZ_]; rcases d with d | d <;> rw [d.1, d.2]; ring_nf
  --> b : 2 * B.tk (B.dT (B.di u s v t)) + B.tD (B.dT (B.di u s v t)) = u - 5 + (5 - u) + (v - 5 + (5 - v))
  --> ⊢ (B.pm (B.am u) s).mul (B.pm (B.am v) t) = B.dp (B.di u s v t)
  · simp only [Pm.mul, dp, pm, B.ep_, B.eP_, B.tp_, B.pA_, B.pZ_, B.pR_, Pm.mk.injEq]
    rcases d with d | d <;> rcases c with c | c <;> simp only [d.1, d.2, c.1, c.2, add_comm, and_self]
  --> b : 2 * B.tk (B.dT (B.di u s v t)) + B.tD (B.dT (B.di u s v t)) = u - 5 + (5 - u) + (v - 5 + (5 - v))
  --> ⊢ (-mz u).toNat + (mz v).toNat = B.tk (B.dT (B.di u s v t)) + (v - u)
  all_goals clear c d; unfold mz; omega
end TB
namespace TE
variable {U : TU} {B : TB U} (E : TE U B)
def γ (k : ℕ) : ℂ := ⟨E.gr k, E.gi k⟩
def c (k : ℕ) : ℂ := ⟨E.cr k, E.ci k⟩
def vu (u : ℝ) : ℝ := ∑ k ∈ range E.K, (E.c k * Complex.exp (-E.γ k * u)).re
def v (x : Space) := E.vu (‖x‖^2)
lemma γ0 {k} (h : k ∈ range E.K) : 0 ≤ (E.γ k).re := by rcases E.f0 k (mem_range.1 h) with h | h; exact h.le; /-> h : E.gr k = 0 ∧ E.gi k = 0 -/ exact h.1.ge
lemma v_eq (x) : (E.v x : ℂ) = ∑ k ∈ range E.K, (E.c k/2 * Complex.exp (-E.γ k * (‖x‖^2 : ℝ)) + conj (E.c k)/2 * Complex.exp (-conj (E.γ k) * (‖x‖^2 : ℝ))) := by
  rw [v, vu, Complex.ofReal_sum]; sc k hk; rw [Complex.re_eq_add_conj]; simp [← Complex.exp_conj]; /-> k : ℕ;  hk : k ∈ range E.K  ⊢ (E.c k * Complex.exp (-(E.γ k * ↑‖x‖ ^ 2)) + (starRingEnd ℂ) (E.c k) * Complex.exp (-((starRingEnd ℂ) (E.γ k) * ↑‖x‖ ^ 2))) / 2 = E.c k / 2 * Complex.exp (-(E.γ k * ↑‖x‖ ^ 2)) + (starRingEnd ℂ) (E.c k) / 2 * Complex.exp (-((starRingEnd ℂ) (E.γ k) * ↑‖x‖ ^ 2)) -/ ring
lemma bv : Bd fun x => (E.v x : ℂ) := by
  simp only [v_eq]; /-> ⊢ Bd fun x => ∑ k ∈ range E.K, (E.c k / 2 * Complex.exp (-E.γ k * ↑(‖x‖ ^ 2)) + (starRingEnd ℂ) (E.c k) / 2 * Complex.exp (-(starRingEnd ℂ) (E.γ k) * ↑(‖x‖ ^ 2))) -/ exact Bd.sum _ fun k hk => ((Bd.const _).mul (bd_ker (E.γ0 hk) measurable_norm)).add ((Bd.const _).mul (bd_ker (γ := conj (E.γ k)) (E.γ0 hk) measurable_norm))
def mv (g : S2 → ℂ) : S2 → ℂ := fun x => E.v (x.1-x.2) * g x
lemma dmv {g} (h : Dec g) : Dec (E.mv g) := (E.bv.comp (u := fun x : S2 => x.1-x.2) (by fun_prop)).dec h
def Ω (f g : S2 → ℂ) := ip f (E.mv g)
lemma Ω_flip {f g} {r : ℝ} (h : E.Ω f g = r) : E.Ω g f = r := by
  rw [← ip_flip h]; simp only [Ω, ip, mv, map_mul, Complex.conj_ofReal]; congr 1; ext; /-> x✝ : S2  ⊢ (starRingEnd ℂ) (g x✝) * (↑(E.v (x✝.1 - x✝.2)) * f x✝) = ↑(E.v (x✝.1 - x✝.2)) * (starRingEnd ℂ) (g x✝) * f x✝ -/ ring
lemma Ω_l {n c f} {r : ℕ → ℝ} {g : ℕ → S2 → ℂ} (hg : ∀ i, Dec (g i)) (hf : Dec f) (h : ∀ i < n, E.Ω (g i) f = r i) : E.Ω (rl n c g) f = (∑ i ∈ range n, c i * r i : ℝ) := ip_rll hg (E.dmv hf) h
lemma Ω_r {n c f} {r : ℕ → ℝ} {g : ℕ → S2 → ℂ} (hf : Dec f) (hg : ∀ i, Dec (g i)) (h : ∀ i < n, E.Ω f (g i) = r i) : E.Ω f (rl n c g) = (∑ i ∈ range n, c i * r i : ℝ) := E.Ω_flip (E.Ω_l hg hf fun i hi => E.Ω_flip (h i hi))
lemma Ω_sw (f g : S2 → ℂ) : E.Ω (fun x => f x.swap) (fun x => g x.swap) = E.Ω f g := by
  refine Eq.trans ?_ (integral_prod_swap (μ := volume) (ν := volume) fun x => conj (f x) * E.mv g x)
  --> ⊢ … = ∫ (z : Space × Space), (starRingEnd ℂ) (f z.swap) * E.mv g z.swap ∂volume.prod volume
  exact integral_congr_ae (.of_forall fun x => by simp [mv, v, norm_sub_rev x.1])
lemma Ω_ts (a b c d) : E.Ω (ts b a) (ts d c) = E.Ω (ts a b) (ts c d) := by rw [← E.Ω_sw]; /-> ⊢ (E.Ω (fun x => ts b a (Prod.swap x)) fun x => ts d c (Prod.swap x)) = E.Ω (ts a b) (ts c d) -/ congr 1 <;> exact funext fun _ => mul_comm _ _
lemma Ω_cj {f g f' g'} {r : ℝ} (h : E.Ω f g = r) (a : ∀ x, f' x = conj (f x)) (b : ∀ x, g' x = conj (g x)) : E.Ω f' g' = r := by
  rw [← Complex.conj_ofReal, ← h]; /-> ⊢ E.Ω f' g' = (starRingEnd ℂ) (E.Ω f g) -/ simp [Ω, ip, mv, ← integral_conj, a, b]
lemma zt_eq {k} (hk : k ∈ range E.K) (a b) : (⟨E.zt a b k 0, E.zt a b k 1⟩ : ℂ) = (B.eK a * B.eK b : ℝ) * (E.c k * ZI (E.γ k) (B.ep a) (B.ep b) (B.eP a) (B.eP b)) ∧ 0 < B.ep a := by
  have p a : 0 < B.ep a := by rw [B.ep_]; /-> ⊢ 0 < B.za (B.ea a) + B.za (B.eb a) -/ exact add_pos (B.za0 _) (B.za0 _)
  rw [E.zf_eq (E.γ0 hk) (p a) (p b), Complex.ofReal_mul', E.zt_, E.zt_]; exact ⟨rfl, p a⟩
lemma pr_eq (c d) (h : B.tD (B.dT d) = B.tD (B.dT c)) (l : B.tlo (B.tD (B.dT d)) ≤ B.dT d) : E.pr c d = ∑ k ∈ range E.K,
    (TF (E.γ k) (B.dp c).r (B.dp d).r (B.tD (B.dT c)) (B.tk (B.dT c)) (B.tk (B.dT d)) * ((B.eK (B.dZ c) * B.eK (B.dZ d) : ℝ) * (E.c k * ZI (E.γ k) (B.dp c).a (B.dp d).a (B.dp c).z (B.dp d).z))).re := by
  rw [E.pr_]; dsimp only
  rw [ite_eq_right_iff.2 fun h => by simp only [E.ztT_, h.1, h.2.1, Nat.div_add_mod', h.2.2, if_true]]
  --> ⊢ ∑ k ∈ range E.K, (E.tt (B.dT c) (B.dT d - B.tlo (B.tD (B.dT c))) k 0 * E.zt (max (B.dZ c) (B.dZ d)) (min (B.dZ c) (B.dZ d)) k 0 - E.tt (B.dT c) (B.dT d - B.tlo (B.tD (B.dT c))) k 1 * E.zt (max (B.dZ c) (B.dZ d)) (min (B.dZ c) (B.dZ d)) k 1) = …
  sc k hk
  --> k : ℕ;  hk : k ∈ range E.K
  --> ⊢ E.tt (B.dT c) (B.dT d - B.tlo (B.tD (B.dT c))) k 0 * E.zt (max (B.dZ c) (B.dZ d)) (min (B.dZ c) (B.dZ d)) k 0 - E.tt (B.dT c) (B.dT d - B.tlo (B.tD (B.dT c))) k 1 * E.zt (max (B.dZ c) (B.dZ d)) (min (B.dZ c) (B.dZ d)) k 1 = (TF (E.γ k) (B.dp c).r (B.dp d).r (B.tD (B.dT c)) (B.tk (B.dT c)) (B.tk (B.dT d)) * (↑(B.eK (B.dZ c) * B.eK (B.dZ d)) * (E.c k * ZI (E.γ k) (B.dp c).a (B.dp d).a (B.dp c).z (B.dp d).z))).re
  have s a b : (⟨E.zt (max a b) (min a b) k 0, E.zt (max a b) (min a b) k 1⟩ : ℂ) = ⟨E.zt a b k 0, E.zt a b k 1⟩ := by
    rcases le_total b a with h | h; /-> h : b ≤ a -/ · simp [h]
    --> h : a ≤ b
    rw [max_eq_right h, min_eq_left h, (E.zt_eq hk _ _).1, (E.zt_eq hk _ _).1, ZI_sym (E.γ0 hk) (E.zt_eq hk b a).2 (E.zt_eq hk a b).2, mul_comm (B.eK a)]
  simp only [Complex.mk.injEq] at s
  --> s : ∀ (a b : ℕ), E.zt (max a b) (min a b) k 0 = E.zt a b k 0 ∧ E.zt (max a b) (min a b) k 1 = E.zt a b k 1
  rw [E.tf_eq (γ := E.γ k) (E.f0 k (mem_range.1 hk)) (B.dp c).hr (B.dp d).hr]; rw [h] at l
  --> l : B.tlo (B.tD (B.dT c)) ≤ B.dT d
  --> ⊢ … = ({ re := E.tf (B.tD (B.dT c)) (B.tk (B.dT c)) (B.tk (B.dT d)) (B.dp c).r (B.dp d).r (E.γ k).re (E.γ k).im 0, im := E.tf (B.tD (B.dT c)) (B.tk (B.dT c)) (B.tk (B.dT d)) (B.dp c).r (B.dp d).r (E.γ k).re (E.γ k).im 1 } * …).re
  simp only [TB.dp, ← (E.zt_eq hk _ _).1, Complex.mul_re, (s _ _).1, (s _ _).2, E.tt_, Nat.add_sub_cancel' l, h, if_true]; rfl
lemma pr_spec {u v x y s t a b} (hu : u < 11) (hv : v < 11) (hx : x < 11) (hy : y < 11) (hs : s < B.n (B.am u)) (ht : t < B.n (B.am v)) (ha : a < B.n (B.am x)) (hb : b < B.n (B.am y)) (e : u+x = v+y) :
    E.Ω (ts (B.χ u s) (B.χ x a)) (ts (B.χ v t) (B.χ y b)) = E.pr (B.di u s v t) (B.di x a y b) := by
  have d1 := B.den hu hv hs ht; have d2 := B.den hx hy ha hb
  --> d1 : ∀ (x : Space), (starRingEnd ℂ) (B.χ u s x) * B.χ v t x = ↑(B.eK (B.dZ (B.di u s v t))) * mo (B.dp (B.di u s v t)) (B.tk (B.dT (B.di u s v t)) + (v - u)) (B.tk (B.dT (B.di u s v t)) + (u - v)) 0 x
  --> d2 : ∀ (x_1 : Space), (starRingEnd ℂ) (B.χ x a x_1) * B.χ y b x_1 = ↑(B.eK (B.dZ (B.di x a y b))) * mo (B.dp (B.di x a y b)) (B.tk (B.dT (B.di x a y b)) + (y - x)) (B.tk (B.dT (B.di x a y b)) + (x - y)) 0 x_1
  have t1 := (B.f5 u hu v hv s hs t ht).1; have t2 := (B.f5 x hx y hy a ha b hb).1
  --> t1 : B.tD (B.dT (B.di u s v t)) = u - v + (v - u);  t2 : B.tD (B.dT (B.di x a y b)) = x - y + (y - x)
  rw [E.pr_eq _ _ (by omega) (E.f1 x hx y hy a ha b hb), t1]
  --> ⊢ … = ↑(∑ k ∈ range E.K, (TF (E.γ k) (B.dp (B.di u s v t)).r (B.dp (B.di x a y b)).r (u - v + (v - u)) (B.tk (B.dT (B.di u s v t))) (B.tk (B.dT (B.di x a y b))) * (↑(B.eK (B.dZ (B.di u s v t)) * B.eK (B.dZ (B.di x a y b))) * (E.c k * ZI (E.γ k) (B.dp (B.di u s v t)).a (B.dp (B.di x a y b)).a (B.dp (B.di u s v t)).z (B.dp (B.di x a y b)).z))).re)
  rw [show y-x = u-v by omega, show x-y = v-u by omega] at d2
  --> d2 : ∀ (x_1 : Space), … = ↑(B.eK (B.dZ (B.di x a y b))) * mo (B.dp (B.di x a y b)) (B.tk (B.dT (B.di x a y b)) + (u - v)) (B.tk (B.dT (B.di x a y b)) + (v - u)) 0 x_1
  generalize B.di u s v t = c at *; generalize B.di x a y b = d at *
  --> c : ℕ
  --> d1 : ∀ (x : Space), … = ↑(B.eK (B.dZ c)) * mo (B.dp c) (B.tk (B.dT c) + (v - u)) (B.tk (B.dT c) + (u - v)) 0 x
  --> t1 : B.tD (B.dT c) = u - v + (v - u);  d : ℕ
  --> d2 : ∀ (x_1 : Space), … = ↑(B.eK (B.dZ d)) * mo (B.dp d) (B.tk (B.dT d) + (u - v)) (B.tk (B.dT d) + (v - u)) 0 x_1
  --> t2 : B.tD (B.dT d) = x - y + (y - x)
  --> ⊢ … = ↑(∑ k ∈ range E.K, (TF (E.γ k) (B.dp c).r (B.dp d).r (u - v + (v - u)) (B.tk (B.dT c)) (B.tk (B.dT d)) * (↑(B.eK (B.dZ c) * B.eK (B.dZ d)) * (E.c k * ZI (E.γ k) (B.dp c).a (B.dp d).a (B.dp c).z (B.dp d).z))).re)
  let F (γ : ℂ) (p : S2) := Complex.exp (-γ*(‖p.1-p.2‖^2 : ℝ)) * (mo (B.dp c) (B.tk (B.dT c)+(v-u)) (B.tk (B.dT c)+(u-v)) 0 p.1 * mo (B.dp d) (B.tk (B.dT d)+(u-v)) (B.tk (B.dT d)+(v-u)) 0 p.2)
  have I (γ : ℂ) (h : 0 ≤ γ.re) : Integrable (F γ) := ((bd_ker h (u := fun p : S2 => ‖p.1-p.2‖) (by fun_prop)).dec ((mo_dec ..).tens (mo_dec ..))).int
  have J (γ : ℂ) (h : 0 ≤ γ.re) : ∫ p, F γ p = _ := (integral_prod_symm _ (I γ h)).trans ((mo_two γ ..).trans (congrArg _ (TI_eq h (B.dp c).hr (B.dp d).hr _ _ (v-u) (u-v) (by omega))))
  --> J : ∀ (γ : ℂ), 0 ≤ γ.re → ∫ (p : S2), F γ p = ZI γ (B.dp c).a (B.dp d).a (B.dp c).z (B.dp d).z * TF γ (B.dp c).r (B.dp d).r (v - u + (u - v)) (B.tk (B.dT c)) (B.tk (B.dT d))
  trans (B.eK (B.dZ c) * B.eK (B.dZ d)) * ∫ p, ∑ k ∈ range E.K, (E.c k/2 * F (E.γ k) p + conj (E.c k)/2 * F (conj (E.γ k)) p)
  --> ⊢ … = ↑(B.eK (B.dZ c)) * ↑(B.eK (B.dZ d)) * ∫ (p : S2), ∑ k ∈ range E.K, (E.c k / 2 * F (E.γ k) p + (starRingEnd ℂ) (E.c k) / 2 * F ((starRingEnd ℂ) (E.γ k)) p)
  · rw [← integral_const_mul, Ω, ip]; congr 1; ext p
    --> p : S2
    --> ⊢ (starRingEnd ℂ) (ts (B.χ u s) (B.χ x a) p) * E.mv (ts (B.χ v t) (B.χ y b)) p = ↑(B.eK (B.dZ c)) * ↑(B.eK (B.dZ d)) * …
    simp only [mv, ts, map_mul]; rw [mul_left_comm, mul_mul_mul_comm, d1, d2, v_eq, sum_mul, mul_sum]; sc k hk; simp only [F]; /-> k : ℕ;  hk : k ∈ range E.K  ⊢ (long) -/ ring
  --> ⊢ ↑(B.eK (B.dZ c)) * ↑(B.eK (B.dZ d)) * ∫ (p : S2), ∑ k ∈ range E.K, (E.c k / 2 * F (E.γ k) p + (starRingEnd ℂ) (E.c k) / 2 * F ((starRingEnd ℂ) (E.γ k)) p) = …
  rw [integral_finset_sum _ fun k hk => ((I _ (E.γ0 hk)).const_mul _).fun_add ((I (conj (E.γ k)) (E.γ0 hk)).const_mul _), mul_sum, Complex.ofReal_sum]; sc k hk
  --> k : ℕ;  hk : k ∈ range E.K
  --> ⊢ ↑(B.eK (B.dZ c)) * ↑(B.eK (B.dZ d)) * ∫ (a : S2), E.c k / 2 * F (E.γ k) a + (starRingEnd ℂ) (E.c k) / 2 * F ((starRingEnd ℂ) (E.γ k)) a = ↑…
  rw [integral_add ((I _ (E.γ0 hk)).const_mul _) ((I (conj (E.γ k)) (E.γ0 hk)).const_mul _), integral_const_mul, integral_const_mul (conj _/2), J _ (E.γ0 hk), J (conj (E.γ k)) (E.γ0 hk), Complex.re_eq_add_conj, add_comm (u-v)]
  have z γ p q P Q : ZI (conj γ) p q P Q = conj (ZI γ p q P Q) := by simp [ZI, ← integral_conj, ← Complex.exp_conj]
  have w γ p q d k l : TF (conj γ) p q d k l = conj (TF γ p q d k l) := by simp [TF, qq]
  simp only [z, w, map_mul, Complex.conj_ofReal]; push_cast; ring
lemma prS_spec {u v x y s t a b} (hu : u < 11) (hv : v < 11) (hx : x < 11) (hy : y < 11) (hs : s < B.n (B.am u)) (ht : t < B.n (B.am v)) (ha : a < B.n (B.am x)) (hb : b < B.n (B.am y)) (e : u+x = v+y) :
    E.Ω (ts (B.χ u s) (B.χ x a)) (ts (B.χ v t) (B.χ y b)) = E.prS (B.di u s v t) (B.di x a y b) := by
  rw [E.prS_, E.prM_]; dsimp only
  rw [ite_eq_right_iff.2 fun h => by simp only [E.prT_, h.1, h.2.1, Nat.div_add_mod', h.2.2, if_true]]
  --> ⊢ … = ↑(E.pr (max (B.di u s v t) (B.di x a y b)) (min (B.di u s v t) (B.di x a y b)))
  rcases le_total (B.di u s v t) (B.di x a y b) with h | h
  --> h : B.di u s v t ≤ B.di x a y b
  · rw [max_eq_right h, min_eq_left h, ← E.Ω_ts, E.pr_spec hx hy hu hv ha hb hs ht (by omega)]
  --> h : B.di x a y b ≤ B.di u s v t
  · rw [max_eq_left h, min_eq_right h, E.pr_spec hu hv hx hy hs ht ha hb e]
def Sp4 (H : ℕ → ℕ → ℕ → ℕ → ℕ → ℕ → ℕ → ℕ → ℝ) (c : ℕ → ℕ → Prop := fun _ _ => True) := ∀ u v x y i j k l, u < 11 → v < 11 → x < 11 → y < 11 → i < B.M (B.am u) → j < B.M (B.am v) → k < B.M (B.am x) → l < B.M (B.am y) → u+x = v+y →
    E.Ω (ts (B.φ u i) (B.φ x k)) (ts (B.φ v j) (B.φ y l)) = H u i v j x k y l
lemma hd_spec : E.Sp4 E.hdM := by
  have ma u i v t d : E.haM u i v t d = E.ha u i v t d := by rw [E.haM_]; /-> ⊢ (let r := E.haer u i v t; let c := d - E.halo r; if c < E.haw r ∧ E.hadr r 0 = u ∧ E.hadr r 1 = i ∧ E.hadr r 2 = v ∧ E.hadr r 3 = t ∧ E.halo r + c = d then E.haT r c else E.ha u i v t d) = E.ha u i v t d -/ exact ite_eq_right_iff.2 fun h => by simp only [E.haT_, h, if_true]
  have mb u i v t d : E.hbM u i v t d = E.hb u i v t d := by rw [E.hbM_]; /-> ⊢ (let r := E.hber u i v t; let c := d - E.hblo r; if c < E.hbw r ∧ E.hbdr r 0 = u ∧ E.hbdr r 1 = i ∧ E.hbdr r 2 = v ∧ E.hbdr r 3 = t ∧ E.hblo r + c = d then E.hbT r c else E.hb u i v t d) = E.hb u i v t d -/ exact ite_eq_right_iff.2 fun h => by simp only [E.hbT_, h, if_true]
  have mc u i v j x k y l : E.hcM u i v j x k y l = E.hc u i v j x k y l := by rw [E.hcM_]; /-> ⊢ (let r := E.hcer u i v j; let c := E.hcec x k y l - E.hclo r; if c < E.hcw r ∧ E.hcdr r 0 = u ∧ E.hcdr r 1 = i ∧ E.hcdr r 2 = v ∧ E.hcdr r 3 = j ∧ E.hcdc (E.hclo r + c) 0 = x ∧ E.hcdc (E.hclo r + c) 1 = k ∧ E.hcdc (E.hclo r + c) 2 = y ∧ E.hcdc (E.hclo r + c) 3 = l then E.hcT r c else E.hc u i v j x k y l) = E.hc u i v j x k y l -/ exact ite_eq_right_iff.2 fun h => by simp only [E.hcT_, h, if_true]
  have md u i v j x k y l : E.hdM u i v j x k y l = E.hd u i v j x k y l := by rw [E.hdM_]; /-> ⊢ (let r := E.hder u i v j; let c := E.hdec x k y l - E.hdlo r; if c < E.hdw r ∧ E.hddr r 0 = u ∧ E.hddr r 1 = i ∧ E.hddr r 2 = v ∧ E.hddr r 3 = j ∧ E.hddc (E.hdlo r + c) 0 = x ∧ E.hddc (E.hdlo r + c) 1 = k ∧ E.hddc (E.hdlo r + c) 2 = y ∧ E.hddc (E.hdlo r + c) 3 = l then E.hdT r c else E.hd u i v j x k y l) = E.hd u i v j x k y l -/ exact ite_eq_right_iff.2 fun h => by simp only [E.hdT_, h, if_true]
  intro u v x y i j k l hu hv hx hy hi hj hk hl e
  --> u v x y i j k l : ℕ;  hu : u < 11;  hv : v < 11;  hx : x < 11;  hy : y < 11;  hi : i < B.M (B.am u)
  --> hj : j < B.M (B.am v);  hk : k < B.M (B.am x);  hl : l < B.M (B.am y);  e : u + x = v + y
  --> ⊢ E.Ω (ts (B.φ u i) (B.φ x k)) (ts (B.φ v j) (B.φ y l)) = ↑(E.hdM u i v j x k y l)
  have L {u s} (hu : u < 11) (h : s < B.nsm (B.am u)) := h.trans_le (B.f1 _ (B.am6 hu)).1
  --> L : ∀ {u s : ℕ}, u < 11 → s < B.nsm (B.am u) → s < B.n (B.am u)
  rw [md, E.hd_, B.φ_sm hy hl, ts_r]; refine E.Ω_r ((B.dφ ..).ts (B.dφ ..)) (fun _ => (B.dφ ..).ts (B.dχ ..)) fun b hb => ?_
  --> b : ℕ;  hb : b < B.nsm (B.am y)
  --> ⊢ E.Ω (ts (B.φ u i) (B.φ x k)) (ts (B.φ v j) (B.χ y b)) = ↑(E.hcM u i v j x k y b)
  rw [mc, E.hc_, B.φ_sm hx hk, ts_r]; refine E.Ω_l (fun _ => (B.dφ ..).ts (B.dχ ..)) ((B.dφ ..).ts (B.dχ ..)) fun a ha => ?_
  --> a : ℕ;  ha : a < B.nsm (B.am x)
  --> ⊢ E.Ω (ts (B.φ u i) (B.χ x a)) (ts (B.φ v j) (B.χ y b)) = ↑(E.hbM u i v j (B.di x a y b))
  rw [mb, E.hb_, B.φ_sm hv hj, ts_l]; refine E.Ω_r ((B.dφ ..).ts (B.dχ ..)) (fun _ => (B.dχ ..).ts (B.dχ ..)) fun t ht => ?_
  --> t : ℕ;  ht : t < B.nsm (B.am v)
  --> ⊢ E.Ω (ts (B.φ u i) (B.χ x a)) (ts (B.χ v t) (B.χ y b)) = ↑(E.haM u i v t (B.di x a y b))
  rw [ma, E.ha_, B.φ_sm hu hi, ts_l]; refine E.Ω_l (fun _ => (B.dχ ..).ts (B.dχ ..)) ((B.dχ ..).ts (B.dχ ..)) fun s hs => ?_
  --> s : ℕ;  hs : s < B.nsm (B.am u)
  --> ⊢ E.Ω (ts (B.χ u s) (B.χ x a)) (ts (B.χ v t) (B.χ y b)) = ↑(E.prS (B.di u s v t) (B.di x a y b))
  exact E.prS_spec hu hv hx hy (L hu hs) (L hv ht) (L hx ha) (L hy hb) e
lemma hg_spec : E.Sp4 E.hg := by
  have M {u i} (hu : u < 11) (h : i < B.M (B.am u)) : i < B.M (B.am (10-u)) := by rwa [B.am_mir hu]
  have T (u : ℕ) : 10-u < 11 := by omega
  have a : E.Sp4 E.he := by
    intro u v x y i j k l hu hv hx hy hi hj hk hl e
    --> u v x y i j k l : ℕ;  hu : u < 11;  hv : v < 11;  hx : x < 11;  hy : y < 11;  hi : i < B.M (B.am u)
    --> hj : j < B.M (B.am v);  hk : k < B.M (B.am x);  hl : l < B.M (B.am y);  e : u + x = v + y
    --> ⊢ E.Ω (ts (B.φ u i) (B.φ x k)) (ts (B.φ v j) (B.φ y l)) = ↑(E.he u i v j x k y l)
    rw [E.he_]; split_ifs; /-> h✝ : 10 ≤ x + y  ⊢ E.Ω (ts (B.φ u i) (B.φ x k)) (ts (B.φ v j) (B.φ y l)) = ↑(E.hdM u i v j x k y l) -/ · apply E.hd_spec <;> assumption
    --> h✝ : ¬10 ≤ x + y
    --> ⊢ E.Ω (ts (B.φ u i) (B.φ x k)) (ts (B.φ v j) (B.φ y l)) = ↑(E.hdM u i v j (10 - y) l (10 - x) k)
    rw [← E.hd_spec _ _ _ _ _ _ _ _ hu hv (T _) (T _) hi hj (M hy hl) (M hx hk) (by omega)]
    --> ⊢ … = E.Ω (ts (B.φ u i) (B.φ (10 - y) l)) (ts (B.φ v j) (B.φ (10 - x) k))
    simp only [Ω, ip, mv, ts, B.φ_mir hx, B.φ_mir hy, map_mul, Complex.conj_conj]; congr 1; ext; /-> x✝ : S2  ⊢ (starRingEnd ℂ) (B.φ u i x✝.1) * (starRingEnd ℂ) (B.φ x k x✝.2) * (↑(E.v (x✝.1 - x✝.2)) * (B.φ v j x✝.1 * B.φ y l x✝.2)) = (starRingEnd ℂ) (B.φ u i x✝.1) * B.φ y l x✝.2 * (↑(E.v (x✝.1 - x✝.2)) * (B.φ v j x✝.1 * (starRingEnd ℂ) (B.φ x k x✝.2))) -/ ring
  have b : E.Sp4 E.hf := by
    intro u v x y i j k l hu hv hx hy hi hj hk hl e
    --> u v x y i j k l : ℕ;  hu : u < 11;  hv : v < 11;  hx : x < 11;  hy : y < 11;  hi : i < B.M (B.am u)
    --> hj : j < B.M (B.am v);  hk : k < B.M (B.am x);  hl : l < B.M (B.am y);  e : u + x = v + y
    --> ⊢ E.Ω (ts (B.φ u i) (B.φ x k)) (ts (B.φ v j) (B.φ y l)) = ↑(E.hf u i v j x k y l)
    rw [E.hf_]; split_ifs; /-> h✝ : 10 ≤ u + v  ⊢ E.Ω (ts (B.φ u i) (B.φ x k)) (ts (B.φ v j) (B.φ y l)) = ↑(E.he u i v j x k y l) -/ · apply a <;> assumption
    --> h✝ : ¬10 ≤ u + v
    --> ⊢ E.Ω (ts (B.φ u i) (B.φ x k)) (ts (B.φ v j) (B.φ y l)) = ↑(E.he (10 - v) j (10 - u) i x k y l)
    rw [← a _ _ _ _ _ _ _ _ (T _) (T _) hx hy (M hv hj) (M hu hi) hk hl (by omega)]
    --> ⊢ … = E.Ω (ts (B.φ (10 - v) j) (B.φ x k)) (ts (B.φ (10 - u) i) (B.φ y l))
    simp only [Ω, ip, mv, ts, B.φ_mir hu, B.φ_mir hv, map_mul, Complex.conj_conj]; congr 1; ext; /-> x✝ : S2  ⊢ (starRingEnd ℂ) (B.φ u i x✝.1) * (starRingEnd ℂ) (B.φ x k x✝.2) * (↑(E.v (x✝.1 - x✝.2)) * (B.φ v j x✝.1 * B.φ y l x✝.2)) = B.φ v j x✝.1 * (starRingEnd ℂ) (B.φ x k x✝.2) * (↑(E.v (x✝.1 - x✝.2)) * ((starRingEnd ℂ) (B.φ u i x✝.1) * B.φ y l x✝.2)) -/ ring
  intro u v x y i j k l hu hv hx hy hi hj hk hl e
  --> u v x y i j k l : ℕ;  hu : u < 11;  hv : v < 11;  hx : x < 11;  hy : y < 11;  hi : i < B.M (B.am u)
  --> hj : j < B.M (B.am v);  hk : k < B.M (B.am x);  hl : l < B.M (B.am y);  e : u + x = v + y
  --> ⊢ E.Ω (ts (B.φ u i) (B.φ x k)) (ts (B.φ v j) (B.φ y l)) = ↑(E.hg u i v j x k y l)
  rw [E.hg_]; split_ifs; /-> h✝ : u ≤ v  ⊢ E.Ω (ts (B.φ u i) (B.φ x k)) (ts (B.φ v j) (B.φ y l)) = ↑(E.hf u i v j x k y l) -/ · apply b <;> assumption
  --> h✝ : ¬u ≤ v  ⊢ E.Ω (ts (B.φ u i) (B.φ x k)) (ts (B.φ v j) (B.φ y l)) = ↑(E.hf v j u i y l x k)
  apply E.Ω_flip; /-> ⊢ E.Ω (ts (B.φ v j) (B.φ y l)) (ts (B.φ u i) (B.φ x k)) = ↑(E.hf v j u i y l x k) -/ apply b <;> omega
end TE
def rot : Space →ₗᵢ[ℝ] Space where
  toFun x := !₂[Real.cos 1 * x 0 - Real.sin 1 * x 1, Real.sin 1 * x 0 + Real.cos 1 * x 1, x 2]
  map_add' x y := by ext i; /-> i : Fin 3  ⊢ !₂[Real.cos 1 * (x + y).ofLp 0 - Real.sin 1 * (x + y).ofLp 1, Real.sin 1 * (x + y).ofLp 0 + Real.cos 1 * (x + y).ofLp 1, (x + y).ofLp 2].ofLp i = (!₂[Real.cos 1 * x.ofLp 0 - Real.sin 1 * x.ofLp 1, Real.sin 1 * x.ofLp 0 + Real.cos 1 * x.ofLp 1, x.ofLp 2] + !₂[Real.cos 1 * y.ofLp 0 - Real.sin 1 * y.ofLp 1, Real.sin 1 * y.ofLp 0 + Real.cos 1 * y.ofLp 1, y.ofLp 2]).ofLp i -/ fin_cases i <;> simp <;> ring
  map_smul' x y := by ext i; /-> i : Fin 3  ⊢ !₂[Real.cos 1 * (x • y).ofLp 0 - Real.sin 1 * (x • y).ofLp 1, Real.sin 1 * (x • y).ofLp 0 + Real.cos 1 * (x • y).ofLp 1, (x • y).ofLp 2].ofLp i = ((RingHom.id ℝ) x • !₂[Real.cos 1 * y.ofLp 0 - Real.sin 1 * y.ofLp 1, Real.sin 1 * y.ofLp 0 + Real.cos 1 * y.ofLp 1, y.ofLp 2]).ofLp i -/ fin_cases i <;> simp <;> ring
  norm_map' x := by
    --> ⊢ ‖{ toFun := fun x => !₂[Real.cos 1 * x.ofLp 0 - Real.sin 1 * x.ofLp 1, Real.sin 1 * x.ofLp 0 + Real.cos 1 * x.ofLp 1, x.ofLp 2], map_add' := ⋯, map_smul' := ⋯ } x‖ = ‖x‖
    simp [EuclideanSpace.norm_eq, Fin.sum_univ_three]; congr 1; /-> ⊢ (Real.cos 1 * x.ofLp 0 - Real.sin 1 * x.ofLp 1) ^ 2 + (Real.sin 1 * x.ofLp 0 + Real.cos 1 * x.ofLp 1) ^ 2 + x.ofLp 2 ^ 2 = x.ofLp 0 ^ 2 + x.ofLp 1 ^ 2 + x.ofLp 2 ^ 2 -/ linear_combination (x 0^2+x 1^2) * Real.sin_sq_add_cos_sq 1
def R1 (m : ℤ) (f : Space → ℂ) := ∀ x, f (rot x) = Complex.exp (m*Complex.I) * f x
lemma R1.prim (m p) : R1 m (prim m p) := by
  intro x
  --> x : Space  ⊢ _root_.prim m p (rot x) = Complex.exp (↑m * Complex.I) * _root_.prim m p x
  have a : Wc (rot x) = Complex.exp Complex.I * Wc x := by
    apply Complex.ext <;> simp [Wc_ap, rot, Complex.exp_re, Complex.exp_im, -Complex.ofReal_cos, -Complex.ofReal_sin]; /-> ⊢ Real.sin 1 * x.ofLp 0 + Real.cos 1 * x.ofLp 1 = Real.cos 1 * x.ofLp 1 + Real.sin 1 * x.ofLp 0 -/ ring
  have b : Wb (rot x) = Complex.exp (-Complex.I) * Wb x := by simp [Wb_cj, a, ← Complex.exp_conj]
  have c : ga p (rot x) = ga p x := by rw [ga, a, b, mul_mul_mul_comm, ← Complex.exp_add]; /-> ⊢ Complex.exp (-↑p.r * (Complex.exp (Complex.I + -Complex.I) * (Wc x * Wb x)) - ↑p.a * (Zc (rot x) - ↑p.z) ^ 2) = ga p x -/ simp [ga, Zc_ap, rot]
  have d : Complex.exp (m*Complex.I) = Complex.exp Complex.I^m.toNat * Complex.exp (-Complex.I)^(-m).toNat := by
    have : (m:ℂ) = m.toNat - (-m).toNat := by exact_mod_cast (m.toNat_sub_toNat_neg).symm
    simp only [← Complex.exp_nat_mul, ← Complex.exp_add, this]; /-> ⊢ Complex.exp ((↑m.toNat - ↑(-m).toNat) * Complex.I) = Complex.exp (↑m.toNat * Complex.I + ↑(-m).toNat * -Complex.I) -/ ring_nf
  simp only [_root_.prim, mo, a, b, c, d]; /-> ⊢ (Complex.exp Complex.I * Wc x) ^ m.toNat * ((Complex.exp (-Complex.I) * Wb x) ^ (-m).toNat * ((Zc (rot x) - ↑p.z) ^ 0 * ga p x)) = Complex.exp Complex.I ^ m.toNat * Complex.exp (-Complex.I) ^ (-m).toNat * (Wc x ^ m.toNat * (Wb x ^ (-m).toNat * ((Zc x - ↑p.z) ^ 0 * ga p x))) -/ ring
lemma R1.rl {m n c f} (h : ∀ i, R1 m (f i)) : R1 m (rl n c f) := fun x => by simp [_root_.rl, lc, h _ x, mul_sum, mul_left_comm]
def R2 (m : ℤ) (f : S2 → ℂ) := ∀ x : S2, f (rot x.1, rot x.2) = Complex.exp (m*Complex.I) * f x
lemma R1.ts {m n f g} (a : R1 m f) (b : R1 n g) {k} (e : k = m+n) : R2 k (ts f g) := fun x => by simp [e, _root_.ts, a _, b _, add_mul, Complex.exp_add]; /-> ⊢ Complex.exp (↑m * Complex.I) * f x.1 * (Complex.exp (↑n * Complex.I) * g x.2) = Complex.exp (↑m * Complex.I) * Complex.exp (↑n * Complex.I) * (f x.1 * g x.2) -/ ring
lemma R2.rl {m n c f} (h : ∀ i < n, R2 m (f i)) : R2 m (rl n c f) := fun x => by
  --> ⊢ _root_.rl n c f (rot x.1, rot x.2) = Complex.exp (↑m * Complex.I) * _root_.rl n c f x
  simp only [_root_.rl, lc, mul_sum]; sc i hi; rw [h i (mem_range.1 hi)]; /-> i : ℕ;  hi : i ∈ range n  ⊢ ↑(c i) * (Complex.exp (↑m * Complex.I) * f i x) = Complex.exp (↑m * Complex.I) * (↑(c i) * f i x) -/ ring
lemma TB.rφ {U} (B : TB U) (u i) : R1 (mz u) (B.φ u i) := R1.rl fun _ => R1.prim _ _
lemma TE.Ω_zero {U B} (E : TE U B) {m n f g} (a : R2 m f) (b : R2 n g) (h : m ≠ n) : E.Ω f g = 0 := by
  let r := rot.toLinearIsometryEquiv rfl
  have mp : MeasurePreserving (r.toMeasurableEquiv.prodCongr r.toMeasurableEquiv) := r.measurePreserving.prod r.measurePreserving
  refine eq_zero_of_mul_eq_self_left (b := Complex.exp (n*Complex.I + -(m*Complex.I))) (fun e => ?_) ?_
  --> e : Complex.exp (↑n * Complex.I + -(↑m * Complex.I)) = 1  ⊢ False
  · obtain ⟨k, hk⟩ := Complex.exp_eq_one_iff.1 e
    --> k : ℤ;  hk : ↑n * Complex.I + -(↑m * Complex.I) = ↑k * (2 * ↑Real.pi * Complex.I)
    have := congrArg Complex.im hk; simp at this
    --> this : ↑n + -↑m = ↑k * (2 * Real.pi)
    by_cases z : k = 0
    --> z : k = 0
    · simp [z] at this; norm_cast at this; /-> this : n + -m = 0 -/ omega
    --> z : ¬k = 0
    exact (irrational_pi.intCast_mul (m := 2*k) (by omega)).ne_int (n-m) (by push_cast; /-> ⊢ 2 * ↑k * Real.pi = ↑n - ↑m -/ linarith)
  --> ⊢ Complex.exp (↑n * Complex.I + -(↑m * Complex.I)) * E.Ω f g = E.Ω f g
  · refine Eq.trans ?_ (mp.integral_comp' _)
    --> ⊢ … = ∫ (x : Space × Space), (starRingEnd ℂ) (f ((r.toMeasurableEquiv.prodCongr r.toMeasurableEquiv) x)) * E.mv g ((r.toMeasurableEquiv.prodCongr r.toMeasurableEquiv) x) ∂volume
    rw [Ω, ip, ← integral_const_mul]; congr 1; ext x
    --> x : S2  ⊢ … * ((starRingEnd ℂ) (f x) * E.mv g x) = …
    change _ = conj (f (rot x.1, rot x.2)) * E.mv g (rot x.1, rot x.2)
    --> ⊢ … = (starRingEnd ℂ) (f (rot x.1, rot x.2)) * E.mv g (rot x.1, rot x.2)
    simp only [mv, v, ← map_sub, rot.norm_map, a x, b x]; simp [← Complex.exp_conj, Complex.exp_add]; /-> ⊢ Complex.exp (↑n * Complex.I) * Complex.exp (-(↑m * Complex.I)) * ((starRingEnd ℂ) (f x) * (↑(E.vu (‖x.1 - x.2‖ ^ 2)) * g x)) = Complex.exp (-(↑m * Complex.I)) * (starRingEnd ℂ) (f x) * (↑(E.vu (‖x.1 - x.2‖ ^ 2)) * (Complex.exp (↑n * Complex.I) * g x)) -/ ring
lemma TE.V_spec {U B} (E : TE U B) {a b c d} (ha : a < B.NM) (hb : b < B.NM) (hc : c < B.NM) (hd : d < B.NM) (e : B.lab a + B.lab b = B.lab c + B.lab d) :
    E.Ω (ts (B.o a) (B.o b)) (ts (B.o c) (B.o d)) = E.V a b c d := by
  rw [E.V_]; /-> ⊢ … = ↑(E.hg (B.lab a) (B.idx a) (B.lab c) (B.idx c) (B.lab b) (B.idx b) (B.lab d) (B.idx d)) -/ exact E.hg_spec _ _ _ _ _ _ _ _ (B.lab11 ha) (B.lab11 hc) (B.lab11 hb) (B.lab11 hd) (B.f3 a ha).2.2 (B.f3 c hc).2.2 (B.f3 b hb).2.2 (B.f3 d hd).2.2 e
end
end
section
noncomputable section
open MeasureTheory Finset ComplexConjugate
lemma gp_dec (m p a b c) : Dec (gp m p a b c) := by
  convert (((mo_dec p m.toNat (-m).toNat 0).cmul a).add ((mo_dec p (m.toNat+1) ((-m).toNat+1) 0).cmul b)).add ((mo_dec p m.toNat (-m).toNat 2).cmul c) using 1
  --> ⊢ gp m p a b c = fun x => ↑a * mo p m.toNat (-m).toNat 0 x + ↑b * mo p (m.toNat + 1) ((-m).toNat + 1) 0 x + ↑c * mo p m.toNat (-m).toNat 2 x
  ext x; simp only [gp, prim, mo]; /-> x : Space  ⊢ (↑a + ↑b * (Wc x * Wb x) + ↑c * (Zc x - ↑p.z) ^ 2) * (Wc x ^ m.toNat * (Wb x ^ (-m).toNat * ((Zc x - ↑p.z) ^ 0 * ga p x))) = ↑a * (Wc x ^ m.toNat * (Wb x ^ (-m).toNat * ((Zc x - ↑p.z) ^ 0 * ga p x))) + ↑b * (Wc x ^ (m.toNat + 1) * (Wb x ^ ((-m).toNat + 1) * ((Zc x - ↑p.z) ^ 0 * ga p x))) + ↑c * (Wc x ^ m.toNat * (Wb x ^ (-m).toNat * ((Zc x - ↑p.z) ^ 2 * ga p x))) -/ ring
inductive Sec (u : ℕ) : (Space → ℂ) → Prop
  | gp (p a b c) : Sec u (gp (mz u) p a b c)
  | lc {n c} {f : ℕ → Space → ℂ} : (∀ i, Sec u (f i)) → Sec u (lc (range n) c f)
lemma Sec.d {u f} (h : Sec u f) : Dec f := by
  induction h with
  --> p✝ : Pm;  a✝ b✝ c✝ : ℝ  ⊢ Dec (_root_.gp (mz u) p✝ a✝ b✝ c✝)
  | gp => exact gp_dec ..
  --> c✝ : ℕ → ℂ;  f✝ : ℕ → Space → ℂ;  a✝ : ∀ (i : ℕ), Sec u (f✝ i);  i : ∀ (i : ℕ), Dec (f✝ i)
  --> ⊢ Dec (_root_.lc (range n✝) c✝ f✝)
  | lc _ i => exact Dec.lc i
lemma Sec.z (U : TU) {u v f g} (a : Sec u f) (b : Sec v g) (h : u ≠ v) : ip f g = 0 := by
  induction a with
  --> c✝ : ℕ → ℂ;  f✝ : ℕ → Space → ℂ;  s : ∀ (i : ℕ), Sec u (f✝ i);  i : ∀ (i : ℕ), ip (f✝ i) g = 0
  --> ⊢ ip (_root_.lc (range n✝) c✝ f✝) g = 0
  | lc s i => rw [ip_lcl (fun i => (s i).d) b.d]; /-> ⊢ ∑ i ∈ range n✝, (starRingEnd ℂ) (c✝ i) * ip (f✝ i) g = 0 -/ simp [i]
  --> p✝ : Pm;  a✝ b✝ c✝ : ℝ  ⊢ ip (_root_.gp (mz u) p✝ a✝ b✝ c✝) g = 0
  | gp => induction b with
    --> c✝ : ℕ → ℂ;  f✝ : ℕ → Space → ℂ;  s : ∀ (i : ℕ), Sec v (f✝ i)
    --> i : ∀ (i : ℕ), ip (_root_.gp (mz u) p✝ a✝ b✝ c✝¹) (f✝ i) = 0
    --> ⊢ ip (_root_.gp (mz u) p✝ a✝ b✝ c✝¹) (_root_.lc (range n✝) c✝ f✝) = 0
    | lc s i => rw [ip_lcr (gp_dec ..) fun i => (s i).d]; /-> ⊢ ∑ i ∈ range n✝, c✝ i * ip (_root_.gp (mz u) p✝ a✝ b✝ c✝¹) (f✝ i) = 0 -/ simp [i]
    --> ⊢ ip (_root_.gp (mz u) p✝¹ a✝¹ b✝¹ c✝¹) (_root_.gp (mz v) p✝ a✝ b✝ c✝) = 0
    | gp => simp [ip_gp U, mz_inj, h]
def tot (f : ℕ → Space → ℂ) := lc (range 11) (fun _ => 1) f
lemma ip_tot (U : TU) {f g} (a : ∀ u, Sec u (f u)) (b : ∀ u, Sec u (g u)) : ip (tot f) (tot g) = ∑ u ∈ range 11, ip (f u) (g u) := by
  unfold tot lc; simp only [one_mul]; /-> ⊢ (ip (fun x => ∑ x_1 ∈ range 11, f x_1 x) fun x => ∑ x_1 ∈ range 11, g x_1 x) = ∑ u ∈ range 11, ip (f u) (g u) -/ exact ip_orth (fun u => (a u).d) (fun u => (b u).d) fun u _ v _ => (a u).z U (b v)
def pot {E} [MeasureSpace E] (w : E → ℝ) (f : E → ℂ) := ∫ x, w x * ‖f x‖^2
section
variable {E : Type*} [NormedAddCommGroup E] [MeasureSpace E]
lemma ip_pot (w : E → ℝ) (f : E → ℂ) : ip f (fun x => w x * f x) = pot w f := by
  simp only [ip, pot, ← integral_complex_ofReal, mul_left_comm, Complex.conj_mul']; /-> ⊢ ∫ (x : E), ↑(w x) * ↑‖f x‖ ^ 2 = ∫ (x : E), ↑(w x * ‖f x‖ ^ 2) -/ simp
lemma pot_int [Sp E] {w : E → ℝ} {f : E → ℂ} (b : Bd fun x => (w x : ℂ)) (h : Dec f) : Integrable fun x => w x * ‖f x‖^2 := by
  simpa [← rc_self, rc] using (b.dec (h.cj.mul h)).int.re
end
namespace TU
variable (U : TU) {f g : Space → ℂ}
def pv (a : ℕ) (f : Space → ℂ) := fun x => (U.P (x - ax (U.zn a)) : ℂ) * f x
lemma dpv (a) (h : Dec f) : Dec (U.pv a f) := (U.bP.comp (measurable_sub_const _)).dec h
def Q (a : ℕ) (f : Space → ℂ) := lc univ (fun i => (![-13, -0.499974, 1.778] i : ℝ)) ![U.pv a f, lap f, f]
lemma dQ' (a) (h : Nice f) (i) : Dec (![U.pv a f, lap f, f] i) := by fin_cases i; /-> ⊢ Dec (![U.pv a f, lap f, f] ((fun i => i) ⟨0, ⋯⟩)) -/ exacts [U.dpv a h.dec, h.dlap, h.dec]
lemma dQ (a) (h : Nice f) : Dec (U.Q a f) := Dec.lc (U.dQ' a h)
lemma Q_lc (a) {ι} {s : Finset ι} {c} {f : ι → Space → ℂ} (h : ∀ i, Nice (f i)) : U.Q a (lc s c f) = lc s c fun i => U.Q a (f i) := by
  ext x; simp only [Q, lap_lc h]; simp only [lc, Fin.sum_univ_three, Matrix.cons_val, pv, mul_sum, ← sum_add_distrib]; sc i hi; /-> x : Space;  i : ι;  hi : i ∈ s  ⊢ ↑(-13) * (↑(U.P (x - ax (U.zn a))) * (c i * f i x)) + ↑(-0.499974) * (c i * lap (f i) x) + ↑1.778 * (c i * f i x) = c i * (↑(-13) * (↑(U.P (x - ax (U.zn a))) * f i x) + ↑(-0.499974) * lap (f i) x + ↑1.778 * f i x) -/ ring
lemma Q_sym (a) (hf : Nice f) (hg : Nice g) : ip (U.Q a f) g = ip f (U.Q a g) := by
  have : ip (U.pv a f) g = ip f (U.pv a g) := by simp [ip, pv, mul_assoc, mul_left_comm]
  rw [Q, Q, ip_lcl (U.dQ' a hf) hg.dec, ip_lcr hf.dec (U.dQ' a hg)]
  --> ⊢ ∑ i, (starRingEnd ℂ) ↑(![-13, -0.499974, 1.778] i) * ip (![U.pv a f, lap f, f] i) g = ∑ i, ↑(![-13, -0.499974, 1.778] i) * ip f (![U.pv a g, lap g, g] i)
  simp only [Complex.conj_ofReal, Fin.sum_univ_three, Matrix.cons_val, this, lap_sym hf hg]
def q (a : ℕ) (f : Space → ℂ) := (ip f (U.Q a f)).re
lemma q_eq (a) (h : Nice f) : U.q a f = -13 * pot (fun x => U.P (x - ax (U.zn a))) f + -0.499974 * (ip f (lap f)).re + 1.778 * nn f := by
  rw [q, Q, ip_lcr h.dec (U.dQ' a h)]; unfold pv
  --> ⊢ (∑ i, ↑(![-13, -0.499974, 1.778] i) * ip f (![fun x => ↑(U.P (x - ax (U.zn a))) * f x, lap f, f] i)).re = …
  simp only [Fin.sum_univ_three, Matrix.cons_val, ip_pot, ip_self, Complex.add_re, Complex.re_ofReal_mul, Complex.ofReal_re]
lemma q_sub (hf : Nice f) (hg : Nice g) : Nice (fun x => f x - g x) ∧ ∀ a, U.q a (fun x => f x - g x) = U.q a f - 2 * (ip (U.Q a g) f).re + U.q a g := by
  have e (f g : Space → ℂ) : (fun x => f x - g x) = lc univ ![1,-1] ![f,g] := by ext; /-> x✝ : Space  ⊢ f x✝ - g x✝ = lc univ ![1, -1] ![f, g] x✝ -/ simp [lc, sub_eq_add_neg]
  have n i : Nice (![f,g] i) := by fin_cases i <;> assumption
  refine ⟨e f g ▸ Nice.lc n, fun a => ?_⟩
  --> a : ℕ
  have : U.Q a (fun x => f x - g x) = fun x => U.Q a f x - U.Q a g x := by rw [e f g, U.Q_lc a n]; ext; /-> x✝ : Space  ⊢ lc univ ![1, -1] (fun i => U.Q a (![f, g] i)) x✝ = U.Q a f x✝ - U.Q a g x✝ -/ simp [lc, sub_eq_add_neg]
  rw [q, this, ip_subr (hf.dec.sub hg.dec) (U.dQ a hf) (U.dQ a hg), ip_subl hf.dec hg.dec (U.dQ a hf), ip_subl hf.dec hg.dec (U.dQ a hg), ← U.Q_sym a hg hf]
  --> ⊢ (ip f (U.Q a f) - ip (U.Q a g) f - (ip f (U.Q a g) - ip g (U.Q a g))).re = …
  simp only [Complex.sub_re, q, ip_re f (U.Q a g)]; /-> ⊢ (ip f (U.Q a f)).re - (ip (U.Q a g) f).re - ((ip (U.Q a g) f).re - (ip g (U.Q a g)).re) = (ip f (U.Q a f)).re - 2 * (ip (U.Q a g) f).re + (ip g (U.Q a g)).re -/ ring
lemma lehmann (a) {ι : Type} [Fintype ι] (hc : Fintype.card ι = 91) (G : ι → Space → ℂ) (n : ∀ i, Nice (G i)) (neg : ∀ z, U.q a (lc univ z G) ≤ -∑ i, ‖z i‖^2) (hf : Nice f) :
    0 ≤ U.q a f + ∑ i, ‖ip (U.Q a (G i)) f‖^2 := by
  obtain ⟨b, bi, hb⟩ := hydrogen (ax (U.zn a))
  --> b : ↥Hy.S → Space → ℂ;  bi : ∀ (i : ↥Hy.S), Integrable (b i) volume
  --> hb : ∀ (f : Space → ℂ), Nice f → (∀ (i : ↥Hy.S), ip (b i) f = 0) → 14 * 1.8574 * ∫ (x : Space), ‖f x‖ ^ 2 / ‖x - ax (U.zn a)‖ ≤ 1.8574 ^ 2 * nn f - (ip f (lap f)).re
  have pos f (h : Nice f) (o : ∀ i, ip (b i) f = 0) : 0 ≤ U.q a f := by
    have I : Integrable fun x => ‖f x‖^2/‖x-ax (U.zn a)‖ := by simpa using (h.dec.sh (ax (U.zn a))).inv1.comp_sub_right (ax (U.zn a))
    have := integral_mono_ae (pot_int (U.bP.comp (measurable_sub_const (ax (U.zn a)))) h.dec) ((I.const_mul 1.00004).fun_add (h.dec.int2.const_mul 0.00401)) (by
      --> ⊢ (fun x => U.P (x - ax (U.zn a)) * ‖f x‖ ^ 2) ≤ᵐ[volume] fun i => 1.00004 * (‖f i‖ ^ 2 / ‖i - ax (U.zn a)‖) + 401e-5 * ‖f i‖ ^ 2
      filter_upwards [show ∀ᵐ x, x ≠ ax (U.zn a) by simp [ae_iff]] with x hx
      --> x : Space;  hx : x ≠ ax (U.zn a)
      --> ⊢ U.P (x - ax (U.zn a)) * ‖f x‖ ^ 2 ≤ 1.00004 * (‖f x‖ ^ 2 / ‖x - ax (U.zn a)‖) + 401e-5 * ‖f x‖ ^ 2
      rw [P]; grw [U.Up_le (norm_pos_iff.2 (sub_ne_zero.2 hx))]; apply le_of_eq; /-> ⊢ (1.00004 * (1 / ‖x - ax (U.zn a)‖) + 401e-5) * ‖f x‖ ^ 2 = … -/ ring)
    --> this : ∫ (x : Space), U.P (x - ax (U.zn a)) * ‖f x‖ ^ 2 ≤ ∫ (x : Space), 1.00004 * (‖f x‖ ^ 2 / ‖x - ax (U.zn a)‖) + 401e-5 * ‖f x‖ ^ 2
    rw [integral_add (I.const_mul _) (h.dec.int2.const_mul _), integral_const_mul, integral_const_mul] at this
    --> this : … ≤ (1.00004 * ∫ (a_1 : Space), ‖f a_1‖ ^ 2 / ‖a_1 - ax (U.zn a)‖) + 401e-5 * ∫ (a : Space), ‖f a‖ ^ 2
    have p := hb f h o; have p2 := nn_pos f
    --> p : 14 * 1.8574 * ∫ (x : Space), ‖f x‖ ^ 2 / ‖x - ax (U.zn a)‖ ≤ 1.8574 ^ 2 * nn f - (ip f (lap f)).re
    --> p2 : 0 ≤ nn f
    have p3 : 0 ≤ ∫ x, ‖f x‖^2/‖x-ax (U.zn a)‖ := by positivity
    rw [U.q_eq a h, pot]; unfold nn at *; /-> hb : ∀ (f : Space → ℂ), Nice f → (∀ (i : ↥Hy.S), ip (b i) f = 0) → … ≤ (1.8574 ^ 2 * ∫ (x : Space), ‖f x‖ ^ 2) - (ip f (lap f)).re;  p : … ≤ (1.8574 ^ 2 * ∫ (x : Space), ‖f x‖ ^ 2) - (ip f (lap f)).re;  p2 : 0 ≤ ∫ (x : Space), ‖f x‖ ^ 2  ⊢ 0 ≤ (-13 * ∫ (x : Space), U.P (x - ax (U.zn a)) * ‖f x‖ ^ 2) + -0.499974 * (ip f (lap f)).re + 1.778 * ∫ (x : Space), ‖f x‖ ^ 2 -/ linarith
  have I i {f : Space → ℂ} (h : Dec f) : Integrable fun x => conj (b i x) * f x := (Hy.icj (bi i)).mul_bdd h.int.1 (.of_forall h.bd.2.choose_spec)
  let L := Matrix.mulVecLin (Matrix.of fun i j => ip (b i) (G j))
  have e z i : ip (b i) (lc univ z G) = L z i := by
    simp only [ip, lc, mul_sum, mul_left_comm _ (z _)]; rw [integral_finset_sum _ fun j _ => (I i (n j).dec).const_mul _]
    --> ⊢ ∑ i_1, ∫ (a : Space), z i_1 * ((starRingEnd ℂ) (b i a) * G i_1 a) = L z i
    exact sum_congr rfl fun j _ => (integral_const_mul _ _).trans (mul_comm _ _)
  have inj : Function.Injective L := (injective_iff_map_eq_zero L).2 fun z h => funext fun i => by
    --> z : ι → ℂ;  h : L z = 0;  i : ι  ⊢ z i = 0 i
    have p := (pos _ (Nice.lc n) fun i => by rw [e z, h]; rfl).trans (neg z)
    --> p : 0 ≤ -∑ i, ‖z i‖ ^ 2
    have := single_le_sum (f := fun i => ‖z i‖^2) (fun _ _ => by positivity) (mem_univ i)
    --> this : ‖z i‖ ^ 2 ≤ ∑ x, ‖z x‖ ^ 2
    simpa using (show ‖z i‖^2 ≤ 0 by linarith)
  obtain ⟨z, hz⟩ := (LinearMap.injective_iff_surjective_of_finrank_eq_finrank (by simp [hc, Hy.cS])).1 inj fun i => ip (b i) f
  --> z : ι → ℂ;  hz : L z = fun i => ip (b i) f
  have nz : Nice (lc univ z G) := Nice.lc n
  obtain ⟨ns, qs⟩ := U.q_sub hf nz
  --> ns : Nice fun x => f x - lc univ z G x
  --> qs : ∀ (a : ℕ), (U.q a fun x => f x - lc univ z G x) = U.q a f - 2 * (ip (U.Q a (lc univ z G)) f).re + U.q a (lc univ z G)
  have p := pos _ ns fun i => by
    --> i : ↥Hy.S  ⊢ (ip (b i) fun x => f x - lc univ z G x) = 0
    simp only [ip, mul_sub]; rw [integral_sub (I i hf.dec) (I i nz.dec), sub_eq_zero]; /-> ⊢ ∫ (a : Space), (starRingEnd ℂ) (b i a) * f a = ∫ (a : Space), (starRingEnd ℂ) (b i a) * lc univ z G a -/ exact ((e z i).trans (congrFun hz i)).symm
  --> p : 0 ≤ U.q a fun x => f x - lc univ z G x
  rw [qs, U.Q_lc a n, ip_lcl (fun i => U.dQ a (n i)) hf.dec, Complex.re_sum] at p
  --> p : 0 ≤ U.q a f - 2 * ∑ i, ((starRingEnd ℂ) (z i) * ip (U.Q a (G i)) f).re + U.q a (lc univ z G)
  have := sum_le_sum (s := univ) fun i _ => show -2 * (conj (z i) * ip (U.Q a (G i)) f).re - ‖z i‖^2 ≤ ‖ip (U.Q a (G i)) f‖^2 by
    have := tangent (-z i) (ip (U.Q a (G i)) f) one_pos; simp [rc] at this ⊢; /-> this : 2 * (-((z i).re * (ip (U.Q a (G i)) f).re) + -((z i).im * (ip (U.Q a (G i)) f).im)) ≤ ‖ip (U.Q a (G i)) f‖ ^ 2 + ‖z i‖ ^ 2  ⊢ -(2 * ((z i).re * (ip (U.Q a (G i)) f).re + (z i).im * (ip (U.Q a (G i)) f).im)) ≤ ‖ip (U.Q a (G i)) f‖ ^ 2 + ‖z i‖ ^ 2 -/ linarith
  --> this : ∑ i, (-2 * ((starRingEnd ℂ) (z i) * ip (U.Q a (G i)) f).re - ‖z i‖ ^ 2) ≤ ∑ i, ‖ip (U.Q a (G i)) f‖ ^ 2
  rw [sum_sub_distrib, ← mul_sum] at this; /-> this : -2 * ∑ i, ((starRingEnd ℂ) (z i) * ip (U.Q a (G i)) f).re - ∑ x, ‖z x‖ ^ 2 ≤ ∑ i, ‖ip (U.Q a (G i)) f‖ ^ 2 -/ linarith [neg z]
def QT (f : Space → ℂ) := rl 3 (fun a => U.ch a/13) fun a => U.Q a f
lemma QT_lc {ι} {s : Finset ι} {c} {f : ι → Space → ℂ} (h : ∀ i, Nice (f i)) : U.QT (lc s c f) = lc s c fun i => U.QT (f i) := by
  ext x; simp only [QT, U.Q_lc _ h]; simp only [rl, lc, mul_sum]; rw [sum_comm]; scs; /-> x : Space;  x✝³ : ι;  x✝² : x✝³ ∈ s;  x✝¹ : ℕ;  x✝ : x✝¹ ∈ range 3  ⊢ ↑(U.ch x✝¹ / 13) * (c x✝³ * U.Q x✝¹ (f x✝³) x) = c x✝³ * (↑(U.ch x✝¹ / 13) * U.Q x✝¹ (f x✝³) x) -/ ring
end TU
def TK.e (H : TK) {U} (B : TB U) (u b : ℕ) := rl (B.n (B.am u)) (H.Ek (B.am u) b) (B.χ u)
lemma TK.de (H : TK) {U} (B : TB U) (u b) : Dec (H.e B u b) := Dec.rl (B.dχ u)
def TK.form (H : TK) {U} (B : TB U) (u : ℕ) (f : Space → ℂ) := quad (B.M (B.am u)) (H.Bz (B.am u)) (fun i => ip (B.φ u i) f) + ∑ b ∈ range (H.ne (B.am u)), ‖ip (H.e B u b) f‖^2
lemma sum_three (n) (f : ℕ → ℝ) : ∑ j ∈ range (3*n), f j = ∑ a ∈ range 3, ∑ i ∈ range n, f (3*i+a) := by
  rw [sum_comm]; induction n with
  | zero => simp
  | succ n ih => rw [mul_add, sum_range_add, ih, sum_range_succ _ n]
namespace TO
variable {U : TU} {B : TB U} {H : TK} (O : TO U B H) (u : ℕ)
def ap (o s : ℕ) : Pm := ⟨O.aA o s, O.aZ o s, O.aR o s, by rw [O.aA_]; split_ifs; exacts [(B.pm _ _).ha, Real.exp_pos _], by rw [O.aR_]; split_ifs; /-> h✝ : o = 5  ⊢ 0 < B.pR O.mm s -/ exacts [(B.pm _ _).hr, Real.exp_pos _]⟩
lemma kg0 (o k) : 0 ≤ O.kg o k := by rw [O.kg_]; split_ifs; /-> h✝ : o < 3  ⊢ 0 ≤ U.ug k -/ exacts [U.ug0 _, le_rfl]
def bp (o s k : ℕ) := (O.ap o s).ad (O.kg o k) (U.zn o) (O.kg0 o k)
def pc (o s k : ℕ) := if o = 3 then lap (prim (mz u) (O.bp o s k)) else prim (mz u) (O.bp o s k)
lemma spc (o s k) : Sec u (O.pc u o s k) := by rw [pc, lap_prim, prim_gp]; /-> ⊢ Sec u (if o = 3 then gp (mz u) (O.bp o s k) (-4 * (O.bp o s k).r * (↑(mz u).natAbs + 1) - 2 * (O.bp o s k).a) (4 * (O.bp o s k).r ^ 2) (4 * (O.bp o s k).a ^ 2) else gp (mz u) (O.bp o s k) 1 0 0) -/ split_ifs <;> exact .gp ..
def atm (o s : ℕ) := rl (O.kn o) (O.bK o s) (O.pc u o s)
lemma sat (o s) : Sec u (O.atm u o s) := .lc (O.spc u o s)
def vec (c : ℕ → ℕ → ℝ) := rl 6 (fun _ => 1) fun o => rl (O.cnt o) (c o) (O.atm u o)
lemma sv (c) : Sec u (O.vec u c) := .lc fun o => .lc (O.sat u o)
lemma ip_vec {f c} {r : ℕ → ℕ → ℝ} (d : Dec f) (h : ∀ o < 6, ∀ s < O.cnt o, ip f (O.atm u o s) = r o s) : ip f (O.vec u c) = (∑ o ∈ range 6, ∑ s ∈ range (O.cnt o), c o s * r o s : ℝ) :=
  (ip_rlr d (fun o => Dec.rl fun s => (O.sat u o s).d) fun o ho => ip_rlr d (fun s => (O.sat u o s).d) (h o ho)).trans (by simp only [one_mul])
lemma cnt5 {o} (h : o ≠ 5) : O.cnt o = O.na := by rw [O.cnt_, if_neg h]
lemma ap4 {o} (h : o ≠ 5) (s) : O.ap o s = O.ap 4 s := by simp [ap, O.aA_, O.aZ_, O.aR_, h]
lemma at_hi {o s} (h : ¬ o < 3) (hs : s < O.cnt o) : O.atm u o s = if o = 3 then lap (prim (mz u) (O.ap o s)) else prim (mz u) (O.ap o s) := by
  have : O.bp o s 0 = O.ap o s := by simp [bp, Pm.ad, O.kg_, h, (O.ap o s).ha.ne']
  ext x; /-> x : Space  ⊢ O.atm u o s x = (if o = 3 then lap (prim (mz u) (O.ap o s)) else prim (mz u) (O.ap o s)) x -/ simp [atm, rl, lc, O.kn_, O.bK_, O.kg_, h, hs, pc, this]
def b (s : ℕ) := prim (mz u) (O.ap 4 s)
lemma at_lo {o s} (h : o < 3) (hs : s < O.cnt o) : O.atm u o s = U.pv o (O.b u s) := by
  ext x; simp only [atm, rl, lc, O.kn_, O.bK_, h, hs, pc, h.ne, if_true, if_false, TU.pv, TU.P, U.Up_, Complex.ofReal_sum, sum_mul, b]; sc k hk
  --> x : Space;  k : ℕ;  hk : k ∈ range U.nk
  --> ⊢ ↑(U.up k * Real.exp (-(O.aA o s * O.kg o k / (O.aA o s + O.kg o k) * (O.aZ o s - U.zn o) ^ 2))) * prim (mz u) (O.bp o s k) x = ↑(U.up k * Real.exp (-U.ug k * ‖x - ax (U.zn o)‖ ^ 2)) * prim (mz u) (O.ap 4 s) x
  rw [← O.ap4 (o := o) (by omega), Complex.ofReal_mul, Complex.ofReal_mul, mul_assoc, mul_assoc, show U.ug k = O.kg o k by rw [O.kg_, if_pos h], prim_ad _ _ _ _ (O.kg0 o k)]; /-> ⊢ ↑(U.up k) * (↑(Real.exp …) * prim (mz u) (O.bp o s k) x) = ↑(U.up k) * (↑(Real.exp (-((O.ap o s).a * O.kg o k / ((O.ap o s).a + O.kg o k) * ((O.ap o s).z - U.zn o) ^ 2))) * prim (mz u) ((O.ap o s).ad (O.kg o k) (U.zn o) ⋯) x) -/ rfl
def fn (c : ℕ → ℝ) := rl O.na c (O.b u)
lemma nfn (c) : Nice (O.fn u c) := by unfold fn rl; /-> ⊢ Nice (lc (range O.na) (fun i => ↑(c i)) (O.b u)) -/ exact Nice.lc fun _ => prim_nice ..
lemma sfn (c) : Sec u (O.fn u c) := .lc fun _ => by rw [b, prim_gp]; /-> ⊢ Sec u (gp (mz u) (O.ap 4 x✝) 1 0 0) -/ exact .gp ..
lemma Q_fn {a} (h : a < 3) (c) : U.Q a (O.fn u c) = O.vec u fun o s => if o = 5 then 0 else O.qa a o * c s := by
  rw [fn, rl, U.Q_lc a (f := O.b u) fun _ => prim_nice ..]; ext x
  --> x : Space
  --> ⊢ lc (range O.na) (fun i => ↑(c i)) (fun i => U.Q a (O.b u i)) x = O.vec u (fun o s => if o = 5 then 0 else O.qa a o * c s) x
  trans ∑ s ∈ range O.na, ∑ o ∈ range 5, O.qa a o * c s * O.atm u o s x
  --> ⊢ … = ∑ s ∈ range O.na, ∑ o ∈ range 5, ↑(O.qa a o) * ↑(c s) * O.atm u o s x
  · refine sum_congr rfl fun s hs => ?_
    --> s : ℕ;  hs : s ∈ range O.na
    --> ⊢ (fun i => ↑(c i)) s * (fun i => U.Q a (O.b u i)) s x = ∑ o ∈ range 5, ↑(O.qa a o) * ↑(c s) * O.atm u o s x
    have k {o} (h : o ≠ 5) : s < O.cnt o := O.cnt5 h ▸ mem_range.1 hs
    have e3 : lap (O.b u s) = O.atm u 3 s := by rw [O.at_hi u (by omega) (k (by omega)), O.ap4 (by omega)]; /-> ⊢ lap (O.b u s) = if 3 = 3 then lap (prim (mz u) (O.ap 4 s)) else prim (mz u) (O.ap 4 s) -/ rfl
    have e4 : O.b u s = O.atm u 4 s := by rw [O.at_hi u (by omega) (k (by omega))]; /-> ⊢ O.b u s = if 4 = 3 then lap (prim (mz u) (O.ap 4 s)) else prim (mz u) (O.ap 4 s) -/ rfl
    dsimp only; rw [TU.Q, ← O.at_lo u h (k (by omega)), e3, e4]
    --> ⊢ ↑(c s) * lc univ (fun i => ↑(![-13, -0.499974, 1.778] i)) ![O.atm u a s, O.atm u 3 s, O.atm u 4 s] x = …
    interval_cases a <;> simp [lc, Fin.sum_univ_three, sum_range_succ, O.qa_] <;> ring
  --> ⊢ ∑ s ∈ range O.na, ∑ o ∈ range 5, ↑(O.qa a o) * ↑(c s) * O.atm u o s x = …
  · rw [sum_comm]; /-> ⊢ ∑ y ∈ range 5, ∑ x_1 ∈ range O.na, ↑(O.qa a y) * ↑(c x_1) * O.atm u y x_1 x = … -/ simp [vec, rl, lc, sum_range_succ, O.cnt_]
def fu (j : ℕ) := O.vec u (O.fv j)
lemma Q_G {a i} (h : a < 3) (hi : i < O.ng) : U.Q a (O.fn u (O.G a i)) = O.fu u (3*i+a) := by
  rw [O.Q_fn u h, fu]; congr 1; ext o s; /-> o s : ℕ  ⊢ (if o = 5 then 0 else O.qa a o * O.G a i s) = O.fv (3 * i + a) o s -/ rw [O.fv_, if_pos (show 3*i+a < _ by omega), show (3*i+a)%3 = a by omega, show (3*i+a)/3 = i by omega]
lemma vec_rl (n c) (v : ℕ → ℕ → ℕ → ℝ) : rl n c (fun k => O.vec u (v k)) = O.vec u fun o s => ∑ k ∈ range n, c k * v k o s := by
  ext x; simp only [vec, rl, lc]; push_cast; simp only [one_mul, mul_sum, sum_mul, mul_assoc]; rw [sum_comm]; sc o ho; /-> x : Space;  o : ℕ;  ho : o ∈ range 6  ⊢ ∑ x_1 ∈ range n, ∑ i ∈ range (O.cnt o), ↑(c x_1) * (↑(v x_1 o i) * O.atm u o i x) = ∑ x_1 ∈ range (O.cnt o), ∑ x_2 ∈ range n, ↑(c x_2) * (↑(v x_2 o x_1) * O.atm u o x_1 x) -/ exact sum_comm
lemma Q_X (j) : U.QT (O.fn u (O.X j)) = O.vec u (O.qv j) := by
  rw [funext₂ (O.qv_ j), ← vec_rl]; ext x; unfold TU.QT rl lc; sc a ha; /-> x : Space;  a : ℕ;  ha : a ∈ range 3  ⊢ (fun i => ↑((fun a => U.ch a / 13) i)) a * (fun a => U.Q a (O.fn u (O.X j))) a x = (fun i => ↑((fun a => U.ch a / 13) i)) a * (fun k => O.vec u fun a b => if a = 5 then 0 else O.qa k a * O.X j b) a x -/ simp only [O.Q_fn u (mem_range.1 ha)]
lemma Gx_eq {o s q t} (hs : s < O.cnt o) (ht : t < O.cnt q) (ho : o < 3) (hq : q < 3) : O.Gx o q s t =
    if o = q ∧ o < 3 then ∑ k ∈ range (O.kn o), (O.tm o s k q t k + 2 * ∑ l ∈ range k, O.tm o s k q t l) else ∑ k ∈ range (O.kn o), ∑ l ∈ range (O.kn q), O.tm o s k q t l := by
  have p {o s} (hs : s < O.cnt o) k : 0 < O.bA o s k := by rw [O.bA_, if_pos hs]; /-> ⊢ 0 < O.aA o s + O.kg o k -/ exact (O.bp o s k).ha
  have e k l : O.bA o s (max k l) + O.bA q t (min k l) = O.bA o s k + O.bA q t l ∧ O.bR o s (max k l) + O.bR q t (min k l) = O.bR o s k + O.bR q t l := by
    rcases le_total l k with h | h; /-> h : l ≤ k -/ · simp [h]
    --> h : k ≤ l
    simp only [max_eq_right h, min_eq_left h, O.bA_, O.bR_, O.kg_, hs, ht, ho, hq, if_true]; /-> ⊢ O.aA o s + U.ug l + (O.aA q t + U.ug k) = O.aA o s + U.ug k + (O.aA q t + U.ug l) ∧ O.aR o s + U.ug l + (O.aR q t + U.ug k) = O.aR o s + U.ug k + (O.aR q t + U.ug l) -/ constructor <;> ring
  have x k l (d : ℝ) : d*d/(-1/O.bA o s k + -1/O.bA q t l) = -(O.bA o s k*O.bA q t l/(O.bA o s k+O.bA q t l)*d^2) := by
    have := p hs k; have := p ht l; rw [neg_div, neg_div, ← neg_add, div_neg]; field_simp; /-> this✝ : 0 < O.bA o s k;  this : 0 < O.bA q t l  ⊢ -(d ^ 2 * (O.bA o s k + O.bA q t l)) = -(d ^ 2 * (O.bA q t l + O.bA o s k)) -/ ring
  simp only [O.Gx_, min_le_max, e, x, O.tm_, ho, ho.ne, hq.ne, and_true, if_true, if_false, U.ov_]
  split_ifs <;> sc k hk
  --> h✝ : o = q;  k : ℕ;  hk : k ∈ range (O.kn o)  ⊢ (long)
  · simp only [mul_add (O.bK o s k), mul_sum]; congr 1; ring; sc l hl; /-> l : ℕ;  hl : l ∈ range k  ⊢ (long) -/ ring
  --> h✝ : ¬o = q;  k : ℕ;  hk : k ∈ range (O.kn o)  ⊢ (long)
  · rw [mul_sum]; sc l hl; /-> l : ℕ;  hl : l ∈ range (O.kn q)  ⊢ (long) -/ ring
variable {u} (hm : O.mm = B.am u)
include hm
lemma Gc_spec {o s q t} (hs : s < O.cnt o) (ht : t < O.cnt q) : ip (O.atm u o s) (O.atm u q t) = O.Gc o s q t := by
  have tm {o s q t} (hs : s < O.cnt o) (ht : t < O.cnt q) k l : O.bK o s k * (O.bK q t l * ip (O.pc u o s k) (O.pc u q t l)) = O.tm o s k q t l := by
    have e {o s} (hs : s < O.cnt o) k : O.bA o s k = (O.bp o s k).a ∧ O.bZ o s k = (O.bp o s k).z ∧ O.bR o s k = (O.bp o s k).r := by
      simp only [O.bA_, O.bZ_, O.bR_, hs, if_true]; /-> ⊢ O.aA o s + O.kg o k = (O.bp o s k).a ∧ (O.aA o s * O.aZ o s + O.kg o k * U.zn o) / (O.aA o s + O.kg o k) = (O.bp o s k).z ∧ O.aR o s + O.kg o k = (O.bp o s k).r -/ exact ⟨rfl, rfl, rfl⟩
    simp only [O.tm_, e hs, e ht, pc, lap_prim]; simp only [prim_gp]
    split_ifs <;> simp only [ip_gp U, if_true, gf00, gf10 U, gf01 U, gf11 U] <;> rw [B.mza, hm] <;> push_cast <;> ring
  have A {o s q t} (hs : s < O.cnt o) (ht : t < O.cnt q) (a : q ≤ o) (b : 3 ≤ o ∨ t ≤ s) : ip (O.atm u o s) (O.atm u q t) = O.Ga o q s t := by
    rw [O.Ga_, if_pos ⟨hs, ht, a, b⟩, ite_eq_right_iff.2 fun h => O.Gx_eq hs ht h (by omega), ite_eq_right_iff.2]
    --> ⊢ ip (O.atm u o s) (O.atm u q t) = ↑(∑ k ∈ range (O.kn o), ∑ l ∈ range (O.kn q), O.tm o s k q t l)
    · rw [atm, rl, ip_lcl (fun k => (O.spc ..).d) (O.sat ..).d]; push_cast; sc k hk
      --> k : ℕ;  hk : k ∈ range (O.kn o)
      --> ⊢ (starRingEnd ℂ) ↑(O.bK o s k) * ip (O.pc u o s k) (O.atm u q t) = ∑ i ∈ range (O.kn q), ↑(O.tm o s k q t i)
      rw [atm, rl, ip_lcr (O.spc ..).d fun k => (O.spc ..).d]; /-> ⊢ (starRingEnd ℂ) ↑(O.bK o s k) * ∑ i ∈ range (O.kn q), ↑(O.bK q t i) * ip (O.pc u o s k) (O.pc u q t i) = … -/ simp only [mul_sum, Complex.conj_ofReal, tm hs ht]
    --> ⊢ o = q ∧ o < 3 → ∑ k ∈ range (O.kn o), (O.tm o s k q t k + 2 * ∑ l ∈ range k, O.tm o s k q t l) = ∑ k ∈ range (O.kn o), ∑ l ∈ range (O.kn q), O.tm o s k q t l
    rintro ⟨rfl, h⟩
    --> ht✝ : t✝ < O.cnt q;  h : o < 3;  ht : t < O.cnt o;  a : o ≤ o
    --> ⊢ ∑ k ∈ range (O.kn o), (O.tm o s k o t k + 2 * ∑ l ∈ range k, O.tm o s k o t l) = ∑ k ∈ range (O.kn o), ∑ l ∈ range (O.kn o), O.tm o s k o t l
    have e {s} (hs : s < O.cnt o) k x : O.bK o s k * O.pc u o s k x = (Real.exp (-O.kg o k*‖x-ax (U.zn o)‖^2)*U.up k : ℝ) * prim (mz u) (O.ap o s) x := by
      rw [Complex.ofReal_mul, mul_right_comm, prim_ad _ _ _ _ (O.kg0 o k)]; simp only [O.bK_, hs, h, pc, h.ne, if_true, if_false, bp, ap, Complex.ofReal_mul]; /-> ⊢ ↑(U.up k) * ↑(Real.exp (-(O.aA o s * O.kg o k / (O.aA o s + O.kg o k) * (O.aZ o s - U.zn o) ^ 2))) * prim (mz u) ({ a := O.aA o s, z := O.aZ o s, r := O.aR o s, ha := ⋯, hr := ⋯ }.ad (O.kg o k) (U.zn o) ⋯) x = ↑(Real.exp (-(O.aA o s * O.kg o k / (O.aA o s + O.kg o k) * (O.aZ o s - U.zn o) ^ 2))) * prim (mz u) ({ a := O.aA o s, z := O.aZ o s, r := O.aR o s, ha := ⋯, hr := ⋯ }.ad (O.kg o k) (U.zn o) ⋯) x * ↑(U.up k) -/ ring
    have sy k l : O.tm o s k o t l = O.tm o s l o t k := by
      apply Complex.ofReal_injective
      --> ⊢ ↑(O.tm o s k o t l) = ↑(O.tm o s l o t k)
      have z (a b : ℝ) (f g : Space → ℂ) : a * (b * ip f g) = ip (fun x => a * f x) fun x => b * g x := by rw [ip_mull, ip_mulr, Complex.conj_ofReal]
      rw [← tm hs ht, ← tm hs ht, z, z]; simp only [e hs, e ht]; simp only [ip, map_mul, Complex.conj_ofReal]; congr 1; ext; /-> x✝ : Space  ⊢ ↑(Real.exp (-O.kg o k * ‖x✝ - ax (U.zn o)‖ ^ 2) * U.up k) * (starRingEnd ℂ) (prim (mz u) (O.ap o s) x✝) * (↑(Real.exp (-O.kg o l * ‖x✝ - ax (U.zn o)‖ ^ 2) * U.up l) * prim (mz u) (O.ap o t) x✝) = ↑(Real.exp (-O.kg o l * ‖x✝ - ax (U.zn o)‖ ^ 2) * U.up l) * (starRingEnd ℂ) (prim (mz u) (O.ap o s) x✝) * (↑(Real.exp (-O.kg o k * ‖x✝ - ax (U.zn o)‖ ^ 2) * U.up k) * prim (mz u) (O.ap o t) x✝) -/ ring
    induction O.kn o with
    --> ⊢ ∑ k ∈ range 0, … = ∑ k ∈ range 0, ∑ l ∈ range 0, O.tm o s k o t l
    | zero => simp
    --> n : ℕ
    --> ih : ∑ k ∈ range n, (O.tm o s k o t k + 2 * ∑ l ∈ range k, O.tm o s k o t l) = ∑ k ∈ range n, ∑ l ∈ range n, O.tm o s k o t l
    --> ⊢ ∑ k ∈ range (n + 1), … = ∑ k ∈ range (n + 1), ∑ l ∈ range (n + 1), O.tm o s k o t l
    | succ n ih => rw [sum_range_succ, ih]; simp only [sum_range_succ, sum_add_distrib, sy _ n]; /-> ⊢ ∑ k ∈ range n, ∑ l ∈ range n, O.tm o s k o t l + (O.tm o s n o t n + 2 * ∑ l ∈ range n, O.tm o s n o t l) = ∑ k ∈ range n, ∑ l ∈ range n, O.tm o s k o t l + ∑ l ∈ range n, O.tm o s n o t l + (∑ l ∈ range n, O.tm o s n o t l + O.tm o s n o t n) -/ ring
  have A2 {o s q t} (hs : s < O.cnt o) (ht : t < O.cnt q) (a : q ≤ o) : ip (O.atm u o s) (O.atm u q t) = O.Gb o q s t := by
    rw [O.Gb_]; split_ifs with h; /-> h : 3 ≤ o ∨ t ≤ s  ⊢ ip (O.atm u o s) (O.atm u q t) = ↑(O.Ga o q s t) -/ · exact A hs ht a h
    --> h : ¬(3 ≤ o ∨ t ≤ s)  ⊢ ip (O.atm u o s) (O.atm u q t) = ↑(O.Ga o q t s)
    have c : O.cnt o = O.cnt q := by rw [O.cnt5 (by omega), O.cnt5 (by omega)]
    rw [← A (c ▸ ht) (c ▸ hs) a (by omega)]; simp (disch := omega) only [O.at_lo]
    --> ⊢ ip (U.pv o (O.b u s)) (U.pv q (O.b u t)) = ip (U.pv o (O.b u t)) (U.pv q (O.b u s))
    simp only [ip, TU.pv, map_mul, Complex.conj_ofReal]; congr 1; ext x
    --> x : Space
    --> ⊢ ↑(U.P (x - ax (U.zn o))) * (starRingEnd ℂ) (O.b u s x) * (↑(U.P (x - ax (U.zn q))) * O.b u t x) = ↑(U.P (x - ax (U.zn o))) * (starRingEnd ℂ) (O.b u t x) * (↑(U.P (x - ax (U.zn q))) * O.b u s x)
    simp [b, prim, mo, ga, ← Complex.exp_conj, Wb_cj, Zc_ap]; ring_nf
  rw [O.Gc_]; split_ifs with h; /-> h : q ≤ o  ⊢ ip (O.atm u o s) (O.atm u q t) = ↑(O.Gb o q s t) -/ exacts [A2 hs ht h, ip_flip (A2 ht hs (by omega))]
lemma fn_vec (c v) : ip (O.fn u c) (O.vec u v) = (∑ s ∈ range O.na, c s * ∑ q ∈ range 6, ∑ t ∈ range (O.cnt q), v q t * O.Gc 4 s q t : ℝ) :=
  ip_rll (fun _ => prim_dec ..) (O.sv ..).d fun s hs => O.ip_vec u (prim_dec ..) fun q _ t ht => by
    --> ⊢ ip (O.b u s) (O.atm u q t) = ↑(O.Gc 4 s q t)
    rw [← O.cnt5 (o := 4) (by omega)] at hs; rw [← O.Gc_spec hm hs ht, O.at_hi u (by omega) hs]; /-> hs : s < O.cnt 4  ⊢ ip (O.b u s) (O.atm u q t) = ip (if 4 = 3 then lap (prim (mz u) (O.ap 4 s)) else prim (mz u) (O.ap 4 s)) (O.atm u q t) -/ rfl
lemma G_neg {a} (h : a < 3) (z) : (ip (lc (range O.ng) z fun i => O.fn u (O.G a i)) (lc (range O.ng) z fun i => U.Q a (O.fn u (O.G a i)))).re ≤ -∑ i ∈ range O.ng, ‖z i‖^2 := by
  have := quad_psd (O.f0 a h) z
  --> this : 0 ≤ quad O.ng (fun i j => -∑ s ∈ range O.na, O.G a i s * O.Gf (3 * j + a) s - ↑(if i = j then 1 else 0)) z
  simp only [quad_sub, quad_neg, quad_one, O.Gf_] at this
  --> this : 0 ≤ -quad O.ng (fun i j => ∑ x ∈ range O.na, O.G a i x * ∑ q ∈ range 6, ∑ t ∈ range (O.cnt q), O.fv (3 * j + a) q t * O.Gc 4 x q t) z - ∑ i ∈ range O.ng, ‖z i‖ ^ 2
  rw [ip_quad (fun _ => (O.nfn ..).dec) (fun _ => U.dQ _ (O.nfn ..)) fun i _ j hj => (congrArg _ (O.Q_G u h hj)).trans (O.fn_vec hm _ _)]; /-> ⊢ quad O.ng (fun i j => ∑ s ∈ range O.na, O.G a i s * ∑ q ∈ range 6, ∑ t ∈ range (O.cnt q), O.fv (3 * j + a) q t * O.Gc 4 s q t) z ≤ -∑ i ∈ range O.ng, ‖z i‖ ^ 2 -/ linarith
lemma sector {f} (d : Dec f) : ∃ χ r, Nice χ ∧ Sec u χ ∧ Sec u (U.QT χ) ∧ Sec u r ∧
    H.form B u f ≤ 2*(ip (U.QT χ) f).re - 2*(ip r f).re - (ip χ (U.QT χ)).re - ∑ j ∈ range (3*O.ng), ‖ip (O.fu u j) f - ip (O.fu u j) χ‖^2 - (ip r r).re/0.707 := by
  let z j := ip (O.fu u j) f
  have dv c := (O.sv u c).d
  --> dv : ∀ (c : ℕ → ℕ → ℝ), Dec (O.vec u c)
  have df c := (O.nfn u c).dec
  --> df : ∀ (c : ℕ → ℝ), Dec (O.fn u c)
  have e : U.QT (lc (range O.nf) z fun j => O.fn u (O.X j)) = lc (range O.nf) z fun j => O.vec u (O.qv j) := by simp only [U.QT_lc fun _ => O.nfn .., Q_X]
  refine ⟨lc (range O.nf) z fun j => O.fn u (O.X j), lc (range O.nf) z fun j => O.vec u (O.rv j), Nice.lc fun _ => O.nfn .., .lc fun _ => O.sfn .., e ▸ .lc fun _ => O.sv .., .lc fun _ => O.sv .., ?_⟩
  have p := quad_psd O.f1 z
  --> p : 0 ≤ quad O.nf (fun i j => 2 * O.Y i j - ∑ s ∈ range O.na, O.X i s * O.Gq j s - ∑ g ∈ range (3 * O.ng), O.Nn g i * O.Nn g j - (∑ o ∈ range 6, ∑ s ∈ range (O.cnt o), O.rv i o s * O.Gr o s j) / 0.707 - if 3 * O.ng ≤ i ∧ 3 * O.ng ≤ j then O.Bp (i - 3 * O.ng) (j - 3 * O.ng) else 0) z
  --> ⊢ (long)
  rw [quad_sub, quad_sub, quad_sub, quad_sub, quad_mul, quad_div] at p
  --> p : 0 ≤ 2 * quad O.nf O.Y z - quad O.nf (fun i j => …) z - quad O.nf (fun i j => …) z - quad O.nf (fun i j => ∑ o ∈ range 6, …) z / 0.707 - quad O.nf (fun i j => …) z
  --> ⊢ (long)
  rw [e, ip_quad (M := fun i j => ∑ s ∈ range O.na, O.X i s * O.Gq j s) (fun _ => df _) (fun _ => dv _) fun i _ j _ => by simp only [O.fn_vec hm, O.Gq_],
    ip_quad (M := fun i j => ∑ o ∈ range 6, ∑ s ∈ range (O.cnt o), O.rv i o s * O.Gr o s j) (fun _ => dv _) (fun _ => dv _) fun i _ j _ =>
      ip_flip (O.ip_vec u (dv _) fun o _ s hs => ip_flip (O.Gr_ o s j ▸ O.ip_vec u (O.sat ..).d fun q _ t ht => O.Gc_spec hm hs ht))]
  --> ⊢ H.form B u f ≤ 2 * (ip (lc (range O.nf) z fun j => O.vec u (O.qv j)) f).re - 2 * (ip (lc (range O.nf) z fun j => O.vec u (O.rv j)) f).re - quad O.nf (fun i j => ∑ s ∈ range O.na, O.X i s * O.Gq j s) z - ∑ j ∈ range (3 * O.ng), ‖ip (O.fu u j) f - ip (O.fu u j) (lc (range O.nf) z fun j => O.fn u (O.X j))‖ ^ 2 - quad O.nf (fun i j => ∑ o ∈ range 6, ∑ s ∈ range (O.cnt o), O.rv i o s * O.Gr o s j) z / 0.707
  have a : (ip (lc (range O.nf) z fun j => O.vec u (O.qv j)) f).re - (ip (lc (range O.nf) z fun j => O.vec u (O.rv j)) f).re = quad O.nf (fun i j => O.Y i j) z := by
    simp only [ip_lcl (fun _ => dv _) d, Complex.re_sum, ← sum_sub_distrib, quad]; sc j hj
    --> j : ℕ;  hj : j ∈ range O.nf
    --> ⊢ ((starRingEnd ℂ) (z j) * ip (O.vec u (O.qv j)) f).re - ((starRingEnd ℂ) (z j) * ip (O.vec u (O.rv j)) f).re = ∑ x ∈ range O.nf, O.Y j x * rc (z j) (z x)
    have : O.vec u (O.rv j) = fun x => O.vec u (O.qv j) x - rl O.nf (O.Y j) (fun k => O.vec u (O.fv k)) x := by
      rw [vec_rl]; ext x; /-> x : Space  ⊢ O.vec u (O.rv j) x = O.vec u (O.qv j) x - O.vec u (fun o s => ∑ k ∈ range O.nf, O.Y j k * O.fv k o s) x -/ simp only [vec, rl, lc, O.rv_, Complex.ofReal_sub, sub_mul, mul_sub, sum_sub_distrib]
    rw [this, ip_subl (dv _) (Dec.rl fun _ => dv _) d, rl, ip_lcl (fun _ => dv _) d, mul_sub, Complex.sub_re, sub_sub_cancel, mul_sum, Complex.re_sum]
    --> ⊢ ∑ i ∈ range O.nf, ((starRingEnd ℂ) (z j) * ((starRingEnd ℂ) ↑(O.Y j i) * ip (O.vec u (O.fv i)) f)).re = …
    sc k hk; simp [rc, z, fu]; /-> k : ℕ;  hk : k ∈ range O.nf  ⊢ (ip (O.vec u (O.fv j)) f).re * (O.Y j k * (ip (O.vec u (O.fv k)) f).re) + (ip (O.vec u (O.fv j)) f).im * (O.Y j k * (ip (O.vec u (O.fv k)) f).im) = O.Y j k * ((ip (O.vec u (O.fv j)) f).re * (ip (O.vec u (O.fv k)) f).re + (ip (O.vec u (O.fv j)) f).im * (ip (O.vec u (O.fv k)) f).im) -/ ring
  have b : ∑ j ∈ range (3*O.ng), ‖ip (O.fu u j) f - ip (O.fu u j) (lc (range O.nf) z fun j => O.fn u (O.X j))‖^2 = quad O.nf (fun i j => ∑ g ∈ range (3*O.ng), O.Nn g i * O.Nn g j) z := by
    rw [quad_sum]; sc g hg; rw [← rc_quad, rc_self]; congr 2
    --> g : ℕ;  hg : g ∈ range (3 * O.ng)
    --> ⊢ ip (O.fu u g) f - ip (O.fu u g) … = ∑ i ∈ range O.nf, ↑(O.Nn g i) * z i
    have : g < O.nf := by have := mem_range.1 hg; rw [O.nf_]; /-> this : g < 3 * O.ng  ⊢ g < 3 * O.ng + B.n O.mm -/ omega
    simp only [O.Nn_, Complex.ofReal_sub, sub_mul, sum_sub_distrib]; congr 1
    --> ⊢ ip (O.fu u g) f = ∑ x ∈ range O.nf, ↑↑(if x = g then 1 else 0) * z x
    · simp [apply_ite Complex.ofReal, this, z]
    --> ⊢ … = ∑ x ∈ range O.nf, ↑(∑ s ∈ range O.na, O.X x s * O.Gf g s) * z x
    · rw [fu, ip_lcr (dv _) fun _ => df _]; sc i hi; rw [ip_flip (O.fn_vec hm _ _), mul_comm]; /-> i : ℕ;  hi : i ∈ range O.nf  ⊢ ↑(∑ s ∈ range O.na, O.X i s * ∑ q ∈ range 6, ∑ t ∈ range (O.cnt q), O.fv g q t * O.Gc 4 s q t) * z i = ↑(∑ s ∈ range O.na, O.X i s * O.Gf g s) * z i -/ simp only [O.Gf_]
  have c : H.form B u f = quad O.nf (fun i j => if 3*O.ng ≤ i ∧ 3*O.ng ≤ j then O.Bp (i-3*O.ng) (j-3*O.ng) else 0) z := by
    trans quad (B.n O.mm) (fun s t => O.Bp s t) fun s => ip (B.χ u s) f
    --> ⊢ H.form B u f = quad (B.n O.mm) (fun s t => O.Bp s t) fun s => ip (B.χ u s) f
    · simp only [O.Bp_, quad_add, quad_sum, mul_assoc, quad_mul, ← rc_quad, hm, TK.form, TB.φ, TK.e, rl, ip_lcl (B.dχ u) d, Complex.conj_ofReal, rc_self]; rfl
    --> ⊢ (quad (B.n O.mm) (fun s t => O.Bp s t) fun s => ip (B.χ u s) f) = …
    have k s (hs : s ∈ range (B.n O.mm)) : z (3*O.ng+s) = ip (B.χ u s) f := by
      have h : s < O.cnt 5 := by simpa [O.cnt_] using hs
      dsimp only [z]; congr 1; ext x
      --> x : Space  ⊢ O.fu u (3 * O.ng + s) x = B.χ u s x
      simp [fu, vec, rl, lc, O.fv_, sum_range_succ, apply_ite Complex.ofReal, h, O.at_hi u (by omega) h, TB.χ, ap, TB.pm, O.aA_, O.aZ_, O.aR_, hm]
    symm; rw [quad, O.nf_, sum_range_add, sum_eq_zero fun i hi => by simp [(mem_range.1 hi).not_ge], zero_add, quad]; sc s hs
    --> s : ℕ;  hs : s ∈ range (B.n O.mm)
    --> ⊢ ∑ j ∈ range (3 * O.ng + B.n O.mm), (if 3 * O.ng ≤ 3 * O.ng + s ∧ 3 * O.ng ≤ j then O.Bp (3 * O.ng + s - 3 * O.ng) (j - 3 * O.ng) else 0) * rc (z (3 * O.ng + s)) (z j) = ∑ j ∈ range (B.n O.mm), O.Bp s j * rc (ip (B.χ u s) f) (ip (B.χ u j) f)
    rw [sum_range_add, sum_eq_zero fun i hi => by simp [(mem_range.1 hi).not_ge], zero_add]; sc t ht; /-> t : ℕ;  ht : t ∈ range (B.n O.mm)  ⊢ (if 3 * O.ng ≤ 3 * O.ng + s ∧ 3 * O.ng ≤ 3 * O.ng + t then O.Bp (3 * O.ng + s - 3 * O.ng) (3 * O.ng + t - 3 * O.ng) else 0) * rc (z (3 * O.ng + s)) (z (3 * O.ng + t)) = O.Bp s t * rc (ip (B.χ u s) f) (ip (B.χ u t) f) -/ simp [k s hs, k t ht]
  linarith
end TO
theorem one_body {U B H} (O : ℕ → TO U B H) (hm : ∀ u < 11, (O u).mm = B.am u) (hn : ∑ u ∈ range 11, (O u).ng = 91) {f} (hf : Nice f) :
    ∑ u ∈ range 11, H.form B u f ≤ 0.499974 * ∑ k, nn (dd (ee k) f) - ∑ a ∈ range 3, U.ch a * pot (fun x => U.P (x - ax (U.zn a))) f + 2.485 * nn f := by
  have L a (ha : a < 3) {f} (hf : Nice f) : 0 ≤ U.q a f + ∑ u ∈ range 11, ∑ i ∈ range (O u).ng, ‖ip ((O u).fu u (3*i+a)) f‖^2 := by
    obtain ⟨S, hS⟩ : ∃ S, S = (range 11).sigma fun u => range (O u).ng := ⟨_, rfl⟩
    have sm {G : Type} [AddCommMonoid G] (F : (Σ _ : ℕ, ℕ) → G) : ∑ p : S, F p = ∑ u ∈ range 11, ∑ i ∈ range (O u).ng, F ⟨u,i⟩ := by rw [sum_coe_sort, hS, sum_sigma]
    let G (p : Σ _ : ℕ, ℕ) := (O p.1).fn p.1 ((O p.1).G a p.2)
    have nG p : Nice (G p) := TO.nfn ..
    refine (U.lehmann a (ι := S) (by rw [Fintype.card_coe, hS]; simpa using hn) (fun p => G p) (fun _ => nG _) (fun z => ?_) hf).trans_eq ?_
    --> z : ↥S → ℂ  ⊢ U.q a (lc univ z fun p => G ↑p) ≤ -∑ i, ‖z i‖ ^ 2
    · obtain ⟨z, rfl⟩ := Subtype.val_injective.surjective_comp_right z
      --> z : (_ : ℕ) × ℕ → ℂ
      --> ⊢ U.q a (lc univ ((fun g => g ∘ Subtype.val) z) fun p => G ↑p) ≤ -∑ i, ‖(fun g => g ∘ Subtype.val) z i‖ ^ 2
      have : lc univ (z ∘ Subtype.val) (fun p : S => G p) = tot fun u => lc (range (O u).ng) (fun i => z ⟨u,i⟩) fun i => G ⟨u,i⟩ :=
        funext fun x => (sm fun p => z p * G p x).trans (by simp only [tot, lc, one_mul])
      dsimp only; rw [this, TU.q]; nth_rw 2 [tot]; rw [U.Q_lc a fun _ => Nice.lc fun _ => nG _]; simp only [U.Q_lc a fun _ => nG _, Function.comp]
      --> ⊢ (ip (tot fun u => lc (range (O u).ng) (fun i => z ⟨u, i⟩) fun i => G ⟨u, i⟩) (lc (range 11) (fun x => 1) fun i => lc (range (O i).ng) (fun i_1 => z ⟨i, i_1⟩) fun i_1 => U.Q a (G ⟨i, i_1⟩))).re ≤ -∑ x, ‖z ↑x‖ ^ 2
      rw [← tot, ip_tot U (fun u => .lc fun _ => TO.sfn ..) (fun u => .lc fun _ => by simp only [G, TO.Q_fn _ _ ha]; exact TO.sv ..), sm fun p => ‖z p‖^2, Complex.re_sum, ← sum_neg_distrib]
      --> ⊢ ∑ i ∈ range 11, (ip (lc (range (O i).ng) (fun i_1 => z ⟨i, i_1⟩) fun x => (O ⟨i, x⟩.fst).fn i ((O ⟨i, x⟩.fst).G a ⟨i, x⟩.snd)) (lc (range (O i).ng) (fun i_1 => z ⟨i, i_1⟩) fun i_1 => U.Q a (G ⟨i, i_1⟩))).re ≤ ∑ x ∈ range 11, -∑ i ∈ range (O x).ng, ‖z ⟨x, i⟩‖ ^ 2
      exact sum_le_sum fun u hu => (O u).G_neg (hm u (mem_range.1 hu)) ha _
    --> ⊢ U.q a f + ∑ i, ‖ip (U.Q a (G ↑i)) f‖ ^ 2 = …
    · rw [sm fun p => ‖ip (U.Q a (G p)) f‖^2]; congr 1; sc u hu; sc i hi; /-> u : ℕ;  hu : u ∈ range 11;  i : ℕ;  hi : i ∈ range (O u).ng  ⊢ ‖ip (U.Q a (G ⟨u, i⟩)) f‖ ^ 2 = ‖ip ((O u).fu u (3 * i + a)) f‖ ^ 2 -/ rw [← TO.Q_G _ _ ha (mem_range.1 hi)]
  have X u : ∃ χ r, Nice χ ∧ Sec u χ ∧ Sec u (U.QT χ) ∧ Sec u r ∧ (u ∈ range 11 →
      H.form B u f ≤ 2*(ip (U.QT χ) f).re - 2*(ip r f).re - (ip χ (U.QT χ)).re - ∑ j ∈ range (3*(O u).ng), ‖ip ((O u).fu u j) f - ip ((O u).fu u j) χ‖^2 - (ip r r).re/0.707) := by
    by_cases h : u < 11
    --> h : u < 11
    · simpa only [mem_range, h, forall_const] using (O u).sector (hm u h) hf.dec
    --> h : ¬u < 11
    · exact ⟨(O u).fn u ((O u).X 0), _, TO.nfn .., TO.sfn .., by rw [TO.Q_X]; exact TO.sv .., (O u).sv u 0, fun k => (h (mem_range.1 k)).elim⟩
  choose χ r n s1 s2 s3 le using X
  --> χ r : ℕ → Space → ℂ;  n : ∀ (u : ℕ), Nice (χ u);  s1 : ∀ (u : ℕ), Sec u (χ u)
  --> s2 : ∀ (u : ℕ), Sec u (U.QT (χ u));  s3 : ∀ (u : ℕ), Sec u (r u)
  --> le : ∀ u ∈ range 11, H.form B u f ≤ 2 * (ip (U.QT (χ u)) f).re - 2 * (ip (r u) f).re - (ip (χ u) (U.QT (χ u))).re - ∑ j ∈ range (3 * (O u).ng), ‖ip ((O u).fu u j) f - ip ((O u).fu u j) (χ u)‖ ^ 2 - (ip (r u) (r u)).re / 0.707
  have le := sum_le_sum le
  --> le : ∑ i ∈ range 11, H.form B i f ≤ ∑ i ∈ range 11, (2 * (ip (U.QT (χ i)) f).re - 2 * (ip (r i) f).re - (ip (χ i) (U.QT (χ i))).re - ∑ j ∈ range (3 * (O i).ng), ‖ip ((O i).fu i j) f - ip ((O i).fu i j) (χ i)‖ ^ 2 - (ip (r i) (r i)).re / 0.707)
  have nt : Nice (tot χ) := Nice.lc n
  obtain ⟨ns, qs⟩ := U.q_sub hf nt
  --> ns : Nice fun x => f x - tot χ x
  --> qs : ∀ (a : ℕ), (U.q a fun x => f x - tot χ x) = U.q a f - 2 * (ip (U.Q a (tot χ)) f).re + U.q a (tot χ)
  have it {g} (h : ∀ u, Sec u (g u)) : ∑ u ∈ range 11, ip (g u) f = ip (tot g) f := by rw [tot, ip_lcl (fun u => (h u).d) hf.dec]; /-> ⊢ ∑ u ∈ range 11, ip (g u) f = ∑ i ∈ range 11, (starRingEnd ℂ) 1 * ip (g i) f -/ simp
  simp only [sum_sub_distrib, ← mul_sum, ← sum_div, ← Complex.re_sum, it s2, it s3, ← ip_tot U s1 s2, ← ip_tot U s3 s3, sum_three] at le
  --> le : ∑ i ∈ range 11, H.form B i f ≤ 2 * (ip (tot fun u => U.QT (χ u)) f).re - 2 * (ip (tot r) f).re - (ip (tot χ) (tot fun u => U.QT (χ u))).re - ∑ x ∈ range 11, ∑ a ∈ range 3, ∑ i ∈ range (O x).ng, ‖ip ((O x).fu x (3 * i + a)) f - ip ((O x).fu x (3 * i + a)) (χ x)‖ ^ 2 - (ip (tot r) (tot r)).re / 0.707
  rw [show (tot fun u => U.QT (χ u)) = U.QT (tot χ) from (U.QT_lc n).symm, TU.QT, rl, ip_lcl (fun a => U.dQ a nt) hf.dec, ip_lcr nt.dec fun a => U.dQ a nt, sum_comm, ip_self] at le
  --> le : ∑ i ∈ range 11, H.form B i f ≤ 2 * (∑ i ∈ range 3, (starRingEnd ℂ) ↑(U.ch i / 13) * ip (U.Q i (tot χ)) f).re - 2 * (ip (tot r) f).re - (∑ i ∈ range 3, ↑(U.ch i / 13) * ip (tot χ) (U.Q i (tot χ))).re - ∑ y ∈ range 3, ∑ x ∈ range 11, ∑ i ∈ range (O x).ng, ‖ip ((O x).fu x (3 * i + y)) f - ip ((O x).fu x (3 * i + y)) (χ x)‖ ^ 2 - (↑(nn (tot r))).re / 0.707
  have t := ip_tangent hf.dec (Dec.cmul (f := tot r) (-1) (Dec.lc fun u => (s3 u).d)) (v := 0.707) (by norm_num)
  --> t : 2 * (ip f fun x => -1 * tot r x).re - 0.707 * nn f ≤ 0.707⁻¹ * nn fun x => -1 * tot r x
  rw [ip_mulr, show nn (fun x => -1 * tot r x) = nn (tot r) by simp [nn], neg_one_mul, Complex.neg_re, ip_re] at t
  --> t : 2 * -(ip (tot r) f).re - 0.707 * nn f ≤ 0.707⁻¹ * nn (tot r)
  obtain ⟨P, hP⟩ : ∃ P : ℕ → ℝ, ∀ a, ∑ u ∈ range 11, ∑ i ∈ range (O u).ng, ‖ip ((O u).fu u (3*i+a)) f - ip ((O u).fu u (3*i+a)) (χ u)‖^2 = P a := ⟨_, fun _ => rfl⟩
  have P0 a : 0 ≤ P a := by rw [← hP]; /-> ⊢ 0 ≤ ∑ u ∈ range 11, ∑ i ∈ range (O u).ng, ‖ip ((O u).fu u (3 * i + a)) f - ip ((O u).fu u (3 * i + a)) (χ u)‖ ^ 2 -/ positivity
  have L2 a (ha : a < 3) : 0 ≤ U.q a (fun x => f x - tot χ x) + P a := by
    refine (L a ha ns).trans_eq ?_
    --> ⊢ (U.q a fun x => f x - tot χ x) + ∑ u ∈ range 11, ∑ i ∈ range (O u).ng, ‖ip ((O u).fu u (3 * i + a)) fun x => f x - tot χ x‖ ^ 2 = …
    rw [← hP]; congr 1; sc u hu; sc i hi
    --> u : ℕ;  hu : u ∈ range 11;  i : ℕ;  hi : i ∈ range (O u).ng
    --> ⊢ … = ‖ip ((O u).fu u (3 * i + a)) f - ip ((O u).fu u (3 * i + a)) (χ u)‖ ^ 2
    have s : Sec u ((O u).fu u (3*i+a)) := TO.sv ..
    rw [ip_subr s.d hf.dec nt.dec, tot, ip_lcr s.d fun u => (n u).dec, sum_eq_single_of_mem u hu fun v _ h => by rw [s.z U (s1 v) h.symm, mul_zero], one_mul]
  simp only [qs, U.q_eq _ hf, ip_lap hf hf, ip_self, Complex.neg_re, Complex.re_sum, Complex.ofReal_re] at L2
  --> L2 : ∀ a < 3, 0 ≤ -13 * pot (fun x => U.P (x - ax (U.zn a))) f + -0.499974 * -∑ x, nn (dd (ee x) f) + 1.778 * nn f - 2 * (ip (U.Q a (tot χ)) f).re + U.q a (tot χ) + P a
  simp only [TU.q] at L2
  --> L2 : ∀ a < 3, 0 ≤ … + (ip (tot χ) (U.Q a (tot χ))).re + P a
  simp only [hP, Complex.re_sum, Complex.conj_ofReal, Complex.re_ofReal_mul, Complex.ofReal_re] at le
  --> le : ∑ i ∈ range 11, H.form B i f ≤ 2 * ∑ x ∈ range 3, U.ch x / 13 * (ip (U.Q x (tot χ)) f).re - 2 * (ip (tot r) f).re - ∑ x ∈ range 3, U.ch x / 13 * (ip (tot χ) (U.Q x (tot χ))).re - ∑ x ∈ range 3, P x - nn (tot r) / 0.707
  refine le.trans ?_
  --> ⊢ 2 * ∑ x ∈ range 3, U.ch x / 13 * (ip (U.Q x (tot χ)) f).re - 2 * (ip (tot r) f).re - ∑ x ∈ range 3, U.ch x / 13 * (ip (tot χ) (U.Q x (tot χ))).re - ∑ x ∈ range 3, P x - nn (tot r) / 0.707 ≤ …
  norm_num [sum_range_succ, U.ch_]
  linarith [L2 0 (by omega), L2 1 (by omega), L2 2 (by omega), P0 0, P0 1, P0 2]
end
end
section
noncomputable section
open MeasureTheory Finset ComplexConjugate
def I3 (n : ℕ) (a b : ℕ → ℕ) : Finset (Σ _ : ℕ, ℕ × ℕ) := (range n).sigma fun w => range (a w) ×ˢ range (b w)
lemma sum_I3 {G} [AddCommMonoid G] (n a b) (f : _ → G) : ∑ i ∈ I3 n a b, f i = ∑ w ∈ range n, ∑ s ∈ range (a w), ∑ t ∈ range (b w), f ⟨w,s,t⟩ := by simp only [I3, sum_sigma, sum_product]
lemma blk_alg {ι} (I : Finset ι) (n m r : ℕ) (y W : ℕ → ℕ → ℝ) (X : ℕ → ι → ℝ) (α : ℕ → ℂ) (A : ι → ℂ)
    (hα : ∀ x < m, α (n+x) = ∑ i ∈ I, X x i * A i)
    (ps : Numerics.psd r fun s t => ((if s = t then 1 else 0 : ℕ) : ℝ) - ∑ p ∈ range (n+m), y p s * ∑ q ∈ range (n+m), W p q * y q t) :
    ∃ ζ : ℕ → ℂ, quad n (fun p q => ∑ t ∈ range r, y p t * y q t) α ≤ 2 * ∑ p ∈ range (n+m), rc (ζ p) (α p)
      - quad (n+m) (fun p q => W p q - if p < n ∨ q < n then 0 else 14 * ∑ i ∈ I, X (p-n) i * X (q-n) i) ζ + 14⁻¹ * ∑ i ∈ I, ‖A i‖^2 := by
  let z t := ∑ p ∈ range n, y p t * α p
  let ζ p := ∑ t ∈ range r, y p t * z t
  refine ⟨ζ, ?_⟩
  --> ⊢ quad n (fun p q => ∑ t ∈ range r, y p t * y q t) α ≤ 2 * ∑ p ∈ range (n + m), rc (ζ p) (α p) - quad (n + m) (fun p q => W p q - if p < n ∨ q < n then 0 else 14 * ∑ i ∈ I, X (p - n) i * X (q - n) i) ζ + 14⁻¹ * ∑ i ∈ I, ‖A i‖ ^ 2
  have p := quad_psd ps z
  --> p : 0 ≤ quad r (fun s t => ↑(if s = t then 1 else 0) - ∑ p ∈ range (n + m), y p s * ∑ q ∈ range (n + m), W p q * y q t) z
  rw [quad_sub, quad_one] at p
  --> p : 0 ≤ ∑ i ∈ range r, ‖z i‖ ^ 2 - quad r (fun s t => …) z
  simp only [mul_sum, mul_left_comm _ (W _ _), quad_sum, quad_mul, ← rc_quad] at p
  --> p : 0 ≤ ∑ i ∈ range r, ‖z i‖ ^ 2 - ∑ x ∈ range (n + m), ∑ x_1 ∈ range (n + m), W x x_1 * rc (∑ i ∈ range r, ↑(y x i) * z i) (∑ i ∈ range r, ↑(y x_1 i) * z i)
  change 0 ≤ _ - quad (n+m) W ζ at p
  --> p : 0 ≤ ∑ i ∈ range r, ‖z i‖ ^ 2 - quad (n + m) W ζ
  have a : quad n (fun p q => ∑ t ∈ range r, y p t * y q t) α = ∑ t ∈ range r, ‖z t‖^2 := by simp only [quad_sum, ← rc_quad, rc_self, z]
  have b : ∑ p ∈ range n, rc (ζ p) (α p) = ∑ t ∈ range r, ‖z t‖^2 := by
    simp only [ζ, rc_sum]; rw [sum_comm]; sc t ht; /-> t : ℕ;  ht : t ∈ range r  ⊢ ∑ x ∈ range n, y x t * rc (z t) (α x) = ‖z t‖ ^ 2 -/ rw [← rc_sum', rc_self]
  have c : quad (n+m) (fun p q => if p < n ∨ q < n then 0 else 14 * ∑ i ∈ I, X (p-n) i * X (q-n) i) ζ = quad m (fun p q => 14 * ∑ i ∈ I, X p i * X q i) fun x => ζ (n+x) := by
    rw [quad, sum_range_add, sum_eq_zero fun i hi => by simp [mem_range.1 hi], zero_add, quad]; sc s hs
    --> s : ℕ;  hs : s ∈ range m
    --> ⊢ ∑ j ∈ range (n + m), (if n + s < n ∨ j < n then 0 else 14 * ∑ i ∈ I, X (n + s - n) i * X (j - n) i) * rc (ζ (n + s)) (ζ j) = ∑ j ∈ range m, (14 * ∑ i ∈ I, X s i * X j i) * rc (ζ (n + s)) (ζ (n + j))
    rw [sum_range_add, sum_eq_zero fun i hi => by simp [mem_range.1 hi], zero_add]; sc t ht; /-> t : ℕ;  ht : t ∈ range m  ⊢ (if n + s < n ∨ n + t < n then 0 else 14 * ∑ i ∈ I, X (n + s - n) i * X (n + t - n) i) * rc (ζ (n + s)) (ζ (n + t)) = (14 * ∑ i ∈ I, X s i * X t i) * rc (ζ (n + s)) (ζ (n + t)) -/ simp
  have d : ∑ x ∈ range m, rc (ζ (n+x)) (α (n+x)) = ∑ i ∈ I, rc (∑ x ∈ range m, X x i * ζ (n+x)) (A i) := by
    simp only [rc_sum]; rw [sum_comm]; sc x hx; /-> x : ℕ;  hx : x ∈ range m  ⊢ rc (ζ (n + x)) (α (n + x)) = ∑ x_1 ∈ I, X x x_1 * rc (ζ (n + x)) (A x_1) -/ rw [hα x (mem_range.1 hx), rc_sum']
  have t := sum_le_sum (s := I) fun i _ => tangent (-∑ x ∈ range m, X x i * ζ (n+x)) (A i) (v := 14) (by norm_num)
  --> t : ∑ i ∈ I, (2 * rc (-∑ x ∈ range m, ↑(X x i) * ζ (n + x)) (A i) - 14 * ‖-∑ x ∈ range m, ↑(X x i) * ζ (n + x)‖ ^ 2) ≤ ∑ i ∈ I, 14⁻¹ * ‖A i‖ ^ 2
  have ng a b : rc (-a) b = -rc a b := by simp [rc]; /-> ⊢ -(a.re * b.re) + -(a.im * b.im) = -(a.im * b.im) + -(a.re * b.re) -/ ring
  simp only [sum_sub_distrib, ← mul_sum, ng, norm_neg, sum_neg_distrib] at t
  --> t : 2 * -∑ x ∈ I, rc (∑ x_1 ∈ range m, ↑(X x_1 x) * ζ (n + x_1)) (A x) - 14 * ∑ i ∈ I, ‖∑ x ∈ range m, ↑(X x i) * ζ (n + x)‖ ^ 2 ≤ 14⁻¹ * ∑ i ∈ I, ‖A i‖ ^ 2
  rw [a, sum_range_add, b, d, quad_sub, c, quad_mul, quad_sum]; simp only [fun i => (rc_quad m (X · i) (X · i) fun x => ζ (n+x)).symm, rc_self]; (try simp only [← mul_sum]); /-> ⊢ ∑ t ∈ range r, ‖z t‖ ^ 2 ≤ 2 * (∑ t ∈ range r, ‖z t‖ ^ 2 + ∑ i ∈ I, rc (∑ x ∈ range m, ↑(X x i) * ζ (n + x)) (A i)) - (quad (n + m) W ζ - 14 * ∑ x ∈ I, ‖∑ i ∈ range m, ↑(X i x) * ζ (n + i)‖ ^ 2) + 14⁻¹ * ∑ i ∈ I, ‖A i‖ ^ 2 -/ first | linarith | (revert p t; done)
lemma TE.Ω_lc {U B} (E : TE U B) {ι} {s : Finset ι} {c r : ι → ℝ} {g : ι → S2 → ℂ} {f} (hg : ∀ i, Dec (g i)) (hf : Dec f) (h : ∀ i ∈ s, E.Ω (g i) f = r i) : E.Ω (lc s (fun i => c i) g) f = (∑ i ∈ s, c i * r i : ℝ) := by
  rw [Ω, ip_lcl hg (E.dmv hf)]; push_cast; sc i hi; rw [← h i hi, Complex.conj_ofReal]; /-> i : ι;  hi : i ∈ s  ⊢ ↑(c i) * ip (g i) (E.mv f) = ↑(c i) * E.Ω (g i) f -/ rfl
def cj (l : ℕ) (f : S2 → ℂ) : S2 → ℂ := fun x => if 6 ≤ l then f x else conj (f x)
lemma dcj {l f} (h : Dec f) : Dec (cj l f) := by unfold cj; split_ifs; /-> h✝ : 6 ≤ l  ⊢ Dec fun x => f x -/ exacts [h, h.cj]
namespace TP
variable {U : TU} {B : TB U} (P : TP U B)
def sy (e : ℕ) (f : S2 → ℂ) : S2 → ℂ := fun x => f x + P.sg e * f x.swap
def Sy (e : ℕ) (f : S2 → ℂ) := ∀ x : S2, f x.swap = P.sg e * f x
lemma sy_Sy (e f) : P.Sy e (P.sy e f) := fun x => by simp only [sy, P.sg_]; /-> ⊢ f (Prod.swap x) + ↑(if e = 0 then 1 else -1) * f (Prod.swap x).swap = ↑(if e = 0 then 1 else -1) * (f x + ↑(if e = 0 then 1 else -1) * f (Prod.swap x)) -/ split_ifs <;> simp [add_comm]
lemma _root_.Dec.sw {f : S2 → ℂ} (h : Dec f) : Dec fun x : S2 => f x.swap := h.comp measurable_swap 1 0 zero_le_one fun x => by simp [Prod.norm_def, le_total]
lemma dsy {e f} (h : Dec f) : Dec (P.sy e f) := h.add (h.sw.cmul _)
lemma Ω_sw (E : TE U B) {e g} (s : P.Sy e g) (f : S2 → ℂ) : E.Ω f g = P.sg e * E.Ω (fun x => f x.swap) g := by
  rw [← E.Ω_sw, TE.Ω, TE.Ω, ← ip_mulr]; congr 1; ext x; simp only [TE.mv, s x]; /-> x : S2  ⊢ ↑(E.v (x.1 - x.2)) * (↑(P.sg e) * g x) = ↑(P.sg e) * (↑(E.v (x.1 - x.2)) * g x) -/ ring
lemma Ω_sy (E : TE U B) {e f g} (s : P.Sy e g) (a : Dec f) (b : Dec g) {r : ℝ} (h : E.Ω f g = r) : E.Ω (P.sy e f) g = (2*r : ℝ) := by
  refine (ip_addl a (a.sw.cmul _) (E.dmv b)).trans ?_
  --> ⊢ ip f (E.mv g) + ip (fun x => ↑(P.sg e) * f (Prod.swap x)) (E.mv g) = ↑(2 * r)
  rw [ip_mull, Complex.conj_ofReal, ← TE.Ω, ← TE.Ω, ← P.Ω_sw E s, h]; push_cast; /-> ⊢ ↑r + ↑r = 2 * ↑r -/ ring
lemma am_sl (l) {u} (h : u < 11) : B.am (P.sl l u) = B.am u := by rw [P.sl_]; split_ifs; /-> h✝ : 6 ≤ l  ⊢ B.am u = B.am u -/ exacts [rfl, B.am_mir h]
def pr (l p : ℕ) := ts (B.o (P.pa l p)) (B.o (P.pb l p))
lemma dpr (l p) : Dec (P.pr l p) := (B.dφ ..).ts (B.dφ ..)
lemma aL6 (L) : P.aL (6+L) = L := by rw [P.aL_]; /-> ⊢ 6 + L - 6 + (6 - (6 + L)) = L -/ omega
lemma aL7 {l} (h : l < 13) : P.aL l < 7 := by rw [P.aL_]; /-> ⊢ l - 6 + (6 - l) < 7 -/ omega
lemma ok {L e p} (hL : L < 7) (he : e < 2) (h : p < P.nb L e) : P.pa (6+L) p < B.NM ∧ P.pb (6+L) p < B.NM ∧ B.lab (P.pa (6+L) p) + B.lab (P.pb (6+L) p) = 10+L := by
  have a := P.f2 (6+L) (by omega) e he; rw [P.aL6] at a
  --> a : P.nb L e ≤ P.np (6 + L)
  have := P.f0 (6+L) (by omega) p (by omega); rw [P.lb_] at this; /-> this : P.pa (6 + L) p < B.NM ∧ P.pb (6 + L) p < B.NM ∧ B.lab (P.pa (6 + L) p) + B.lab (P.pb (6 + L) p) - 4 = 6 + L ∧ P.pos (P.pa (6 + L) p) (P.pb (6 + L) p) = p -/ omega
end TP
namespace TS
variable {U : TU} {B : TB U} {H : TK} {P : TP U B} {E : TE U B} (S : TS U B H P E)
def IX (B : TB U) (H : TK) (L : ℕ) := I3 (11-L) (fun w => H.ne (B.am (L+w))) fun w => B.nc (B.am (10-w))
def pv (B : TB U) (L : ℕ) (c : ℕ → ℕ → ℕ → ℝ) := lc (I3 (11-L) (fun w => B.n (B.am (L+w))) fun w => B.n (B.am (10-w))) (fun i => c i.1 i.2.1 i.2.2) fun i => ts (B.χ (L+i.1) i.2.1) (B.χ (10-i.1) i.2.2)
def Hf (x : ℕ) := lc (IX B H (S.xL x)) (fun i => S.X x i.1 i.2.1 i.2.2) fun i => ts (H.e B (S.xL x+i.1) i.2.1) (B.φ (10-i.1) i.2.2)
def Rf (x : ℕ) := P.sy (S.xe x) (S.Hf x)
lemma dRf (x) : Dec (S.Rf x) := P.dsy (Dec.lc fun _ => (H.de ..).ts (B.dφ ..))
lemma Rf_eq (x) : S.Rf x = pv B (S.xL x) (S.R x) := by
  have : S.Hf x = pv B (S.xL x) (S.Rh x) := by
    ext p; simp only [Hf, pv, IX, lc, sum_I3, ts]; sc w hw
    --> p : S2;  w : ℕ;  hw : w ∈ range (11 - S.xL x)
    --> ⊢ ∑ x_1 ∈ range (H.ne (B.am (S.xL x + w))), ∑ x_2 ∈ range (B.nc (B.am (10 - w))), ↑(S.X x w x_1 x_2) * (H.e B (S.xL x + w) x_1 p.1 * B.φ (10 - w) x_2 p.2) = ∑ x_1 ∈ range (B.n (B.am (S.xL x + w))), ∑ x_2 ∈ range (B.n (B.am (10 - w))), ↑(S.Rh x w x_1 x_2) * (B.χ (S.xL x + w) x_1 p.1 * B.χ (10 - w) x_2 p.2)
    trans ∑ b ∈ range (H.ne (B.am (S.xL x+w))), H.e B (S.xL x+w) b p.1 * ∑ t ∈ range (B.n (B.am (10-w))), S.Xa x w b t * B.χ (10-w) t p.2
    --> ⊢ … = ∑ b ∈ range (H.ne (B.am (S.xL x + w))), H.e B (S.xL x + w) b p.1 * ∑ t ∈ range (B.n (B.am (10 - w))), ↑(S.Xa x w b t) * B.χ (10 - w) t p.2
    · sc b hb; simp only [S.Xa_, TB.φ, rl, lc]; push_cast; simp only [sum_mul, mul_sum]; rw [sum_comm]; sc t ht; sc j hj; /-> b : ℕ;  hb : b ∈ range (H.ne (B.am (S.xL x + w)));  t : ℕ;  ht : t ∈ range (B.n (B.am (10 - w)));  j : ℕ;  hj : j ∈ range (B.nc (B.am (10 - w)))  ⊢ ↑(S.X x w b j) * (H.e B (S.xL x + w) b p.1 * (↑(B.C (B.am (10 - w)) j t) * B.χ (10 - w) t p.2)) = H.e B (S.xL x + w) b p.1 * (↑(S.X x w b j) * ↑(B.C (B.am (10 - w)) j t) * B.χ (10 - w) t p.2) -/ ring
    --> ⊢ ∑ b ∈ range (H.ne (B.am (S.xL x + w))), H.e B (S.xL x + w) b p.1 * ∑ t ∈ range (B.n (B.am (10 - w))), ↑(S.Xa x w b t) * B.χ (10 - w) t p.2 = …
    · simp only [S.Rh_, TK.e, rl, lc]; push_cast; simp only [sum_mul]; simp only [mul_sum]; rw [sum_comm]; sc s hs; rw [sum_comm]; sc t ht; sc j hj; /-> s : ℕ;  hs : s ∈ range (B.n (B.am (S.xL x + w)));  t : ℕ;  ht : t ∈ range (B.n (B.am (10 - w)));  j : ℕ;  hj : j ∈ range (H.ne (B.am (S.xL x + w)))  ⊢ ↑(H.Ek (B.am (S.xL x + w)) j s) * B.χ (S.xL x + w) s p.1 * (↑(S.Xa x w j t) * B.χ (10 - w) t p.2) = ↑(H.Ek (B.am (S.xL x + w)) j s) * ↑(S.Xa x w j t) * (B.χ (S.xL x + w) s p.1 * B.χ (10 - w) t p.2) -/ ring
  ext p; simp only [Rf, this, TP.sy, pv, lc, sum_I3, ts]
  --> p : S2  ⊢ (long)
  conv_lhs => arg 2; rw [← sum_range_reflect]
  rw [mul_sum, ← sum_add_distrib]; sc w hw; have hw := mem_range.1 hw
  --> w : ℕ;  hw✝ : w ∈ range (11 - S.xL x);  hw : w < 11 - S.xL x  ⊢ (long)
  rw [show 11-S.xL x-1-w = 10-S.xL x-w by omega, show S.xL x+(10-S.xL x-w) = 10-w by omega, show 10-(10-S.xL x-w) = S.xL x+w by omega]
  conv_lhs => arg 2; rw [sum_comm]
  simp only [mul_sum, ← sum_add_distrib, S.R_, hw, if_true]; sc s hs; sc t ht; simp; /-> s : ℕ;  hs : s ∈ range (B.n (B.am (S.xL x + w)));  t : ℕ;  ht : t ∈ range (B.n (B.am (10 - w)))  ⊢ ↑(S.Rh x w s t) * (B.χ (S.xL x + w) s p.1 * B.χ (10 - w) t p.2) + ↑(P.sg (S.xe x)) * (↑(S.Rh x (10 - S.xL x - w) t s) * (B.χ (10 - w) t p.2 * B.χ (S.xL x + w) s p.1)) = (↑(S.Rh x w s t) + ↑(P.sg (S.xe x)) * ↑(S.Rh x (10 - S.xL x - w) t s)) * (B.χ (S.xL x + w) s p.1 * B.χ (10 - w) t p.2) -/ ring
lemma VR_spec {x w s t} (hw : w < 11-S.xL x) (hs : s < B.n (B.am (S.xL x+w))) (ht : t < B.n (B.am (10-w))) : E.Ω (ts (B.χ (S.xL x+w) s) (B.χ (10-w) t)) (S.Rf x) = S.VR x w s t := by
  have A0 {w s t} (hw : w < 11-S.xL x) (hs : s < B.n (B.am (S.xL x+w))) (ht : t < B.n (B.am (10-w))) (l : t ≤ s) (m : S.NX ≤ x ∨ S.xm x = 0 ∨ w ≤ 5) : E.Ω (ts (B.χ (S.xL x+w) s) (B.χ (10-w) t)) (S.Rf x) = S.Va w s t x := by
    rw [S.Va_, if_pos ⟨hw,hs,ht,l,m⟩, Rf_eq, pv]
    --> ⊢ E.Ω … (lc (I3 (11 - S.xL x) (fun w => B.n (B.am (S.xL x + w))) fun w => B.n (B.am (10 - w))) (fun i => ↑(S.R x i.fst i.snd.1 i.snd.2)) fun i => ts (B.χ (S.xL x + i.fst) i.snd.1) (B.χ (10 - i.fst) i.snd.2)) = ↑(∑ v ∈ range (11 - S.xL x), ∑ a ∈ range (B.n (B.am (S.xL x + v))), S.Vi x v a (B.di (S.xL x + w) s (S.xL x + v) a) (10 - w) t)
    refine E.Ω_flip ((E.Ω_lc (r := fun i => E.prS (B.di (S.xL x+w) s (S.xL x+i.1) i.2.1) (B.di (10-w) t (10-i.1) i.2.2)) (fun _ => (B.dχ ..).ts (B.dχ ..)) ((B.dχ ..).ts (B.dχ ..)) fun i hi => ?_).trans (by simp only [sum_I3, S.Vi_]))
    --> i : (_ : ℕ) × ℕ × ℕ
    --> hi : i ∈ I3 (11 - S.xL x) (fun w => B.n (B.am (S.xL x + w))) fun w => B.n (B.am (10 - w))
    --> ⊢ E.Ω (ts (B.χ (S.xL x + i.fst) i.snd.1) (B.χ (10 - i.fst) i.snd.2)) … = ↑(E.prS (B.di (S.xL x + w) s (S.xL x + i.fst) i.snd.1) (B.di (10 - w) t (10 - i.fst) i.snd.2))
    simp only [I3, mem_sigma, mem_product, mem_range] at hi
    --> hi : i.fst < 11 - S.xL x ∧ i.snd.1 < B.n (B.am (S.xL x + i.fst)) ∧ i.snd.2 < B.n (B.am (10 - i.fst))
    apply E.Ω_flip; /-> ⊢ E.Ω … (ts (B.χ (S.xL x + i.fst) i.snd.1) (B.χ (10 - i.fst) i.snd.2)) = … -/ apply E.prS_spec <;> omega
  have A {w s t} (hw : w < 11-S.xL x) (hs : s < B.n (B.am (S.xL x+w))) (ht : t < B.n (B.am (10-w))) (l : t ≤ s) : E.Ω (ts (B.χ (S.xL x+w) s) (B.χ (10-w) t)) (S.Rf x) = S.Vb w s t x := by
    rw [S.Vb_]; split_ifs with m; /-> m : S.NX ≤ x ∨ S.xm x = 0 ∨ w ≤ 5  ⊢ E.Ω (ts (B.χ (S.xL x + w) s) (B.χ (10 - w) t)) (S.Rf x) = ↑(S.Va w s t x) -/ · exact A0 hw hs ht l m
    --> m : ¬(S.NX ≤ x ∨ S.xm x = 0 ∨ w ≤ 5)
    --> ⊢ E.Ω (ts (B.χ (S.xL x + w) s) (B.χ (10 - w) t)) (S.Rf x) = ↑(S.Va (10 - w) s t x)
    obtain ⟨z, sy⟩ := (S.f14 x (by omega)).resolve_left (by omega)
    --> z : S.xL x = 0
    --> sy : ∀ w < 11, ∀ b < H.ne (B.am w), ∀ j < B.nc (B.am w), S.X x (10 - w) b j = S.X x w b j
    have := @A0 (10-w) s t (by omega)
    --> this : s < B.n (B.am (S.xL x + (10 - w))) → t < B.n (B.am (10 - (10 - w))) → t ≤ s → S.NX ≤ x ∨ S.xm x = 0 ∨ 10 - w ≤ 5 → E.Ω (ts (B.χ (S.xL x + (10 - w)) s) (B.χ (10 - (10 - w)) t)) (S.Rf x) = ↑(S.Va (10 - w) s t x)
    simp only [z, zero_add, Nat.sub_zero] at this hw hs ⊢
    --> this : s < B.n (B.am (10 - w)) → t < B.n (B.am (10 - (10 - w))) → t ≤ s → S.NX ≤ x ∨ S.xm x = 0 ∨ 10 - w ≤ 5 → E.Ω (ts (B.χ (10 - w) s) (B.χ (10 - (10 - w)) t)) (S.Rf x) = ↑(S.Va (10 - w) s t x)
    --> hw : w < 11;  hs : s < B.n (B.am w)
    --> ⊢ E.Ω (ts (B.χ w s) (B.χ (10 - w) t)) (S.Rf x) = ↑(S.Va (10 - w) s t x)
    refine E.Ω_cj (this (by rwa [B.am_mir hw]) (by rwa [B.am_mir (u := 10-w) (by omega)]) l (by omega)) (fun p => ?_) fun p => ?_
    --> p : S2
    --> ⊢ ts (B.χ w s) (B.χ (10 - w) t) p = (starRingEnd ℂ) (ts (B.χ (10 - w) s) (B.χ (10 - (10 - w)) t) p)
    · simp only [ts, B.χ_mir (u := 10-w) (by omega), B.χ_mir hw, map_mul, Complex.conj_conj]
    --> p : S2  ⊢ S.Rf x p = (starRingEnd ℂ) (S.Rf x p)
    have k p : conj (S.Hf x p) = S.Hf x p := by
      simp only [Hf, IX, lc, sum_I3, z, zero_add, Nat.sub_zero, map_sum]; rw [← sum_range_reflect]; sc v hv; rw [mem_range] at hv
      --> v : ℕ;  hv : v < 11
      --> ⊢ ∑ x_1 ∈ range (H.ne (B.am (11 - 1 - v))), ∑ x_2 ∈ range (B.nc (B.am (10 - (11 - 1 - v)))), (starRingEnd ℂ) (↑(S.X x (11 - 1 - v) x_1 x_2) * ts (H.e B (11 - 1 - v) x_1) (B.φ (10 - (11 - 1 - v)) x_2) p) = ∑ x_1 ∈ range (H.ne (B.am v)), ∑ x_2 ∈ range (B.nc (B.am (10 - v))), ↑(S.X x v x_1 x_2) * ts (H.e B v x_1) (B.φ (10 - v) x_2) p
      rw [show 11-1-v = 10-v by omega, B.am_mir (u := 10-v) (by omega), B.am_mir hv]; sc b hb; sc j hj
      --> b : ℕ;  hb : b ∈ range (H.ne (B.am v));  j : ℕ;  hj : j ∈ range (B.nc (B.am v))
      --> ⊢ (starRingEnd ℂ) (↑(S.X x (10 - v) b j) * ts (H.e B (10 - v) b) (B.φ (10 - (10 - v)) j) p) = ↑(S.X x v b j) * ts (H.e B v b) (B.φ (10 - v) j) p
      have k y : H.e B (10-v) b y = conj (H.e B v b y) := by simp [TK.e, rl, lc, B.am_mir hv, B.χ_mir hv]
      simp only [sy v hv b (mem_range.1 hb) j (mem_range.1 hj), ts, k, B.φ_mir (u := 10-v) (by omega), map_mul, Complex.conj_conj, Complex.conj_ofReal]
    simp only [Rf, TP.sy, map_add, map_mul, k, Complex.conj_ofReal]
  rw [S.VR_]; split_ifs with h; /-> h : t ≤ s  ⊢ E.Ω (ts (B.χ (S.xL x + w) s) (B.χ (10 - w) t)) (S.Rf x) = ↑(S.Vb w s t x) -/ · exact A hw hs ht h
  --> h : ¬t ≤ s
  --> ⊢ E.Ω (ts (B.χ (S.xL x + w) s) (B.χ (10 - w) t)) (S.Rf x) = ↑(P.sg (S.xe x) * S.Vb (10 - S.xL x - w) t s x)
  have := @A (10-S.xL x-w) t s (by omega)
  --> this : t < B.n (B.am (S.xL x + (10 - S.xL x - w))) → s < B.n (B.am (10 - (10 - S.xL x - w))) → s ≤ t → E.Ω (ts (B.χ (S.xL x + (10 - S.xL x - w)) t) (B.χ (10 - (10 - S.xL x - w)) s)) (S.Rf x) = ↑(S.Vb (10 - S.xL x - w) t s x)
  rw [show S.xL x+(10-S.xL x-w) = 10-w by omega, show 10-(10-S.xL x-w) = S.xL x+w by omega] at this
  --> this : t < B.n (B.am (10 - w)) → s < B.n (B.am (S.xL x + w)) → s ≤ t → E.Ω (ts (B.χ (10 - w) t) (B.χ (S.xL x + w) s)) (S.Rf x) = ↑(S.Vb (10 - S.xL x - w) t s x)
  rw [P.Ω_sw E (g := S.Rf x) (P.sy_Sy _ _), Complex.ofReal_mul, ← this ht hs (by omega)]; congr 2; /-> ⊢ (fun x_1 => ts (B.χ (S.xL x + w) s) (B.χ (10 - w) t) (Prod.swap x_1)) = ts (B.χ (10 - w) t) (B.χ (S.xL x + w) s) -/ exact funext fun _ => mul_comm _ _
lemma RR_spec {x z} (h : S.xL x = S.xL z) : E.Ω (S.Rf x) (S.Rf z) = S.RR x z := by
  rw [S.Rf_eq x, S.RR_, h, pv]
  --> ⊢ E.Ω (lc (I3 (11 - S.xL z) (fun w => B.n (B.am (S.xL z + w))) fun w => B.n (B.am (10 - w))) (fun i => ↑(S.R x i.fst i.snd.1 i.snd.2)) fun i => ts (B.χ (S.xL z + i.fst) i.snd.1) (B.χ (10 - i.fst) i.snd.2)) (S.Rf z) = ↑(∑ w ∈ range (11 - S.xL z), ∑ s ∈ range (B.n (B.am (S.xL z + w))), ∑ t ∈ range (B.n (B.am (10 - w))), S.R x w s t * S.VR z w s t)
  refine (E.Ω_lc (r := fun i => S.VR z i.1 i.2.1 i.2.2) (fun _ => (B.dχ ..).ts (B.dχ ..)) (S.dRf z) fun i hi => ?_).trans (by simp only [sum_I3])
  --> i : (_ : ℕ) × ℕ × ℕ
  --> hi : i ∈ I3 (11 - S.xL z) (fun w => B.n (B.am (S.xL z + w))) fun w => B.n (B.am (10 - w))
  --> ⊢ E.Ω (ts (B.χ (S.xL z + i.fst) i.snd.1) (B.χ (10 - i.fst) i.snd.2)) (S.Rf z) = ↑(S.VR z i.fst i.snd.1 i.snd.2)
  simp only [I3, mem_sigma, mem_product, mem_range] at hi; /-> hi : i.fst < 11 - S.xL z ∧ i.snd.1 < B.n (B.am (S.xL z + i.fst)) ∧ i.snd.2 < B.n (B.am (10 - i.fst)) -/ exact S.VR_spec hi.1 hi.2.1 hi.2.2
lemma PR_spec {x a b} (h : a < B.NM ∧ b < B.NM ∧ B.lab a + B.lab b = 10+S.xL x) : E.Ω (ts (B.o a) (B.o b)) (S.Rf x) = S.PR x a b := by
  obtain ⟨ha, hb, e⟩ := h; have la := B.lab11 ha; have lb := B.lab11 hb
  --> ha : a < B.NM;  hb : b < B.NM;  e : B.lab a + B.lab b = 10 + S.xL x;  la : B.lab a < 11
  --> lb : B.lab b < 11
  have L {u s} (hu : u < 11) (h : s < B.nsm (B.am u)) := h.trans_le (B.f1 _ (B.am6 hu)).1
  --> L : ∀ {u s : ℕ}, u < 11 → s < B.nsm (B.am u) → s < B.n (B.am u)
  rw [S.PR_, TB.o, B.φ_sm la (B.f3 a ha).2.2, ts_l, TB.o]; refine E.Ω_l (fun _ => (B.dχ ..).ts (B.dφ ..)) (S.dRf x) fun s hs => ?_
  --> s : ℕ;  hs : s < B.nsm (B.am (B.lab a))
  --> ⊢ E.Ω (ts (B.χ (B.lab a) s) (B.φ (B.lab b) (B.idx b))) (S.Rf x) = ↑(∑ t ∈ range (B.nsm (B.am (B.lab b))), B.C (B.am (B.lab b)) (B.idx b) t * S.VR x (10 - B.lab b) s t)
  rw [B.φ_sm lb (B.f3 b hb).2.2, ts_r]; refine E.Ω_l (fun _ => (B.dχ ..).ts (B.dχ ..)) (S.dRf x) fun t ht => ?_
  --> t : ℕ;  ht : t < B.nsm (B.am (B.lab b))
  --> ⊢ E.Ω (ts (B.χ (B.lab a) s) (B.χ (B.lab b) t)) (S.Rf x) = ↑(S.VR x (10 - B.lab b) s t)
  have := S.VR_spec (x := x) (w := 10-B.lab b) (s := s) (t := t) (by omega)
  --> this : s < B.n (B.am (S.xL x + (10 - B.lab b))) → t < B.n (B.am (10 - (10 - B.lab b))) → E.Ω (ts (B.χ (S.xL x + (10 - B.lab b)) s) (B.χ (10 - (10 - B.lab b)) t)) (S.Rf x) = ↑(S.VR x (10 - B.lab b) s t)
  rw [show S.xL x+(10-B.lab b) = B.lab a by omega, show 10-(10-B.lab b) = B.lab b by omega] at this
  --> this : s < B.n (B.am (B.lab a)) → t < B.n (B.am (B.lab b)) → E.Ω (ts (B.χ (B.lab a) s) (B.χ (B.lab b) t)) (S.Rf x) = ↑(S.VR x (10 - B.lab b) s t)
  exact this (L la hs) (L lb ht)
def F (L e p : ℕ) := if p < P.nb L e then P.sy e (P.pr (6+L) p) else S.Rf (S.xo L e+(p-P.nb L e))
lemma dF (L e p) : Dec (S.F L e p) := by unfold F; split_ifs; /-> h✝ : p < P.nb L e  ⊢ Dec (P.sy e (P.pr (6 + L) p)) -/ exacts [P.dsy (P.dpr ..), S.dRf _]
lemma F_sy {L e p} (hL : L < 7) (he : e < 2) (hp : p < P.nb L e+S.nx L e) : P.Sy e (S.F L e p) ∧ R2 L (S.F L e p) := by
  have k {f} (h : R2 L f) : P.Sy e (P.sy e f) ∧ R2 L (P.sy e f) := ⟨P.sy_Sy _ _, fun x => by have := h x.swap; simp only [TP.sy, Prod.swap, h x] at *; rw [this]; /-> f : S2 → ℂ;  h : R2 (↑L) f;  x : S2;  this : f (rot x.2, rot x.1) = Complex.exp (↑↑L * Complex.I) * f (x.2, x.1)  ⊢ Complex.exp (↑↑L * Complex.I) * f x + ↑(P.sg e) * (Complex.exp (↑↑L * Complex.I) * f (x.2, x.1)) = Complex.exp (↑↑L * Complex.I) * (f x + ↑(P.sg e) * f (x.2, x.1)) -/ ring⟩
  unfold F; split_ifs with h
  --> h : p < P.nb L e  ⊢ P.Sy e (P.sy e (P.pr (6 + L) p)) ∧ R2 (↑L) (P.sy e (P.pr (6 + L) p))
  · exact k ((B.rφ _ _).ts (B.rφ _ _) (by have := P.ok hL he h; unfold mz; /-> this : P.pa (6 + L) p < B.NM ∧ P.pb (6 + L) p < B.NM ∧ B.lab (P.pa (6 + L) p) + B.lab (P.pb (6 + L) p) = 10 + L  ⊢ ↑L = ↑(B.lab (P.pa (6 + L) p)) - 5 + (↑(B.lab (P.pb (6 + L) p)) - 5) -/ omega))
  --> h : ¬p < P.nb L e
  --> ⊢ P.Sy e (S.Rf (S.xo L e + (p - P.nb L e))) ∧ R2 (↑L) (S.Rf (S.xo L e + (p - P.nb L e)))
  obtain ⟨a, b⟩ := S.f3 L hL e he (p-P.nb L e) (by omega)
  --> a : S.xL (S.xo L e + (p - P.nb L e)) = L;  b : S.xe (S.xo L e + (p - P.nb L e)) = e
  rw [Rf, Hf, a, b]; refine k fun x => ?_
  --> x : S2
  --> ⊢ lc (IX B H L) (fun i => ↑(S.X (S.xo L e + (p - P.nb L e)) i.fst i.snd.1 i.snd.2)) (fun i => ts (H.e B (L + i.fst) i.snd.1) (B.φ (10 - i.fst) i.snd.2)) (rot x.1, rot x.2) = Complex.exp (↑↑L * Complex.I) * lc (IX B H L) (fun i => ↑(S.X (S.xo L e + (p - P.nb L e)) i.fst i.snd.1 i.snd.2)) (fun i => ts (H.e B (L + i.fst) i.snd.1) (B.φ (10 - i.fst) i.snd.2)) x
  simp only [lc, IX, sum_I3, mul_sum]; sc w hw; sc b hb; sc j hj
  --> w : ℕ;  hw : w ∈ range (11 - L);  b : ℕ;  hb : b ∈ range (H.ne (B.am (L + w)));  j : ℕ
  --> hj : j ∈ range (B.nc (B.am (10 - w)))
  --> ⊢ ↑(S.X (S.xo L e + (p - P.nb L e)) w b j) * ts (H.e B (L + w) b) (B.φ (10 - w) j) (rot x.1, rot x.2) = Complex.exp (↑↑L * Complex.I) * (↑(S.X (S.xo L e + (p - P.nb L e)) w b j) * ts (H.e B (L + w) b) (B.φ (10 - w) j) x)
  have : R1 (mz (L+w)) (H.e B (L+w) b) := R1.rl fun _ => R1.prim _ _
  rw [this.ts (B.rφ _ _) (k := L) (by have := mem_range.1 hw; unfold mz; omega)]; /-> ⊢ … * (Complex.exp (↑↑L * Complex.I) * …) = Complex.exp (↑↑L * Complex.I) * (↑(S.X (S.xo L e + (p - P.nb L e)) w b j) * ts (H.e B (L + w) b) (B.φ (10 - w) j) x) -/ ring
lemma Om_spec {L e p q} (hL : L < 7) (he : e < 2) (hp : p < P.nb L e+S.nx L e) (hq : q < P.nb L e+S.nx L e) : E.Ω (S.F L e p) (S.F L e q) =
    (S.Om L e p q - if p < P.nb L e ∨ q < P.nb L e then 0 else 14 * ∑ i ∈ IX B H L, S.X (S.xo L e+(p-P.nb L e)) i.1 i.2.1 i.2.2 * S.X (S.xo L e+(q-P.nb L e)) i.1 i.2.1 i.2.2 : ℝ) := by
  have sp := (S.F_sy hL he hp).1; have sq := (S.F_sy hL he hq).1
  --> sp : P.Sy e (S.F L e p);  sq : P.Sy e (S.F L e q)
  have xp (h : ¬ p < P.nb L e) := (S.f3 L hL e he (p-P.nb L e) (by omega)).1
  --> xp : ¬p < P.nb L e → S.xL (S.xo L e + (p - P.nb L e)) = L
  have xq (h : ¬ q < P.nb L e) := (S.f3 L hL e he (q-P.nb L e) (by omega)).1
  --> xq : ¬q < P.nb L e → S.xL (S.xo L e + (q - P.nb L e)) = L
  by_cases a : p < P.nb L e <;> by_cases b : q < P.nb L e <;> simp only [S.Om_, F, a, b, or_true, true_or, or_false, if_true, if_false, sub_zero] at sp sq ⊢
  --> a : p < P.nb L e;  b : q < P.nb L e;  sp : P.Sy e (P.sy e (P.pr (6 + L) p))
  --> sq : P.Sy e (P.sy e (P.pr (6 + L) q))
  --> ⊢ E.Ω (P.sy e (P.pr (6 + L) p)) (P.sy e (P.pr (6 + L) q)) = ↑(2 * (E.V (P.pa (6 + L) p) (P.pb (6 + L) p) (P.pa (6 + L) q) (P.pb (6 + L) q) + P.sg e * E.V (P.pa (6 + L) p) (P.pb (6 + L) p) (P.pb (6 + L) q) (P.pa (6 + L) q)))
  · refine P.Ω_sy E sq (P.dpr ..) (P.dsy (P.dpr ..)) (E.Ω_flip ((ip_addl (P.dpr ..) ((P.dpr ..).sw.cmul _) (E.dmv (P.dpr ..))).trans ?_))
    --> ⊢ ip (P.pr (6 + L) q) (E.mv (P.pr (6 + L) p)) + ip (fun x => ↑(P.sg e) * P.pr (6 + L) q (Prod.swap x)) (E.mv (P.pr (6 + L) p)) = ↑…
    have := P.ok hL he a; have := P.ok hL he b
    --> this✝ : P.pa (6 + L) p < B.NM ∧ P.pb (6 + L) p < B.NM ∧ B.lab (P.pa (6 + L) p) + B.lab (P.pb (6 + L) p) = 10 + L
    --> this : P.pa (6 + L) q < B.NM ∧ P.pb (6 + L) q < B.NM ∧ B.lab (P.pa (6 + L) q) + B.lab (P.pb (6 + L) q) = 10 + L
    rw [ip_mull, Complex.conj_ofReal, Complex.ofReal_add, Complex.ofReal_mul, ← E.Ω_flip (E.V_spec ..), ← E.Ω_flip (E.V_spec ..)]
    --> ⊢ … + ↑(P.sg e) * ip (fun x => P.pr (6 + L) q (Prod.swap x)) (E.mv (P.pr (6 + L) p)) = E.Ω (ts (B.o (P.pa (6 + L) q)) (B.o (P.pb (6 + L) q))) (ts (B.o (P.pa (6 + L) p)) (B.o (P.pb (6 + L) p))) + ↑(P.sg e) * E.Ω (ts (B.o (P.pb (6 + L) q)) (B.o (P.pa (6 + L) q))) (ts (B.o (P.pa (6 + L) p)) (B.o (P.pb (6 + L) p)))
    · congr 2; unfold TE.Ω; congr 1; /-> ⊢ (fun x => P.pr (6 + L) q (Prod.swap x)) = ts (B.o (P.pb (6 + L) q)) (B.o (P.pa (6 + L) q)) -/ exact funext fun _ => mul_comm _ _
    --> ⊢ P.pa (6 + L) p < B.NM
    all_goals omega
  --> a : p < P.nb L e;  b : ¬q < P.nb L e;  sp : P.Sy e (P.sy e (P.pr (6 + L) p))
  --> sq : P.Sy e (S.Rf (S.xo L e + (q - P.nb L e)))
  --> ⊢ E.Ω (P.sy e (P.pr (6 + L) p)) (S.Rf (S.xo L e + (q - P.nb L e))) = ↑(2 * S.PR (S.xo L e + (q - P.nb L e)) (P.pa (6 + L) p) (P.pb (6 + L) p))
  · exact P.Ω_sy E sq (P.dpr ..) (S.dRf _) (S.PR_spec (by rw [xq b]; /-> ⊢ P.pa (6 + L) p < B.NM ∧ P.pb (6 + L) p < B.NM ∧ B.lab (P.pa (6 + L) p) + B.lab (P.pb (6 + L) p) = 10 + L -/ exact P.ok hL he a))
  --> a : ¬p < P.nb L e;  b : q < P.nb L e;  sp : P.Sy e (S.Rf (S.xo L e + (p - P.nb L e)))
  --> sq : P.Sy e (P.sy e (P.pr (6 + L) q))
  --> ⊢ E.Ω (S.Rf (S.xo L e + (p - P.nb L e))) (P.sy e (P.pr (6 + L) q)) = ↑(2 * S.PR (S.xo L e + (p - P.nb L e)) (P.pa (6 + L) q) (P.pb (6 + L) q))
  · exact E.Ω_flip (P.Ω_sy E sp (P.dpr ..) (S.dRf _) (S.PR_spec (by rw [xp a]; /-> ⊢ P.pa (6 + L) q < B.NM ∧ P.pb (6 + L) q < B.NM ∧ B.lab (P.pa (6 + L) q) + B.lab (P.pb (6 + L) q) = 10 + L -/ exact P.ok hL he b)))
  --> a : ¬p < P.nb L e;  b : ¬q < P.nb L e;  sp : P.Sy e (S.Rf (S.xo L e + (p - P.nb L e)))
  --> sq : P.Sy e (S.Rf (S.xo L e + (q - P.nb L e)))
  --> ⊢ E.Ω (S.Rf (S.xo L e + (p - P.nb L e))) (S.Rf (S.xo L e + (q - P.nb L e))) = ↑(S.RR (S.xo L e + (p - P.nb L e)) (S.xo L e + (q - P.nb L e)) + 14 * S.XX (S.xo L e + (p - P.nb L e)) (S.xo L e + (q - P.nb L e)) - …)
  · rw [S.RR_spec ((xp a).trans (xq b).symm), S.XX_, xp a, IX, sum_I3, add_sub_cancel_right]
lemma dS_eq (k l p q) : S.dS k l p q = ∑ t ∈ range (S.rk k (P.aL l)), S.yT (S.yo k (P.aL l)+p) t * S.yT (S.yo k (P.aL l)+q) t := by
  rw [S.dS_, S.dtM_]; dsimp only; rw [ite_eq_right_iff.2 fun h => by simp only [S.dtT_, h, if_true], S.dt_]
  --> ⊢ (let a := S.yo k (P.aL l) + max p q; let b := S.yo k (P.aL l) + min p q; S.ysr a * S.ysr b * (↑(∑ t ∈ range (S.rk k (P.aL l)), (S.yI a t * S.yI b t + 70368744177664)) - ↑(8388608 * ∑ t ∈ range (S.rk k (P.aL l)), (S.yI a t + S.yI b t)))) = …
  push_cast; simp only [mul_sum, ← sum_sub_distrib, S.yT_]; sc t ht
  --> t : ℕ;  ht : t ∈ range (S.rk k (P.aL l))
  --> ⊢ S.ysr (S.yo k (P.aL l) + max p q) * S.ysr (S.yo k (P.aL l) + min p q) * (↑(S.yI (S.yo k (P.aL l) + max p q) t) * ↑(S.yI (S.yo k (P.aL l) + min p q) t) + 70368744177664 - 8388608 * (↑(S.yI (S.yo k (P.aL l) + max p q) t) + ↑(S.yI (S.yo k (P.aL l) + min p q) t))) = S.ysr (S.yo k (P.aL l) + p) * (↑(S.yI (S.yo k (P.aL l) + p) t) - 8388608) * (S.ysr (S.yo k (P.aL l) + q) * (↑(S.yI (S.yo k (P.aL l) + q) t) - 8388608))
  rcases le_total p q with h | h
  --> h : p ≤ q
  · rw [max_eq_right h, min_eq_left h]; /-> ⊢ S.ysr (S.yo k (P.aL l) + q) * S.ysr (S.yo k (P.aL l) + p) * (↑(S.yI (S.yo k (P.aL l) + q) t) * ↑(S.yI (S.yo k (P.aL l) + p) t) + 70368744177664 - 8388608 * (↑(S.yI (S.yo k (P.aL l) + q) t) + ↑(S.yI (S.yo k (P.aL l) + p) t))) = … -/ ring
  --> h : q ≤ p
  · rw [max_eq_left h, min_eq_right h]; /-> ⊢ S.ysr (S.yo k (P.aL l) + p) * S.ysr (S.yo k (P.aL l) + q) * (↑(S.yI (S.yo k (P.aL l) + p) t) * ↑(S.yI (S.yo k (P.aL l) + q) t) + 70368744177664 - 8388608 * (↑(S.yI (S.yo k (P.aL l) + p) t) + ↑(S.yI (S.yo k (P.aL l) + q) t))) = … -/ ring
def KK (B : TB U) (H : TK) (g : S2 → ℂ) (s : ℝ) (u v : ℕ) := ∑ b ∈ range (H.ne (B.am u)), ∑ j ∈ range (B.nc (B.am v)), ‖ip (ts (H.e B u b) (B.φ v j)) g + s * ip (ts (H.e B u b) (B.φ v j)) (fun x => g x.swap)‖^2
lemma mv_lc {ι} (s : Finset ι) (c f) : E.mv (lc s c f) = lc s c fun i => E.mv (f i) := by ext; /-> x✝ : S2  ⊢ E.mv (lc s c f) x✝ = lc s c (fun i => E.mv (f i)) x✝ -/ simp [TE.mv, lc, mul_sum, mul_left_comm]
lemma block {l : ℕ} {e g} (hl : l < 13) (he : e < 2) (d : Dec g) : ∃ f, Dec f ∧ P.Sy e f ∧ R2 (l-6) f ∧
    quad (P.nb (P.aL l) e) (S.dS e l) (fun p => ip (P.sy e (P.pr l p)) g) ≤ 2*(ip f g).re - (E.Ω f f).re + 14⁻¹ * ∑ w ∈ range (11-P.aL l), KK B H g (P.sg e) (P.sl l (P.aL l+w)) (P.sl l (10-w)) := by
  have hL := P.aL7 hl
  --> hL : P.aL l < 7
  have m1 L e p q : S.OmM L e p q = S.Om L e p q := by rw [S.OmM_]; /-> ⊢ (let r := S.Omer L e p; let c := q - S.Omlo r; if c < S.Omw r ∧ S.Omdr r 0 = L ∧ S.Omdr r 1 = e ∧ S.Omdr r 2 = p ∧ S.Omlo r + c = q then S.OmT r c else S.Om L e p q) = S.Om L e p q -/ exact ite_eq_right_iff.2 fun h => by simp only [S.OmT_, h, if_true]
  have m2 L e p q : S.UOM L e p q = S.UO L e p q := by rw [S.UOM_]; /-> ⊢ (let r := S.UOer L e p; let c := q - S.UOlo r; if c < S.UOw r ∧ S.UOdr r 0 = L ∧ S.UOdr r 1 = e ∧ S.UOdr r 2 = p ∧ S.UOlo r + c = q then S.UOT r c else S.UO L e p q) = S.UO L e p q -/ exact ite_eq_right_iff.2 fun h => by simp only [S.UOT_, h, if_true]
  have ps := S.f4 _ hL e he; have yu t q : S.yU t (S.yo e (P.aL l)-S.yu+q) = S.yT (S.yo e (P.aL l)+q) t := by rw [S.yU_, ← add_assoc, Nat.add_sub_cancel' (S.f13 _ hL e he)]
  --> ps : Numerics.psd (S.rk e (P.aL l)) fun s t => ↑(if s = t then 1 else 0) - ∑ p ∈ range (P.nb (P.aL l) e + S.nx (P.aL l) e), if S.yI (S.yo e (P.aL l) + p) s = 8388608 then 0 else S.yU s (S.yo e (P.aL l) - S.yu + p) * S.UOM (P.aL l) e p t
  have z1 r t (a : ℝ) : (if S.yI r t = 8388608 then 0 else a * S.yT r t) = a * S.yT r t := ite_eq_right_iff.2 fun h => by simp [S.yT_, h]
  have z2 r t (a : ℝ) : (if S.yI r t = 8388608 then 0 else S.yT r t * a) = S.yT r t * a := ite_eq_right_iff.2 fun h => by simp [S.yT_, h]
  simp only [m2, S.UO_, m1, yu, z1, z2] at ps
  --> ps : Numerics.psd (S.rk e (P.aL l)) fun s t => ↑(if s = t then 1 else 0) - ∑ x ∈ …, S.yT (S.yo e (P.aL l) + x) s * ∑ x_1 ∈ range (P.nb (P.aL l) e + S.nx (P.aL l) e), S.Om (P.aL l) e x x_1 * S.yT (S.yo e (P.aL l) + x_1) t
  have dF p : Dec (cj l (S.F (P.aL l) e p)) := dcj (S.dF ..)
  obtain ⟨ζ, h⟩ := blk_alg (IX B H (P.aL l)) _ _ _ (fun p t => S.yT (S.yo e (P.aL l)+p) t) (S.Om (P.aL l) e) (fun x i => S.X (S.xo (P.aL l) e+x) i.1 i.2.1 i.2.2) (fun p => ip (cj l (S.F (P.aL l) e p)) g)
    (fun i => ip (P.sy e (ts (H.e B (P.sl l (P.aL l+i.1)) i.2.1) (B.φ (P.sl l (10-i.1)) i.2.2))) g) (fun x hx => by
      --> x : ℕ;  hx : x < S.nx (P.aL l) e
      --> ⊢ ip (cj l (S.F (P.aL l) e (P.nb (P.aL l) e + x))) g = ∑ i ∈ IX B H (P.aL l), ↑(S.X (S.xo (P.aL l) e + x) i.fst i.snd.1 i.snd.2) * ip (P.sy e (ts (H.e B (P.sl l (P.aL l + i.fst)) i.snd.1) (B.φ (P.sl l (10 - i.fst)) i.snd.2))) g
      obtain ⟨a, b⟩ := S.f3 _ hL e he x hx
      --> a : S.xL (S.xo (P.aL l) e + x) = P.aL l;  b : S.xe (S.xo (P.aL l) e + x) = e
      conv_rhs => arg 2; ext i; rw [← Complex.conj_ofReal]
      --> ⊢ … = ∑ i ∈ IX B H (P.aL l), (starRingEnd ℂ) … * …
      rw [← ip_lcl (fun _ => P.dsy ((H.de ..).ts (B.dφ ..))) d]; congr 1; ext y
      --> y : S2
      --> ⊢ cj l … y = lc (IX B H (P.aL l)) (fun i => …) (fun x => P.sy e (ts (H.e B (P.sl l (P.aL l + x.fst)) x.snd.1) (B.φ (P.sl l (10 - x.fst)) x.snd.2))) y
      rw [F, if_neg (by omega), Nat.add_sub_cancel_left, Rf, Hf, a, b]
      --> ⊢ cj l (P.sy e (lc (IX B H (P.aL l)) … fun i => ts (H.e B (P.aL l + i.fst) i.snd.1) (B.φ (10 - i.fst) i.snd.2))) y = lc (IX B H (P.aL l)) (fun i => ↑(S.X (S.xo (P.aL l) e + x) i.fst i.snd.1 i.snd.2)) … y
      by_cases h : 6 ≤ l <;> simp only [cj, P.sl_, h, if_true, if_false, TP.sy, lc, mul_sum, ← sum_add_distrib, map_sum] <;> sc i hi
      --> h : 6 ≤ l;  i : (_ : ℕ) × ℕ × ℕ;  hi : i ∈ IX B H (P.aL l)
      --> ⊢ … * ts (H.e B (P.aL l + i.fst) i.snd.1) (B.φ (10 - i.fst) i.snd.2) y + ↑(P.sg e) * (… * ts (H.e B (P.aL l + i.fst) i.snd.1) (B.φ (10 - i.fst) i.snd.2) (Prod.swap y)) = ↑(S.X (S.xo (P.aL l) e + x) i.fst i.snd.1 i.snd.2) * (ts (H.e B (P.aL l + i.fst) i.snd.1) (B.φ (10 - i.fst) i.snd.2) y + ↑(P.sg e) * ts (H.e B (P.aL l + i.fst) i.snd.1) (B.φ (10 - i.fst) i.snd.2) (Prod.swap y))
      · ring
      --> h : ¬6 ≤ l;  i : (_ : ℕ) × ℕ × ℕ;  hi : i ∈ IX B H (P.aL l)  ⊢ (long)
      have : P.aL l+i.1 < 11 := by simp [IX, I3] at hi; /-> hi : i.fst < 11 - P.aL l ∧ i.snd.1 < H.ne (B.am (P.aL l + i.fst)) ∧ i.snd.2 < B.nc (B.am (10 - i.fst)) -/ omega
      have k b x : H.e B (10-(P.aL l+i.1)) b x = conj (H.e B (P.aL l+i.1) b x) := by simp [TK.e, rl, lc, B.am_mir this, B.χ_mir this]
      simp only [ts, k, B.φ_mir (u := 10-i.1) (by omega), map_add, map_mul, Complex.conj_ofReal]; ring) ps
  --> ζ : ℕ → ℂ
  refine ⟨lc (range (P.nb (P.aL l) e+S.nx (P.aL l) e)) ζ fun p => cj l (S.F (P.aL l) e p), Dec.lc dF, fun x => ?_, fun x => ?_, ?_⟩
  --> x : S2
  --> ⊢ lc (range (P.nb (P.aL l) e + S.nx (P.aL l) e)) ζ (fun p => cj l (S.F (P.aL l) e p)) (Prod.swap x) = ↑(P.sg e) * lc (range (P.nb (P.aL l) e + S.nx (P.aL l) e)) ζ (fun p => cj l (S.F (P.aL l) e p)) x
  · simp only [lc, mul_sum]; sc p hp; simp only [cj, (S.F_sy hL he (mem_range.1 hp)).1 x, map_mul, Complex.conj_ofReal]; /-> p : ℕ;  hp : p ∈ range (P.nb (P.aL l) e + S.nx (P.aL l) e)  ⊢ (ζ p * if 6 ≤ l then ↑(P.sg e) * S.F (P.aL l) e p x else ↑(P.sg e) * (starRingEnd ℂ) (S.F (P.aL l) e p x)) = ↑(P.sg e) * (ζ p * if 6 ≤ l then S.F (P.aL l) e p x else (starRingEnd ℂ) (S.F (P.aL l) e p x)) -/ split_ifs <;> ring
  --> x : S2
  --> ⊢ lc (range (P.nb (P.aL l) e + S.nx (P.aL l) e)) ζ (fun p => cj l (S.F (P.aL l) e p)) (rot x.1, rot x.2) = Complex.exp (↑(↑l - 6) * Complex.I) * lc (range (P.nb (P.aL l) e + S.nx (P.aL l) e)) ζ (fun p => cj l (S.F (P.aL l) e p)) x
  · simp only [lc, mul_sum]; sc p hp; simp only [cj, (S.F_sy hL he (mem_range.1 hp)).2 x]; split_ifs
    --> p : ℕ;  hp : p ∈ range (P.nb (P.aL l) e + S.nx (P.aL l) e);  h✝ : 6 ≤ l
    --> ⊢ ζ p * (Complex.exp (↑↑(P.aL l) * Complex.I) * S.F (P.aL l) e p x) = Complex.exp (↑(↑l - 6) * Complex.I) * (ζ p * S.F (P.aL l) e p x)
    · rw [show (l:ℤ)-6 = P.aL l by rw [P.aL_]; omega]; /-> ⊢ … = Complex.exp (↑↑(P.aL l) * Complex.I) * (ζ p * S.F (P.aL l) e p x) -/ ring
    --> p : ℕ;  hp : p ∈ range (P.nb (P.aL l) e + S.nx (P.aL l) e);  h✝ : ¬6 ≤ l
    --> ⊢ ζ p * (starRingEnd ℂ) (Complex.exp (↑↑(P.aL l) * Complex.I) * S.F (P.aL l) e p x) = Complex.exp (↑(↑l - 6) * Complex.I) * (ζ p * (starRingEnd ℂ) (S.F (P.aL l) e p x))
    · rw [show (l:ℤ)-6 = -P.aL l by rw [P.aL_]; omega]; simp [← Complex.exp_conj]; /-> ⊢ ζ p * (Complex.exp (-(↑(P.aL l) * Complex.I)) * …) = Complex.exp (-(↑(P.aL l) * Complex.I)) * (ζ p * (starRingEnd ℂ) (S.F (P.aL l) e p x)) -/ ring
  --> ⊢ … ≤ 2 * (ip (lc (range (P.nb (P.aL l) e + S.nx (P.aL l) e)) ζ fun p => cj l (S.F (P.aL l) e p)) g).re - (E.Ω (lc (range (P.nb (P.aL l) e + S.nx (P.aL l) e)) ζ fun p => cj l (S.F (P.aL l) e p)) (lc (range (P.nb (P.aL l) e + S.nx (P.aL l) e)) ζ fun p => cj l (S.F (P.aL l) e p))).re + …
  refine (le_of_eq ?_).trans (h.trans_eq ?_)
  --> ⊢ … = quad (P.nb (P.aL l) e) (fun p q => ∑ t ∈ range (S.rk e (P.aL l)), S.yT (S.yo e (P.aL l) + p) t * S.yT (S.yo e (P.aL l) + q) t) fun p => ip (cj l (S.F (P.aL l) e p)) g
  · have k p (hp : p ∈ range (P.nb (P.aL l) e)) : cj l (S.F (P.aL l) e p) = P.sy e (P.pr l p) := by
      have hp := mem_range.1 hp; have o := P.ok hL he hp
      --> hp : p < P.nb (P.aL l) e
      --> o : P.pa (6 + P.aL l) p < B.NM ∧ P.pb (6 + P.aL l) p < B.NM ∧ B.lab (P.pa (6 + P.aL l) p) + B.lab (P.pb (6 + P.aL l) p) = 10 + P.aL l
      obtain ⟨a, b, c, d⟩ := P.f3 l hl p (hp.trans_le (P.f2 l hl e he))
      --> a : B.lab (P.pa l p) = P.sl l (B.lab (P.pa (6 + P.aL l) p))
      --> b : B.idx (P.pa l p) = B.idx (P.pa (6 + P.aL l) p)
      --> c : B.lab (P.pb l p) = P.sl l (B.lab (P.pb (6 + P.aL l) p))
      --> d : B.idx (P.pb l p) = B.idx (P.pb (6 + P.aL l) p)
      rw [F, if_pos hp]; unfold TP.pr TB.o; rw [a, b, c, d]; ext x
      --> x : S2
      --> ⊢ cj l (P.sy e (ts (B.φ (B.lab (P.pa (6 + P.aL l) p)) (B.idx (P.pa (6 + P.aL l) p))) (B.φ (B.lab (P.pb (6 + P.aL l) p)) (B.idx (P.pb (6 + P.aL l) p))))) x = P.sy e (ts (B.φ (P.sl l (B.lab (P.pa (6 + P.aL l) p))) (B.idx (P.pa (6 + P.aL l) p))) (B.φ (P.sl l (B.lab (P.pb (6 + P.aL l) p))) (B.idx (P.pb (6 + P.aL l) p)))) x
      by_cases h : 6 ≤ l <;> simp [cj, TP.sy, ts, P.sl_, h, B.φ_mir (B.lab11 o.1), B.φ_mir (B.lab11 o.2.1)]
    unfold quad; sc p hp; sc q hq; /-> p : ℕ;  hp : p ∈ range (P.nb (P.aL l) e);  q : ℕ;  hq : q ∈ range (P.nb (P.aL l) e)  ⊢ S.dS e l p q * rc ((fun p => ip (P.sy e (P.pr l p)) g) p) ((fun p => ip (P.sy e (P.pr l p)) g) q) = … p q * rc ((fun p => ip (cj l (S.F (P.aL l) e p)) g) p) ((fun p => ip (cj l (S.F (P.aL l) e p)) g) q) -/ simp only [k p hp, k q hq, dS_eq]
  rw [TE.Ω, mv_lc, ip_quad dF (fun p => E.dmv (dF p)) fun p hp q hq => (show E.Ω _ _ = E.Ω (S.F (P.aL l) e p) (S.F (P.aL l) e q) by
    unfold cj; split_ifs; rfl; rw [S.Om_spec hL he hp hq]; exact E.Ω_cj (S.Om_spec hL he hp hq) (fun _ => rfl) fun _ => rfl).trans (S.Om_spec hL he hp hq), ip_lcl dF d]
  congr 2
  --> ⊢ 2 * ∑ p ∈ range (P.nb (P.aL l) e + S.nx (P.aL l) e), rc (ζ p) (ip (cj l (S.F (P.aL l) e p)) g) = 2 * (∑ i ∈ range (P.nb (P.aL l) e + S.nx (P.aL l) e), (starRingEnd ℂ) (ζ i) * ip (cj l (S.F (P.aL l) e i)) g).re
  · simp [rc]
  --> ⊢ ∑ i ∈ IX B H (P.aL l), ‖ip (P.sy e (ts (H.e B (P.sl l (P.aL l + i.fst)) i.snd.1) (B.φ (P.sl l (10 - i.fst)) i.snd.2))) g‖ ^ 2 = …
  rw [IX, sum_I3]; sc w hw; have hw := mem_range.1 hw
  --> w : ℕ;  hw✝ : w ∈ range (11 - P.aL l);  hw : w < 11 - P.aL l
  --> ⊢ ∑ s ∈ range (H.ne (B.am (P.aL l + w))), ∑ t ∈ range (B.nc (B.am (10 - w))), ‖ip (P.sy e (ts (H.e B (P.sl l (P.aL l + ⟨w, (s, t)⟩.fst)) ⟨w, (s, t)⟩.snd.1) (B.φ (P.sl l (10 - ⟨w, (s, t)⟩.fst)) ⟨w, (s, t)⟩.snd.2))) g‖ ^ 2 = …
  rw [KK, P.am_sl l (by omega), P.am_sl l (by omega)]; sc b hb; sc j hj; congr 2
  --> b : ℕ;  hb : b ∈ range (H.ne (B.am (P.aL l + w)));  j : ℕ;  hj : j ∈ range (B.nc (B.am (10 - w)))
  --> ⊢ ip (P.sy e (ts (H.e B (P.sl l (P.aL l + ⟨w, (b, j)⟩.fst)) ⟨w, (b, j)⟩.snd.1) (B.φ (P.sl l (10 - ⟨w, (b, j)⟩.fst)) ⟨w, (b, j)⟩.snd.2))) g = ip (ts (H.e B (P.sl l (P.aL l + w)) b) (B.φ (P.sl l (10 - w)) j)) g + ↑(P.sg e) * ip (ts (H.e B (P.sl l (P.aL l + w)) b) (B.φ (P.sl l (10 - w)) j)) fun x => g (Prod.swap x)
  refine (ip_addl ((H.de ..).ts (B.dφ ..)) (((H.de ..).ts (B.dφ ..)).sw.cmul _) d).trans ?_
  --> ⊢ ip … g + ip (fun x => ↑(P.sg e) * ts (H.e B (P.sl l (P.aL l + ⟨w, (b, j)⟩.fst)) ⟨w, (b, j)⟩.snd.1) (B.φ (P.sl l (10 - ⟨w, (b, j)⟩.fst)) ⟨w, (b, j)⟩.snd.2) (Prod.swap x)) g = …
  rw [ip_mull, Complex.conj_ofReal]; congr 2; /-> ⊢ ip (fun x => …) g = … -/ exact (integral_prod_swap _).symm
lemma v_ok {r : ℝ} (h : 0 ≤ r) (S : TS U B H P E) : 0.001 ≤ E.vu (r^2) ∧ (0 < r → (E.vu (r^2))⁻¹ ≤ (1+S.ss*Real.sin (4.2*r))/r + S.kap) := by
  obtain ⟨k0, k1, s1, g0, g1⟩ := S.f0
  --> k0 : 0 < S.kap;  k1 : S.kap < 1;  s1 : |S.ss| < 1;  g0 : E.gr 0 = 0;  g1 : E.gi 0 = 0
  have sb : 1-|S.ss| ≤ 1+S.ss*Real.sin (4.2*r) := by
    have := neg_abs_le (S.ss*Real.sin (4.2*r)); rw [abs_mul] at this; /-> this : -(|S.ss| * |Real.sin (4.2 * r)|) ≤ S.ss * Real.sin (4.2 * r) -/ nlinarith [Real.abs_sin_le_one (4.2*r), abs_nonneg S.ss]
  have nb k (u : ℝ) : ‖E.c k * Complex.exp (-E.γ k*u)‖ ≤ Real.exp (-E.gr k*u) * (|E.cr k|+|E.ci k|) := by
    rw [mul_comm]; /-> ⊢ ‖Complex.exp (-E.γ k * ↑u) * E.c k‖ ≤ Real.exp (-E.gr k * u) * (|E.cr k| + |E.ci k|) -/ exact norm_mul_le_of_le (by simp [Complex.norm_exp, TE.γ]) (Complex.norm_le_abs_re_add_abs_im _)
  have gp i : 0 ≤ S.grid i := by rw [S.grid_]; /-> ⊢ 0 ≤ 2 * (Real.exp (1e-5 * ↑(i + 3 * (i - 240000))) - 1) -/ linarith [Real.one_le_exp (show 0 ≤ 0.00001*((i+3*(i-240000):ℕ):ℝ) by positivity)]
  rcases lt_or_ge (S.grid 417500) r with b | b
  --> b : S.grid 417500 < r
  · have : 1 ≤ S.kap * E.vu (r^2) := by
      refine S.f1.trans (mul_le_mul_of_nonneg_left (sum_le_sum fun k hk => ?_) k0.le)
      --> k : ℕ;  hk : k ∈ range E.K
      --> ⊢ (if k = 0 then E.cr k else -(Real.exp (-E.gr k * S.grid 417500 ^ 2) * (|E.cr k| + |E.ci k|))) ≤ (E.c k * Complex.exp (-E.γ k * ↑(r ^ 2))).re
      split_ifs with z
      --> z : k = 0  ⊢ E.cr k ≤ (E.c k * Complex.exp (-E.γ k * ↑(r ^ 2))).re
      · simp [z, show E.γ 0 = 0 from Complex.ext g0 g1, TE.c]
      --> z : ¬k = 0
      --> ⊢ -(Real.exp (-E.gr k * S.grid 417500 ^ 2) * (|E.cr k| + |E.ci k|)) ≤ (E.c k * Complex.exp (-E.γ k * ↑(r ^ 2))).re
      refine (abs_le.1 ((Complex.abs_re_le_norm _).trans ((nb _ _).trans ?_))).1
      --> ⊢ Real.exp (-E.gr k * r ^ 2) * (|E.cr k| + |E.ci k|) ≤ … * (|E.cr k| + |E.ci k|)
      have : 0 ≤ E.gr k := E.γ0 hk
      have := gp 417500; simp only [neg_mul]; /-> this : 0 ≤ S.grid 417500  ⊢ Real.exp (-(E.gr k * r ^ 2)) * (|E.cr k| + |E.ci k|) ≤ Real.exp (-(E.gr k * S.grid 417500 ^ 2)) * (|E.cr k| + |E.ci k|) -/ gcongr
    have v0 : 0 < E.vu (r^2) := by nlinarith
    exact ⟨by nlinarith, fun _ => le_add_of_nonneg_of_le (div_nonneg (by linarith) h) ((inv_le_iff_one_le_mul₀ v0).2 this)⟩
  --> b : r ≤ S.grid 417500
  obtain ⟨i, hi, a, b⟩ : ∃ i < 417500, S.grid i ≤ r ∧ r ≤ S.grid (i+1) := by
    rcases h.eq_or_lt with rfl | h
    --> h : 0 ≤ 0;  sb : 1 - |S.ss| ≤ 1 + S.ss * Real.sin (4.2 * 0);  b : 0 ≤ S.grid 417500
    --> ⊢ ∃ i < 417500, S.grid i ≤ 0 ∧ 0 ≤ S.grid (i + 1)
    · exact ⟨0, by omega, by simp [S.grid_], gp _⟩
    --> h : 0 < r
    obtain ⟨i, hi, a, b⟩ := grid_find S.grid (by simpa [S.grid_] using h) _ b; /-> i : ℕ;  hi : i < 417500;  a : S.grid i < r;  b : r ≤ S.grid (i + 1) -/ exact ⟨i, hi, a.le, b⟩
  have l : S.vl i ≤ E.vu (r^2) := by
    have := gp i
    --> this : 0 ≤ S.grid i
    have a : S.grid i^2 ≤ r^2 := by gcongr
    have b : r^2 - S.grid i^2 ≤ S.grid (i+1)^2 - S.grid i^2 := by gcongr
    rw [S.vl_]; dsimp only; generalize S.grid i^2 = u at *; generalize S.grid (i+1)^2-u = t at *
    --> u : ℝ;  a : u ≤ r ^ 2;  t : ℝ;  b : r ^ 2 - u ≤ t
    --> ⊢ S.vv u - t * |S.vd u| - 3 * t ^ 2 * S.ve u ≤ E.vu (r ^ 2)
    obtain ⟨d, d0, e⟩ := exists_nonneg_add_of_le a; rw [← e]
    --> d : ℝ;  d0 : 0 ≤ d;  e : u + d = r ^ 2  ⊢ S.vv u - t * |S.vd u| - 3 * t ^ 2 * S.ve u ≤ E.vu (u + d)
    have dt : d ≤ t := by linarith
    trans S.vv u - d*S.vd u - 3*t^2*S.ve u
    --> ⊢ S.vv u - t * |S.vd u| - 3 * t ^ 2 * S.ve u ≤ S.vv u - d * S.vd u - 3 * t ^ 2 * S.ve u
    · linarith [mul_le_mul_of_nonneg_left (le_abs_self (S.vd u)) d0, mul_le_mul_of_nonneg_right dt (abs_nonneg (S.vd u))]
    --> ⊢ S.vv u - d * S.vd u - 3 * t ^ 2 * S.ve u ≤ E.vu (u + d)
    simp only [S.vv_, S.vd_, S.ve_, mul_sum, ← sum_sub_distrib, TE.vu]; refine sum_le_sum fun k hk => ?_
    --> k : ℕ;  hk : k ∈ range E.K
    --> ⊢ Real.exp (-E.gr k * u) * (E.cr k * Real.cos (E.gi k * u) + E.ci k * Real.sin (E.gi k * u)) - d * (Real.exp (-E.gr k * u) * ((E.cr k * E.gr k - E.ci k * E.gi k) * Real.cos (E.gi k * u) + (E.cr k * E.gi k + E.ci k * E.gr k) * Real.sin (E.gi k * u))) - 3 * t ^ 2 * (Real.exp (-E.gr k * u) * (|E.cr k| + |E.ci k|) * (E.gr k ^ 2 + E.gi k ^ 2)) ≤ (E.c k * Complex.exp (-E.γ k * ↑(u + d))).re
    have T (z : ℂ) (h : z.re ≤ 0) : ‖Complex.exp z - 1 - z‖ ≤ 3*‖z‖^2 := by
      rcases le_total ‖z‖ 1 with l | l
      --> l : ‖z‖ ≤ 1
      · linarith [Complex.norm_exp_sub_one_sub_id_le l, sq_nonneg ‖z‖]
      --> l : 1 ≤ ‖z‖
      grw [norm_sub_le, norm_sub_le, Complex.norm_exp, h]; simp; /-> ⊢ 1 + 1 + ‖z‖ ≤ 3 * ‖z‖ ^ 2 -/ nlinarith
    have T2 := (T (-E.γ k*d) (by simpa using mul_nonneg (E.γ0 hk) d0)).trans (show _ ≤ 3*((E.gr k^2+E.gi k^2)*t^2) by
      rw [norm_mul, mul_pow, norm_neg, Complex.norm_of_nonneg d0]; gcongr; rw [← rc_self]; /-> ⊢ rc (E.γ k) (E.γ k) ≤ E.gr k ^ 2 + E.gi k ^ 2 -/ simp [rc, TE.γ, sq])
    --> T2 : ‖Complex.exp (-E.γ k * ↑d) - 1 - -E.γ k * ↑d‖ ≤ 3 * ((E.gr k ^ 2 + E.gi k ^ 2) * t ^ 2)
    have := (abs_le.1 ((Complex.abs_re_le_norm _).trans (norm_mul_le_of_le (nb k u) T2))).1
    --> this : -(Real.exp (-E.gr k * u) * (|E.cr k| + |E.ci k|) * (3 * ((E.gr k ^ 2 + E.gi k ^ 2) * t ^ 2))) ≤ (E.c k * Complex.exp (-E.γ k * ↑u) * (Complex.exp (-E.γ k * ↑d) - 1 - -E.γ k * ↑d)).re
    rw [Complex.ofReal_add, mul_add (-E.γ k), Complex.exp_add]; generalize Complex.exp (-E.γ k*d) = w at *
    --> w : ℂ;  T2 : ‖w - 1 - -E.γ k * ↑d‖ ≤ 3 * ((E.gr k ^ 2 + E.gi k ^ 2) * t ^ 2)
    --> this : … ≤ (E.c k * Complex.exp (-E.γ k * ↑u) * (w - 1 - -E.γ k * ↑d)).re
    --> ⊢ … ≤ (E.c k * (Complex.exp (-E.γ k * ↑u) * w)).re
    simp [Complex.exp_re, Complex.exp_im, TE.γ, TE.c] at this ⊢; linarith
  obtain ⟨p, q⟩ := S.f2 i hi
  --> p : 1e-3 ≤ S.vl i
  --> q : 1 / S.vl i ≤ max (1 - |S.ss|) (1 + S.ss * Real.sin (4.2 * S.grid i) - |S.ss| * (4.2 * (S.grid (i + 1) - S.grid i))) / S.grid (i + 1) + S.kap
  refine ⟨p.trans l, fun r0 => (inv_anti₀ (by linarith) l).trans ((one_div (S.vl i) ▸ q).trans ?_)⟩
  --> r0 : 0 < r
  --> ⊢ max (1 - |S.ss|) (1 + S.ss * Real.sin (4.2 * S.grid i) - |S.ss| * (4.2 * (S.grid (i + 1) - S.grid i))) / S.grid (i + 1) + S.kap ≤ …
  refine add_le_add (div_le_div₀ (by linarith) (max_le sb ?_) r0 b) le_rfl
  --> ⊢ … - … ≤ 1 + S.ss * Real.sin (4.2 * r)
  have x := (Real.abs_sin_sub_sin_le (4.2*r) (4.2*S.grid i)).trans (show _ ≤ 4.2*(S.grid (i+1)-S.grid i) by rw [abs_le]; /-> ⊢ -(4.2 * (S.grid (i + 1) - S.grid i)) ≤ 4.2 * r - 4.2 * S.grid i ∧ 4.2 * r - 4.2 * S.grid i ≤ 4.2 * (S.grid (i + 1) - S.grid i) -/ constructor <;> linarith)
  --> x : |Real.sin (4.2 * r) - Real.sin (4.2 * S.grid i)| ≤ 4.2 * (S.grid (i + 1) - S.grid i)
  have y := neg_abs_le (S.ss*(Real.sin (4.2*r)-Real.sin (4.2*S.grid i))); rw [abs_mul] at y
  --> y : -(|S.ss| * |Real.sin (4.2 * r) - Real.sin (4.2 * S.grid i)|) ≤ S.ss * (Real.sin (4.2 * r) - Real.sin (4.2 * S.grid i))
  linarith [mul_le_mul_of_nonneg_left x (abs_nonneg S.ss)]
lemma bw (S : TS U B H P E) : Bd fun x => (((E.v x)⁻¹ : ℝ) : ℂ) := by
  refine ⟨by simp only [Complex.ofReal_inv]; exact E.bv.1.inv, 0.001⁻¹, fun x => ?_⟩
  --> x : Space  ⊢ ‖(fun x => ↑(E.v x)⁻¹) x‖ ≤ 1e-3⁻¹
  rw [Complex.norm_real, norm_inv]; /-> ⊢ ‖E.v x‖⁻¹ ≤ 1e-3⁻¹ -/ exact inv_anti₀ (by norm_num) ((S.v_ok (norm_nonneg x)).1.trans (le_abs_self _))
def K1 (B : TB U) (H : TK) (g : S2 → ℂ) := ∑ u ∈ range 11, ∑ v ∈ range 11, ∑ b ∈ range (H.ne (B.am u)), ∑ j ∈ range (B.nc (B.am v)), ‖ip (ts (H.e B u b) (B.φ v j)) g‖^2
theorem baz {g} (d : Dec g) : ∑ l ∈ range 13, ∑ e ∈ range 2, quad (P.nb (P.aL l) e) (S.dS e l) (fun p => ip (P.sy e (P.pr l p)) g) ≤
    pot (fun x : S2 => (E.v (x.1-x.2))⁻¹) g + 7⁻¹ * (K1 B H g + K1 B H fun x => g x.swap) := by
  have X (p : ℕ × ℕ) : ∃ f, Dec f ∧ (p ∈ range 13 ×ˢ range 2 → P.Sy p.2 f ∧ R2 (p.1-6) f ∧
      quad (P.nb (P.aL p.1) p.2) (S.dS p.2 p.1) (fun q => ip (P.sy p.2 (P.pr p.1 q)) g) ≤ 2*(ip f g).re - (E.Ω f f).re + 14⁻¹ * ∑ w ∈ range (11-P.aL p.1), KK B H g (P.sg p.2) (P.sl p.1 (P.aL p.1+w)) (P.sl p.1 (10-w))) := by
    by_cases h : p.1 < 13 ∧ p.2 < 2
    --> h : p.1 < 13 ∧ p.2 < 2
    · obtain ⟨f, a, b⟩ := S.block h.1 h.2 d; /-> f : S2 → ℂ;  a : Dec f;  b : P.Sy p.2 f ∧ R2 (↑p.1 - 6) f ∧ (quad (P.nb (P.aL p.1) p.2) (S.dS p.2 p.1) fun p_1 => ip (P.sy p.2 (P.pr p.1 p_1)) g) ≤ 2 * (ip f g).re - (E.Ω f f).re + 14⁻¹ * ∑ w ∈ range (11 - P.aL p.1), KK B H g (P.sg p.2) (P.sl p.1 (P.aL p.1 + w)) (P.sl p.1 (10 - w)) -/ exact ⟨f, a, fun _ => b⟩
    --> h : ¬(p.1 < 13 ∧ p.2 < 2)
    · exact ⟨g, d, fun k => (h (by simpa using k)).elim⟩
  choose f df hf using X
  --> f : ℕ × ℕ → S2 → ℂ;  df : ∀ (p : ℕ × ℕ), Dec (f p)
  --> hf : ∀ p ∈ range 13 ×ˢ range 2, P.Sy p.2 (f p) ∧ R2 (↑p.1 - 6) (f p) ∧ (quad (P.nb (P.aL p.1) p.2) (S.dS p.2 p.1) fun q => ip (P.sy p.2 (P.pr p.1 q)) g) ≤ 2 * (ip (f p) g).re - (E.Ω (f p) (f p)).re + 14⁻¹ * ∑ w ∈ range (11 - P.aL p.1), KK B H g (P.sg p.2) (P.sl p.1 (P.aL p.1 + w)) (P.sl p.1 (10 - w))
  have le := sum_le_sum fun p hp => (hf p hp).2.2
  --> le : (∑ i ∈ range 13 ×ˢ range 2, quad (P.nb (P.aL i.1) i.2) (S.dS i.2 i.1) fun q => ip (P.sy i.2 (P.pr i.1 q)) g) ≤ ∑ i ∈ range 13 ×ˢ range 2, (2 * (ip (f i) g).re - (E.Ω (f i) (f i)).re + 14⁻¹ * ∑ w ∈ range (11 - P.aL i.1), KK B H g (P.sg i.2) (P.sl i.1 (P.aL i.1 + w)) (P.sl i.1 (10 - w)))
  rw [sum_product, sum_add_distrib, sum_sub_distrib, ← mul_sum, ← mul_sum, ← Complex.re_sum, ← Complex.re_sum] at le
  --> le : (∑ x ∈ range 13, ∑ y ∈ range 2, quad (P.nb (P.aL (x, y).1) (x, y).2) (S.dS (x, y).2 (x, y).1) fun q => ip (P.sy (x, y).2 (P.pr (x, y).1 q)) g) ≤ 2 * (∑ i ∈ range 13 ×ˢ range 2, ip (f i) g).re - (∑ i ∈ range 13 ×ˢ range 2, E.Ω (f i) (f i)).re + 14⁻¹ * ∑ i ∈ range 13 ×ˢ range 2, …
  refine le.trans (add_le_add ?_ ?_)
  --> ⊢ 2 * (∑ i ∈ range 13 ×ˢ range 2, ip (f i) g).re - (∑ i ∈ range 13 ×ˢ range 2, E.Ω (f i) (f i)).re ≤ …
  · unfold TE.Ω; rw [← ip_suml df d, ← ip_orth df (fun p => E.dmv (df p))]
    --> ⊢ 2 * (ip (fun x => ∑ i ∈ range 13 ×ˢ range 2, f i x) g).re - (ip (fun x => ∑ i ∈ range 13 ×ˢ range 2, f i x) fun x => ∑ i ∈ range 13 ×ˢ range 2, E.mv (f i) x).re ≤ …
    · have D := Dec.sum (range 13 ×ˢ range 2) df
      --> D : Dec fun x => ∑ i ∈ range 13 ×ˢ range 2, f i x
      simp only [TE.mv, ← mul_sum]
      --> ⊢ … - (ip … fun x => ↑(E.v (x.1 - x.2)) * ∑ i ∈ range 13 ×ˢ range 2, f i x).re ≤ …
      suffices ∀ F, Dec F → 2*(ip F g).re - (ip F (E.mv F)).re ≤ pot (fun x : S2 => (E.v (x.1-x.2))⁻¹) g from this _ D
      --> ⊢ ∀ (F : S2 → ℂ), Dec F → 2 * (ip F g).re - (ip F (E.mv F)).re ≤ pot (fun x => (E.v (x.1 - x.2))⁻¹) g
      intro F D
      --> F : S2 → ℂ;  D : Dec F
      rw [ip_rc D d, ip_rc D (E.dmv D), ← integral_const_mul, ← integral_sub ((D.intrc d).const_mul _) (D.intrc (E.dmv D))]
      --> ⊢ ∫ (a : S2), 2 * rc (F a) (g a) - rc (F a) (E.mv F a) ≤ pot (fun x => (E.v (x.1 - x.2))⁻¹) g
      refine integral_mono (((D.intrc d).const_mul _).sub (D.intrc (E.dmv D))) (pot_int (S.bw.comp (u := fun x : S2 => x.1-x.2) (by fun_prop)) d) fun x => ?_
      --> x : S2  ⊢ 2 * rc (F x) (g x) - rc (F x) (E.mv F x) ≤ (fun x => (E.v (x.1 - x.2))⁻¹) x * ‖g x‖ ^ 2
      refine le_of_eq_of_le ?_ (tangent (F x) (g x) (v := E.v (x.1-x.2)) (lt_of_lt_of_le (by norm_num) (S.v_ok (norm_nonneg _)).1))
      --> ⊢ 2 * rc (F x) (g x) - rc (F x) (E.mv F x) = 2 * rc (F x) (g x) - E.v (x.1 - x.2) * ‖F x‖ ^ 2
      simp [← rc_self, rc, TE.mv]; /-> ⊢ (F x).re * (E.v (x.1 - x.2) * (F x).re) + (F x).im * (E.v (x.1 - x.2) * (F x).im) = E.v (x.1 - x.2) * ((F x).re * (F x).re + (F x).im * (F x).im) -/ ring
    --> ⊢ ∀ i ∈ range 13 ×ˢ range 2, ∀ j ∈ range 13 ×ˢ range 2, i ≠ j → ip (f i) (E.mv (f j)) = 0
    intro p hp q hq ne
    --> p : ℕ × ℕ;  hp : p ∈ range 13 ×ˢ range 2;  q : ℕ × ℕ;  hq : q ∈ range 13 ×ˢ range 2;  ne : p ≠ q
    --> ⊢ ip (f p) (E.mv (f q)) = 0
    by_cases h : p.1 = q.1
    swap; /-> h : ¬p.1 = q.1 -/ · exact E.Ω_zero (hf p hp).2.1 (hf q hq).2.1 (by omega)
    --> h : p.1 = q.1
    have := P.Ω_sw E (hf q hq).1 (f p)
    --> this : E.Ω (f p) (f q) = ↑(P.sg q.2) * E.Ω (fun x => f p (Prod.swap x)) (f q)
    simp only [(hf p hp).1 _, TE.Ω, ip_mull, P.sg_] at this
    --> this : ip (f p) (E.mv (f q)) = ↑(if q.2 = 0 then 1 else -1) * ((starRingEnd ℂ) ↑(if p.2 = 0 then 1 else -1) * ip (f p) (E.mv (f q)))
    have k : p.2 = 0 ∧ q.2 = 1 ∨ p.2 = 1 ∧ q.2 = 0 := by simp [Prod.ext_iff] at hp hq ne; /-> hp : p.1 < 13 ∧ p.2 ≤ 1;  hq : q.1 < 13 ∧ q.2 ≤ 1;  ne : p.1 = q.1 → ¬p.2 = q.2 -/ omega
    rcases k with k | k <;> simp [k.1, k.2] at this <;> linear_combination this/2
  --> ⊢ 14⁻¹ * ∑ i ∈ range 13 ×ˢ range 2, ∑ w ∈ range (11 - P.aL i.1), KK B H g (P.sg i.2) (P.sl i.1 (P.aL i.1 + w)) (P.sl i.1 (10 - w)) ≤ …
  let K u v := KK B H g 1 u v + KK B H g (-1) u v
  have a : ∑ p ∈ range 11 ×ˢ range 11, K p.1 p.2 = 2 * (K1 B H g + K1 B H fun x => g x.swap) := by
    simp only [sum_product, K, K1, KK, ← sum_add_distrib, mul_sum]; sc u hu; sc v hv; sc b hb; sc j hj; simp [← rc_self, rc]; /-> u : ℕ;  hu : u ∈ range 11;  v : ℕ;  hv : v ∈ range 11;  b : ℕ;  hb : b ∈ range (H.ne (B.am u));  j : ℕ;  hj : j ∈ range (B.nc (B.am v))  ⊢ (long) -/ ring
  have b : ∑ i ∈ (range 13).sigma (fun l => range (11-P.aL l)), K (P.sl i.1 (P.aL i.1+i.2)) (P.sl i.1 (10-i.2)) ≤ ∑ p ∈ range 11 ×ˢ range 11, K p.1 p.2 := by
    rw [← sum_image (f := fun p : ℕ × ℕ => K p.1 p.2) (g := fun i : Σ _ : ℕ, ℕ => (P.sl i.1 (P.aL i.1+i.2), P.sl i.1 (10-i.2)))]
    --> ⊢ ∑ x ∈ image (fun i => (P.sl i.fst (P.aL i.fst + i.snd), P.sl i.fst (10 - i.snd))) ((range 13).sigma fun l => range (11 - P.aL l)), K x.1 x.2 ≤ …
    · refine sum_le_sum_of_subset_of_nonneg (image_subset_iff.2 fun i hi => ?_) fun _ _ _ => by simp only [K, KK]; positivity
      --> i : (_ : ℕ) × ℕ;  hi : i ∈ (range 13).sigma fun l => range (11 - P.aL l)
      --> ⊢ (P.sl i.fst (P.aL i.fst + i.snd), P.sl i.fst (10 - i.snd)) ∈ range 11 ×ˢ range 11
      simp only [mem_sigma, mem_product, mem_range, P.sl_] at hi ⊢; /-> hi : i.fst < 13 ∧ i.snd < 11 - P.aL i.fst  ⊢ (if 6 ≤ i.fst then P.aL i.fst + i.snd else 10 - (P.aL i.fst + i.snd)) < 11 ∧ (if 6 ≤ i.fst then 10 - i.snd else 10 - (10 - i.snd)) < 11 -/ split_ifs <;> omega
    --> ⊢ Set.InjOn (fun i => (P.sl i.fst (P.aL i.fst + i.snd), P.sl i.fst (10 - i.snd))) ↑((range 13).sigma fun l => range (11 - P.aL l))
    · rintro ⟨l, w⟩ a ⟨m, v⟩ b c; simp [P.sl_, P.aL_] at a b c ⊢; /-> l w m v : ℕ;  a : l < 13 ∧ w < 11 - (l - 6 + (6 - l));  b : m < 13 ∧ v < 11 - (m - 6 + (6 - m));  c : ((if 6 ≤ l then l - 6 + (6 - l) + w else 10 - (l - 6 + (6 - l) + w)) = if 6 ≤ m then m - 6 + (6 - m) + v else 10 - (m - 6 + (6 - m) + v)) ∧ (if 6 ≤ l then 10 - w else 10 - (10 - w)) = if 6 ≤ m then 10 - v else 10 - (10 - v)  ⊢ l = m ∧ w = v -/ split_ifs at c <;> omega
  rw [a, sum_sigma] at b; simp only [K] at b
  --> b : ∑ x ∈ range 13, ∑ x_1 ∈ range (11 - P.aL x), (KK B H g 1 (P.sl x (P.aL x + x_1)) (P.sl x (10 - x_1)) + KK B H g (-1) (P.sl x (P.aL x + x_1)) (P.sl x (10 - x_1))) ≤ 2 * (K1 B H g + K1 B H fun x => g (Prod.swap x))
  rw [sum_product]; simp only [sum_range_succ _ 1, sum_range_one, P.sg_, if_true, one_ne_zero, if_false, ← sum_add_distrib]; /-> ⊢ 14⁻¹ * ∑ x ∈ range 13, ∑ x_1 ∈ range (11 - P.aL x), (KK B H g 1 (P.sl x (P.aL x + x_1)) (P.sl x (10 - x_1)) + KK B H g (-1) (P.sl x (P.aL x + x_1)) (P.sl x (10 - x_1))) ≤ … -/ linarith
end TS
end
end
section
noncomputable section
open MeasureTheory Finset ComplexConjugate
variable {n : ℕ} {φ χ : Space → ℂ}
lemma cons_mp (n) : ∃ e : Space × Cf n ≃ᵐ Cf (n+1), MeasurePreserving e (volume.prod volume) volume ∧ ∀ p, e p = Fin.cons p.1 p.2 := …  -- left out, as it's much like another proof
lemma cons_m : Measurable fun p : Space × Cf n => (Fin.cons p.1 p.2 : Cf (n+1)) := by
  obtain ⟨e, _, h⟩ := cons_mp n; simp only [← h]; /-> e : Space × Cf n ≃ᵐ Cf (n + 1);  left✝ : MeasurePreserving (⇑e) (volume.prod volume) volume;  h : ∀ (p : Space × Cf n), e p = Fin.cons p.1 p.2  ⊢ Measurable fun p => e p -/ exact e.measurable
lemma int_cons {G} [NormedAddCommGroup G] [NormedSpace ℝ G] {f : Cf (n+1) → G} (h : Integrable f) :
    Integrable (fun x : Cf n => ∫ y, f (Fin.cons y x)) ∧ ∫ x, f x = ∫ x : Cf n, ∫ y, f (Fin.cons y x) := by
  obtain ⟨e, mp, he⟩ := cons_mp n
  --> e : Space × Cf n ≃ᵐ Cf (n + 1);  mp : MeasurePreserving (⇑e) (volume.prod volume) volume
  --> he : ∀ (p : Space × Cf n), e p = Fin.cons p.1 p.2
  have := mp.integrable_comp_of_integrable h
  --> this : Integrable (f ∘ ⇑e) (volume.prod volume)
  rw [← mp.integral_comp']; simp only [Function.comp_def, he] at this ⊢
  --> this : Integrable (fun x => f (Fin.cons x.1 x.2)) (volume.prod volume)
  --> ⊢ … ∧ ∫ (x : Space × Cf n), f (Fin.cons x.1 x.2) ∂volume.prod volume = …
  exact ⟨this.integral_prod_right, integral_prod_symm _ this⟩
lemma cons_norm (y : Space) (x : Cf n) : ‖(Fin.cons y x : Cf (n+1))‖ = max ‖y‖ ‖x‖ := by
  refine le_antisymm ((pi_norm_le_iff_of_nonneg (by positivity)).2 (Fin.cases (by simp) fun i => by simp [norm_le_pi_norm])) (max_le (norm_le_pi_norm (Fin.cons y x : Cf (n+1)) 0) ((pi_norm_le_iff_of_nonneg (by positivity)).2 fun i => norm_le_pi_norm (Fin.cons y x : Cf (n+1)) i.succ))
lemma Dec.sl {f : Cf (n+1) → ℂ} (h : Dec f) (x : Cf n) : Dec fun y => f (Fin.cons y x) :=
  h.comp (cons_m.comp measurable_prodMk_right) 1 0 zero_le_one fun y => by simp [cons_norm]
def an (φ : Space → ℂ) (f : Cf (n+1) → ℂ) : Cf n → ℂ := fun x => ip φ fun y => f (Fin.cons y x)
def tn (φ : Space → ℂ) (f : Cf n → ℂ) : Cf (n+1) → ℂ := fun x => φ (x 0) * f (Fin.tail x)
lemma Dec.an {f : Cf (n+1) → ℂ} (p : Dec φ) (h : Dec f) : Dec (an φ f) := by
  refine ⟨(((p.cj.1.comp measurable_fst).mul (h.1.comp cons_m)).stronglyMeasurable.integral_prod_left' (μ := volume)).measurable, fun k hk => ?_⟩
  --> k : ℝ;  hk : 0 ≤ k  ⊢ ∃ C, 0 ≤ C ∧ ∀ (x : Cf n), ‖_root_.an φ f x‖ ≤ C * Real.exp (-k * ‖x‖)
  obtain ⟨C, _, hC⟩ := h.2 k hk
  --> C : ℝ;  left✝ : 0 ≤ C;  hC : ∀ (x : Cf (n + 1)), ‖f x‖ ≤ C * Real.exp (-k * ‖x‖)
  refine ⟨(∫ y, ‖φ y‖) * C, by positivity, fun x => ?_⟩
  --> x : Cf n  ⊢ ‖_root_.an φ f x‖ ≤ (∫ (y : Space), ‖φ y‖) * C * Real.exp (-k * ‖x‖)
  rw [mul_assoc, ← integral_mul_const]
  --> ⊢ ‖_root_.an φ f x‖ ≤ ∫ (a : Space), ‖φ a‖ * (C * Real.exp (-k * ‖x‖))
  refine norm_integral_le_of_norm_le (p.int.norm.mul_const _) (.of_forall fun y => norm_mul_le_of_le (by simp) ((hC _).trans ?_))
  --> y : Space  ⊢ C * Real.exp (-k * ‖Fin.cons y x‖) ≤ C * Real.exp (-k * ‖x‖)
  simp only [neg_mul, cons_norm]; gcongr; /-> ⊢ ‖x‖ ≤ max ‖y‖ ‖x‖ -/ simp
lemma Dec.tn {f : Cf n → ℂ} (p : Dec φ) (h : Dec f) : Dec (tn φ f) :=
  (p.tens h).comp (u := fun x : Cf (n+1) => (x 0, Fin.tail x)) (by unfold Fin.tail; fun_prop) 1 0 zero_le_one fun x => by
    --> ⊢ ‖x‖ ≤ 1 * ‖(x 0, Fin.tail x)‖ + 0
    rw [Prod.norm_def, ← cons_norm]; /-> ⊢ ‖x‖ ≤ 1 * ‖Fin.cons (x 0, Fin.tail x).1 (x 0, Fin.tail x).2‖ + 0 -/ simp
lemma ip_tn {f : Cf n → ℂ} {g} (p : Dec φ) (hf : Dec f) (hg : Dec g) : ip (tn φ f) g = ip f (an φ g) := by
  rw [ip, (int_cons ((p.tn hf).cj.mul hg).int).2]
  --> ⊢ ∫ (x : Cf n) (y : Space), (starRingEnd ℂ) (tn φ f (Fin.cons y x)) * g (Fin.cons y x) = ip f (an φ g)
  simp only [ip, an, tn, ← integral_const_mul, Fin.cons_zero, Fin.tail_cons, map_mul]; congr! 4; /-> x✝¹ : Cf n;  x✝ : Space  ⊢ (starRingEnd ℂ) (φ x✝) * (starRingEnd ℂ) (f x✝¹) * g (Fin.cons x✝ x✝¹) = (starRingEnd ℂ) (f x✝¹) * ((starRingEnd ℂ) (φ x✝) * g (Fin.cons x✝ x✝¹)) -/ ring
lemma an_lc {ι} {s : Finset ι} {c} {f : ι → Cf (n+1) → ℂ} (p : Dec φ) (h : ∀ i, Dec (f i)) : an φ (lc s c f) = lc s c fun i => an φ (f i) :=
  funext fun x => ip_lcr p fun i => (h i).sl x
lemma Dec.perm {f : Cf n → ℂ} (h : Dec f) (π : Equiv.Perm (Fin n)) : Dec fun x : Cf n => f (x ∘ π) :=
  h.comp (by fun_prop) 1 0 zero_le_one fun x => (pi_norm_le_iff_of_nonneg (by positivity)).2 fun i => by simpa using norm_le_pi_norm (x ∘ π) (π.symm i)
lemma int_perm {G} [NormedAddCommGroup G] [NormedSpace ℝ G] (f : Cf n → G) (π : Equiv.Perm (Fin n)) : ∫ x : Cf n, f (x ∘ π) = ∫ x, f x :=
  (volume_measurePreserving_piCongrLeft (fun _ => Space) π).symm.integral_comp' f
lemma sum_perm {G} [AddCommMonoid G] (f : (Fin n → Bool) → G) (π : Equiv.Perm (Fin n)) : ∑ x : Fin n → Bool, f (x ∘ π) = ∑ x, f x :=
  (π.symm.arrowCongr (Equiv.refl Bool)).sum_comp f
lemma sum_spin {G} [AddCommMonoid G] (f : (Fin (n+1) → Bool) → G) : ∑ x, f x = ∑ s, ∑ x : Fin n → Bool, f (Fin.cons s x) := by
  rw [← (Fin.consEquiv fun _ => Bool).sum_comp, Fintype.sum_prod_type]; /-> ⊢ ∑ x, ∑ y, f ((Fin.consEquiv fun x => Bool) (x, y)) = ∑ s, ∑ x, f (Fin.cons s x) -/ rfl
structure ON {ι} [DecidableEq ι] (s : Finset ι) (φ : ι → Space → ℂ) : Prop where
  d : ∀ i, Dec (φ i)
  o : ∀ i ∈ s, ∀ j ∈ s, ip (φ i) (φ j) = if i = j then 1 else 0
def Qp {ι} (s : Finset ι) (φ : ι → Space → ℂ) (f : Cf (n+1) → ℂ) := fun x => f x - ∑ i ∈ s, tn (φ i) (an (φ i) f) x
section
variable {ι : Type*} [DecidableEq ι] {s : Finset ι} {φ : ι → Space → ℂ} (o : ON s φ)
include o
lemma ON.dQ {f : Cf (n+1) → ℂ} (h : Dec f) : Dec (Qp s φ f) := h.sub (Dec.sum _ fun i => (o.d i).tn ((o.d i).an h))
lemma ON.pyth {f : Cf (n+1) → ℂ} (h : Dec f) : nn (Qp s φ f) = nn f - ∑ i ∈ s, nn (an (φ i) f) := by
  have d i := (o.d i).tn ((o.d i).an h)
  --> d : ∀ (i : ι), Dec (tn (φ i) (an (φ i) f))
  have z : ∀ i ∈ s, an (φ i) (Qp s φ f) = 0 := by
    intro i hi; ext x; unfold Qp
    --> i : ι;  hi : i ∈ s;  x : Cf n  ⊢ an (φ i) (fun x => f x - ∑ i ∈ s, tn (φ i) (an (φ i) f) x) x = 0 x
    rw [an, ip_subr (o.d i) (h.sl x) (Dec.sum _ fun j => (d j).sl x), ip_sumr (o.d i) fun j => (d j).sl x]
    --> ⊢ ((ip (φ i) fun y => f (Fin.cons y x)) - ∑ i_1 ∈ s, ip (φ i) fun y => tn (φ i_1) (an (φ i_1) f) (Fin.cons y x)) = 0 x
    simp only [tn, Fin.cons_zero, Fin.tail_cons, mul_comm (φ _ _), ip_mulr]
    --> ⊢ (ip (φ i) fun y => f (Fin.cons y x)) - ∑ x_1 ∈ s, an (φ x_1) f x * ip (φ i) (φ x_1) = 0 x
    rw [sum_congr rfl fun j hj => by rw [o.o i hi j hj]]; /-> ⊢ ((ip (φ i) fun y => f (Fin.cons y x)) - ∑ j ∈ s, an (φ j) f x * if i = j then 1 else 0) = 0 x -/ simp [hi, an]
  apply Complex.ofReal_injective; push_cast; simp only [← ip_self]
  --> ⊢ ip (Qp s φ f) (Qp s φ f) = ip f f - ∑ x ∈ s, ip (an (φ x) f) (an (φ x) f)
  refine (ip_subl h (Dec.sum _ d) (o.dQ h)).trans ?_
  --> ⊢ ip f (Qp s φ f) - ip (fun x => ∑ i ∈ s, tn (φ i) (an (φ i) f) x) (Qp s φ f) = …
  rw [ip_suml d (o.dQ h), sum_eq_zero fun i hi => by rw [ip_tn (o.d i) ((o.d i).an h) (o.dQ h), z i hi]; simp [ip], sub_zero]
  --> ⊢ ip f (Qp s φ f) = ip f f - ∑ x ∈ s, ip (an (φ x) f) (an (φ x) f)
  refine (ip_subr h h (Dec.sum _ d)).trans ?_
  --> ⊢ (ip f f - ip f fun x => ∑ i ∈ s, tn (φ i) (an (φ i) f) x) = ip f f - ∑ x ∈ s, ip (an (φ x) f) (an (φ x) f)
  rw [ip_sumr h d]; congr 1; sc i hi; /-> i : ι;  hi : i ∈ s  ⊢ ip f (tn (φ i) (an (φ i) f)) = ip (an (φ i) f) (an (φ i) f) -/ rw [← ip_conj, ip_tn (o.d i) ((o.d i).an h) h, ip_conj]
lemma ON.bes {f : Cf (n+1) → ℂ} (h : Dec f) : ∑ i ∈ s, nn (an (φ i) f) ≤ nn f := by linarith [o.pyth h, nn_pos (Qp s φ f)]
omit o in
lemma cons_sw {X} (a b : X) (x : Fin n → X) : (Fin.cons a (Fin.cons b x) : Fin (n+2) → X) ∘ Equiv.swap 0 1 = Fin.cons b (Fin.cons a x) := by
  ext i; refine Fin.cases ?_ (Fin.cases ?_ fun i => ?_) i
  · simp
  · simp
  · rw [Function.comp, Equiv.swap_apply_of_ne_of_ne (Fin.succ_ne_zero _) (Fin.succ_succ_ne_one _)]; simp
lemma ON.bes2 {f : Cf (n+2) → ℂ} (h : Dec f) : ∑ i ∈ s, (nn (an (φ i) f) - ∑ j ∈ s, nn (an (φ j) (an (φ i) f))) ≤ nn f - ∑ i ∈ s, nn (an (φ i) fun x => f (x ∘ Equiv.swap 0 1)) := by
  have hs := h.perm (Equiv.swap 0 1)
  --> hs : Dec fun x => f (x ∘ ⇑(Equiv.swap 0 1))
  have := o.bes ((o.dQ hs).perm (Equiv.swap 0 1))
  --> this : ∑ i ∈ s, nn (an (φ i) fun x => Qp s φ (fun x => f (x ∘ ⇑(Equiv.swap 0 1))) (x ∘ ⇑(Equiv.swap 0 1))) ≤ nn fun x => Qp s φ (fun x => f (x ∘ ⇑(Equiv.swap 0 1))) (x ∘ ⇑(Equiv.swap 0 1))
  have np (g : Cf (n+2) → ℂ) : nn (fun x : Cf (n+2) => g (x ∘ Equiv.swap 0 1)) = nn g := int_perm (fun x => ‖g x‖^2) _
  rw [np, o.pyth hs, np] at this
  --> this : … ≤ nn f - ∑ i ∈ s, nn (an (φ i) fun x => f (x ∘ ⇑(Equiv.swap 0 1)))
  refine le_of_eq_of_le ?_ this
  --> ⊢ … = ∑ i ∈ s, nn (an (φ i) fun x => Qp s φ (fun x => f (x ∘ ⇑(Equiv.swap 0 1))) (x ∘ ⇑(Equiv.swap 0 1)))
  sc i hi; rw [← o.pyth ((o.d i).an h)]; congr 1; ext x
  --> i : ι;  hi : i ∈ s;  x : Cf (n + 1)  ⊢ Qp s φ (an (φ i) f) x = an (φ i) (fun x => …) x
  induction x using Fin.consCases with | _ z x => ?_
  --> z : Space;  x : Fin n → Space  ⊢ Qp s φ (an (φ i) f) (Fin.cons z x) = an (φ i) … (Fin.cons z x)
  have d j := (((o.d j).an hs).sl x).cmul (φ j z)
  --> d : ∀ (j : ι), Dec fun x_1 => φ j z * an (φ j) (fun x => f (x ∘ ⇑(Equiv.swap 0 1))) (Fin.cons x_1 x)
  conv_rhs => rw [an]
  --> ⊢ Qp s φ (an (φ i) f) (Fin.cons z x) = ip (φ i) fun y => Qp s φ … (Fin.cons y (Fin.cons z x) ∘ ⇑(Equiv.swap 0 1))
  simp only [Qp, cons_sw, tn, Fin.cons_zero, Fin.tail_cons]
  --> ⊢ an (φ i) f (Fin.cons z x) - ∑ i_1 ∈ s, φ i_1 z * an (φ i_1) (an (φ i) f) x = ip (φ i) fun y => f (Fin.cons y (Fin.cons z x)) - ∑ i ∈ s, φ i z * an (φ i) … (Fin.cons y x)
  rw [ip_subr (o.d i) (h.sl _) (Dec.sum _ d), ip_sumr (o.d i) d]; congr 1; sc j hj
  --> j : ι;  hj : j ∈ s
  --> ⊢ φ j z * an (φ j) (an (φ i) f) x = ip (φ i) fun x_1 => φ j z * an (φ j) … (Fin.cons x_1 x)
  rw [ip_mulr]; congr 1
  --> ⊢ an (φ j) (an (φ i) f) x = ip (φ i) fun x_1 => an (φ j) (fun x => f (x ∘ ⇑(Equiv.swap 0 1))) (Fin.cons x_1 x)
  simp only [an, ip, cons_sw, ← integral_const_mul]
  --> ⊢ ∫ (x_1 : Space) (a : Space), (starRingEnd ℂ) (φ j x_1) * ((starRingEnd ℂ) (φ i a) * f (Fin.cons a (Fin.cons x_1 x))) = ∫ (x_1 : Space) (a : Space), (starRingEnd ℂ) (φ i x_1) * ((starRingEnd ℂ) (φ j a) * f (Fin.cons x_1 (Fin.cons a x)))
  rw [integral_integral_swap]; /-> ⊢ ∫ (y : Space) (x_1 : Space), (starRingEnd ℂ) (φ j x_1) * ((starRingEnd ℂ) (φ i y) * f (Fin.cons y (Fin.cons x_1 x))) = … -/ · simp only [mul_left_comm]
  --> ⊢ Integrable (Function.uncurry fun x_1 a => …) (volume.prod volume)
  refine (((h.bd.comp (cons_m.comp (measurable_snd.prodMk (cons_m.comp (measurable_fst.prodMk (measurable_const (a := x))))))).dec ((o.d j).cj.tens (o.d i).cj)).int).congr (.of_forall fun p => ?_)
  --> p : Space × Space
  --> ⊢ (fun x_1 => f (((fun p => Fin.cons p.1 p.2) ∘ fun a => (a.2, ((fun p => Fin.cons p.1 p.2) ∘ fun a => (a.1, x)) a)) x_1) * ((starRingEnd ℂ) (φ j x_1.1) * (starRingEnd ℂ) (φ i x_1.2))) p = Function.uncurry (fun x_1 a => …) p
  simp only [Function.uncurry, Function.comp]; /-> ⊢ f (Fin.cons p.2 (Fin.cons p.1 x)) * ((starRingEnd ℂ) (φ j p.1) * (starRingEnd ℂ) (φ i p.2)) = (starRingEnd ℂ) (φ j p.1) * ((starRingEnd ℂ) (φ i p.2) * f (Fin.cons p.2 (Fin.cons p.1 x))) -/ ring
end
abbrev St (n : ℕ) := (Fin n → Bool) → Cf n → ℂ
def sgn (π : Equiv.Perm (Fin n)) : ℂ := ((Equiv.Perm.sign π : ℤ) : ℂ)
lemma sgn_mul (π τ : Equiv.Perm (Fin n)) : sgn (π*τ) = sgn π * sgn τ := by simp [sgn]
lemma sgn_pm (π : Equiv.Perm (Fin n)) : sgn π = 1 ∨ sgn π = -1 := by rcases Int.units_eq_one_or (Equiv.Perm.sign π) with h | h <;> simp [sgn, h]
lemma sgn_swap {i j : Fin n} (h : i ≠ j) : sgn (Equiv.swap i j) = -1 := by simp [sgn, h]
structure Fer (f : St n) : Prop where
  d : ∀ σ, Dec (f σ)
  a : ∀ (π : Equiv.Perm (Fin n)) σ x, f (σ ∘ π) (x ∘ π) = sgn π * f σ x
def asy (f : St n) : St n := fun σ => lc univ sgn fun π x => f (σ ∘ π) (x ∘ π)
lemma fer_asy {f : St n} (h : ∀ σ, Dec (f σ)) : Fer (asy f) := by
  refine ⟨fun σ => Dec.lc fun π => (h _).perm π, fun π σ x => ?_⟩
  --> π : Equiv.Perm (Fin n);  σ : Fin n → Bool;  x : Fin n → Space
  --> ⊢ asy f (σ ∘ ⇑π) (x ∘ ⇑π) = sgn π * asy f σ x
  simp only [asy, lc, mul_sum]
  --> ⊢ ∑ x_1, sgn x_1 * f ((σ ∘ ⇑π) ∘ ⇑x_1) ((x ∘ ⇑π) ∘ ⇑x_1) = ∑ i, sgn π * (sgn i * f (σ ∘ ⇑i) (x ∘ ⇑i))
  refine Fintype.sum_equiv (Equiv.mulLeft π) _ _ fun τ => ?_
  --> τ : Equiv.Perm (Fin n)
  --> ⊢ sgn τ * f ((σ ∘ ⇑π) ∘ ⇑τ) ((x ∘ ⇑π) ∘ ⇑τ) = sgn π * (sgn ((Equiv.mulLeft π) τ) * f (σ ∘ ⇑((Equiv.mulLeft π) τ)) (x ∘ ⇑((Equiv.mulLeft π) τ)))
  rcases sgn_pm π with h | h <;> simp [sgn_mul, h, Function.comp_assoc]
def rip (f g : St n) : ℝ := ∑ σ, (ip (f σ) (g σ)).re
lemma rip_comm (f g : St n) : rip f g = rip g f := sum_congr rfl fun _ _ => ip_re _ _
lemma rip_self (f : St n) : rip f f = ∑ σ, nn (f σ) := by simp [rip, ip_self]
def An (s : Bool) (φ : Space → ℂ) (f : St (n+1)) : St n := fun σ => an φ (f (Fin.cons s σ))
def Tn (s : Bool) (φ : Space → ℂ) (f : St n) : St (n+1) := fun σ x => (if σ 0 = s then 1 else 0) * tn φ (f (Fin.tail σ)) x
def Cr (s : Bool) (φ : Space → ℂ) (f : St n) : St (n+1) := fun σ => lc univ (fun p => sgn (Equiv.swap 0 p)) fun p x => Tn s φ f (σ ∘ Equiv.swap 0 p) (x ∘ Equiv.swap 0 p)
open Equiv.Perm in
lemma Fer.An {f : St (n+1)} (h : Fer f) (s) (p : Dec φ) : Fer (An s φ f) := by
  refine ⟨fun σ => p.an (h.d _), fun π σ x => ?_⟩
  --> π : Equiv.Perm (Fin n);  σ : Fin n → Bool;  x : Fin n → Space
  --> ⊢ _root_.An s φ f (σ ∘ ⇑π) (x ∘ ⇑π) = sgn π * _root_.An s φ f σ x
  have e {X : Type} (y : X) (x : Fin n → X) : (Fin.cons y (x ∘ π) : Fin (n+1) → X) = Fin.cons y x ∘ decomposeFin.symm (0,π) := by
    ext i; /-> i : Fin (n + 1)  ⊢ Fin.cons y (x ∘ ⇑π) i = (Fin.cons y x ∘ ⇑(decomposeFin.symm (0, π))) i -/ refine Fin.cases ?_ (fun i => ?_) i <;> simp
  simp only [_root_.An, an, e, h.a, ip_mulr]; /-> ⊢ (sgn (decomposeFin.symm (0, π)) * ip φ fun x_1 => f (Fin.cons s σ) (Fin.cons x_1 x)) = sgn π * ip φ fun x_1 => f (Fin.cons s σ) (Fin.cons x_1 x) -/ simp [sgn]
open Equiv.Perm in
lemma Fer.Cr {f : St n} (h : Fer f) (s) (p : Dec φ) : Fer (Cr s φ f) := by
  have d σ : Dec (Tn s φ f σ) := (p.tn (h.d _)).cmul _
  refine ⟨fun σ => Dec.lc fun _ => (d _).perm _, fun π σ x => ?_⟩
  --> π : Equiv.Perm (Fin (n + 1));  σ : Fin (n + 1) → Bool;  x : Fin (n + 1) → Space
  --> ⊢ _root_.Cr s φ f (σ ∘ ⇑π) (x ∘ ⇑π) = sgn π * _root_.Cr s φ f σ x
  have e σ x : asy (Tn s φ f) σ x = Fintype.card (Equiv.Perm (Fin n)) * _root_.Cr s φ f σ x := by
    simp only [asy, lc, _root_.Cr]
    --> ⊢ ∑ x_1, sgn x_1 * Tn s φ f (σ ∘ ⇑x_1) (x ∘ ⇑x_1) = … * ∑ x_1, sgn (Equiv.swap 0 x_1) * Tn s φ f (σ ∘ ⇑(Equiv.swap 0 x_1)) (x ∘ ⇑(Equiv.swap 0 x_1))
    rw [← decomposeFin.symm.sum_comp, Fintype.sum_prod_type, mul_sum]; sc i hi
    --> i : Fin n.succ;  hi : i ∈ univ
    --> ⊢ ∑ y, sgn (decomposeFin.symm (i, y)) * Tn s φ f (σ ∘ ⇑(decomposeFin.symm (i, y))) (x ∘ ⇑(decomposeFin.symm (i, y))) = … * (sgn (Equiv.swap 0 i) * Tn s φ f (σ ∘ ⇑(Equiv.swap 0 i)) (x ∘ ⇑(Equiv.swap 0 i)))
    rw [← nsmul_eq_mul, ← card_univ, ← sum_const]; sc τ hτ
    --> τ : Equiv.Perm (Fin n);  hτ : τ ∈ univ
    --> ⊢ sgn (decomposeFin.symm (i, τ)) * Tn s φ f (σ ∘ ⇑(decomposeFin.symm (i, τ))) (x ∘ ⇑(decomposeFin.symm (i, τ))) = sgn (Equiv.swap 0 i) * …
    have e {X : Type} (x : Fin (n+1) → X) : Fin.tail (x ∘ decomposeFin.symm (i,τ)) = Fin.tail (x ∘ Equiv.swap 0 i) ∘ τ := by ext j; /-> j : Fin n  ⊢ Fin.tail (x ∘ ⇑(decomposeFin.symm (i, τ))) j = (Fin.tail (x ∘ ⇑(Equiv.swap 0 i)) ∘ ⇑τ) j -/ simp [Fin.tail]
    have e2 : sgn (decomposeFin.symm (i,τ)) = sgn (Equiv.swap 0 i) * sgn τ := by
      by_cases h : i = 0 <;> simp [sgn, h, eq_comm]
    simp only [Tn, tn, e, e2, h.a]
    --> ⊢ sgn (Equiv.swap 0 i) * sgn τ * ((if (σ ∘ ⇑(decomposeFin.symm (i, τ))) 0 = s then 1 else 0) * (φ ((x ∘ ⇑(decomposeFin.symm (i, τ))) 0) * (sgn τ * f (Fin.tail (σ ∘ ⇑(Equiv.swap 0 i))) (Fin.tail (x ∘ ⇑(Equiv.swap 0 i)))))) = sgn (Equiv.swap 0 i) * ((if (σ ∘ ⇑(Equiv.swap 0 i)) 0 = s then 1 else 0) * (φ ((x ∘ ⇑(Equiv.swap 0 i)) 0) * f (Fin.tail (σ ∘ ⇑(Equiv.swap 0 i))) (Fin.tail (x ∘ ⇑(Equiv.swap 0 i)))))
    rcases sgn_pm τ with h | h <;> by_cases k : σ i = s <;> simp [h, k]
  have := (fer_asy d).a π σ x
  --> this : asy (Tn s φ f) (σ ∘ ⇑π) (x ∘ ⇑π) = sgn π * asy (Tn s φ f) σ x
  rw [e, e, mul_left_comm] at this
  --> this : ↑(Fintype.card (Equiv.Perm (Fin n))) * _root_.Cr s φ f (σ ∘ ⇑π) (x ∘ ⇑π) = ↑(Fintype.card (Equiv.Perm (Fin n))) * (sgn π * _root_.Cr s φ f σ x)
  exact mul_left_cancel₀ (by simp) this
lemma rip_Cr {f : St n} {g} (h : Fer f) (hg : Fer g) (s) (p : Dec φ) : rip (Cr s φ f) g = (n+1) * rip f (An s φ g) := by
  have d σ : Dec (Tn s φ f σ) := (p.tn (h.d _)).cmul _
  have e (π : Equiv.Perm (Fin (n+1))) : ∑ σ : Fin (n+1) → Bool, conj (sgn π) * ip (fun x => Tn s φ f (σ ∘ π) (x ∘ π)) (g σ) = ∑ σ, ip (f σ) (An s φ g σ) := by
    trans ∑ σ, ip (Tn s φ f σ) (g σ)
    --> ⊢ ∑ σ, (starRingEnd ℂ) (sgn π) * ip (fun x => Tn s φ f (σ ∘ ⇑π) (x ∘ ⇑π)) (g σ) = ∑ σ, ip (Tn s φ f σ) (g σ)
    · rw [← sum_perm (fun σ => ip (Tn s φ f σ) (g σ)) π]; sc σ hσ
      --> σ : Fin (n + 1) → Bool;  hσ : σ ∈ univ
      --> ⊢ (starRingEnd ℂ) (sgn π) * ip (fun x => Tn s φ f (σ ∘ ⇑π) (x ∘ ⇑π)) (g σ) = ip (Tn s φ f (σ ∘ ⇑π)) (g (σ ∘ ⇑π))
      conv_rhs => rw [ip, ← int_perm _ π]
      --> ⊢ … = ∫ (x : Cf (n + 1)), (starRingEnd ℂ) (Tn s φ f (σ ∘ ⇑π) (x ∘ ⇑π)) * g (σ ∘ ⇑π) (x ∘ ⇑π)
      rw [← ip_mulr]; simp only [hg.a, ip]; /-> ⊢ ∫ (x : Fin (n + 1) → Space), … * ((starRingEnd ℂ) (sgn π) * g σ x) = ∫ (x : Cf (n + 1)), (starRingEnd ℂ) (Tn s φ f (σ ∘ ⇑π) (x ∘ ⇑π)) * (sgn π * g σ x) -/ simp [sgn]
    --> ⊢ ∑ σ, ip (Tn s φ f σ) (g σ) = ∑ σ, ip (f σ) (An s φ g σ)
    · rw [sum_spin, sum_comm]; sc σ hσ; unfold Tn
      --> σ : Fin n → Bool;  hσ : σ ∈ univ
      --> ⊢ ∑ x, ip (fun x_1 => (if Fin.cons x σ 0 = s then 1 else 0) * tn φ (f (Fin.tail (Fin.cons x σ))) x_1) (g (Fin.cons x σ)) = ip (f σ) (An s φ g σ)
      simp only [ip_mull, ip_tn p (h.d _) (hg.d _)]; /-> ⊢ ∑ x, (starRingEnd ℂ) … * ip (f (Fin.tail (Fin.cons x σ))) (an φ (g (Fin.cons x σ))) = ip (f σ) (An s φ g σ) -/ cases s <;> simp [An]
  simp only [rip, ← Complex.re_sum, Cr, ip_lcl (fun _ => (d _).perm _) (hg.d _)]
  --> ⊢ (∑ i, ∑ i_1, (starRingEnd ℂ) (sgn (Equiv.swap 0 i_1)) * ip (fun x => Tn s φ f (i ∘ ⇑(Equiv.swap 0 i_1)) (x ∘ ⇑(Equiv.swap 0 i_1))) (g i)).re = (↑n + 1) * (∑ i, ip (f i) (An s φ g i)).re
  rw [sum_comm]; simp only [e]; /-> ⊢ (∑ x, ∑ σ, ip (f σ) (An s φ g σ)).re = (↑n + 1) * (∑ i, ip (f i) (An s φ g i)).re -/ simp
lemma car {f : St (n+1)} (h : Fer f) (s t) (p : Dec φ) (q : Dec χ) (σ) :
    An t χ (Cr s φ f) σ = fun x => ((if t = s then 1 else 0) * ip χ φ) * f σ x - Cr s φ (An t χ f) σ x := by
  have d σ : Dec (Tn s φ f σ) := (p.tn (h.d _)).cmul _
  have e {X : Type} (y : X) (x : Fin (n+1) → X) (i : Fin (n+1)) : Fin.tail ((Fin.cons y x : Fin (n+2) → X) ∘ Equiv.swap 0 i.succ) = (Fin.cons y (Fin.tail (x ∘ Equiv.swap 0 i)) : Fin (n+1) → X) ∘ Equiv.swap 0 i := by
    rw [← Fin.update_cons_zero (α := fun _ => X) ((x ∘ Equiv.swap 0 i) 0) (Fin.tail (x ∘ Equiv.swap 0 i)), Fin.cons_self_tail]
    --> ⊢ … = Function.update (x ∘ ⇑(Equiv.swap 0 i)) 0 y ∘ ⇑(Equiv.swap 0 i)
    ext j; by_cases h : j = i
    --> j : Fin (n + 1);  h : j = i  ⊢ Fin.tail … j = (… ∘ ⇑(Equiv.swap 0 i)) j
    · simp [Fin.tail, h]
    --> j : Fin (n + 1);  h : ¬j = i  ⊢ Fin.tail … j = (… ∘ ⇑(Equiv.swap 0 i)) j
    · simp [Fin.tail, Equiv.swap_apply_of_ne_of_ne, h, Function.update_apply, Equiv.swap_apply_eq_iff]
  rw [An, Cr, an_lc q fun _ => (d _).perm _]; ext x
  --> x : Cf (n + 1)
  --> ⊢ lc univ (fun p => sgn (Equiv.swap 0 p)) (fun i => an χ fun x => Tn s φ f (Fin.cons t σ ∘ ⇑(Equiv.swap 0 i)) (x ∘ ⇑(Equiv.swap 0 i))) x = …
  rw [lc, Fin.sum_univ_succ, sub_eq_add_neg, Cr, lc, ← sum_neg_distrib]; congr 1
  --> ⊢ sgn (Equiv.swap 0 0) * an χ (fun x => Tn s φ f (Fin.cons t σ ∘ ⇑(Equiv.swap 0 0)) (x ∘ ⇑(Equiv.swap 0 0))) x = …
  · simp only [an, Tn, tn, Equiv.swap_self, Equiv.coe_refl, Function.comp_id, Fin.cons_zero, Fin.tail_cons, mul_comm (φ _), ip_mulr]
    --> ⊢ sgn (Equiv.refl (Fin (n + 1 + 1))) * ((if t = s then 1 else 0) * (f σ x * ip χ φ)) = …
    simp [sgn, mul_comm]
  --> ⊢ ∑ i, sgn (Equiv.swap 0 i.succ) * an χ (fun x => Tn s φ f (Fin.cons t σ ∘ ⇑(Equiv.swap 0 i.succ)) (x ∘ ⇑(Equiv.swap 0 i.succ))) x = ∑ x_1, -(sgn (Equiv.swap 0 x_1) * Tn s φ (An t χ f) (σ ∘ ⇑(Equiv.swap 0 x_1)) (x ∘ ⇑(Equiv.swap 0 x_1)))
  · sc i hi
    --> i : Fin (n + 1);  hi : i ∈ univ
    --> ⊢ … = -(sgn (Equiv.swap 0 i) * Tn s φ (An t χ f) (σ ∘ ⇑(Equiv.swap 0 i)) (x ∘ ⇑(Equiv.swap 0 i)))
    simp only [an, An, Tn, tn, e, h.a, Function.comp_apply, Equiv.swap_apply_left, Fin.cons_succ, ip_mulr, sgn_swap (Fin.succ_ne_zero i).symm]; /-> ⊢ -1 * ((if σ i = s then 1 else 0) * (φ (x i) * (sgn (Equiv.swap 0 i) * ip χ fun x_1 => f (Fin.cons t (Fin.tail (σ ∘ ⇑(Equiv.swap 0 i)))) (Fin.cons x_1 (Fin.tail (x ∘ ⇑(Equiv.swap 0 i))))))) = -(sgn (Equiv.swap 0 i) * ((if σ i = s then 1 else 0) * (φ (x i) * ip χ fun y => f (Fin.cons t (Fin.tail (σ ∘ ⇑(Equiv.swap 0 i)))) (Fin.cons y (Fin.tail (x ∘ ⇑(Equiv.swap 0 i))))))) -/ ring
lemma rip_car {f g : St (n+1)} (h : Fer f) (hg : Fer g) (s t) (p : Dec φ) (q : Dec χ) {r : ℝ} (hr : (if t = s then 1 else 0) * ip χ φ = r) :
    rip g (An t χ (Cr s φ f)) = r * rip g f - (n+1) * rip (An s φ g) (An t χ f) := by
  rw [rip_comm (An s φ g), ← rip_Cr (h.An t q) hg s p, rip_comm _ g]
  --> ⊢ rip g (An t χ (Cr s φ f)) = r * rip g f - rip g (Cr s φ (An t χ f))
  simp only [rip, mul_sum, ← sum_sub_distrib]; sc σ hσ
  --> σ : Fin (n + 1) → Bool;  hσ : σ ∈ univ
  --> ⊢ (ip (g σ) (An t χ (Cr s φ f) σ)).re = r * (ip (g σ) (f σ)).re - (ip (g σ) (Cr s φ (An t χ f) σ)).re
  rw [car h s t p q, ip_subr (hg.d _) ((h.d _).cmul _) (((h.An t q).Cr s p).d σ), ip_mulr, hr]; /-> ⊢ (↑r * ip (g σ) (f σ) - ip (g σ) (Cr s φ (An t χ f) σ)).re = … -/ simp
def slc {ι} (s : Finset ι) (y : ι → ℝ) (f : ι → St n) : St n := fun σ => lc s (fun i => y i) fun i => f i σ
def qf {ι} (s : Finset ι) (y : ι → ℝ) (K : ι → ι → ℝ) := ∑ i ∈ s, ∑ j ∈ s, y i * y j * K i j
lemma rip_slc {ι} (s : Finset ι) (y) {f : ι → St n} {g : St n} (h : ∀ i σ, Dec (f i σ)) (hg : ∀ σ, Dec (g σ)) : rip (slc s y f) g = ∑ i ∈ s, y i * rip (f i) g := by
  simp only [rip, slc, ip_lcl (fun i => h i _) (hg _), Complex.re_sum, mul_sum]; rw [sum_comm]; /-> ⊢ ∑ y_1 ∈ s, ∑ x, ((starRingEnd ℂ) ↑(y y_1) * ip (f y_1 x) (g x)).re = ∑ i ∈ s, ∑ i_1, y i * (ip (f i i_1) (g i_1)).re -/ simp
lemma rip_slc2 {ι} (s : Finset ι) (y) {f g : ι → St n} (h : ∀ i σ, Dec (f i σ)) (hg : ∀ i σ, Dec (g i σ)) : rip (slc s y f) (slc s y g) = qf s y fun i j => rip (f i) (g j) := by
  rw [rip_slc s y h (g := slc s y g) fun σ => Dec.lc fun i => hg i σ, qf]; sc i hi
  --> i : ι;  hi : i ∈ s  ⊢ y i * rip (f i) (slc s y g) = ∑ j ∈ s, y i * y j * rip (f i) (g j)
  rw [rip_comm, rip_slc s y hg (h i), mul_sum]; sc j hj; rw [rip_comm]; /-> j : ι;  hj : j ∈ s  ⊢ y i * (y j * rip (f i) (g j)) = y i * y j * rip (f i) (g j) -/ ring
lemma rip_pos (f : St n) : 0 ≤ rip f f := by rw [rip_self]; /-> ⊢ 0 ≤ ∑ σ, nn (f σ) -/ exact sum_nonneg fun _ _ => nn_pos _
lemma gram {ι} (s : Finset ι) (y) {f : ι → St n} (h : ∀ i σ, Dec (f i σ)) : 0 ≤ qf s y fun i j => rip (f i) (f j) := rip_slc2 s y h h ▸ rip_pos _
lemma spin_An (φ) (f : St (n+1)) : ∑ t, rip (An t φ f) (An t φ f) = ∑ σ, nn (an φ (f σ)) := by rw [sum_spin]; /-> ⊢ ∑ t, rip (An t φ f) (An t φ f) = ∑ s, ∑ x, nn (an φ (f (Fin.cons s x))) -/ simp only [rip_self, An]
lemma gram_bes {ι} {S : Finset ℕ} {φ} (o : ON S φ) (s : Finset ι) (y) {f : ι → St (n+1)} (h : ∀ i σ, Dec (f i σ)) :
    0 ≤ qf s y fun i j => rip (f i) (f j) - ∑ b ∈ S, ∑ t, rip (An t (φ b) (f i)) (An t (φ b) (f j)) := by
  have : ∑ b ∈ S, ∑ t, rip (An t (φ b) (slc s y f)) (An t (φ b) (slc s y f)) ≤ rip (slc s y f) (slc s y f) := by
    simp only [spin_An]; rw [sum_comm, rip_self]; /-> ⊢ ∑ y_1, ∑ x ∈ S, nn (an (φ x) (slc s y f y_1)) ≤ ∑ σ, nn (slc s y f σ) -/ exact sum_le_sum fun σ _ => o.bes (Dec.lc fun i => h i σ)
  have e t b : An t (φ b) (slc s y f) = slc s y fun i => An t (φ b) (f i) := funext fun σ => an_lc (o.d b) fun i => h i _
  have d t b i σ : Dec (An t (φ b) (f i) σ) := (o.d b).an (h i _)
  simp only [e, rip_slc2 s y h h, rip_slc2 s y (d _ _) (d _ _)] at this
  --> this : (∑ x ∈ S, ∑ x_1, qf s y fun i j => rip (An x_1 (φ x) (f i)) (An x_1 (φ x) (f j))) ≤ qf s y fun i j => rip (f i) (f j)
  refine (sub_nonneg.2 this).trans_eq ?_
  --> ⊢ ((qf s y fun i j => rip (f i) (f j)) - ∑ x ∈ S, ∑ x_1, qf s y fun i j => rip (An x_1 (φ x) (f i)) (An x_1 (φ x) (f j))) = …
  simp only [qf, mul_sub, sum_sub_distrib, mul_sum]; congr 1
  --> ⊢ ∑ x ∈ S, ∑ x_1, ∑ x_2 ∈ s, ∑ x_3 ∈ s, y x_2 * y x_3 * rip (An x_1 (φ x) (f x_2)) (An x_1 (φ x) (f x_3)) = ∑ x ∈ s, ∑ x_1 ∈ s, ∑ x_2 ∈ S, ∑ i, y x * y x_1 * rip (An i (φ x_2) (f x)) (An i (φ x_2) (f x_1))
  simp only [sum_comm (s := (univ : Finset Bool)) (t := s)]; rw [sum_comm]; sc i hi; /-> i : ι;  hi : i ∈ s  ⊢ ∑ x ∈ S, ∑ y_1 ∈ s, ∑ x_1, y i * y y_1 * rip (An x_1 (φ x) (f i)) (An x_1 (φ x) (f y_1)) = ∑ x ∈ s, ∑ x_1 ∈ S, ∑ i_1, y i * y x * rip (An i_1 (φ x_1) (f i)) (An i_1 (φ x_1) (f x)) -/ exact sum_comm
end
end
section
noncomputable section
open MeasureTheory Finset ComplexConjugate
def kd {α} [DecidableEq α] (a b : α) : ℝ := if a = b then 1 else 0
lemma kd_comm {α} [DecidableEq α] (a b : α) : kd a b = kd b a := by simp [kd, eq_comm]
def PK {ι} (s : Finset ι) (K : ι → ι → ℝ) := ∀ y, 0 ≤ qf s y K
lemma PK.add {ι} {s : Finset ι} {K L} (a : PK s K) (b : PK s L) : PK s fun i j => K i j + L i j := fun y => by
  --> ⊢ 0 ≤ qf s y fun i j => K i j + L i j
  simpa only [qf, mul_add, sum_add_distrib] using add_nonneg (a y) (b y)
lemma PK.of {ι} {s : Finset ι} {K L} (a : PK s K) (h : ∀ i ∈ s, ∀ j ∈ s, K i j = L i j) : PK s L := fun y => (a y).trans_eq (by unfold qf; sc i hi; sc j hj; /-> i : ι;  hi : i ∈ s;  j : ι;  hj : j ∈ s  ⊢ y i * y j * K i j = y i * y j * L i j -/ rw [h i hi j hj])
def GS (g : ℕ → ℕ → ℝ) (G : ℕ → ℕ → ℕ → ℕ → ℝ) (p q : ℕ × ℕ) := kd p.1 q.1 * g p.2 q.2 + G p.2 q.1 p.1 q.2
structure RDM (s : Finset ℕ) (g : ℕ → ℕ → ℝ) (G : ℕ → ℕ → ℕ → ℕ → ℝ) : Prop where
  ex : ∀ a b c d, G b a d c = G a b c d
  p1 : PK s g
  D : PK (s ×ˢ s) fun p q => G p.1 p.2 q.1 q.2
  S : PK (s ×ˢ s) fun p q => GS g G p q - g p.1 p.2 * g q.1 q.2
  T : PK (s ×ˢ s) fun p q => 3 * (kd p.1 q.1 * g p.2 q.2) - G p.2 q.1 p.1 q.2 - 2 * G p.2 q.1 q.2 p.1
  Q : PK (s ×ˢ s) fun p q => G p.1 p.2 q.1 q.2 + 4 * (kd p.1 q.1 * kd p.2 q.2) - 2 * (kd p.1 q.2 * kd p.2 q.1) - 2 * (kd p.1 q.1 * g p.2 q.2) - 2 * (kd p.2 q.2 * g p.1 q.1) + kd p.1 q.2 * g p.2 q.1 + kd p.2 q.1 * g p.1 q.2
  R : PK s fun a c => 7 * g a c - ∑ b ∈ s, G a b c b
  P : PK s fun a c => (16 - 2 * ∑ b ∈ s, g b b) * kd a c - 7 * g a c + ∑ b ∈ s, G a b c b
  N : 0 ≤ 56 - 14 * ∑ b ∈ s, g b b + ∑ a ∈ s, ∑ b ∈ s, G a b a b
  tr : ∑ b ∈ s, g b b ≤ 8
lemma an_an {n} {f : Cf (n+2) → ℂ} (h : Dec f) (x : Cf n) : Dec (fun p : Space × Space => f (Fin.cons p.1 (Fin.cons p.2 x))) ∧ ∀ {φ χ}, Dec φ → Dec χ →
    an χ (an φ f) x = ip (fun p : Space × Space => φ p.1 * χ p.2) fun p => f (Fin.cons p.1 (Fin.cons p.2 x)) := by
  have d : Dec fun p : Space × Space => f (Fin.cons p.1 (Fin.cons p.2 x)) := h.comp (cons_m.comp (measurable_fst.prodMk (cons_m.comp (measurable_snd.prodMk (measurable_const (a := x)))))) 1 0 zero_le_one fun p => by simp only [cons_norm, Prod.norm_def, Function.comp, one_mul, add_zero]; /-> p : Space × Space  ⊢ max ‖p.1‖ ‖p.2‖ ≤ max ‖p.1‖ (max ‖p.2‖ ‖x‖) -/ exact max_le_max le_rfl (le_max_left _ _)
  refine ⟨d, fun p q => ?_⟩
  --> φ✝ χ✝ : Space → ℂ;  p : Dec φ✝;  q : Dec χ✝
  --> ⊢ an χ✝ (an φ✝ f) x = ip (fun p => φ✝ p.1 * χ✝ p.2) fun p => f (Fin.cons p.1 (Fin.cons p.2 x))
  refine Eq.trans ?_ (integral_prod_symm _ ((p.tens q).cj.mul d).int).symm
  --> ⊢ an χ✝ (an φ✝ f) x = ∫ (y : Space) (x_1 : Space), (starRingEnd ℂ) (φ✝ (x_1, y).1 * χ✝ (x_1, y).2) * f (Fin.cons (x_1, y).1 (Fin.cons (x_1, y).2 x))
  simp only [an, ip, ← integral_const_mul, map_mul]; congr! 4; /-> x✝¹ x✝ : Space  ⊢ (starRingEnd ℂ) (χ✝ x✝¹) * ((starRingEnd ℂ) (φ✝ x✝) * f (Fin.cons x✝ (Fin.cons x✝¹ x))) = (starRingEnd ℂ) (φ✝ x✝) * (starRingEnd ℂ) (χ✝ x✝¹) * f (Fin.cons x✝ (Fin.cons x✝¹ x)) -/ ring
lemma Fer.sw {n} {f : St (n+2)} (h : Fer f) (σ a b x) : f σ (Fin.cons b (Fin.cons a x)) = -f (σ ∘ Equiv.swap 0 1) (Fin.cons a (Fin.cons b x)) := by
  rw [← cons_sw b a, h.a, sgn_swap Fin.zero_ne_one]; /-> ⊢ f σ (Fin.cons b (Fin.cons a x)) = -(-1 * f σ (Fin.cons b (Fin.cons a x))) -/ simp
lemma An_An {n} {f : St (n+2)} (h : Fer f) {φ χ} (p : Dec φ) (q : Dec χ) (s t g) : rip (An t χ (An s φ f)) g = -rip (An s φ (An t χ f)) g := by
  have this σ x : An t χ (An s φ f) σ x = -An s φ (An t χ f) σ x := by
    simp only [An]; rw [(an_an (h.d _) x).2 p q, (an_an (h.d _) x).2 q p, ip, ip, ← integral_neg]
    --> ⊢ ∫ (x_1 : Space × Space), (starRingEnd ℂ) (φ x_1.1 * χ x_1.2) * f (Fin.cons s (Fin.cons t σ)) (Fin.cons x_1.1 (Fin.cons x_1.2 x)) = ∫ (a : Space × Space), -((starRingEnd ℂ) (χ a.1 * φ a.2) * f (Fin.cons t (Fin.cons s σ)) (Fin.cons a.1 (Fin.cons a.2 x)))
    refine (integral_prod_swap _).symm.trans (integral_congr_ae (.of_forall fun y => ?_))
    --> y : Space × Space
    --> ⊢ (fun z => (starRingEnd ℂ) (φ z.swap.1 * χ z.swap.2) * f (Fin.cons s (Fin.cons t σ)) (Fin.cons z.swap.1 (Fin.cons z.swap.2 x))) y = (fun a => …) y
    dsimp only; rw [h.sw, cons_sw]; /-> ⊢ (starRingEnd ℂ) (φ y.swap.1 * χ y.swap.2) * -f (Fin.cons t (Fin.cons s σ)) (Fin.cons y.swap.2 (Fin.cons y.swap.1 x)) = -((starRingEnd ℂ) (χ y.1 * φ y.2) * f (Fin.cons t (Fin.cons s σ)) (Fin.cons y.1 (Fin.cons y.2 x))) -/ simp [mul_comm]
  simp [rip, ip, this, integral_neg]
def r1 (Ψ : St 8) (φ : ℕ → Space → ℂ) (s : Bool) (a : ℕ) (t : Bool) (b : ℕ) := 8 * rip (An s (φ a) Ψ) (An t (φ b) Ψ)
def r2 (Ψ : St 8) (φ : ℕ → Space → ℂ) (s : Bool) (a : ℕ) (t : Bool) (b : ℕ) (u : Bool) (c : ℕ) (v : Bool) (d : ℕ) := 56 * rip (An t (φ b) (An s (φ a) Ψ)) (An v (φ d) (An u (φ c) Ψ))
set_option maxHeartbeats 1000000 in
theorem rdm {Ψ : St 8} (F : Fer Ψ) (n1 : rip Ψ Ψ = 1) {S : Finset ℕ} {φ} (o : ON S φ) :
    RDM S (fun a b => ∑ s, r1 Ψ φ s a s b) fun a b c d => ∑ s, ∑ t, r2 Ψ φ s a t b s c t d := by
  have FA s a := F.An s (o.d a); have FC s a := F.Cr s (o.d a)
  --> FA : ∀ (s : Bool) (a : ℕ), Fer (An s (φ a) Ψ);  FC : ∀ (s : Bool) (a : ℕ), Fer (Cr s (φ a) Ψ)
  have s1 s a t b : r1 Ψ φ s a t b = r1 Ψ φ t b s a := by rw [r1, rip_comm, r1]
  have s2 s a t b u c v d : r2 Ψ φ s a t b u c v d = r2 Ψ φ u c v d s a t b := by rw [r2, rip_comm, r2]
  have a1 s a t b u c v d : r2 Ψ φ s a t b u c v d = -r2 Ψ φ t b s a u c v d := by rw [r2, An_An F (o.d _) (o.d _), r2]; /-> ⊢ 56 * -rip (An s (φ a) (An t (φ b) Ψ)) (An v (φ d) (An u (φ c) Ψ)) = -(56 * rip (An s (φ a) (An t (φ b) Ψ)) (An v (φ d) (An u (φ c) Ψ))) -/ ring
  have a2 s a t b u c v d : r2 Ψ φ s a t b u c v d = -r2 Ψ φ s a t b v d u c := by rw [s2, a1, s2]
  have k (s t : Bool) {a b} (ha : a ∈ S) (hb : b ∈ S) : (if s = t then 1 else 0) * ip (φ a) (φ b) = (kd s t * kd a b : ℝ) := by
    rw [o.o a ha b hb]; unfold kd; /-> ⊢ ((if s = t then 1 else 0) * if a = b then 1 else 0) = ↑((if s = t then 1 else 0) * if a = b then 1 else 0) -/ split_ifs <;> simp
  have gg s a t b u c v d (ha : a ∈ S) (hc : c ∈ S) : rip (Cr s (φ a) (An t (φ b) Ψ)) (Cr u (φ c) (An v (φ d) Ψ)) = kd s u * kd a c * r1 Ψ φ t b v d + r2 Ψ φ t b u c s a v d := by
    rw [rip_Cr (FA ..) ((FA ..).Cr _ (o.d _)) _ (o.d _), rip_car (FA ..) (FA ..) _ _ (o.d _) (o.d _) (k s u ha hc), a2, r1, r2]; push_cast; /-> ⊢ (7 + 1) * (kd s u * kd a c * rip (An t (φ b) Ψ) (An v (φ d) Ψ) - (6 + 1) * rip (An u (φ c) (An t (φ b) Ψ)) (An s (φ a) (An v (φ d) Ψ))) = kd s u * kd a c * (8 * rip (An t (φ b) Ψ) (An v (φ d) Ψ)) + -(56 * rip (An u (φ c) (An t (φ b) Ψ)) (An s (φ a) (An v (φ d) Ψ))) -/ ring
  have g0 s a t b : rip (Cr s (φ a) (An t (φ b) Ψ)) Ψ = r1 Ψ φ s a t b := by rw [rip_Cr (FA ..) F _ (o.d _), rip_comm, r1]; /-> ⊢ (↑7 + 1) * rip (An s (φ a) Ψ) (An t (φ b) Ψ) = 8 * rip (An s (φ a) Ψ) (An t (φ b) Ψ) -/ norm_num
  have cc s a t b (ha : a ∈ S) (hb : b ∈ S) : rip (Cr s (φ a) Ψ) (Cr t (φ b) Ψ) = 9*(kd s t * kd a b - r1 Ψ φ s a t b) := by
    rw [rip_Cr F (FC ..) _ (o.d _), rip_car F F _ _ (o.d _) (o.d _) (k s t ha hb), n1, s1, r1]; push_cast; /-> ⊢ (8 + 1) * (kd s t * kd a b * 1 - (7 + 1) * rip (An t (φ b) Ψ) (An s (φ a) Ψ)) = 9 * (kd s t * kd a b - 8 * rip (An t (φ b) Ψ) (An s (φ a) Ψ)) -/ ring
  have ac s a t b u c v d (ha : a ∈ S) (hb : b ∈ S) (hc : c ∈ S) (hd : d ∈ S) : rip (An s (φ a) (Cr t (φ b) Ψ)) (An u (φ c) (Cr v (φ d) Ψ)) =
      kd s t * kd a b * (kd u v * kd c d) - kd u v * kd c d * r1 Ψ φ t b s a - kd s t * kd a b * r1 Ψ φ u c v d + kd t v * kd b d * r1 Ψ φ u c s a + r2 Ψ φ t b u c s a v d := by
    have e {g : St 8} (h : Fer g) s t {a b} (ha : a ∈ S) (hb : b ∈ S) : rip g (An s (φ a) (Cr t (φ b) Ψ)) = kd s t * kd a b * rip Ψ g - rip (Cr t (φ b) (An s (φ a) Ψ)) g := by
      rw [rip_car F h _ _ (o.d _) (o.d _) (k s t ha hb), rip_Cr (FA ..) h _ (o.d _), rip_comm g, rip_comm (An t _ g)]
    rw [e ((FC ..).An _ (o.d _)) _ _ hc hd, e F _ _ ha hb, e ((FA ..).Cr _ (o.d _)) _ _ ha hb, n1, rip_comm Ψ, g0, g0, gg _ _ _ _ _ _ _ _ hb hd, s2, s1 v d, s1 s a u c]; /-> ⊢ kd u v * kd c d * (kd s t * kd a b * 1 - r1 Ψ φ t b s a) - (kd s t * kd a b * r1 Ψ φ u c v d - (kd t v * kd b d * r1 Ψ φ u c s a + r2 Ψ φ t b u c s a v d)) = … -/ ring
  have gr {ι n} (s : Finset ι) {f : ι → St n} (h : ∀ i, Fer (f i)) : PK (ι := (ι : Type)) s fun i j => rip (f i) (f j) := fun y => gram s y fun i => (h i).d
  have FG s t (p : ℕ × ℕ) := (FA t p.2).Cr s (o.d p.1)
  --> FG : ∀ (s t : Bool) (p : ℕ × ℕ), Fer (Cr s (φ p.1) (An t (φ p.2) Ψ))
  have mix (c : ℝ) (m : ℕ × ℕ → ℝ) : PK (S ×ˢ S) fun p q => ∑ i, ![1,c,m p] i * ∑ j, ![1,c,m q] j * rip
      (![Cr true (φ p.1) (An true (φ p.2) Ψ), Cr false (φ p.1) (An false (φ p.2) Ψ), Ψ] i) (![Cr true (φ q.1) (An true (φ q.2) Ψ), Cr false (φ q.1) (An false (φ q.2) Ψ), Ψ] j) := by
    let f (p : ℕ × ℕ) := ![Cr true (φ p.1) (An true (φ p.2) Ψ), Cr false (φ p.1) (An false (φ p.2) Ψ), Ψ]
    have d p i σ : Dec (f p i σ) := by fin_cases i; /-> ⊢ Dec (f p ((fun i => i) ⟨0, ⋯⟩) σ) -/ exacts [(FG ..).d σ, (FG ..).d σ, F.d σ]
    have d2 p σ : Dec (slc univ ![1,c,m p] (f p) σ) := Dec.lc fun i => d p i σ
    refine PK.of (fun y => gram _ y d2) fun p _ q _ => ?_
    --> p : ℕ × ℕ;  x✝¹ : p ∈ S ×ˢ S;  q : ℕ × ℕ;  x✝ : q ∈ S ×ˢ S
    --> ⊢ rip (slc univ ![1, c, m p] (f p)) (slc univ ![1, c, m q] (f q)) = …
    rw [rip_slc _ _ (d p) (d2 q)]; sc i hi; rw [rip_comm, rip_slc _ _ (d q) (d p i)]; simp only [rip_comm (f q _)]; /-> i : Fin (Nat.succ 0).succ.succ;  hi : i ∈ univ  ⊢ ![1, c, m p] i * ∑ x, ![1, c, m q] x * rip (f p i) (f q x) = … -/ rfl
  have t1 a : ∑ s, r1 Ψ φ s a s a = 8 * ∑ σ, nn (an (φ a) (Ψ σ)) := by simp only [r1, ← mul_sum, spin_An]
  have t2 a b : ∑ s, ∑ t, r2 Ψ φ s a t b s a t b = 56 * ∑ σ, nn (an (φ b) (an (φ a) (Ψ σ))) := by
    rw [sum_spin]; simp only [r2, ← mul_sum, spin_An]; /-> ⊢ 56 * ∑ i, ∑ σ, nn (an (φ b) (An i (φ a) Ψ σ)) = 56 * ∑ s, ∑ x, nn (an (φ b) (an (φ a) (Ψ (Fin.cons s x)))) -/ rfl
  have n2 := n1; rw [rip_self] at n2
  --> n2 : ∑ σ, nn (Ψ σ) = 1
  have kk : kd true true = 1 ∧ kd false false = 1 ∧ kd true false = 0 ∧ kd false true = 0 := by simp [kd]
  constructor
  --> ⊢ ∀ (a b c d : ℕ), ∑ s, ∑ t, r2 Ψ φ s b t a s d t c = ∑ s, ∑ t, r2 Ψ φ s a t b s c t d
  · intro a b c d; rw [sum_comm]; sc s hs; sc t ht; /-> a b c d : ℕ;  s : Bool;  hs : s ∈ univ;  t : Bool;  ht : t ∈ univ  ⊢ r2 Ψ φ t b s a t d s c = r2 Ψ φ s a t b s c t d -/ rw [a1, a2, neg_neg]
  --> ⊢ PK S fun a b => ∑ s, r1 Ψ φ s a s b
  · intro y; have := (gr S (FA true)).add (gr S (FA false)) y
    --> y : ℕ → ℝ
    --> this : 0 ≤ qf S y fun i j => rip (An true (φ i) Ψ) (An true (φ j) Ψ) + rip (An false (φ i) Ψ) (An false (φ j) Ψ)
    --> ⊢ 0 ≤ qf S y fun a b => ∑ s, r1 Ψ φ s a s b
    refine (mul_nonneg (show (0:ℝ) ≤ 8 by simp) this).trans_eq ?_
    --> ⊢ (8 * qf S y fun i j => rip (An true (φ i) Ψ) (An true (φ j) Ψ) + rip (An false (φ i) Ψ) (An false (φ j) Ψ)) = …
    simp only [qf, Fintype.sum_bool, mul_sum, r1]; sc i hi; sc j hj; /-> i : ℕ;  hi : i ∈ S;  j : ℕ;  hj : j ∈ S  ⊢ 8 * (y i * y j * (… + …)) = y i * y j * (8 * rip (An true (φ i) Ψ) (An true (φ j) Ψ) + 8 * rip (An false (φ i) Ψ) (An false (φ j) Ψ)) -/ ring
  --> ⊢ PK (S ×ˢ S) fun p q => ∑ s, ∑ t, r2 Ψ φ s p.1 t p.2 s q.1 t q.2
  · have h s t := gr (S ×ˢ S) fun p => (FA s p.1).An t (o.d p.2)
    --> h : ∀ (s t : Bool), PK (S ×ˢ S) fun i j => rip (An t (φ i.2) (An s (φ i.1) Ψ)) (An t (φ j.2) (An s (φ j.1) Ψ))
    intro y; refine (mul_nonneg (show (0:ℝ) ≤ 56 by simp) ((((h true true).add (h true false)).add ((h false true).add (h false false))) y)).trans_eq ?_
    --> y : ℕ × ℕ → ℝ
    --> ⊢ (56 * qf (S ×ˢ S) y fun i j => rip (An true (φ i.2) (An true (φ i.1) Ψ)) (An true (φ j.2) (An true (φ j.1) Ψ)) + rip (An false (φ i.2) (An true (φ i.1) Ψ)) (An false (φ j.2) (An true (φ j.1) Ψ)) + (rip (An true (φ i.2) (An false (φ i.1) Ψ)) (An true (φ j.2) (An false (φ j.1) Ψ)) + rip (An false (φ i.2) (An false (φ i.1) Ψ)) (An false (φ j.2) (An false (φ j.1) Ψ)))) = qf (S ×ˢ S) y …
    simp only [qf, Fintype.sum_bool, mul_sum, r2]; sc i hi; sc j hj; ring
  --> ⊢ PK (S ×ˢ S) fun p q => GS (fun a b => ∑ s, r1 Ψ φ s a s b) (fun a b c d => ∑ s, ∑ t, r2 Ψ φ s a t b s c t d) p q - (∑ s, r1 Ψ φ s p.1 s p.2) * ∑ s, r1 Ψ φ s q.1 s q.2
  · refine (mix 1 fun p => -∑ s, r1 Ψ φ s p.1 s p.2).of fun p hp q hq => ?_
    --> p : ℕ × ℕ;  hp : p ∈ S ×ˢ S;  q : ℕ × ℕ;  hq : q ∈ S ×ˢ S
    --> ⊢ ∑ i, ![1, 1, -∑ s, r1 Ψ φ s p.1 s p.2] i * ∑ j, ![1, 1, -∑ s, r1 Ψ φ s q.1 s q.2] j * rip (![Cr true (φ p.1) (An true (φ p.2) Ψ), Cr false (φ p.1) (An false (φ p.2) Ψ), Ψ] i) (![Cr true (φ q.1) (An true (φ q.2) Ψ), Cr false (φ q.1) (An false (φ q.2) Ψ), Ψ] j) = …
    rw [mem_product] at hp hq
    --> hp : p.1 ∈ S ∧ p.2 ∈ S;  hq : q.1 ∈ S ∧ q.2 ∈ S
    simp only [GS, Fin.sum_univ_three, Matrix.cons_val, Fintype.sum_bool, gg _ _ _ _ _ _ _ _ hp.1 hq.1, rip_comm Ψ (Cr _ _ _), g0, n1, kk]; ring
  --> ⊢ PK (S ×ˢ S) fun p q => 3 * (kd p.1 q.1 * ∑ s, r1 Ψ φ s p.2 s q.2) - ∑ s, ∑ t, r2 Ψ φ s p.2 t q.1 s p.1 t q.2 - 2 * ∑ s, ∑ t, r2 Ψ φ s p.2 t q.1 s q.2 t p.1
  · have h := (gr (S ×ˢ S) (FG true false)).add (gr _ (FG false true))
    --> h : PK (S ×ˢ S) fun i j => rip (Cr true (φ i.1) (An false (φ i.2) Ψ)) (Cr true (φ j.1) (An false (φ j.2) Ψ)) + rip (Cr false (φ i.1) (An true (φ i.2) Ψ)) (Cr false (φ j.1) (An true (φ j.2) Ψ))
    refine ((mix (-1) fun _ => 0).add (h.add h)).of fun p hp q hq => ?_
    --> p : ℕ × ℕ;  hp : p ∈ S ×ˢ S;  q : ℕ × ℕ;  hq : q ∈ S ×ˢ S  ⊢ (long)
    rw [mem_product] at hp hq
    --> hp : p.1 ∈ S ∧ p.2 ∈ S;  hq : q.1 ∈ S ∧ q.2 ∈ S  ⊢ (long)
    simp only [Fin.sum_univ_three, Matrix.cons_val, Fintype.sum_bool, gg _ _ _ _ _ _ _ _ hp.1 hq.1, kk, a2 _ p.2 _ q.1 _ q.2 _ p.1]; ring
  --> ⊢ PK (S ×ˢ S) fun p q => ∑ s, ∑ t, r2 Ψ φ s p.1 t p.2 s q.1 t q.2 + 4 * (kd p.1 q.1 * kd p.2 q.2) - 2 * (kd p.1 q.2 * kd p.2 q.1) - 2 * (kd p.1 q.1 * ∑ s, r1 Ψ φ s p.2 s q.2) - 2 * (kd p.2 q.2 * ∑ s, r1 Ψ φ s p.1 s q.1) + kd p.1 q.2 * ∑ s, r1 Ψ φ s p.2 s q.1 + kd p.2 q.1 * ∑ s, r1 Ψ φ s p.1 s q.2
  · have h s t := gr (S ×ˢ S) fun p => (FC t p.2).Cr s (o.d p.1)
    --> h : ∀ (s t : Bool), PK (S ×ˢ S) fun i j => rip (Cr s (φ i.1) (Cr t (φ i.2) Ψ)) (Cr s (φ j.1) (Cr t (φ j.2) Ψ))
    intro y; refine (mul_nonneg (show (0:ℝ) ≤ 90⁻¹ by simp) ((((h true true).add (h true false)).add ((h false true).add (h false false))) y)).trans_eq ?_
    --> y : ℕ × ℕ → ℝ
    --> ⊢ (90⁻¹ * qf (S ×ˢ S) y fun i j => rip (Cr true (φ i.1) (Cr true (φ i.2) Ψ)) (Cr true (φ j.1) (Cr true (φ j.2) Ψ)) + rip (Cr true (φ i.1) (Cr false (φ i.2) Ψ)) (Cr true (φ j.1) (Cr false (φ j.2) Ψ)) + (rip (Cr false (φ i.1) (Cr true (φ i.2) Ψ)) (Cr false (φ j.1) (Cr true (φ j.2) Ψ)) + rip (Cr false (φ i.1) (Cr false (φ i.2) Ψ)) (Cr false (φ j.1) (Cr false (φ j.2) Ψ)))) = qf (S ×ˢ S) y …
    simp only [qf, Fintype.sum_bool, mul_sum]; sc p hp; sc q hq; rw [mem_product] at hp hq
    --> p : ℕ × ℕ;  hp : p.1 ∈ S ∧ p.2 ∈ S;  q : ℕ × ℕ;  hq : q.1 ∈ S ∧ q.2 ∈ S  ⊢ (long)
    simp only [rip_Cr (FC _ _) ((FC _ _).Cr _ (o.d _)) _ (o.d _), rip_car (FC _ _) (FC _ _) _ _ (o.d _) (o.d _) (k _ _ hp.1 hq.1), cc _ _ _ _ hp.2 hq.2, ac _ _ _ _ _ _ _ _ hq.1 hp.2 hp.1 hq.2, kk, a1 _ p.2 _ p.1, kd_comm q.1]
    push_cast; ring
  --> ⊢ PK S fun a c => 7 * ∑ s, r1 Ψ φ s a s c - ∑ b ∈ S, ∑ s, ∑ t, r2 Ψ φ s a t b s c t b
  · have h s : PK S _ := fun y => gram_bes o S y fun a => (FA s a).d
    --> h : ∀ (s : Bool), PK S fun i j => rip (An s (φ i) Ψ) (An s (φ j) Ψ) - ∑ b ∈ S, ∑ t, rip (An t (φ b) (An s (φ i) Ψ)) (An t (φ b) (An s (φ j) Ψ))
    intro y; refine (mul_nonneg (show (0:ℝ) ≤ 56 by simp) ((h true).add (h false) y)).trans_eq ?_
    --> y : ℕ → ℝ
    --> ⊢ (56 * qf S y fun i j => rip (An true (φ i) Ψ) (An true (φ j) Ψ) - ∑ b ∈ S, ∑ t, rip (An t (φ b) (An true (φ i) Ψ)) (An t (φ b) (An true (φ j) Ψ)) + (rip (An false (φ i) Ψ) (An false (φ j) Ψ) - ∑ b ∈ S, ∑ t, rip (An t (φ b) (An false (φ i) Ψ)) (An t (φ b) (An false (φ j) Ψ)))) = qf S y …
    rw [qf, mul_sum]; sc a ha; rw [mul_sum]; sc c hc
    --> a : ℕ;  ha : a ∈ S;  c : ℕ;  hc : c ∈ S
    --> ⊢ 56 * (y a * y c * (rip (An true (φ a) Ψ) (An true (φ c) Ψ) - ∑ b ∈ S, ∑ t, rip (An t (φ b) (An true (φ a) Ψ)) (An t (φ b) (An true (φ c) Ψ)) + (rip (An false (φ a) Ψ) (An false (φ c) Ψ) - ∑ b ∈ S, ∑ t, rip (An t (φ b) (An false (φ a) Ψ)) (An t (φ b) (An false (φ c) Ψ))))) = y a * y c * (fun a c => …) a c
    simp only [r1, r2, Fintype.sum_bool, sum_add_distrib, ← mul_sum]; ring
  --> ⊢ PK S fun a c => (16 - 2 * ∑ b ∈ S, ∑ s, r1 Ψ φ s b s b) * kd a c - 7 * ∑ s, r1 Ψ φ s a s c + ∑ b ∈ S, ∑ s, ∑ t, r2 Ψ φ s a t b s c t b
  · have h s : PK S _ := fun y => gram_bes o S y fun a => (FC s a).d
    --> h : ∀ (s : Bool), PK S fun i j => rip (Cr s (φ i) Ψ) (Cr s (φ j) Ψ) - ∑ b ∈ S, ∑ t, rip (An t (φ b) (Cr s (φ i) Ψ)) (An t (φ b) (Cr s (φ j) Ψ))
    refine ((h true).add (h false)).of fun a ha c hc => ?_
    --> a : ℕ;  ha : a ∈ S;  c : ℕ;  hc : c ∈ S
    --> ⊢ rip (Cr true (φ a) Ψ) (Cr true (φ c) Ψ) - ∑ b ∈ S, ∑ t, rip (An t (φ b) (Cr true (φ a) Ψ)) (An t (φ b) (Cr true (φ c) Ψ)) + (rip (Cr false (φ a) Ψ) (Cr false (φ c) Ψ) - ∑ b ∈ S, ∑ t, rip (An t (φ b) (Cr false (φ a) Ψ)) (An t (φ b) (Cr false (φ c) Ψ))) = …
    have e s : ∑ b ∈ S, ∑ t, rip (An t (φ b) (Cr s (φ a) Ψ)) (An t (φ b) (Cr s (φ c) Ψ)) = _ := sum_congr rfl fun b hb => sum_congr rfl fun t _ => ac t b s a t b s c hb ha hb hc
    --> e : ∀ (s : Bool), ∑ b ∈ S, ∑ t, rip (An t (φ b) (Cr s (φ a) Ψ)) (An t (φ b) (Cr s (φ c) Ψ)) = ∑ b ∈ S, ∑ t, (kd t s * kd b a * (kd t s * kd b c) - kd t s * kd b c * r1 Ψ φ s a t b - kd t s * kd b a * r1 Ψ φ t b s c + kd s s * kd a c * r1 Ψ φ t b t b + r2 Ψ φ s a t b t b s c)
    have e2 s t b := a2 s a t b t b s c
    --> e2 : ∀ (s t : Bool) (b : ℕ), r2 Ψ φ s a t b t b s c = -r2 Ψ φ s a t b s c t b
    rw [e, e]; simp (config := {singlePass := true}) only [e2]
    simp only [Fintype.sum_bool, kk, one_mul, zero_mul, sum_add_distrib, sum_sub_distrib, sum_neg_distrib, ← mul_sum, sum_const_zero]
    have z {a} (h : a ∈ S) (f : ℕ → ℝ) : ∑ b ∈ S, kd b a * f b = f a := by simp [kd, h]
    simp only [z ha, z hc, cc _ _ _ _ ha hc, kk]; ring
  --> ⊢ 0 ≤ 56 - 14 * ∑ b ∈ S, ∑ s, r1 Ψ φ s b s b + ∑ a ∈ S, ∑ b ∈ S, ∑ s, ∑ t, r2 Ψ φ s a t b s a t b
  · have := sum_le_sum (s := univ) fun σ _ => o.bes2 (F.d σ)
    --> this : ∑ i, ∑ i_1 ∈ S, (nn (an (φ i_1) (Ψ i)) - ∑ j ∈ S, nn (an (φ j) (an (φ i_1) (Ψ i)))) ≤ ∑ i, (nn (Ψ i) - ∑ i_1 ∈ S, nn (an (φ i_1) fun x => Ψ i (x ∘ ⇑(Equiv.swap 0 1))))
    have e a : ∑ σ, nn (an (φ a) fun x => Ψ σ (x ∘ Equiv.swap 0 1)) = ∑ σ, nn (an (φ a) (Ψ σ)) := by
      rw [← sum_perm _ (Equiv.swap 0 1)]; sc σ hσ; simp only [F.a, nn, an, ip_mulr, sgn_swap (show (0 : Fin 8) ≠ 1 by decide)]; /-> σ : Fin 8 → Bool;  hσ : σ ∈ univ  ⊢ ∫ (x : Cf 7), ‖-1 * ip (φ a) fun x_1 => Ψ σ (Fin.cons x_1 x)‖ ^ 2 = ∫ (x : Cf 7), ‖ip (φ a) fun y => Ψ σ (Fin.cons y x)‖ ^ 2 -/ simp
    simp only [sum_sub_distrib, sum_comm (s := univ) (t := S), e, n2] at this
    --> this : ∑ y ∈ S, ∑ x, nn (an (φ y) (Ψ x)) - ∑ x ∈ S, ∑ y ∈ S, ∑ x_1, nn (an (φ y) (an (φ x) (Ψ x_1))) ≤ 1 - ∑ x ∈ S, ∑ σ, nn (an (φ x) (Ψ σ))
    simp only [t1, t2, ← mul_sum]; /-> ⊢ 0 ≤ 56 - 14 * (8 * ∑ i ∈ S, ∑ σ, nn (an (φ i) (Ψ σ))) + 56 * ∑ i ∈ S, ∑ i_1 ∈ S, ∑ σ, nn (an (φ i_1) (an (φ i) (Ψ σ))) -/ linarith
  --> ⊢ ∑ b ∈ S, ∑ s, r1 Ψ φ s b s b ≤ 8
  · have := sum_le_sum (s := univ) fun σ _ => o.bes (F.d σ)
    --> this : ∑ i, ∑ i_1 ∈ S, nn (an (φ i_1) (Ψ i)) ≤ ∑ i, nn (Ψ i)
    rw [sum_comm, n2] at this; simp only [t1, ← mul_sum]; /-> this : ∑ y ∈ S, ∑ x, nn (an (φ y) (Ψ x)) ≤ 1  ⊢ 8 * ∑ i ∈ S, ∑ σ, nn (an (φ i) (Ψ σ)) ≤ 8 -/ linarith
open scoped MatrixOrder in
lemma PK.dot {n A K} (h : Numerics.psd n A) (k : PK (range n) K) : 0 ≤ ∑ i ∈ range n, ∑ j ∈ range n, (A i j + A j i) * K i j := by
  have p : (Matrix.of fun i j : Fin n => A i j + A j i).PosSemidef := by
    refine Matrix.PosSemidef.of_dotProduct_mulVec_nonneg (by ext; simp [add_comm]) fun x => ?_
    --> x : Fin n → ℝ  ⊢ 0 ≤ star x ⬝ᵥ (Matrix.of fun i j => A ↑i ↑j + A ↑j ↑i).mulVec x
    obtain ⟨x, rfl⟩ := Fin.val_injective.surjective_comp_right x
    --> x : ℕ → ℝ  ⊢ 0 ≤ star ((fun g => g ∘ Fin.val) x) ⬝ᵥ … ((fun g => g ∘ Fin.val) x)
    have a := h x; have b := h x; rw [sum_comm] at b
    --> b : 0 ≤ ∑ y ∈ range n, ∑ x_1 ∈ range n, x x_1 * A x_1 y * x y
    refine (add_nonneg a b).trans_eq ?_
    --> ⊢ ∑ i ∈ range n, ∑ j ∈ range n, x i * A i j * x j + ∑ y ∈ range n, ∑ x_1 ∈ range n, x x_1 * A x_1 y * x y = …
    simp only [sum_range, ← sum_add_distrib, dotProduct, Matrix.mulVec, mul_sum]; sc i hi; sc j hj; simp; /-> i : Fin n;  hi : i ∈ univ;  j : Fin n;  hj : j ∈ univ  ⊢ x ↑i * A ↑i ↑j * x ↑j + x ↑j * A ↑j ↑i * x ↑i = x ↑i * ((A ↑i ↑j + A ↑j ↑i) * x ↑j) -/ ring
  obtain ⟨M, hM⟩ := CStarAlgebra.nonneg_iff_eq_star_mul_self.1 p.nonneg
  --> M : Matrix (Fin n) (Fin n) ℝ;  hM : (Matrix.of fun i j => A ↑i ↑j + A ↑j ↑i) = star M * M
  have e (i j : Fin n) : A i j + A j i = ∑ t, M t i * M t j := congrFun₂ hM i j
  simp only [sum_range, e, sum_mul]; rw [sum_comm_cycle]; refine sum_nonneg fun t _ => ?_
  --> t : Fin n;  x✝ : t ∈ univ  ⊢ 0 ≤ ∑ x, ∑ y, M t x * M t y * K ↑x ↑y
  obtain ⟨x, hx⟩ := Fin.val_injective.surjective_comp_right (M t)
  --> x : ℕ → ℝ;  hx : (fun g => g ∘ Fin.val) x = M t
  simpa only [qf, sum_range, ← hx, Function.comp] using k x
lemma PK.dots {n A K} (h : Numerics.psd n A) (k : PK (range n) K) (s : ∀ i j, K j i = K i j) : 0 ≤ ∑ i ∈ range n, ∑ j ∈ range n, A i j * K i j := by
  have := k.dot h; simp only [add_mul, sum_add_distrib] at this
  --> this : 0 ≤ ∑ x ∈ range n, ∑ x_1 ∈ range n, A x x_1 * K x x_1 + ∑ x ∈ range n, ∑ x_1 ∈ range n, A x_1 x * K x x_1
  have e : ∑ i ∈ range n, ∑ j ∈ range n, A j i * K i j = ∑ i ∈ range n, ∑ j ∈ range n, A i j * K i j := by rw [sum_comm]; sc i hi; sc j hj; /-> i : ℕ;  hi : i ∈ range n;  j : ℕ;  hj : j ∈ range n  ⊢ A i j * K j i = A i j * K i j -/ rw [s]
  linarith
end
end
section
noncomputable section
open Finset
def s2 (n : ℕ) (f : ℕ → ℕ → ℝ) := ∑ a ∈ range n, ∑ b ∈ range n, f a b
def s4 (n : ℕ) (f : ℕ → ℕ → ℕ → ℕ → ℝ) := ∑ a ∈ range n, ∑ b ∈ range n, ∑ c ∈ range n, ∑ d ∈ range n, f a b c d
lemma s4a (n f) : s4 n f = s4 n fun a b c d => f b a c d := sum_comm
lemma s4b (n f) : s4 n f = s4 n fun a b c d => f a c b d := sum_congr rfl fun _ _ => sum_comm
lemma s4c (n f) : s4 n f = s4 n fun a b c d => f a b d c := sum_congr rfl fun _ _ => sum_congr rfl fun _ _ => sum_comm
lemma lab_sum (n : ℕ) (L : ℕ → ℕ → ℕ) (hL : ∀ a < n, ∀ b < n, L a b < 13) (r : ℕ → ℕ) (y : ℕ → ℕ → ℕ → ℕ → ℝ) (K) :
    ∑ l ∈ range 13, ∑ t ∈ range (r l), qf (range n ×ˢ range n) (fun p => if L p.1 p.2 = l then y l p.1 p.2 t else 0) K =
    s4 n fun a b c d => (if L a b = L c d then ∑ t ∈ range (r (L a b)), y (L a b) a b t * y (L a b) c d t else 0) * K (a,b) (c,d) := by
  simp only [qf, sum_comm (s := range _) (t := range n ×ˢ range n)]; simp only [sum_product, s4]; sc a ha; sc b hb; sc c hc; sc d hd
  --> a : ℕ;  ha : a ∈ range n;  b : ℕ;  hb : b ∈ range n;  c : ℕ;  hc : c ∈ range n;  d : ℕ
  --> hd : d ∈ range n
  --> ⊢ ∑ x ∈ range 13, ∑ x_1 ∈ range (r x), ((if L a b = x then y x a b x_1 else 0) * if L c d = x then y x c d x_1 else 0) * K (a, b) (c, d) = …
  rw [sum_eq_single_of_mem (L a b) (mem_range.2 (hL a (mem_range.1 ha) b (mem_range.1 hb))) fun l _ h => by simp [h.symm]]
  --> ⊢ ∑ x ∈ range (r (L a b)), ((if L a b = L a b then y (L a b) a b x else 0) * if L c d = L a b then y (L a b) c d x else 0) * K (a, b) (c, d) = …
  by_cases h : L a b = L c d
  --> h : L a b = L c d
  · simp [h, sum_mul]
  --> h : ¬L a b = L c d
  · simp [h, Ne.symm h]
namespace TP
variable {U : TU} {B : TB U} (P : TP U B)
lemma lb13 : ∀ a < B.NM, ∀ b < B.NM, P.lb a b < 13 := fun a ha b hb => by have := B.f3 a ha; have := B.f3 b hb; rw [P.lb_]; /-> this✝ : 2 ≤ B.lab a ∧ B.lab a ≤ 8 ∧ B.idx a < B.M (B.am (B.lab a));  this : 2 ≤ B.lab b ∧ B.lab b ≤ 8 ∧ B.idx b < B.M (B.am (B.lab b))  ⊢ B.lab a + B.lab b - 4 < 13 -/ omega
lemma lg13 : ∀ a < B.NM, ∀ b < B.NM, P.lg a b < 13 := fun a ha b hb => by have := B.f3 a ha; have := B.f3 b hb; rw [P.lg_]; /-> this✝ : 2 ≤ B.lab a ∧ B.lab a ≤ 8 ∧ B.idx a < B.M (B.am (B.lab a));  this : 2 ≤ B.lab b ∧ B.lab b ≤ 8 ∧ B.idx b < B.M (B.am (B.lab b))  ⊢ B.lab a + 6 - B.lab b < 13 -/ omega
lemma enum {l} (hl : l < 13) (f : ℕ → ℕ → ℝ) : s2 B.NM (fun a b => if l = P.lb a b then f a b else 0) = ∑ p ∈ range (P.np l), f (P.pa l p) (P.pb l p) := by
  rw [s2, ← sum_product', ← sum_filter]
  --> ⊢ ∑ a ∈ range B.NM ×ˢ range B.NM with l = P.lb a.1 a.2, f a.1 a.2 = …
  have h0 := P.f0 l hl; have h1 := P.f1
  --> h0 : ∀ p < P.np l, P.pa l p < B.NM ∧ P.pb l p < B.NM ∧ P.lb (P.pa l p) (P.pb l p) = l ∧ P.pos (P.pa l p) (P.pb l p) = p
  --> h1 : ∀ a < B.NM, ∀ b < B.NM, P.pos a b < P.np (P.lb a b) ∧ P.pa (P.lb a b) (P.pos a b) = a ∧ P.pb (P.lb a b) (P.pos a b) = b
  refine sum_nbij' (fun p => P.pos p.1 p.2) (fun p => (P.pa l p, P.pb l p)) ?_ ?_ ?_ ?_ ?_ <;> simp only [mem_filter, mem_product, mem_range, Prod.forall]
  --> ⊢ ∀ (a b : ℕ), (a < B.NM ∧ b < B.NM) ∧ l = P.lb a b → P.pos a b < P.np l
  · rintro a b ⟨⟨ha, hb⟩, rfl⟩; /-> a b : ℕ;  ha : a < B.NM;  hb : b < B.NM;  hl : P.lb a b < 13;  h0 : ∀ p < P.np (P.lb a b), P.pa (P.lb a b) p < B.NM ∧ P.pb (P.lb a b) p < B.NM ∧ P.lb (P.pa (P.lb a b) p) (P.pb (P.lb a b) p) = P.lb a b ∧ P.pos (P.pa (P.lb a b) p) (P.pb (P.lb a b) p) = p  ⊢ P.pos a b < P.np (P.lb a b) -/ exact (h1 a ha b hb).1
  --> ⊢ ∀ a < P.np l, (P.pa l a < B.NM ∧ P.pb l a < B.NM) ∧ l = P.lb (P.pa l a) (P.pb l a)
  · intro p hp; /-> p : ℕ;  hp : p < P.np l  ⊢ (P.pa l p < B.NM ∧ P.pb l p < B.NM) ∧ l = P.lb (P.pa l p) (P.pb l p) -/ simp [h0 p hp]
  --> ⊢ ∀ (a b : ℕ), (a < B.NM ∧ b < B.NM) ∧ l = P.lb a b → (P.pa l (P.pos a b), P.pb l (P.pos a b)) = (a, b)
  · rintro a b ⟨⟨ha, hb⟩, rfl⟩; /-> a b : ℕ;  ha : a < B.NM;  hb : b < B.NM;  hl : P.lb a b < 13;  h0 : ∀ p < P.np (P.lb a b), P.pa (P.lb a b) p < B.NM ∧ P.pb (P.lb a b) p < B.NM ∧ P.lb (P.pa (P.lb a b) p) (P.pb (P.lb a b) p) = P.lb a b ∧ P.pos (P.pa (P.lb a b) p) (P.pb (P.lb a b) p) = p  ⊢ (P.pa (P.lb a b) (P.pos a b), P.pb (P.lb a b) (P.pos a b)) = (a, b) -/ simp [h1 a ha b hb]
  --> ⊢ ∀ a < P.np l, P.pos (P.pa l a) (P.pb l a) = a
  · intro p hp; /-> p : ℕ;  hp : p < P.np l  ⊢ P.pos (P.pa l p) (P.pb l p) = p -/ simp [h0 p hp]
  --> ⊢ ∀ (a b : ℕ), (a < B.NM ∧ b < B.NM) ∧ l = P.lb a b → f a b = f (P.pa l (P.pos a b)) (P.pb l (P.pos a b))
  · rintro a b ⟨⟨ha, hb⟩, rfl⟩; /-> a b : ℕ;  ha : a < B.NM;  hb : b < B.NM;  hl : P.lb a b < 13;  h0 : ∀ p < P.np (P.lb a b), P.pa (P.lb a b) p < B.NM ∧ P.pb (P.lb a b) p < B.NM ∧ P.lb (P.pa (P.lb a b) p) (P.pb (P.lb a b) p) = P.lb a b ∧ P.pos (P.pa (P.lb a b) p) (P.pb (P.lb a b) p) = p  ⊢ f a b = f (P.pa (P.lb a b) (P.pos a b)) (P.pb (P.lb a b) (P.pos a b)) -/ simp [h1 a ha b hb]
lemma enum4 (f : ℕ → ℕ → ℕ → ℕ → ℝ) (z : ∀ a < B.NM, ∀ b < B.NM, ∀ c < B.NM, ∀ d < B.NM, P.lb a b ≠ P.lb c d → f a b c d = 0) :
    s4 B.NM f = ∑ l ∈ range 13, ∑ p ∈ range (P.np l), ∑ q ∈ range (P.np l), f (P.pa l p) (P.pb l p) (P.pa l q) (P.pb l q) := by
  rw [← sum_congr rfl fun l hl => P.enum (mem_range.1 hl) fun a b => ∑ q ∈ range (P.np l), f a b (P.pa l q) (P.pb l q)]
  --> ⊢ s4 B.NM f = ∑ l ∈ range 13, s2 B.NM fun a b => if l = P.lb a b then ∑ q ∈ range (P.np l), f a b (P.pa l q) (P.pb l q) else 0
  unfold s2 s4; symm; rw [sum_comm]; sc a ha; rw [sum_comm]; sc b hb; rw [mem_range] at ha hb
  --> a : ℕ;  ha : a < B.NM;  b : ℕ;  hb : b < B.NM
  --> ⊢ ∑ x ∈ range 13, (fun a b => if x = P.lb a b then ∑ q ∈ range (P.np x), f a b (P.pa x q) (P.pb x q) else 0) a b = ∑ c ∈ range B.NM, ∑ d ∈ range B.NM, f a b c d
  rw [sum_ite_eq', if_pos (mem_range.2 (P.lb13 a ha b hb)), ← P.enum (P.lb13 a ha b hb), s2]; sc c hc; sc d hd
  --> c : ℕ;  hc : c ∈ range B.NM;  d : ℕ;  hd : d ∈ range B.NM
  --> ⊢ (if P.lb a b = P.lb c d then f a b c d else 0) = f a b c d
  exact ite_eq_left_iff.2 fun h => (z a ha b hb c (mem_range.1 hc) d (mem_range.1 hd) h).symm
end TP
set_option maxHeartbeats 2000000 in
theorem TS.alg {U B H P E} (S : TS U B H P E) {g G} (R : RDM (range B.NM) g G) (sg : ∀ a b, g b a = g a b) (sG : ∀ a b c d, G c d a b = G a b c d)
    (dS : ∀ k l p q, S.dS k l p q = ∑ t ∈ range (S.rk k (P.aL l)), S.yT (S.yo k (P.aL l)+p) t * S.yT (S.yo k (P.aL l)+q) t) :
    S.low + 19.88 + 28*S.kap ≤ s2 B.NM (fun a c => S.Bf a c * g a c) + ∑ l ∈ range 13, ∑ e ∈ range 2, ∑ p ∈ range (P.nb (P.aL l) e), ∑ q ∈ range (P.nb (P.aL l) e),
      S.dS e l p q * (G (P.pa l p) (P.pb l p) (P.pa l q) (P.pb l q) + P.sg e * G (P.pa l p) (P.pb l p) (P.pb l q) (P.pa l q)) := by
  have hW e (he : e < 2) : ∑ l ∈ range 13, ∑ p ∈ range (P.nb (P.aL l) e), ∑ q ∈ range (P.nb (P.aL l) e),
      S.dS e l p q * (G (P.pa l p) (P.pb l p) (P.pa l q) (P.pb l q) + P.sg e * G (P.pa l p) (P.pb l p) (P.pb l q) (P.pa l q)) = s4 B.NM fun a b c d => S.Wg e a b c d * (G a b c d + P.sg e * G a b d c) := by
    rw [P.enum4 _ fun a _ b _ c _ d _ h => by simp [S.Wg_, h]]; sc l hl; have hl := mem_range.1 hl
    --> l : ℕ;  hl✝ : l ∈ range 13;  hl : l < 13
    --> ⊢ … = ∑ p ∈ range (P.np l), ∑ q ∈ range (P.np l), S.Wg e (P.pa l p) (P.pb l p) (P.pa l q) (P.pb l q) * (G (P.pa l p) (P.pb l p) (P.pa l q) (P.pb l q) + P.sg e * G (P.pa l p) (P.pb l p) (P.pb l q) (P.pa l q))
    have sub := range_mono (P.f2 l hl e he)
    --> sub : range (P.nb (P.aL l) e) ⊆ range (P.np l)
    rw [← sum_product', ← sum_product']
    refine sum_subset_zero_on_sdiff (product_subset_product sub sub) (fun p h => ?_) fun p h => ?_
    --> p : ℕ × ℕ
    --> h : p ∈ range (P.np l) ×ˢ range (P.np l) \ range (P.nb (P.aL l) e) ×ˢ range (P.nb (P.aL l) e)
    --> ⊢ S.Wg e (P.pa l p.1) (P.pb l p.1) (P.pa l p.2) (P.pb l p.2) * (G (P.pa l p.1) (P.pb l p.1) (P.pa l p.2) (P.pb l p.2) + P.sg e * G (P.pa l p.1) (P.pb l p.1) (P.pb l p.2) (P.pa l p.2)) = 0
    · simp only [mem_sdiff, mem_product, mem_range] at h
      --> h : (p.1 < P.np l ∧ p.2 < P.np l) ∧ ¬(p.1 < P.nb (P.aL l) e ∧ p.2 < P.nb (P.aL l) e)
      simp only [S.Wg_, P.f0 l hl _ h.1.1, P.f0 l hl _ h.1.2, true_and, h.2, if_false, zero_mul]
    --> p : ℕ × ℕ;  h : p ∈ range (P.nb (P.aL l) e) ×ˢ range (P.nb (P.aL l) e)
    --> ⊢ S.dS e l p.1 p.2 * (G (P.pa l p.1) (P.pb l p.1) (P.pa l p.2) (P.pb l p.2) + P.sg e * G (P.pa l p.1) (P.pb l p.1) (P.pb l p.2) (P.pa l p.2)) = S.Wg e (P.pa l p.1) (P.pb l p.1) (P.pa l p.2) (P.pb l p.2) * (G (P.pa l p.1) (P.pb l p.1) (P.pa l p.2) (P.pb l p.2) + P.sg e * G (P.pa l p.1) (P.pb l p.1) (P.pb l p.2) (P.pa l p.2))
    · have k := product_subset_product sub sub h; simp only [mem_product, mem_range] at h k
      --> h : p.1 < P.nb (P.aL l) e ∧ p.2 < P.nb (P.aL l) e;  k : p.1 < P.np l ∧ p.2 < P.np l
      simp only [S.Wg_, P.f0 l hl _ k.1, P.f0 l hl _ k.2, true_and, h, if_true]
  have hZ : 0 ≤ s4 B.NM fun a b c d => (S.Z a b c d + S.Z b a d c) * G a b c d := by
    have z : ∀ a < B.NM, ∀ b < B.NM, ∀ c < B.NM, ∀ d < B.NM, P.lb a b ≠ P.lb c d → S.Z a b c d = 0 := by
      intro a ha b hb c hc d hd h
      --> a : ℕ;  ha : a < B.NM;  b : ℕ;  hb : b < B.NM;  c : ℕ;  hc : c < B.NM;  d : ℕ;  hd : d < B.NM
      --> h : P.lb a b ≠ P.lb c d
      have := B.f3 a ha; have := B.f3 b hb; have := B.f3 c hc; have := B.f3 d hd
      --> this✝² : 2 ≤ B.lab a ∧ B.lab a ≤ 8 ∧ B.idx a < B.M (B.am (B.lab a))
      --> this✝¹ : 2 ≤ B.lab b ∧ B.lab b ≤ 8 ∧ B.idx b < B.M (B.am (B.lab b))
      --> this✝ : 2 ≤ B.lab c ∧ B.lab c ≤ 8 ∧ B.idx c < B.M (B.am (B.lab c))
      --> this : 2 ≤ B.lab d ∧ B.lab d ≤ 8 ∧ B.idx d < B.M (B.am (B.lab d))
      have k : P.lb a b ≠ P.lb d c ∧ P.lg c a ≠ P.lg b d ∧ P.lg d a ≠ P.lg b c := by simp only [P.lb_, P.lg_] at h ⊢; /-> h : B.lab a + B.lab b - 4 ≠ B.lab c + B.lab d - 4  ⊢ B.lab a + B.lab b - 4 ≠ B.lab d + B.lab c - 4 ∧ B.lab c + 6 - B.lab a ≠ B.lab b + 6 - B.lab d ∧ B.lab d + 6 - B.lab a ≠ B.lab b + 6 - B.lab c -/ omega
      simp only [S.Z_, S.Wg_, S.YG_, S.YQ_, h, k.1, k.2.1, k.2.2, false_and, if_false]; simp; rintro rfl
      --> hd : b < B.NM;  h : P.lb a b ≠ P.lb c b
      --> this : 2 ≤ B.lab b ∧ B.lab b ≤ 8 ∧ B.idx b < B.M (B.am (B.lab b))
      --> k : P.lb a b ≠ P.lb b c ∧ P.lg c a ≠ P.lg b b ∧ P.lg b a ≠ P.lg b c
      --> ⊢ S.YR a c - S.YP a c - S.mN * S.dl a c = 0
      have l : B.lab a ≠ B.lab c := fun e => h (by simp [P.lb_, e])
      simp [(S.f12 a ha c hc).resolve_left l, S.dl_, show a ≠ c from fun e => l (e ▸ rfl)]
    rw [P.enum4 _ fun a ha b hb c hc d hd h => by rw [z a ha b hb c hc d hd h, z b hb a ha d hd c hc (by simpa only [P.lb_, add_comm] using h)]; /-> a : ℕ;  ha : a < B.NM;  b : ℕ;  hb : b < B.NM;  c : ℕ;  hc : c < B.NM;  d : ℕ;  hd : d < B.NM;  h : P.lb a b ≠ P.lb c d  ⊢ (0 + 0) * G a b c d = 0 -/ simp]
    --> ⊢ 0 ≤ ∑ l ∈ range 13, ∑ p ∈ range (P.np l), ∑ q ∈ range (P.np l), (S.Z (P.pa l p) (P.pb l p) (P.pa l q) (P.pb l q) + S.Z (P.pb l p) (P.pa l p) (P.pb l q) (P.pa l q)) * G (P.pa l p) (P.pb l p) (P.pa l q) (P.pb l q)
    refine sum_nonneg fun l hl => ?_; have hl := mem_range.1 hl
    --> l : ℕ;  hl✝ : l ∈ range 13;  hl : l < 13
    --> ⊢ 0 ≤ ∑ p ∈ range (P.np l), ∑ q ∈ range (P.np l), (S.Z (P.pa l p) (P.pb l p) (P.pa l q) (P.pb l q) + S.Z (P.pb l p) (P.pa l p) (P.pb l q) (P.pa l q)) * G (P.pa l p) (P.pb l p) (P.pa l q) (P.pb l q)
    have ps := S.f11 (l/7) (by omega) (l%7) (by omega); rw [Nat.div_add_mod] at ps
    --> ps : 13 ≤ l ∨ Numerics.psd (P.np l) fun p q => S.Z (P.pa l p) (P.pb l p) (P.pa l q) (P.pb l q) + S.Z (P.pb l p) (P.pa l p) (P.pb l q) (P.pa l q)
    refine PK.dots (ps.resolve_left (by omega)) (fun y => ?_) fun _ _ => sG ..
    --> y : ℕ → ℝ  ⊢ 0 ≤ qf (range (P.np l)) y fun p q => G (P.pa l p) (P.pb l p) (P.pa l q) (P.pb l q)
    refine (R.D fun p => if l = P.lb p.1 p.2 then y (P.pos p.1 p.2) else 0).trans_eq ?_
    --> ⊢ (qf (range B.NM ×ˢ range B.NM) (fun p => if l = P.lb p.1 p.2 then y (P.pos p.1 p.2) else 0) fun p q => G p.1 p.2 q.1 q.2) = …
    trans s2 B.NM fun a b => if l = P.lb a b then s2 B.NM fun c d => if l = P.lb c d then y (P.pos a b) * y (P.pos c d) * G a b c d else 0 else 0
    --> ⊢ … = s2 B.NM fun a b => if l = P.lb a b then s2 B.NM fun c d => if l = P.lb c d then y (P.pos a b) * y (P.pos c d) * G a b c d else 0 else 0
    · simp only [qf, sum_product, s2]; sc a ha; sc b hb; /-> a : ℕ;  ha : a ∈ range B.NM;  b : ℕ;  hb : b ∈ range B.NM  ⊢ ∑ x ∈ range B.NM, ∑ x_1 ∈ range B.NM, ((if l = P.lb a b then y (P.pos a b) else 0) * if l = P.lb x x_1 then y (P.pos x x_1) else 0) * G a b x x_1 = if l = P.lb a b then ∑ x ∈ range B.NM, ∑ x_1 ∈ range B.NM, if l = P.lb x x_1 then y (P.pos a b) * y (P.pos x x_1) * G a b x x_1 else 0 else 0 -/ split_ifs <;> simp
    --> ⊢ (s2 B.NM fun a b => if l = P.lb a b then s2 B.NM fun c d => if l = P.lb c d then y (P.pos a b) * y (P.pos c d) * G a b c d else 0 else 0) = …
    simp only [P.enum hl, qf]; sc p hp; sc q hq; /-> p : ℕ;  hp : p ∈ range (P.np l);  q : ℕ;  hq : q ∈ range (P.np l)  ⊢ y (P.pos (P.pa l p) (P.pb l p)) * y (P.pos (P.pa l q) (P.pb l q)) * … = y p * y q * G (P.pa l p) (P.pb l p) (P.pa l q) (P.pb l q) -/ simp only [P.f0 l hl p (mem_range.1 hp), P.f0 l hl q (mem_range.1 hq)]
  have YG k K := lab_sum B.NM P.lg P.lg13 (fun l => S.rk k (P.aL l)) (fun l a b t => S.yT (S.yo k (P.aL l)+P.gpos a b) t) K
  --> YG : ∀ (k : ℕ) (K : ℕ × ℕ → ℕ × ℕ → ℝ), ∑ l ∈ range 13, ∑ t ∈ range (S.rk k (P.aL l)), qf (range B.NM ×ˢ range B.NM) (fun p => if P.lg p.1 p.2 = l then S.yT (S.yo k (P.aL l) + P.gpos p.1 p.2) t else 0) K = s4 B.NM fun a b c d => (if P.lg a b = P.lg c d then ∑ t ∈ range (S.rk k (P.aL (P.lg a b))), S.yT (S.yo k (P.aL (P.lg a b)) + P.gpos a b) t * S.yT (S.yo k (P.aL (P.lg a b)) + P.gpos c d) t else 0) * K (a, b) (c, d)
  have YQ K := lab_sum B.NM P.lb P.lb13 (fun l => S.rk 4 (P.aL l)) (fun l a b t => S.yT (S.yo 4 (P.aL l)+P.pos a b) t) K
  --> YQ : ∀ (K : ℕ × ℕ → ℕ × ℕ → ℝ), ∑ l ∈ range 13, ∑ t ∈ range (S.rk 4 (P.aL l)), qf (range B.NM ×ˢ range B.NM) (fun p => if P.lb p.1 p.2 = l then S.yT (S.yo 4 (P.aL l) + P.pos p.1 p.2) t else 0) K = s4 B.NM fun a b c d => (if P.lb a b = P.lb c d then ∑ t ∈ range (S.rk 4 (P.aL (P.lb a b))), S.yT (S.yo 4 (P.aL (P.lb a b)) + P.pos a b) t * S.yT (S.yo 4 (P.aL (P.lb a b)) + P.pos c d) t else 0) * K (a, b) (c, d)
  simp only [← dS, ← S.YG_, ← S.YQ_] at YG YQ
  --> YG : ∀ (k : ℕ) (K : ℕ × ℕ → ℕ × ℕ → ℝ), … = s4 B.NM fun a b c d => S.YG k a b c d * K (a, b) (c, d)
  --> YQ : ∀ (K : ℕ × ℕ → ℕ × ℕ → ℝ), … = s4 B.NM fun a b c d => S.YQ a b c d * K (a, b) (c, d)
  have hT := le_of_le_of_eq (sum_nonneg fun _ _ => sum_nonneg fun _ _ => R.T _) (YG 3 _)
  --> hT : 0 ≤ s4 B.NM fun a b c d => S.YG 3 a b c d * (3 * (kd (a, b).1 (c, d).1 * g (a, b).2 (c, d).2) - G (a, b).2 (c, d).1 (a, b).1 (c, d).2 - 2 * G (a, b).2 (c, d).1 (c, d).2 (a, b).1)
  have hQ := le_of_le_of_eq (sum_nonneg fun _ _ => sum_nonneg fun _ _ => R.Q _) (YQ _)
  --> hQ : 0 ≤ s4 B.NM fun a b c d => S.YQ a b c d * (G (a, b).1 (a, b).2 (c, d).1 (c, d).2 + 4 * (kd (a, b).1 (c, d).1 * kd (a, b).2 (c, d).2) - 2 * (kd (a, b).1 (c, d).2 * kd (a, b).2 (c, d).1) - 2 * (kd (a, b).1 (c, d).1 * g (a, b).2 (c, d).2) - 2 * (kd (a, b).2 (c, d).2 * g (a, b).1 (c, d).1) + kd (a, b).1 (c, d).2 * g (a, b).2 (c, d).1 + kd (a, b).2 (c, d).1 * g (a, b).1 (c, d).2)
  have hS : 0 ≤ s4 B.NM (fun a b c d => S.YG 2 a b c d * GS g G (a,b) (c,d)) + 2 * s2 B.NM (fun a c => S.Yz a c * g a c) + ∑ l ∈ range 13, ∑ t ∈ range (S.rk 2 (P.aL l)), S.yz l t^2 := by
    have e : s2 B.NM (fun a c => S.Yz a c * g a c) = ∑ l ∈ range 13, ∑ t ∈ range (S.rk 2 (P.aL l)), S.yz l t * ∑ p ∈ range B.NM ×ˢ range B.NM, (if P.lg p.1 p.2 = l then S.yT (S.yo 2 (P.aL l)+P.gpos p.1 p.2) t else 0) * g p.1 p.2 := by
      simp only [mul_sum, sum_comm (s := range _) (t := range B.NM ×ˢ range B.NM)]; rw [sum_product, s2]; sc a ha; sc b hb
      --> a : ℕ;  ha : a ∈ range B.NM;  b : ℕ;  hb : b ∈ range B.NM
      --> ⊢ S.Yz a b * g a b = ∑ x ∈ range 13, ∑ x_1 ∈ range (S.rk 2 (P.aL x)), S.yz x x_1 * ((if P.lg (a, b).1 (a, b).2 = x then S.yT (S.yo 2 (P.aL x) + P.gpos (a, b).1 (a, b).2) x_1 else 0) * g (a, b).1 (a, b).2)
      rw [sum_eq_single_of_mem (P.lg a b) (mem_range.2 (P.lg13 a (mem_range.1 ha) b (mem_range.1 hb))) fun l _ h => by simp [h.symm]]
      --> ⊢ S.Yz a b * g a b = ∑ x ∈ range (S.rk 2 (P.aL (P.lg a b))), S.yz (P.lg a b) x * ((if P.lg (a, b).1 (a, b).2 = P.lg a b then S.yT (S.yo 2 (P.aL (P.lg a b)) + P.gpos (a, b).1 (a, b).2) x else 0) * g (a, b).1 (a, b).2)
      simp [S.Yz_, sum_mul, mul_assoc]
    have k y (t : ℝ) : 0 ≤ qf (range B.NM ×ˢ range B.NM) y (GS g G) + 2 * (t * ∑ p ∈ range B.NM ×ˢ range B.NM, y p * g p.1 p.2) + t^2 := by
      have := R.S y
      --> this : 0 ≤ qf (range B.NM ×ˢ range B.NM) y fun p q => GS g G p q - g p.1 p.2 * g q.1 q.2
      simp only [qf, mul_sub, sum_sub_distrib, mul_mul_mul_comm (y _) (y _), ← sum_mul_sum] at this ⊢
      --> this : 0 ≤ ∑ x ∈ range B.NM ×ˢ range B.NM, ∑ x_1 ∈ range B.NM ×ˢ range B.NM, y x * y x_1 * GS g G x x_1 - (∑ i ∈ range B.NM ×ˢ range B.NM, y i * g i.1 i.2) * ∑ i ∈ range B.NM ×ˢ range B.NM, y i * g i.1 i.2
      --> ⊢ 0 ≤ ∑ i ∈ range B.NM ×ˢ range B.NM, ∑ j ∈ range B.NM ×ˢ range B.NM, y i * y j * GS g G i j + … + t ^ 2
      nlinarith [sq_nonneg (t + ∑ p ∈ range B.NM ×ˢ range B.NM, y p * g p.1 p.2)]
    rw [← YG, e, mul_sum, ← sum_add_distrib, ← sum_add_distrib]; refine sum_nonneg fun l _ => ?_
    --> l : ℕ;  x✝ : l ∈ range 13
    --> ⊢ 0 ≤ ∑ t ∈ range (S.rk 2 (P.aL l)), qf (range B.NM ×ˢ range B.NM) (fun p => if P.lg p.1 p.2 = l then S.yT (S.yo 2 (P.aL l) + P.gpos p.1 p.2) t else 0) (GS g G) + 2 * ∑ t ∈ range (S.rk 2 (P.aL l)), S.yz l t * ∑ p ∈ range B.NM ×ˢ range B.NM, (if P.lg p.1 p.2 = l then S.yT (S.yo 2 (P.aL l) + P.gpos p.1 p.2) t else 0) * g p.1 p.2 + …
    rw [mul_sum, ← sum_add_distrib, ← sum_add_distrib]; /-> ⊢ 0 ≤ ∑ x ∈ range (S.rk 2 (P.aL l)), (qf (range B.NM ×ˢ range B.NM) (fun p => if P.lg p.1 p.2 = l then S.yT (S.yo 2 (P.aL l) + P.gpos p.1 p.2) x else 0) (GS g G) + 2 * (S.yz l x * ∑ p ∈ range B.NM ×ˢ range B.NM, (if P.lg p.1 p.2 = l then S.yT (S.yo 2 (P.aL l) + P.gpos p.1 p.2) x else 0) * g p.1 p.2) + S.yz l x ^ 2) -/ exact sum_nonneg fun t _ => k _ _
  have hR := R.R.dots S.f7 fun i j => by simp only [sg i j, sG i _ j]
  --> hR : 0 ≤ ∑ i ∈ range B.NM, ∑ j ∈ range B.NM, S.YR i j * (7 * g i j - ∑ b ∈ range B.NM, G i b j b)
  have hP := R.P.dots S.f8 fun i j => by simp only [sg i j, sG i _ j, kd_comm j i]
  --> hP : 0 ≤ ∑ i ∈ range B.NM, ∑ j ∈ range B.NM, S.YP i j * ((16 - 2 * ∑ b ∈ range B.NM, g b b) * kd i j - 7 * g i j + ∑ b ∈ range B.NM, G i b j b)
  have h1 := R.p1.dots S.f9 sg
  --> h1 : 0 ≤ ∑ i ∈ range B.NM, ∑ j ∈ range B.NM, (S.Bf i j - ∑ b ∈ range B.NM, (S.YG 2 b i b j + 3 * S.YG 3 b i b j - 2 * S.YQ b i b j - 2 * S.YQ i b j b + S.YQ b i j b + S.YQ i b b j) - 2 * S.Yz i j - 7 * S.YR i j + 7 * S.YP i j + (2 * S.trP + 14 * S.mN + S.mT) * S.dl i j) * g i j
  have hN := mul_nonneg S.f6.1 R.N
  --> hN : 0 ≤ S.mN * (56 - 14 * ∑ b ∈ range B.NM, g b b + ∑ a ∈ range B.NM, ∑ b ∈ range B.NM, G a b a b)
  have ht := mul_le_mul_of_nonneg_left R.tr S.f6.2
  --> ht : S.mT * ∑ b ∈ range B.NM, g b b ≤ S.mT * 8
  have hc := S.f10
  --> hc : S.low ≤ -∑ l ∈ range 13, ∑ t ∈ range (S.rk 2 (P.aL l)), S.yz l t ^ 2 - ∑ a ∈ range B.NM, ∑ b ∈ range B.NM, (4 * S.YQ a b a b - 2 * S.YQ a b b a) - 16 * S.trP - 56 * S.mN - 8 * S.mT - 19.88 - 28 * S.kap
  have e1 : s4 B.NM (fun a b c d => S.Z b a d c * G a b c d) = s4 B.NM fun a b c d => S.Z a b c d * G a b c d := by rw [s4a, s4c]; congr 1; ext a b c d; /-> a b c d : ℕ  ⊢ S.Z a b c d * G b a d c = S.Z a b c d * G a b c d -/ rw [R.ex]
  have e2 e := s4c B.NM fun a b c d => S.Wg e a b c d * G a b d c
  --> e2 : ∀ (e : ℕ), (s4 B.NM fun a b c d => S.Wg e a b c d * G a b d c) = s4 B.NM fun a b c d => S.Wg e a b d c * G a b c d
  have e3 k : s4 B.NM (fun a b c d => S.YG k a b c d * G b c a d) = s4 B.NM fun a b c d => S.YG k c a b d * G a b c d := by rw [s4a, s4b]
  have e4 : s4 B.NM (fun a b c d => S.YG 3 a b c d * G b c d a) = s4 B.NM fun a b c d => S.YG 3 d a b c * G a b c d := by rw [s4a, s4b, s4c]
  have k0 (Y : ℕ → ℕ → ℕ → ℕ → ℝ) (g : ℕ → ℕ → ℝ) : s4 B.NM (fun a b c d => Y a b c d * (kd c d * g a b)) = s2 B.NM fun a c => (∑ b ∈ range B.NM, Y a c b b) * g a c := by
    unfold s4 s2; sc a ha; sc b hb; dsimp only; rw [sum_mul]; sc c hc; /-> a : ℕ;  ha : a ∈ range B.NM;  b : ℕ;  hb : b ∈ range B.NM;  c : ℕ;  hc : c ∈ range B.NM  ⊢ ∑ d ∈ range B.NM, Y a b c d * (kd c d * g a b) = Y a b c c * g a b -/ simp [kd, mem_range.1 hc]
  have k1 (Y : ℕ → ℕ → ℕ → ℕ → ℝ) : s4 B.NM (fun a b c d => Y a b c d * (kd a c * g b d)) = s2 B.NM fun a c => (∑ b ∈ range B.NM, Y b a b c) * g a c := by rw [s4a, s4c, s4b, k0]
  have k2 : s4 B.NM (fun a b c d => S.YQ a b c d * (kd b d * g a c)) = s2 B.NM fun a c => (∑ b ∈ range B.NM, S.YQ a b c b) * g a c := by rw [s4b, k0]
  have k3 : s4 B.NM (fun a b c d => S.YQ a b c d * (kd a d * g b c)) = s2 B.NM fun a c => (∑ b ∈ range B.NM, S.YQ b a c b) * g a c := by rw [s4a, s4b, k0]
  have k4 : s4 B.NM (fun a b c d => S.YQ a b c d * (kd b c * g a d)) = s2 B.NM fun a c => (∑ b ∈ range B.NM, S.YQ a b b c) * g a c := by rw [s4c, s4b, k0]
  have k5 : s4 B.NM (fun a b c d => S.YQ a b c d * (kd a c * kd b d)) = s2 B.NM fun a b => S.YQ a b a b := by unfold s4 s2; sc a ha; sc b hb; /-> a : ℕ;  ha : a ∈ range B.NM;  b : ℕ;  hb : b ∈ range B.NM  ⊢ ∑ c ∈ range B.NM, ∑ d ∈ range B.NM, (fun a b c d => S.YQ a b c d * (kd a c * kd b d)) a b c d = (fun a b => S.YQ a b a b) a b -/ simp [kd, mem_range.1 ha, mem_range.1 hb]
  have k6 : s4 B.NM (fun a b c d => S.YQ a b c d * (kd a d * kd b c)) = s2 B.NM fun a b => S.YQ a b b a := by unfold s4 s2; sc a ha; sc b hb; /-> a : ℕ;  ha : a ∈ range B.NM;  b : ℕ;  hb : b ∈ range B.NM  ⊢ ∑ c ∈ range B.NM, ∑ d ∈ range B.NM, (fun a b c d => S.YQ a b c d * (kd a d * kd b c)) a b c d = (fun a b => S.YQ a b b a) a b -/ simp [kd, mem_range.1 ha, mem_range.1 hb]
  have k7 : s4 B.NM (fun a b c d => (if b = d then S.YR a c - S.YP a c - S.mN * S.dl a c else 0) * G a b c d) = s2 B.NM fun a c => (S.YR a c - S.YP a c - S.mN * S.dl a c) * ∑ b ∈ range B.NM, G a b c b := by
    rw [s4b]; simp only [s4, s2, mul_sum]; sc a ha; sc c hc; sc b hb; /-> a : ℕ;  ha : a ∈ range B.NM;  c : ℕ;  hc : c ∈ range B.NM;  b : ℕ;  hb : b ∈ range B.NM  ⊢ ∑ x ∈ range B.NM, (if b = x then … else 0) * G a b c x = … * G a b c b -/ simp [mem_range.1 hb]
  have k8 (f : ℕ → ℕ → ℝ) : ∑ a ∈ range B.NM, ∑ c ∈ range B.NM, S.dl a c * f a c = ∑ a ∈ range B.NM, f a a := by sc a ha; /-> a : ℕ;  ha : a ∈ range B.NM  ⊢ ∑ c ∈ range B.NM, S.dl a c * f a c = f a a -/ simp [S.dl_, mem_range.1 ha]
  have k9 : ∑ a ∈ range B.NM, ∑ c ∈ range B.NM, S.YP a c * kd a c = S.trP := by rw [S.trP_]; sc a ha; /-> a : ℕ;  ha : a ∈ range B.NM  ⊢ ∑ c ∈ range B.NM, S.YP a c * kd a c = S.YP a a -/ simp [kd, mem_range.1 ha]
  have hZ' : 0 ≤ s4 B.NM fun a b c d => S.Z a b c d * G a b c d := by simp only [s4, add_mul, sum_add_distrib] at hZ e1 ⊢; linarith only [hZ, e1]
  rw [sum_comm, sum_range_succ _ 1, sum_range_one, hW 0 (by omega), hW 1 (by omega)]
  --> ⊢ S.low + 19.88 + 28 * S.kap ≤ … + ((s4 B.NM fun a b c d => S.Wg 0 a b c d * (G a b c d + P.sg 0 * G a b d c)) + s4 B.NM fun a b c d => S.Wg 1 a b c d * (G a b c d + P.sg 1 * G a b d c))
  have a1 := congrArg (P.sg 0 * ·) (e2 0); have a2 := congrArg (P.sg 1 * ·) (e2 1); have a3 := e3 2; have a4 := e3 3; have a5 := k1 (S.YG 2); have a6 := k1 (S.YG 3); have a7 := k1 S.YQ
  --> a1 : (P.sg 0 * s4 B.NM fun a b c d => S.Wg 0 a b c d * G a b d c) = P.sg 0 * s4 B.NM fun a b c d => S.Wg 0 a b d c * G a b c d
  --> a2 : (P.sg 1 * s4 B.NM fun a b c d => S.Wg 1 a b c d * G a b d c) = P.sg 1 * s4 B.NM fun a b c d => S.Wg 1 a b d c * G a b c d
  --> a3 : (s4 B.NM fun a b c d => S.YG 2 a b c d * G b c a d) = s4 B.NM fun a b c d => S.YG 2 c a b d * G a b c d
  --> a4 : (s4 B.NM fun a b c d => S.YG 3 a b c d * G b c a d) = s4 B.NM fun a b c d => S.YG 3 c a b d * G a b c d
  --> a5 : (s4 B.NM fun a b c d => S.YG 2 a b c d * (kd a c * g b d)) = s2 B.NM fun a c => (∑ b ∈ range B.NM, S.YG 2 b a b c) * g a c
  --> a6 : (s4 B.NM fun a b c d => S.YG 3 a b c d * (kd a c * g b d)) = s2 B.NM fun a c => (∑ b ∈ range B.NM, S.YG 3 b a b c) * g a c
  --> a7 : (s4 B.NM fun a b c d => S.YQ a b c d * (kd a c * g b d)) = s2 B.NM fun a c => (∑ b ∈ range B.NM, S.YQ b a b c) * g a c
  generalize hx : (16 - 2 * ∑ b ∈ range B.NM, g b b) = x at hP
  --> x : ℝ;  hx : 16 - 2 * ∑ b ∈ range B.NM, g b b = x
  --> hP : 0 ≤ ∑ i ∈ range B.NM, ∑ j ∈ range B.NM, S.YP i j * (x * kd i j - 7 * g i j + ∑ b ∈ range B.NM, G i b j b)
  simp only [s4, s2, GS, S.Z_, sum_range_succ _ 1, sum_range_one, add_mul, sub_mul, mul_add, mul_sub, mul_assoc, mul_left_comm _ (2:ℝ), mul_left_comm _ (3:ℝ), mul_left_comm _ (4:ℝ), mul_left_comm _ (7:ℝ), mul_left_comm _ x, mul_left_comm (S.Wg _ _ _ _ _) (P.sg _),
    sum_add_distrib, sum_sub_distrib, ← mul_sum, k8, k9] at hZ' hS hT hQ hR hP h1 hc a1 a2 a3 a4 a5 a6 a7 e4 k2 k3 k4 k5 k6 k7 ⊢
  --> hS : 0 ≤ ∑ x ∈ range B.NM, ∑ x_1 ∈ range B.NM, ∑ x_2 ∈ range B.NM, ∑ x_3 ∈ range B.NM, S.YG 2 x x_1 x_2 x_3 * (kd x x_2 * g x_1 x_3) + ∑ x ∈ range B.NM, ∑ x_1 ∈ range B.NM, ∑ x_2 ∈ range B.NM, ∑ x_3 ∈ range B.NM, S.YG 2 x x_1 x_2 x_3 * G x_1 x_2 x x_3 + 2 * ∑ x ∈ range B.NM, ∑ x_1 ∈ range B.NM, S.Yz x x_1 * g x x_1 + …
  --> hT : 0 ≤ 3 * ∑ i ∈ range B.NM, ∑ i_1 ∈ range B.NM, ∑ i_2 ∈ range B.NM, ∑ i_3 ∈ range B.NM, S.YG 3 i i_1 i_2 i_3 * (kd i i_2 * g i_1 i_3) - ∑ x ∈ range B.NM, ∑ x_1 ∈ range B.NM, ∑ x_2 ∈ range B.NM, ∑ x_3 ∈ range B.NM, S.YG 3 x x_1 x_2 x_3 * G x_1 x_2 x x_3 - 2 * ∑ i ∈ range B.NM, ∑ i_1 ∈ range B.NM, ∑ i_2 ∈ range B.NM, ∑ i_3 ∈ range B.NM, S.YG 3 i i_1 i_2 i_3 * G i_1 i_2 i_3 i
  --> hR : 0 ≤ 7 * ∑ i ∈ range B.NM, ∑ i_1 ∈ range B.NM, S.YR i i_1 * g i i_1 - ∑ x ∈ range B.NM, ∑ x_1 ∈ range B.NM, S.YR x x_1 * ∑ b ∈ range B.NM, G x b x_1 b
  --> hP : 0 ≤ x * S.trP - 7 * ∑ i ∈ range B.NM, ∑ i_1 ∈ range B.NM, S.YP i i_1 * g i i_1 + ∑ x ∈ range B.NM, ∑ x_1 ∈ range B.NM, S.YP x x_1 * ∑ b ∈ range B.NM, G x b x_1 b
  --> hc : S.low ≤ … - (4 * ∑ i ∈ range B.NM, ∑ i_1 ∈ range B.NM, S.YQ i i_1 i i_1 - 2 * ∑ i ∈ range B.NM, ∑ i_1 ∈ range B.NM, S.YQ i i_1 i_1 i) - 16 * S.trP - 56 * S.mN - 8 * S.mT - 19.88 - 28 * S.kap
  --> a1 : P.sg 0 * ∑ x ∈ range B.NM, ∑ x_1 ∈ range B.NM, ∑ x_2 ∈ range B.NM, ∑ x_3 ∈ range B.NM, S.Wg 0 x x_1 x_2 x_3 * G x x_1 x_3 x_2 = P.sg 0 * ∑ x ∈ range B.NM, ∑ x_1 ∈ range B.NM, ∑ x_2 ∈ range B.NM, ∑ x_3 ∈ range B.NM, S.Wg 0 x x_1 x_3 x_2 * G x x_1 x_2 x_3
  --> a2 : P.sg 1 * ∑ x ∈ range B.NM, ∑ x_1 ∈ range B.NM, ∑ x_2 ∈ range B.NM, ∑ x_3 ∈ range B.NM, S.Wg 1 x x_1 x_2 x_3 * G x x_1 x_3 x_2 = P.sg 1 * ∑ x ∈ range B.NM, ∑ x_1 ∈ range B.NM, ∑ x_2 ∈ range B.NM, ∑ x_3 ∈ range B.NM, S.Wg 1 x x_1 x_3 x_2 * G x x_1 x_2 x_3
  --> a3 : ∑ x ∈ range B.NM, ∑ x_1 ∈ range B.NM, ∑ x_2 ∈ range B.NM, ∑ x_3 ∈ range B.NM, S.YG 2 x x_1 x_2 x_3 * G x_1 x_2 x x_3 = ∑ x ∈ range B.NM, ∑ x_1 ∈ range B.NM, ∑ x_2 ∈ range B.NM, ∑ x_3 ∈ range B.NM, S.YG 2 x_2 x x_1 x_3 * G x x_1 x_2 x_3
  --> a4 : ∑ x ∈ range B.NM, ∑ x_1 ∈ range B.NM, ∑ x_2 ∈ range B.NM, ∑ x_3 ∈ range B.NM, S.YG 3 x x_1 x_2 x_3 * G x_1 x_2 x x_3 = ∑ x ∈ range B.NM, ∑ x_1 ∈ range B.NM, ∑ x_2 ∈ range B.NM, ∑ x_3 ∈ range B.NM, S.YG 3 x_2 x x_1 x_3 * G x x_1 x_2 x_3
  --> a5 : ∑ x ∈ range B.NM, ∑ x_1 ∈ range B.NM, ∑ x_2 ∈ range B.NM, ∑ x_3 ∈ range B.NM, S.YG 2 x x_1 x_2 x_3 * (kd x x_2 * g x_1 x_3) = ∑ x ∈ range B.NM, ∑ x_1 ∈ range B.NM, (∑ b ∈ range B.NM, S.YG 2 b x b x_1) * g x x_1
  --> a6 : ∑ x ∈ range B.NM, ∑ x_1 ∈ range B.NM, ∑ x_2 ∈ range B.NM, ∑ x_3 ∈ range B.NM, S.YG 3 x x_1 x_2 x_3 * (kd x x_2 * g x_1 x_3) = ∑ x ∈ range B.NM, ∑ x_1 ∈ range B.NM, (∑ b ∈ range B.NM, S.YG 3 b x b x_1) * g x x_1
  --> a7 : ∑ x ∈ range B.NM, ∑ x_1 ∈ range B.NM, ∑ x_2 ∈ range B.NM, ∑ x_3 ∈ range B.NM, S.YQ x x_1 x_2 x_3 * (kd x x_2 * g x_1 x_3) = ∑ x ∈ range B.NM, ∑ x_1 ∈ range B.NM, (∑ b ∈ range B.NM, S.YQ b x b x_1) * g x x_1
  --> e4 : ∑ x ∈ range B.NM, ∑ x_1 ∈ range B.NM, ∑ x_2 ∈ range B.NM, ∑ x_3 ∈ range B.NM, S.YG 3 x x_1 x_2 x_3 * G x_1 x_2 x_3 x = ∑ x ∈ range B.NM, ∑ x_1 ∈ range B.NM, ∑ x_2 ∈ range B.NM, ∑ x_3 ∈ range B.NM, S.YG 3 x_3 x x_1 x_2 * G x x_1 x_2 x_3
  --> k2 : ∑ x ∈ range B.NM, ∑ x_1 ∈ range B.NM, ∑ x_2 ∈ range B.NM, ∑ x_3 ∈ range B.NM, S.YQ x x_1 x_2 x_3 * (kd x_1 x_3 * g x x_2) = ∑ x ∈ range B.NM, ∑ x_1 ∈ range B.NM, (∑ b ∈ range B.NM, S.YQ x b x_1 b) * g x x_1
  --> k3 : ∑ x ∈ range B.NM, ∑ x_1 ∈ range B.NM, ∑ x_2 ∈ range B.NM, ∑ x_3 ∈ range B.NM, S.YQ x x_1 x_2 x_3 * (kd x x_3 * g x_1 x_2) = ∑ x ∈ range B.NM, ∑ x_1 ∈ range B.NM, (∑ b ∈ range B.NM, S.YQ b x x_1 b) * g x x_1
  --> k4 : ∑ x ∈ range B.NM, ∑ x_1 ∈ range B.NM, ∑ x_2 ∈ range B.NM, ∑ x_3 ∈ range B.NM, S.YQ x x_1 x_2 x_3 * (kd x_1 x_2 * g x x_3) = ∑ x ∈ range B.NM, ∑ x_1 ∈ range B.NM, (∑ b ∈ range B.NM, S.YQ x b b x_1) * g x x_1
  --> k5 : ∑ x ∈ range B.NM, ∑ x_1 ∈ range B.NM, ∑ x_2 ∈ range B.NM, ∑ x_3 ∈ range B.NM, S.YQ x x_1 x_2 x_3 * (kd x x_2 * kd x_1 x_3) = ∑ x ∈ range B.NM, ∑ x_1 ∈ range B.NM, S.YQ x x_1 x x_1
  --> k6 : ∑ x ∈ range B.NM, ∑ x_1 ∈ range B.NM, ∑ x_2 ∈ range B.NM, ∑ x_3 ∈ range B.NM, S.YQ x x_1 x_2 x_3 * (kd x x_3 * kd x_1 x_2) = ∑ x ∈ range B.NM, ∑ x_1 ∈ range B.NM, S.YQ x x_1 x_1 x
  --> k7 : ∑ x ∈ range B.NM, ∑ x_1 ∈ range B.NM, ∑ x_2 ∈ range B.NM, ∑ x_3 ∈ range B.NM, (if x_1 = x_3 then S.YR x x_2 - S.YP x x_2 - S.mN * S.dl x x_2 else 0) * G x x_1 x_2 x_3 = ∑ x ∈ range B.NM, ∑ x_1 ∈ range B.NM, S.YR x x_1 * ∑ b ∈ range B.NM, G x b x_1 b - ∑ x ∈ range B.NM, ∑ x_1 ∈ range B.NM, S.YP x x_1 * ∑ b ∈ range B.NM, G x b x_1 b - S.mN * ∑ a ∈ range B.NM, ∑ b ∈ range B.NM, G a b a b
  --> ⊢ (long)
  subst hx
  --> hP : 0 ≤ (16 - 2 * ∑ b ∈ range B.NM, g b b) * S.trP - … + …  ⊢ (long)
  linarith only [hZ', hS, hT, hQ, hR, hP, h1, hc, a1, a2, a3, a4, a5, a6, a7, e4, k2, k3, k4, k5, k6, k7, hN, ht]
end
end
section
noncomputable section
open MeasureTheory Finset ComplexConjugate
def Ti (i : Fin 8) (f : Cf 8 → ℂ) := ∑ k, nn (dd (Pi.single i (ee k)) f)
def h1 (θ : ℝ) (V : Space → ℝ) (i : Fin 8) (f : Cf 8 → ℂ) := θ * Ti i f + pot (fun x : Cf 8 => V (x i)) f
def h2 (w : Space → ℝ) (i j : Fin 8) (f : Cf 8 → ℂ) := pot (fun x : Cf 8 => w (x i - x j)) f
def Hq (θ : ℝ) (V w : Space → ℝ) (f : Cf 8 → ℂ) := ∑ i, h1 θ V i f + ∑ i, ∑ j, (if i = j then 0 else 2⁻¹) * h2 w i j f
def VV (V w : Space → ℝ) (x : Cf 8) := ∑ i, V (x i) + ∑ i, ∑ j, (if i = j then 0 else 2⁻¹) * w (x i - x j)
lemma nn_pot (f : Cf 8 → ℂ) : nn f = pot (fun _ => 1) f := by simp [nn, pot]
lemma pot_perm (w : Cf 8 → ℝ) (f : Cf 8 → ℂ) (c : ℂ) (π : Equiv.Perm (Fin 8)) : pot (fun x : Cf 8 => w (x ∘ π)) (fun x => c * f (x ∘ π)) = ‖c‖^2 * pot w f := by
  rw [pot, pot, ← integral_const_mul]; symm; rw [← int_perm _ π]; congr 1; ext; rw [norm_mul]; /-> x✝ : Cf 8  ⊢ ‖c‖ ^ 2 * (w (x✝ ∘ ⇑π) * ‖f (x✝ ∘ ⇑π)‖ ^ 2) = w (x✝ ∘ ⇑π) * (‖c‖ * ‖f (x✝ ∘ ⇑π)‖) ^ 2 -/ ring
lemma nn_perm (f : Cf 8 → ℂ) (c : ℂ) (π : Equiv.Perm (Fin 8)) : nn (fun x : Cf 8 => c * f (x ∘ π)) = ‖c‖^2 * nn f := by simp only [nn_pot]; /-> ⊢ (pot (fun x => 1) fun x => c * f (x ∘ ⇑π)) = ‖c‖ ^ 2 * pot (fun x => 1) f -/ exact pot_perm (fun _ => 1) ..
lemma sm_perm {f : Cf 8 → ℂ} (h : ContDiff ℝ (⊤ : ℕ∞) f) (c : ℂ) (π : Equiv.Perm (Fin 8)) : ContDiff ℝ (⊤ : ℕ∞) fun x : Cf 8 => c * f (x ∘ π) :=
  contDiff_const.mul (h.comp (contDiff_pi.2 fun i => contDiff_apply _ _ (π i)))
def Tst (f : Cf 8 → ℂ) := ContDiff ℝ (⊤ : ℕ∞) f ∧ HasCompactSupport f
namespace Tst
variable {f : Cf 8 → ℂ} (h : Tst f)
include h
lemma c1 : C1 f := C1.cpt h.1 h.2
lemma perm (c : ℂ) (π : Equiv.Perm (Fin 8)) : Tst fun x => c * f (x ∘ π) :=
  ⟨sm_perm h.1 c π, (h.2.comp_homeomorph (Homeomorph.piCongrLeft (Y := fun _ => Space) π).symm).mul_left (f := fun _ => c)⟩
lemma Ti_perm (c : ℂ) (π : Equiv.Perm (Fin 8)) (i) : Ti (π i) (fun x => c * f (x ∘ π)) = ‖c‖^2 * Ti i f := by
  rw [Ti, Ti, mul_sum]; sc k hk; rw [← nn_perm _ c π]; congr 1; ext x
  --> k : Fin 3;  hk : k ∈ univ;  x : Fin 8 → Space
  --> ⊢ dd (Pi.single (π i) (ee k)) (fun x => c * f (x ∘ ⇑π)) x = c * dd (Pi.single i (ee k)) f (x ∘ ⇑π)
  refine (dd_line (h.perm c π).c1.df _ x).unique (((dd_line h.c1.df _ _).const_mul c).congr_of_eventuallyEq (.of_forall fun t => ?_))
  --> t : ℝ
  --> ⊢ (fun t => c * f ((x + t • Pi.single (π i) (ee k)) ∘ ⇑π)) t = (fun y => c * f (x ∘ ⇑π + y • Pi.single i (ee k))) t
  dsimp only; congr 2; funext j; /-> j : Fin 8  ⊢ ((x + t • Pi.single (π i) (ee k)) ∘ ⇑π) j = (x ∘ ⇑π + t • Pi.single i (ee k)) j -/ simp [Pi.single_apply]
lemma sl (x : Cf 7) : Nice (fun y => f (Fin.cons y x)) ∧ ∀ v, dd v (fun y => f (Fin.cons y x)) = fun y => dd (Pi.single 0 v) f (Fin.cons y x) := by
  have n : Nice fun y => f (Fin.cons y x) := Nice.cpt (h.1.comp (contDiff_pi.2 (Fin.cases contDiff_id fun i => contDiff_const (c := x i))))
    (HasCompactSupport.of_support_subset_isCompact (h.2.image (continuous_apply 0)) fun y hy => ⟨Fin.cons y x, subset_tsupport _ hy, rfl⟩)
  refine ⟨n, fun v => funext fun y => (dd_line n.df v y).unique ((dd_line h.c1.df _ _).congr_of_eventuallyEq (.of_forall fun t => congrArg f (funext (Fin.cases (by simp) fun i => by simp [Fin.succ_ne_zero]))))⟩
lemma T0 : Integrable (fun x : Cf 7 => ∑ k, nn (dd (ee k) fun y => f (Fin.cons y x))) ∧ Ti 0 f = ∫ x : Cf 7, ∑ k, nn (dd (ee k) fun y => f (Fin.cons y x)) := by
  have I v := int_cons (h.c1.d v).int2
  --> I : ∀ (v : Cf 8), Integrable (fun x => ∫ (y : Space), ‖dd v f (Fin.cons y x)‖ ^ 2) volume ∧ ∫ (x : Cf (7 + 1)), ‖dd v f x‖ ^ 2 = ∫ (x : Cf 7) (y : Space), ‖dd v f (Fin.cons y x)‖ ^ 2
  simp only [(h.sl _).2, nn, Ti]
  --> ⊢ Integrable (fun x => ∑ k, ∫ (x_1 : Space), ‖dd (Pi.single 0 (ee k)) f (Fin.cons x_1 x)‖ ^ 2) volume ∧ ∑ k, ∫ (x : Fin 8 → Space), ‖dd (Pi.single 0 (ee k)) f x‖ ^ 2 = ∫ (x : Cf 7), ∑ k, ∫ (x_1 : Space), ‖dd (Pi.single 0 (ee k)) f (Fin.cons x_1 x)‖ ^ 2
  exact ⟨integrable_finset_sum _ fun k _ => (I _).1, by rw [integral_finset_sum _ fun k _ => (I _).1]; sc k hk; /-> k : Fin 3;  hk : k ∈ univ  ⊢ … = ∫ (a : Cf 7) (y : Space), ‖dd (Pi.single 0 (ee k)) f (Fin.cons y a)‖ ^ 2 -/ exact (I _).2⟩
lemma hardy (i : Fin 8) (c : Cf 8 → Space) (m : Measurable c) (hc : ∀ x y : Cf 8, (∀ j, j ≠ i → x j = y j) → c x = c y) :
    Integrable (fun x : Cf 8 => (‖x i - c x‖^2)⁻¹ * ‖f x‖^2) ∧ pot (fun x : Cf 8 => (‖x i - c x‖^2)⁻¹) f ≤ 4 * Ti i f := by
  wlog z : i = 0
  --> this : ∀ {f : Cf 8 → ℂ}, Tst f → ∀ (i : Fin 8) (c : Cf 8 → Space), Measurable c → (∀ (x y : Cf 8), (∀ (j : Fin 8), j ≠ i → x j = y j) → c x = c y) → i = 0 → Integrable (fun x => (‖x i - c x‖ ^ 2)⁻¹ * ‖f x‖ ^ 2) volume ∧ pot (fun x => (‖x i - c x‖ ^ 2)⁻¹) f ≤ 4 * Ti i f
  --> z : ¬i = 0
  · have := this (h.perm 1 (Equiv.swap i 0)) 0 (fun x => c (x ∘ Equiv.swap i 0)) (by fun_prop) (fun x y e => hc _ _ fun j hj => e _ (by simpa [Equiv.swap_apply_eq_iff] using hj)) rfl
    --> this : Integrable (fun x => (‖x 0 - c (x ∘ ⇑(Equiv.swap i 0))‖ ^ 2)⁻¹ * ‖1 * f (x ∘ ⇑(Equiv.swap i 0))‖ ^ 2) volume ∧ (pot (fun x => (‖x 0 - c (x ∘ ⇑(Equiv.swap i 0))‖ ^ 2)⁻¹) fun x => 1 * f (x ∘ ⇑(Equiv.swap i 0))) ≤ 4 * Ti 0 fun x => 1 * f (x ∘ ⇑(Equiv.swap i 0))
    have a := h.Ti_perm 1 (Equiv.swap i 0) i; have b := pot_perm (fun x : Cf 8 => (‖x i - c x‖^2)⁻¹) f 1 (Equiv.swap i 0)
    --> a : (Ti ((Equiv.swap i 0) i) fun x => 1 * f (x ∘ ⇑(Equiv.swap i 0))) = ‖1‖ ^ 2 * Ti i f
    --> b : (pot (fun x => (‖(x ∘ ⇑(Equiv.swap i 0)) i - c (x ∘ ⇑(Equiv.swap i 0))‖ ^ 2)⁻¹) fun x => 1 * f (x ∘ ⇑(Equiv.swap i 0))) = ‖1‖ ^ 2 * pot (fun x => (‖x i - c x‖ ^ 2)⁻¹) f
    simp only [Equiv.swap_apply_left, Function.comp_apply, norm_one, one_pow] at a b
    --> a : (Ti 0 fun x => 1 * f (x ∘ ⇑(Equiv.swap i 0))) = 1 * Ti i f
    --> b : (pot (fun x => (‖x 0 - c (x ∘ ⇑(Equiv.swap i 0))‖ ^ 2)⁻¹) …) = 1 * …
    refine ⟨?_, by linarith [this.2]⟩
    --> ⊢ Integrable (fun x => (‖x i - c x‖ ^ 2)⁻¹ * ‖f x‖ ^ 2) volume
    have mp : MeasurePreserving (fun x : Cf 8 => x ∘ Equiv.swap i 0) := (volume_measurePreserving_piCongrLeft (fun _ => Space) (Equiv.swap i 0)).symm
    simpa [Function.comp_def] using mp.integrable_comp_of_integrable this.1
  --> z : i = 0
  subst z
  --> hc : ∀ (x y : Cf 8), (∀ (j : Fin 8), j ≠ 0 → x j = y j) → c x = c y
  --> ⊢ Integrable (fun x => (‖x 0 - c x‖ ^ 2)⁻¹ * ‖f x‖ ^ 2) volume ∧ pot (fun x => (‖x 0 - c x‖ ^ 2)⁻¹) f ≤ 4 * Ti 0 f
  have H x := _root_.hardy (h.sl x).1.1 (c (Fin.cons 0 x))
  --> H : ∀ (x : Cf 7), Integrable (fun x_1 => ‖f (Fin.cons x_1 x)‖ ^ 2 / ‖x_1 - c (Fin.cons 0 x)‖ ^ 2) volume ∧ ∫ (x_1 : Space), ‖f (Fin.cons x_1 x)‖ ^ 2 / ‖x_1 - c (Fin.cons 0 x)‖ ^ 2 ≤ 4 * ∑ k, nn (dd (ee k) fun y => f (Fin.cons y x))
  have e (y : Space) (x : Cf 7) : (‖y - c (Fin.cons y x)‖^2)⁻¹ * ‖f (Fin.cons y x)‖^2 = ‖f (Fin.cons y x)‖^2/‖y - c (Fin.cons 0 x)‖^2 := by
    rw [hc (Fin.cons y x) (Fin.cons 0 x) (Fin.cases (by simp) (by simp)), div_eq_inv_mul]
  have I : Integrable fun x : Cf 8 => (‖x 0 - c x‖^2)⁻¹ * ‖f x‖^2 := by
    obtain ⟨E, mp, he⟩ := cons_mp 7
    --> E : Space × Cf 7 ≃ᵐ Cf (7 + 1);  mp : MeasurePreserving (⇑E) (volume.prod volume) volume
    --> he : ∀ (p : Space × Cf 7), E p = Fin.cons p.1 p.2
    have := h.c1.dec.1
    --> this : Measurable f
    have M := ((show Measurable fun x : Cf 8 => (‖x 0 - c x‖^2)⁻¹ * ‖f x‖^2 by fun_prop).comp E.measurable)
    --> M : Measurable ((fun x => (‖x 0 - c x‖ ^ 2)⁻¹ * ‖f x‖ ^ 2) ∘ ⇑E)
    rw [← mp.integrable_comp_emb E.measurableEmbedding, integrable_prod_iff' M.aestronglyMeasurable]
    --> ⊢ (∀ᵐ (y : Cf 7), Integrable (fun x => (… ∘ ⇑E) (x, y)) volume) ∧ Integrable (fun y => ∫ (x : Space), ‖((fun x => (‖x 0 - c x‖ ^ 2)⁻¹ * ‖f x‖ ^ 2) ∘ ⇑E) (x, y)‖ ∂volume) volume
    refine ⟨.of_forall fun x => ?_, (h.T0.1.const_mul 4).mono' M.norm.stronglyMeasurable.integral_prod_left'.aestronglyMeasurable (.of_forall fun x => ?_)⟩ <;> simp only [Function.comp, he, Fin.cons_zero, e]
    --> x : Cf 7  ⊢ Integrable (fun x_1 => ‖f (Fin.cons x_1 x)‖ ^ 2 / ‖x_1 - c (Fin.cons 0 x)‖ ^ 2) volume
    · exact (H x).1
    --> x : Cf 7
    --> ⊢ ‖∫ (x_1 : Space), ‖‖f (Fin.cons x_1 x)‖ ^ 2 / ‖x_1 - c (Fin.cons 0 x)‖ ^ 2‖ ∂volume‖ ≤ 4 * ∑ k, nn (dd (ee k) fun y => f (Fin.cons y x))
    · rw [Real.norm_of_nonneg (by positivity)]; /-> ⊢ ∫ (x_1 : Space), ‖‖f (Fin.cons x_1 x)‖ ^ 2 / ‖x_1 - c (Fin.cons 0 x)‖ ^ 2‖ ∂volume ≤ 4 * ∑ k, nn (dd (ee k) fun y => f (Fin.cons y x)) -/ simpa using (H x).2
  refine ⟨I, ?_⟩
  --> ⊢ pot (fun x => (‖x 0 - c x‖ ^ 2)⁻¹) f ≤ 4 * Ti 0 f
  rw [pot, (int_cons I).2, h.T0.2, ← integral_const_mul]
  --> ⊢ ∫ (x : Cf 7) (y : Space), (‖Fin.cons y x 0 - c (Fin.cons y x)‖ ^ 2)⁻¹ * ‖f (Fin.cons y x)‖ ^ 2 ≤ ∫ (a : Cf 7), 4 * ∑ k, nn (dd (ee k) fun y => f (Fin.cons y a))
  exact integral_mono (int_cons I).1 (h.T0.1.const_mul 4) fun x => by simpa only [Fin.cons_zero, e] using (H x).2
end Tst
section
variable {X : Type*} [MeasureSpace X] {f g : X → ℝ} {a b : ℝ}
def HI (f : X → ℝ) (a : ℝ) := Integrable f ∧ a = ∫ x, f x
lemma HI.add (h : HI f a) (k : HI g b) : HI (fun x => f x + g x) (a+b) := ⟨h.1.add k.1, by rw [integral_add h.1 k.1, h.2, k.2]⟩
lemma HI.sub (h : HI f a) (k : HI g b) : HI (fun x => f x - g x) (a-b) := ⟨h.1.sub k.1, by rw [integral_sub h.1 k.1, h.2, k.2]⟩
lemma HI.mul (h : HI f a) (c : ℝ) : HI (fun x => c * f x) (c*a) := ⟨h.1.const_mul c, by rw [integral_const_mul, h.2]⟩
lemma HI.sum {ι} (s : Finset ι) {f : ι → X → ℝ} {a : ι → ℝ} (h : ∀ i, HI (f i) (a i)) : HI (fun x => ∑ i ∈ s, f i x) (∑ i ∈ s, a i) := …  -- left out, as it's much like another proof
lemma HI.le (h : HI f a) (k : HI g b) (l : ∀ᵐ x, f x ≤ g x) : a ≤ b := by rw [h.2, k.2]; /-> ⊢ ∫ (x : X), f x ≤ ∫ (x : X), g x -/ exact integral_mono_ae h.1 k.1 l
lemma HI.of (h : HI f a) (e : ∀ x, f x = g x) : HI g a := funext e ▸ h
end
lemma HI.pot {w : Cf 8 → ℝ} {f} (b : Bd fun x => (w x : ℂ)) (h : Dec f) : HI (fun x => w x * ‖f x‖^2) (pot w f) := ⟨pot_int b h, rfl⟩
lemma Hq_int {V w : Space → ℝ} (bV : Bd fun x => (V x : ℂ)) (bw : Bd fun x => (w x : ℂ)) (θ) {f} (h : Dec f) : HI (fun x => VV V w x * ‖f x‖^2) (Hq θ V w f - θ * ∑ i, Ti i f) := by
  have := (HI.sum univ fun i => HI.pot (bV.comp (measurable_pi_apply i)) h).add (HI.sum univ fun i => HI.sum univ fun j => (HI.pot (bw.comp (u := fun x : Cf 8 => x i - x j) (by fun_prop)) h).mul (if i = j then 0 else 2⁻¹))
  --> this : HI (fun x => ∑ i, V (x i) * ‖f x‖ ^ 2 + ∑ i, ∑ i_1, (if i = i_1 then 0 else 2⁻¹) * (w (x i - x i_1) * ‖f x‖ ^ 2)) (∑ i, pot (fun x => V (x i)) f + ∑ i, ∑ i_1, (if i = i_1 then 0 else 2⁻¹) * pot (fun x => w (x i - x i_1)) f)
  convert this using 1
  --> ⊢ (fun x => VV V w x * ‖f x‖ ^ 2) = fun x => ∑ i, V (x i) * ‖f x‖ ^ 2 + ∑ i, ∑ i_1, (if i = i_1 then 0 else 2⁻¹) * (w (x i - x i_1) * ‖f x‖ ^ 2)
  · simp only [VV, add_mul, sum_mul, mul_assoc]
  --> ⊢ Hq θ V w f - θ * ∑ i, Ti i f = ∑ i, pot (fun x => V (x i)) f + ∑ i, ∑ i_1, (if i = i_1 then 0 else 2⁻¹) * pot (fun x => w (x i - x i_1)) f
  · simp only [Hq, h1, h2, sum_add_distrib, ← mul_sum]; /-> ⊢ θ * ∑ i, Ti i f + ∑ x, pot (fun x_1 => V (x_1 x)) f + ∑ i, ∑ j, (if i = j then 0 else 2⁻¹) * pot (fun x => w (x i - x j)) f - θ * ∑ i, Ti i f = … -/ ring
def TU.Vn (U : TU) (p : Space → ℝ) (x : Space) := ∑ a ∈ range 3, -U.ch a * p (x - ax (U.zn a))
lemma TU.bVn (U : TU) {p : Space → ℝ} (b : Bd fun x => (p x : ℂ)) : Bd fun x => (U.Vn p x : ℂ) := by
  simp only [Vn, Complex.ofReal_sum, Complex.ofReal_mul]; /-> ⊢ Bd fun x => ∑ x_1 ∈ range 3, ↑(-U.ch x_1) * ↑(p (x - ax (U.zn x_1))) -/ exact Bd.sum _ fun a _ => (Bd.const _).mul (b.comp (measurable_sub_const _))
abbrev Mol := molecule 8 4 nuclei
lemma coul_eq (U : TU) (x : Cf 8) : coulomb nuclei x = VV (U.Vn fun y => 1/‖y‖) (fun y => 1/‖y‖) x := by
  have a (F : Fin 8 → Fin 8 → ℝ) (s : ∀ i j, F i j = F j i) : ∑ i, ∑ j ∈ Iio i, F i j = ∑ i, ∑ j, (if i = j then 0 else 2⁻¹) * F i j := by
    have e i j : (if i = j then 0 else 2⁻¹) * F i j = 2⁻¹ * (if j ∈ Iio i then F i j else 0) + 2⁻¹ * (if i ∈ Iio j then F j i else 0) := by
      rw [s j i]; simp only [mem_Iio]; /-> ⊢ (if i = j then 0 else 2⁻¹) * F i j = (2⁻¹ * if j < i then F i j else 0) + 2⁻¹ * if i < j then F i j else 0 -/ split_ifs <;> first | omega | ring
    simp only [e, sum_add_distrib]; rw [sum_comm (f := fun i j => 2⁻¹ * (if i ∈ Iio j then F j i else 0))]; simp only [← mul_sum, sum_ite_mem, univ_inter]; /-> ⊢ ∑ i, ∑ j < i, F i j = 2⁻¹ * ∑ i, ∑ x < i, F i x + 2⁻¹ * ∑ i, ∑ x < i, F i x -/ ring
  rw [coulomb, sum_sub_distrib, a _ fun i j => by rw [norm_sub_rev], VV, sub_eq_neg_add, ← sum_neg_distrib]; congr 1; sc i hi
  --> i : Fin 8;  hi : i ∈ univ
  --> ⊢ -(List.map (fun n => n.1 / ‖x i - n.2‖) nuclei).sum = U.Vn (fun y => 1 / ‖y‖) (x i)
  simp [TU.Vn, nuclei, sum_range_succ, U.ch_, U.zn_, ax]; /-> ⊢ -‖x i - !₂[0, 0, -3.621]‖⁻¹ + -(6 / ‖x i - !₂[0, 0, 1.889]‖) + -(6 / ‖x i - !₂[0, 0, -1.286]‖) = -‖x i - !₂[0, 0, -3.621]‖⁻¹ + (-(6 * ‖x i - !₂[0, 0, 1.889]‖⁻¹) + -(6 * ‖x i - !₂[0, 0, -1.286]‖⁻¹)) -/ ring
lemma VV_add (V V' w w' x) : VV V w x + VV V' w' x = VV (fun y => V y + V' y) (fun y => w y + w' y) x := by simp only [VV, mul_add, sum_add_distrib]; /-> ⊢ ∑ i, V (x i) + ∑ i, ∑ j, (if i = j then 0 else 2⁻¹) * w (x i - x j) + (∑ i, V' (x i) + ∑ i, ∑ j, (if i = j then 0 else 2⁻¹) * w' (x i - x j)) = ∑ i, V (x i) + ∑ i, V' (x i) + (∑ i, ∑ j, (if i = j then 0 else 2⁻¹) * w (x i - x j) + ∑ i, ∑ j, (if i = j then 0 else 2⁻¹) * w' (x i - x j)) -/ ring
lemma VV_le {V V' w w' : Space → ℝ} (a : ∀ᵐ y, V y ≤ V' y) (b : ∀ y, y ≠ 0 → w y ≤ w' y) : ∀ᵐ x, VV V w x ≤ VV V' w' x := by
  have p : ∀ᵐ x : Cf 8, ∀ i, V (x i) ≤ V' (x i) := ae_all_iff.2 fun i => (Measure.tendsto_eval_ae_ae (μ := fun _ : Fin 8 => (volume : Measure Space)) (i := i)).eventually (p := fun y => V y ≤ V' y) a
  have q : ∀ᵐ x : Cf 8, ∀ i j, i ≠ j → x i - x j ≠ 0 := by
    refine ae_all_iff.2 fun i => ae_all_iff.2 fun j => ae_all_iff.2 fun h => ?_
    --> i j : Fin 8;  h : i ≠ j  ⊢ ∀ᵐ (a : Cf 8), a i - a j ≠ 0
    refine measure_eq_zero_iff_ae_notMem.1 (Measure.addHaar_submodule volume (LinearMap.ker (LinearMap.proj (R := ℝ) (φ := fun _ : Fin 8 => Space) i - LinearMap.proj j)) fun e => ?_)
    --> e : (LinearMap.proj i - LinearMap.proj j).ker = ⊤  ⊢ False
    have := Submodule.eq_top_iff'.1 e (Pi.single i (ee 0)); /-> this : Pi.single i (ee 0) ∈ (LinearMap.proj i - LinearMap.proj j).ker -/ simp [h.symm, ee] at this
  filter_upwards [p, q] with x p q
  --> x : Cf 8;  p : ∀ (i : Fin 8), V (x i) ≤ V' (x i);  q : ∀ (i j : Fin 8), i ≠ j → x i - x j ≠ 0
  refine add_le_add (sum_le_sum fun i _ => p i) (sum_le_sum fun i _ => sum_le_sum fun j _ => ?_)
  --> i : Fin 8;  x✝¹ : i ∈ univ;  j : Fin 8;  x✝ : j ∈ univ
  --> ⊢ (if i = j then 0 else 2⁻¹) * w (x i - x j) ≤ (if i = j then 0 else 2⁻¹) * w' (x i - x j)
  split_ifs with h; simp; /-> h : ¬i = j  ⊢ 2⁻¹ * w (x i - x j) ≤ 2⁻¹ * w' (x i - x j) -/ linarith [b _ (q i j h)]
def Av := mean (N := 8) fun x => ∑ i, ∑ j, Real.sinc (4.2 * ‖x i - x j‖)
section
variable {ψ : Cf 8 → ℝ} (s : Mol.IsState ψ)
include s
lemma st_tst : Tst fun x => ψ x := ⟨Complex.ofRealCLM.contDiff.comp s.1, s.2.1.comp_left (g := Complex.ofReal) rfl⟩
lemma st_nn : nn (fun x => (ψ x : ℂ)) = 1 := by simpa [nn] using s.2.2.2
lemma st_en (U : TU) : ∃ C S, HI (fun x => coulomb nuclei x * ‖(ψ x : ℂ)‖^2) C ∧ Mol.energy ψ = (∑ i, Ti i fun x => ψ x)/2 + C + nuclearRepulsion nuclei ∧ S = (∑ i, Ti i fun x => ψ x) ∧
    (∃ A ≤ 52*S, HI (fun x => VV (fun y => -U.Vn (fun y => (‖y‖^2)⁻¹) y) 0 x * ‖(ψ x : ℂ)‖^2) A) ∧ ∃ A ≤ 14*S, HI (fun x => VV 0 (fun y => (‖y‖^2)⁻¹) x * ‖(ψ x : ℂ)‖^2) A := by
  have t := st_tst s
  --> t : Tst fun x => ↑(ψ x)
  have a i c := t.hardy i (fun _ => c) measurable_const fun _ _ _ => rfl
  --> a : ∀ (i : Fin 8) (c : Space), Integrable (fun x => (‖x i - c‖ ^ 2)⁻¹ * ‖↑(ψ x)‖ ^ 2) volume ∧ (pot (fun x => (‖x i - c‖ ^ 2)⁻¹) fun x => ↑(ψ x)) ≤ 4 * Ti i fun x => ↑(ψ x)
  have b i j : Integrable (fun x : Cf 8 => (‖x i - x j‖^2)⁻¹ * ‖(ψ x : ℂ)‖^2) ∧ pot (fun x : Cf 8 => (‖x i - x j‖^2)⁻¹) (fun x => ψ x) ≤ 4 * Ti i fun x => ψ x := by
    by_cases h : j = i
    --> h : j = i
    · simp [h, pot]; /-> ⊢ 0 ≤ Ti i fun x => ↑(ψ x) -/ exact sum_nonneg fun _ _ => nn_pos _
    --> h : ¬j = i
    exact t.hardy i (· j) (by fun_prop) fun _ _ e => e j h
  have k {r : Cf 8 → Space} (m : Measurable r) (h : Integrable fun x => (‖r x‖^2)⁻¹ * ‖(ψ x : ℂ)‖^2) : Integrable fun x => 1/‖r x‖ * ‖(ψ x : ℂ)‖^2 := by
    have := s.1.continuous.measurable
    --> this : Measurable ψ
    refine (h.fun_add t.c1.dec.int2).mono' (Measurable.aestronglyMeasurable (by fun_prop)) (.of_forall fun x => ?_)
    --> x : Cf 8  ⊢ ‖1 / ‖r x‖ * ‖↑(ψ x)‖ ^ 2‖ ≤ (‖r x‖ ^ 2)⁻¹ * ‖↑(ψ x)‖ ^ 2 + ‖↑(ψ x)‖ ^ 2
    rw [Real.norm_of_nonneg (by positivity), ← add_one_mul, one_div, ← inv_pow]; gcongr; /-> ⊢ ‖r x‖⁻¹ ≤ ‖r x‖⁻¹ ^ 2 + 1 -/ nlinarith [sq_nonneg (‖r x‖⁻¹-1), sq_nonneg ‖r x‖⁻¹]
  have I : Integrable fun x => coulomb nuclei x * ‖(ψ x : ℂ)‖^2 := by
    simp only [coul_eq U, VV, TU.Vn, add_mul, sum_mul, mul_assoc]
    --> ⊢ Integrable (fun x => ∑ x_1, ∑ x_2 ∈ range 3, -U.ch x_2 * (1 / ‖x x_1 - ax (U.zn x_2)‖ * ‖↑(ψ x)‖ ^ 2) + ∑ x_1, ∑ x_2, (if x_1 = x_2 then 0 else 2⁻¹) * (1 / ‖x x_1 - x x_2‖ * ‖↑(ψ x)‖ ^ 2)) volume
    exact (integrable_finset_sum _ fun i _ => integrable_finset_sum _ fun c _ => (k (by fun_prop) (a i _).1).const_mul _).add (integrable_finset_sum _ fun i _ => integrable_finset_sum _ fun j _ => (k (by fun_prop) (b i j).1).const_mul _)
  refine ⟨_, _, ⟨I, rfl⟩, ?_, rfl, ⟨_, ?_, (HI.sum univ fun i => HI.sum (range 3) fun c => HI.mul ⟨(a i (ax (U.zn c))).1, rfl⟩ (U.ch c)).of fun x => ?_⟩, _, ?_, (HI.sum univ fun i => HI.sum univ fun j => HI.mul ⟨(b i j).1, rfl⟩ (if i = j then 0 else 2⁻¹)).of fun x => ?_⟩
  --> ⊢ Mol.energy ψ = ((∑ i, Ti i fun x => ↑(ψ x)) / 2 + ∫ (x : Fin 8 → Space), … x) + nuclearRepulsion nuclei
  · have d v x : dd v (fun x => (ψ x : ℂ)) x = fderiv ℝ ψ x v := congrArg (· v) (Complex.ofRealCLM.hasFDerivAt.comp x (s.1.differentiable (by simp) x).hasFDerivAt).fderiv
    have := (((((HI.sum univ fun i : Fin 8 => HI.sum univ fun k => ⟨(t.c1.d (Pi.single i (ee k))).int2, rfl⟩).mul 2⁻¹).add ⟨I, rfl⟩).add (HI.mul ⟨t.c1.dec.int2, (st_nn s).symm⟩ (nuclearRepulsion nuclei))).of
      (g := fun x => kinetic Mol.mass ψ x + Mol.potential x * ψ x^2) fun x => by simp [d, kinetic, molecule, ← sum_div, ee]; ring).2
    --> this : ((2⁻¹ * ∑ i, ∑ i_1, ∫ (x : Cf 8), ‖dd (Pi.single i (ee i_1)) (fun x => ↑(ψ x)) x‖ ^ 2) + ∫ (x : Cf 8), coulomb nuclei x * ‖↑(ψ x)‖ ^ 2) + nuclearRepulsion nuclei * 1 = ∫ (x : Fin 8 → Space), (fun x => kinetic Mol.mass ψ x + Mol.potential x * ψ x ^ 2) x
    rw [Particles.energy, ← this]; simp only [Ti, nn]; /-> ⊢ ((2⁻¹ * ∑ i, ∑ i_1, ∫ (x : Cf 8), ‖dd (Pi.single i (ee i_1)) (fun x => ↑(ψ x)) x‖ ^ 2) + ∫ (x : Cf 8), coulomb nuclei x * ‖↑(ψ x)‖ ^ 2) + nuclearRepulsion nuclei * 1 = ((∑ i, ∑ k, ∫ (x : Fin 8 → Space), ‖dd (Pi.single i (ee k)) (fun x => ↑(ψ x)) x‖ ^ 2) / 2 + ∫ (x : Fin 8 → Space), coulomb nuclei x * ‖↑(ψ x)‖ ^ 2) + nuclearRepulsion nuclei -/ ring
  --> ⊢ ∑ i, ∑ i_1 ∈ range 3, U.ch i_1 * ∫ (x : Cf 8), (‖x i - ax (U.zn i_1)‖ ^ 2)⁻¹ * ‖↑(ψ x)‖ ^ 2 ≤ 52 * ∑ i, Ti i fun x => ↑(ψ x)
  · refine (sum_le_sum fun i _ => sum_le_sum fun c _ => mul_le_mul_of_nonneg_left (a i _).2 (by rw [U.ch_]; positivity)).trans_eq ?_
    --> ⊢ ∑ i, ∑ i_1 ∈ range 3, U.ch i_1 * (4 * Ti i fun x => ↑(ψ x)) = 52 * ∑ i, Ti i fun x => ↑(ψ x)
    rw [mul_sum]; sc i hi; simp [sum_range_succ, U.ch_]; /-> i : Fin 8;  hi : i ∈ univ  ⊢ (6 * (4 * Ti i fun x => ↑(ψ x)) + 6 * (4 * Ti i fun x => ↑(ψ x)) + 4 * Ti i fun x => ↑(ψ x)) = 52 * Ti i fun x => ↑(ψ x) -/ ring
  --> x : Cf 8  ⊢ ∑ i, ∑ i_1 ∈ range 3, U.ch i_1 * ((‖x i - ax (U.zn i_1)‖ ^ 2)⁻¹ * ‖↑(ψ x)‖ ^ 2) = …
  · simp [VV, TU.Vn, sum_mul, mul_assoc]
  --> ⊢ ∑ i, ∑ i_1, (if i = i_1 then 0 else 2⁻¹) * ∫ (x : Cf 8), (‖x i - x i_1‖ ^ 2)⁻¹ * ‖↑(ψ x)‖ ^ 2 ≤ 14 * ∑ i, Ti i fun x => ↑(ψ x)
  · refine (sum_le_sum fun i _ => sum_le_sum fun j _ => mul_le_mul_of_nonneg_left (b i j).2 (by positivity)).trans_eq ?_
    --> ⊢ ∑ i, ∑ i_1, (if i = i_1 then 0 else 2⁻¹) * (4 * Ti i fun x => ↑(ψ x)) = 14 * ∑ i, Ti i fun x => ↑(ψ x)
    rw [mul_sum]; sc i hi; simp [sum_ite, filter_ne]; /-> i : Fin 8;  hi : i ∈ univ  ⊢ 7 * (2⁻¹ * (4 * Ti i fun x => ↑(ψ x))) = 14 * Ti i fun x => ↑(ψ x) -/ ring
  --> x : Cf 8  ⊢ ∑ i, ∑ i_1, (if i = i_1 then 0 else 2⁻¹) * ((‖x i - x i_1‖ ^ 2)⁻¹ * ‖↑(ψ x)‖ ^ 2) = …
  · simp only [VV, Pi.zero_apply, sum_const_zero, zero_add, sum_mul, mul_assoc]
omit s in
lemma VV_mul (c V w x) : c * VV V w x = VV (fun y => c * V y) (fun y => c * w y) x := by simp only [VV, mul_add, mul_sum, mul_left_comm]
lemma st_up (U : TU) (e : ℝ) : Mol.energy ψ - nuclearRepulsion nuclei - e ≤ Hq 0.500007 (fun y => U.Vn U.M y + -(e/8)) U.P fun x => ψ x := by
  obtain ⟨C, _, hC, en, rfl, -, A, lA, hA⟩ := st_en s U
  --> C : ℝ;  hC : HI (fun x => coulomb nuclei x * ‖↑(ψ x)‖ ^ 2) C
  --> en : Mol.energy ψ = (∑ i, Ti i fun x => ↑(ψ x)) / 2 + C + nuclearRepulsion nuclei;  A : ℝ
  --> lA : A ≤ 14 * ∑ i, Ti i fun x => ↑(ψ x)
  --> hA : HI (fun x => VV 0 (fun y => (‖y‖ ^ 2)⁻¹) x * ‖↑(ψ x)‖ ^ 2) A
  have d := (st_tst s).c1.dec
  --> d : Dec fun x => ↑(ψ x)
  have := hC.le (((Hq_int (V := fun y => U.Vn U.M y + -(e/8)) (by simpa only [Complex.ofReal_add] using (U.bVn U.bM).add (Bd.const _)) U.bP 0.500007 d).add (hA.mul 0.0000005)).add (HI.mul ⟨d.int2, (st_nn s).symm⟩ e)) ?_
  --> this : C ≤ ((Hq 0.500007 (fun y => U.Vn U.M y + -(e / 8)) U.P fun x => ↑(ψ x)) - 0.500007 * ∑ i, Ti i fun x => ↑(ψ x)) + 5e-7 * A + e * 1
  · linarith
  --> ⊢ ∀ᵐ (x : Fin 8 → Space), coulomb nuclei x * ‖↑(ψ x)‖ ^ 2 ≤ VV (fun y => U.Vn U.M y + -(e / 8)) U.P x * ‖↑(ψ x)‖ ^ 2 + 5e-7 * (VV 0 (fun y => (‖y‖ ^ 2)⁻¹) x * ‖↑(ψ x)‖ ^ 2) + e * ‖↑(ψ x)‖ ^ 2
  have z x : e = VV (fun _ => e/8) 0 x := by simp [VV]; /-> ⊢ e = 8 * (e / 8) -/ ring
  --> z : ∀ (x : Cf 8), e = VV (fun x => e / 8) 0 x
  refine (VV_le (V := U.Vn fun y => 1/‖y‖) (w := fun y => 1/‖y‖) (V' := U.Vn U.M) (w' := fun y => U.P y + 0.0000005*(‖y‖^2)⁻¹) ?_ fun y _ => U.le_Up (norm_nonneg y)).mono fun x h => ?_
  --> ⊢ ∀ᵐ (y : Space), U.Vn (fun y => 1 / ‖y‖) y ≤ U.Vn U.M y
  · filter_upwards [ae_all_iff.2 fun a => show ∀ᵐ x, x ≠ ax (U.zn a) by simp [ae_iff]] with y h
    --> y : Space;  h : ∀ (i : ℕ), y ≠ ax (U.zn i)
    exact sum_le_sum fun a _ => mul_le_mul_of_nonpos_left (U.Um_le (norm_pos_iff.2 (sub_ne_zero.2 (h a)))) (by rw [neg_nonpos, U.ch_]; /-> a : ℕ;  x✝ : a ∈ range 3  ⊢ 0 ≤ ↑(if a < 2 then 6 else 1) -/ positivity)
  --> x : Cf 8
  --> h : VV (U.Vn fun y => 1 / ‖y‖) (fun y => 1 / ‖y‖) x ≤ VV (U.Vn U.M) (fun y => U.P y + 5e-7 * (‖y‖ ^ 2)⁻¹) x
  rw [← mul_assoc, ← add_mul, ← add_mul, coul_eq U]; refine mul_le_mul_of_nonneg_right (h.trans_eq ?_) (by positivity)
  --> ⊢ VV (U.Vn U.M) (fun y => U.P y + 5e-7 * (‖y‖ ^ 2)⁻¹) x = … + 5e-7 * VV 0 (fun y => (‖y‖ ^ 2)⁻¹) x + e
  conv_rhs => arg 2; rw [z x]
  --> ⊢ … = … + VV (fun x => e / 8) 0 x
  simp [VV_mul, VV_add]
lemma st_low (U : TU) {w : Space → ℝ} (bw : Bd fun x => (w x : ℂ)) (σ κ : ℝ) (h : ∀ y, y ≠ 0 → w y ≤ (1+σ*Real.sin (4.2*‖y‖))/‖y‖ + κ) :
    Hq 0.499974 (U.Vn U.P) w (fun x => ψ x) ≤ Mol.energy ψ - nuclearRepulsion nuclei + 2.1*σ*(Av ψ - 8) + 28*κ := by
  obtain ⟨C, _, hC, en, rfl, ⟨A, lA, hA⟩, -⟩ := st_en s U
  --> C : ℝ;  hC : HI (fun x => coulomb nuclei x * ‖↑(ψ x)‖ ^ 2) C
  --> en : Mol.energy ψ = (∑ i, Ti i fun x => ↑(ψ x)) / 2 + C + nuclearRepulsion nuclei;  A : ℝ
  --> lA : A ≤ 52 * ∑ i, Ti i fun x => ↑(ψ x)
  --> hA : HI (fun x => VV (fun y => -U.Vn (fun y => (‖y‖ ^ 2)⁻¹) y) 0 x * ‖↑(ψ x)‖ ^ 2) A
  have d := (st_tst s).c1.dec
  --> d : Dec fun x => ↑(ψ x)
  have hv : HI (fun x : Cf 8 => (∑ i, ∑ j, Real.sinc (4.2*‖x i-x j‖)) * ‖(ψ x : ℂ)‖^2) (Av ψ) := ⟨pot_int (by
    --> ⊢ Bd fun x => ↑(∑ i, ∑ j, Real.sinc (4.2 * ‖x i - x j‖))
    push_cast; exact Bd.sum _ fun i _ => Bd.sum _ fun j _ => ⟨by fun_prop, 1, fun x => by simpa using Real.abs_sinc_le_one _⟩) d, by simp [Av, mean]⟩
  have := (Hq_int (U.bVn U.bP) bw 0.499974 d).le ((hC.add (hA.mul 0.0000005)).add ((hv.mul (2.1*σ)).add (HI.mul ⟨d.int2, (st_nn s).symm⟩ (28*κ-16.8*σ)))) ?_
  --> this : ((Hq 0.499974 (U.Vn U.P) w fun x => ↑(ψ x)) - 0.499974 * ∑ i, Ti i fun x => ↑(ψ x)) ≤ C + 5e-7 * A + (2.1 * σ * Av ψ + (28 * κ - 16.8 * σ) * 1)
  · linarith
  --> ⊢ ∀ᵐ (x : Cf 8), VV (U.Vn U.P) w x * ‖↑(ψ x)‖ ^ 2 ≤ coulomb nuclei x * ‖↑(ψ x)‖ ^ 2 + 5e-7 * (VV (fun y => -U.Vn (fun y => (‖y‖ ^ 2)⁻¹) y) 0 x * ‖↑(ψ x)‖ ^ 2) + (2.1 * σ * ((∑ i, ∑ j, Real.sinc (4.2 * ‖x i - x j‖)) * ‖↑(ψ x)‖ ^ 2) + (28 * κ - 16.8 * σ) * ‖↑(ψ x)‖ ^ 2)
  have z (x : Cf 8) : 2.1*σ*(∑ i, ∑ j, Real.sinc (4.2*‖x i-x j‖)) + (28*κ-16.8*σ) = VV 0 (fun y => 4.2*σ*Real.sinc (4.2*‖y‖)+κ) x := by
    have e i j : (if i = j then 0 else 2⁻¹) * (4.2*σ*Real.sinc (4.2*‖x i-x j‖)+κ) = 2.1*σ*Real.sinc (4.2*‖x i-x j‖) + κ/2 - if i = j then 2.1*σ+κ/2 else 0 := by
      split_ifs with h; simp [h]; /-> h : ¬i = j  ⊢ 2⁻¹ * (4.2 * σ * Real.sinc (4.2 * ‖x i - x j‖) + κ) = 2.1 * σ * Real.sinc (4.2 * ‖x i - x j‖) + κ / 2 - 0 -/ ring
    simp only [VV, e, sum_sub_distrib, sum_add_distrib, ← mul_sum]; simp; /-> ⊢ … = 2.1 * σ * ∑ i, ∑ i_1, Real.sinc (4.2 * ‖x i - x i_1‖) + 8 * (8 * (κ / 2)) - (8 * (2.1 * σ) + 8 * (κ / 2)) -/ ring
  simp only [← mul_assoc, ← add_mul, coul_eq U, z]; simp only [VV_mul, VV_add]
  --> ⊢ ∀ᵐ (x : Cf 8), VV (U.Vn U.P) w x * ‖↑(ψ x)‖ ^ 2 ≤ VV (fun y => U.Vn (fun y => 1 / ‖y‖) y + 5e-7 * -U.Vn (fun y => (‖y‖ ^ 2)⁻¹) y + 0 y) (fun y => 1 / ‖y‖ + 5e-7 * 0 y + (4.2 * σ * Real.sinc (4.2 * ‖y‖) + κ)) x * ‖↑(ψ x)‖ ^ 2
  have k {V V' w w' : Space → ℝ} (a : ∀ y, V y ≤ V' y) (b : ∀ y, y ≠ 0 → w y ≤ w' y) : ∀ᵐ x, VV V w x * ‖(ψ x : ℂ)‖^2 ≤ VV V' w' x * ‖(ψ x : ℂ)‖^2 := (VV_le (.of_forall a) b).mono fun x h => mul_le_mul_of_nonneg_right h (by positivity)
  refine k (fun y => ?_) fun y hy => (h y hy).trans_eq ?_
  --> y : Space  ⊢ U.Vn U.P y ≤ U.Vn (fun y => 1 / ‖y‖) y + 5e-7 * -U.Vn (fun y => (‖y‖ ^ 2)⁻¹) y + 0 y
  · simp only [TU.Vn, ← sum_neg_distrib, mul_sum, ← sum_add_distrib, TU.P, Pi.zero_apply, add_zero]; refine sum_le_sum fun a _ => ?_
    --> a : ℕ;  x✝ : a ∈ range 3
    --> ⊢ -U.ch a * U.Up (‖y - ax (U.zn a)‖ ^ 2) ≤ -U.ch a * (1 / ‖y - ax (U.zn a)‖) + 5e-7 * -(-U.ch a * (‖y - ax (U.zn a)‖ ^ 2)⁻¹)
    linear_combination mul_le_mul_of_nonneg_left (U.le_Up (norm_nonneg (y-ax (U.zn a)))) (show 0 ≤ U.ch a by rw [U.ch_]; /-> ⊢ 0 ≤ ↑(if a < 2 then 6 else 1) -/ positivity)
  --> y : Space;  hy : y ≠ 0
  --> ⊢ (1 + σ * Real.sin (4.2 * ‖y‖)) / ‖y‖ + κ = 1 / ‖y‖ + 5e-7 * 0 y + (4.2 * σ * Real.sinc (4.2 * ‖y‖) + κ)
  · have := norm_pos_iff.2 hy
    --> this : 0 < ‖y‖
    rw [Real.sinc_of_ne_zero (by positivity)]; simp only [Pi.zero_apply]; field_simp; /-> ⊢ 1 + σ * Real.sin (4.2 * ‖y‖) + ‖y‖ * κ = 1 + ‖y‖ * 5e-7 * 0 + (σ * Real.sin (4.2 * ‖y‖) + ‖y‖ * κ) -/ ring
end
def σ0 (i : Fin 8) : Bool := i.val < 4
lemma pauli_perm {ψ : Cf 8 → ℝ} (p : Pauli 4 ψ) (π : Equiv.Perm (Fin 8)) (h : σ0 ∘ π = σ0) (x : Cf 8) : sgn π * ψ (x ∘ π) = ψ x := by
  induction' hn : π.support.card using Nat.strong_induction_on with n ih generalizing π x
  --> n : ℕ
  --> ih : ∀ m < n, ∀ (π : Equiv.Perm (Fin 8)), σ0 ∘ ⇑π = σ0 → ∀ (x : Cf 8), #π.support = m → sgn π * ↑(ψ (x ∘ ⇑π)) = ↑(ψ x)
  --> hn : #π.support = n
  by_cases z : π = 1; /-> z : π = 1 -/ · simp [z, sgn]
  --> z : ¬π = 1
  obtain ⟨i, hi⟩ : ∃ i, π i ≠ i := by simpa [Equiv.ext_iff] using z
  have e j : σ0 (π j) = σ0 j := congrFun h j
  have := ih _ (hn ▸ Equiv.Perm.card_support_swap_mul hi) (Equiv.swap i (π i) * π) (funext fun j => (Equiv.apply_swap_eq_self (e i).symm _).trans (e j)) (x ∘ Equiv.swap i (π i)) rfl
  --> this : sgn (Equiv.swap i (π i) * π) * ↑(ψ ((x ∘ ⇑(Equiv.swap i (π i))) ∘ ⇑(Equiv.swap i (π i) * π))) = ↑(ψ (x ∘ ⇑(Equiv.swap i (π i))))
  rw [p i (π i) hi.symm (by simpa [σ0] using (e i).symm), sgn_mul, sgn_swap hi.symm] at this
  --> this : -1 * sgn π * ↑(ψ ((x ∘ ⇑(Equiv.swap i (π i))) ∘ ⇑(Equiv.swap i (π i) * π))) = ↑(-ψ x)
  simpa [Function.comp_def] using this
lemma two_perm {i j : Fin 8} (h : i ≠ j) : ∃ π : Equiv.Perm (Fin 8), π 0 = i ∧ π 1 = j :=
  ⟨Equiv.swap 0 i * Equiv.swap 1 (Equiv.swap 0 i j), by revert i j; decide⟩
lemma spinful {ψ} (s : Mol.IsState ψ) (θ V w) : ∃ Ψ : St 8, Fer Ψ ∧ (∀ σ, Tst (Ψ σ)) ∧ rip Ψ Ψ = 1 ∧ Hq θ V w (fun x => ψ x) = 8 * ∑ σ, h1 θ V 0 (Ψ σ) + 28 * ∑ σ, h2 w 0 1 (Ψ σ) := by
  classical
  have t := st_tst s
  --> t : Tst fun x => ↑(ψ x)
  have X (σ : Fin 8 → Bool) : ∃ (c : ℝ) (π : Equiv.Perm (Fin 8)), (c = 1 ∧ σ ∘ π = σ0) ∨ (c = 0 ∧ ∀ τ : Equiv.Perm (Fin 8), σ ∘ τ ≠ σ0) := by
    rcases em (∃ π : Equiv.Perm (Fin 8), σ ∘ π = σ0) with ⟨π, h⟩ | h
    --> π : Equiv.Perm (Fin 8);  h : σ ∘ ⇑π = σ0
    exacts [⟨1, π, .inl ⟨rfl, h⟩⟩, ⟨0, 1, .inr ⟨rfl, not_exists.1 h⟩⟩]
  choose c π h using X
  --> c : (Fin 8 → Bool) → ℝ;  π : (Fin 8 → Bool) → Equiv.Perm (Fin 8)
  --> h : ∀ (σ : Fin 8 → Bool), c σ = 1 ∧ σ ∘ ⇑(π σ) = σ0 ∨ c σ = 0 ∧ ∀ (τ : Equiv.Perm (Fin 8)), σ ∘ ⇑τ ≠ σ0
  have N : 0 < ∑ σ, c σ^2 := sum_pos' (fun _ _ => sq_nonneg _) ⟨σ0, mem_univ _, by rcases h σ0 with h | h; simp [h.1]; /-> h : c σ0 = 0 ∧ ∀ (τ : Equiv.Perm (Fin 8)), σ0 ∘ ⇑τ ≠ σ0  ⊢ 0 < c σ0 ^ 2 -/ exact (h.2 1 rfl).elim⟩
  obtain ⟨r, hr⟩ : ∃ r : ℝ, r^2 * ∑ σ, c σ^2 = 1 := ⟨Real.sqrt _, by rw [Real.sq_sqrt (inv_pos.2 N).le, inv_mul_cancel₀ N.ne']⟩
  let k σ : ℂ := r * c σ * sgn (π σ)
  have hk : ∑ σ, ‖k σ‖^2 = 1 := by rw [← hr, mul_sum]; sc σ hσ; /-> σ : Fin 8 → Bool;  hσ : σ ∈ univ  ⊢ ‖k σ‖ ^ 2 = r ^ 2 * c σ ^ 2 -/ rcases sgn_pm (π σ) with e | e <;> simp [k, e, mul_pow]
  let Ψ : St 8 := fun σ x => k σ * ψ (x ∘ π σ)
  have T σ : Tst (Ψ σ) := t.perm _ _
  have F : Fer Ψ := by
    refine ⟨fun σ => (T σ).c1.dec, fun τ σ x => ?_⟩
    --> τ : Equiv.Perm (Fin 8);  σ : Fin 8 → Bool;  x : Fin 8 → Space  ⊢ Ψ (σ ∘ ⇑τ) (x ∘ ⇑τ) = sgn τ * Ψ σ x
    rcases h σ with a | a <;> rcases h (σ ∘ τ) with b | b
    --> a : c σ = 1 ∧ σ ∘ ⇑(π σ) = σ0;  b : c (σ ∘ ⇑τ) = 1 ∧ (σ ∘ ⇑τ) ∘ ⇑(π (σ ∘ ⇑τ)) = σ0
    · obtain ⟨ρ, e⟩ : ∃ ρ, τ * π (σ ∘ τ) = π σ * ρ := ⟨_, (mul_inv_cancel_left _ _).symm⟩
      have e2 : ⇑τ ∘ π (σ ∘ τ) = π σ ∘ ρ := congrArg DFunLike.coe e
      have := pauli_perm s.2.2.1 ρ (by nth_rw 1 [← a.2]; rw [Function.comp_assoc, ← e2]; exact b.2) (x ∘ π σ)
      --> this : sgn ρ * ↑(ψ ((x ∘ ⇑(π σ)) ∘ ⇑ρ)) = ↑(ψ (x ∘ ⇑(π σ)))
      have e3 := congrArg sgn e; rw [sgn_mul, sgn_mul] at e3
      --> e3 : sgn τ * sgn (π (σ ∘ ⇑τ)) = sgn (π σ) * sgn ρ
      have e4 : sgn (π (σ ∘ τ)) = sgn τ * (sgn (π σ) * sgn ρ) := by rw [← e3]; /-> ⊢ sgn (π (σ ∘ ⇑τ)) = sgn τ * (sgn τ * sgn (π (σ ∘ ⇑τ))) -/ rcases sgn_pm τ with e | e <;> simp [e]
      simp only [Ψ, k, a.1, b.1]; rw [← this, Function.comp_assoc, Function.comp_assoc, e2, e4]; /-> ⊢ ↑r * ↑1 * (sgn τ * (sgn (π σ) * sgn ρ)) * ↑(ψ (x ∘ ⇑(π σ) ∘ ⇑ρ)) = sgn τ * (↑r * ↑1 * sgn (π σ) * (sgn ρ * ↑(ψ (x ∘ ⇑(π σ) ∘ ⇑ρ)))) -/ ring
    --> a : c σ = 1 ∧ σ ∘ ⇑(π σ) = σ0
    --> b : c (σ ∘ ⇑τ) = 0 ∧ ∀ (τ_1 : Equiv.Perm (Fin 8)), (σ ∘ ⇑τ) ∘ ⇑τ_1 ≠ σ0
    · exact (b.2 (τ⁻¹ * π σ) (by rw [← a.2]; ext; simp)).elim
    --> a : c σ = 0 ∧ ∀ (τ : Equiv.Perm (Fin 8)), σ ∘ ⇑τ ≠ σ0
    --> b : c (σ ∘ ⇑τ) = 1 ∧ (σ ∘ ⇑τ) ∘ ⇑(π (σ ∘ ⇑τ)) = σ0
    · exact (a.2 (τ * π (σ ∘ τ)) b.2).elim
    --> a : c σ = 0 ∧ ∀ (τ : Equiv.Perm (Fin 8)), σ ∘ ⇑τ ≠ σ0
    --> b : c (σ ∘ ⇑τ) = 0 ∧ ∀ (τ_1 : Equiv.Perm (Fin 8)), (σ ∘ ⇑τ) ∘ ⇑τ_1 ≠ σ0
    · simp [Ψ, k, a.1, b.1]
  have p1 {f} (h : Tst f) (c : ℂ) (π : Equiv.Perm (Fin 8)) i : h1 θ V (π i) (fun x => c * f (x ∘ π)) = ‖c‖^2 * h1 θ V i f := by
    rw [h1, h1, h.Ti_perm, mul_add, ← pot_perm _ _ _ π, mul_left_comm]; /-> ⊢ (‖c‖ ^ 2 * (θ * Ti i f) + pot (fun x => V (x (π i))) fun x => c * f (x ∘ ⇑π)) = ‖c‖ ^ 2 * (θ * Ti i f) + pot (fun x => V ((x ∘ ⇑π) i)) fun x => c * f (x ∘ ⇑π) -/ rfl
  have p2 f (c : ℂ) (π : Equiv.Perm (Fin 8)) i j : h2 w (π i) (π j) (fun x => c * f (x ∘ π)) = ‖c‖^2 * h2 w i j f := pot_perm (fun x => w (x i-x j)) f c π
  have ns (τ : Equiv.Perm (Fin 8)) : ‖sgn τ‖^2 = 1 := by rcases sgn_pm τ with e | e <;> simp [e]
  have fa (τ : Equiv.Perm (Fin 8)) σ : Ψ σ = fun x => sgn τ * Ψ (σ ∘ τ) (x ∘ τ) := by ext x; rw [F.a]; /-> x : Cf 8  ⊢ Ψ σ x = sgn τ * (sgn τ * Ψ σ x) -/ rcases sgn_pm τ with e | e <;> simp [e]
  refine ⟨Ψ, F, T, ?_, ?_⟩
  --> ⊢ rip Ψ Ψ = 1
  · rw [rip_self, ← hk]; sc σ hσ; /-> σ : Fin 8 → Bool;  hσ : σ ∈ univ  ⊢ nn (Ψ σ) = ‖k σ‖ ^ 2 -/ exact (nn_perm (fun x => ψ x) _ _).trans (by rw [st_nn s, mul_one])
  --> ⊢ (Hq θ V w fun x => ↑(ψ x)) = 8 * ∑ σ, h1 θ V 0 (Ψ σ) + 28 * ∑ σ, h2 w 0 1 (Ψ σ)
  trans ∑ σ, Hq θ V w (Ψ σ)
  --> ⊢ (Hq θ V w fun x => ↑(ψ x)) = ∑ σ, Hq θ V w (Ψ σ)
  · rw [← one_mul (Hq ..), ← hk, sum_mul]; sc σ hσ; simp only [Hq, mul_add, mul_sum]; congr 1
    --> σ : Fin 8 → Bool;  hσ : σ ∈ univ  ⊢ (∑ i, ‖k σ‖ ^ 2 * h1 θ V i fun x => ↑(ψ x)) = ∑ i, h1 θ V i (Ψ σ)
    · exact Fintype.sum_equiv (π σ) _ _ fun i => (p1 t _ _ i).symm
    --> σ : Fin 8 → Bool;  hσ : σ ∈ univ
    --> ⊢ ∑ x, ∑ i, ‖k σ‖ ^ 2 * ((if x = i then 0 else 2⁻¹) * h2 w x i fun x => ↑(ψ x)) = ∑ i, ∑ j, (if i = j then 0 else 2⁻¹) * h2 w i j (Ψ σ)
    · exact Fintype.sum_equiv (π σ) _ _ fun i => Fintype.sum_equiv (π σ) _ _ fun j => by rw [mul_left_comm, ← p2 _ _ (π σ)]; simp only [(π σ).injective.eq_iff]; /-> i j : Fin 8  ⊢ ((if i = j then 0 else 2⁻¹) * h2 w ((π σ) i) ((π σ) j) fun x => k σ * ↑(ψ (x ∘ ⇑(π σ)))) = (if i = j then 0 else 2⁻¹) * h2 w ((π σ) i) ((π σ) j) (Ψ σ) -/ rfl
  --> ⊢ ∑ σ, Hq θ V w (Ψ σ) = 8 * ∑ σ, h1 θ V 0 (Ψ σ) + 28 * ∑ σ, h2 w 0 1 (Ψ σ)
  have q1 i : ∑ σ, h1 θ V i (Ψ σ) = ∑ σ, h1 θ V 0 (Ψ σ) := by
    obtain ⟨τ, rfl⟩ : ∃ τ : Equiv.Perm (Fin 8), τ 0 = i := ⟨Equiv.swap 0 i, by simp⟩
    --> ⊢ ∑ σ, h1 θ V (τ 0) (Ψ σ) = ∑ σ, h1 θ V 0 (Ψ σ)
    symm; rw [← sum_perm _ τ]; sc σ hσ; /-> σ : Fin 8 → Bool;  hσ : σ ∈ univ  ⊢ h1 θ V 0 (Ψ (σ ∘ ⇑τ)) = h1 θ V (τ 0) (Ψ σ) -/ rw [fa τ σ, p1 (T _), ns, one_mul]
  have q2 i j : ∑ σ, (if i = j then 0 else 2⁻¹) * h2 w i j (Ψ σ) = (if i = j then 0 else 2⁻¹) * ∑ σ, h2 w 0 1 (Ψ σ) := by
    split_ifs with h; /-> h : i = j  ⊢ ∑ x, 0 * h2 w i j (Ψ x) = 0 * ∑ σ, h2 w 0 1 (Ψ σ) -/ · simp
    --> h : ¬i = j  ⊢ ∑ x, 2⁻¹ * h2 w i j (Ψ x) = 2⁻¹ * ∑ σ, h2 w 0 1 (Ψ σ)
    obtain ⟨τ, rfl, rfl⟩ := two_perm h
    --> τ : Equiv.Perm (Fin 8);  h : ¬τ 0 = τ 1
    --> ⊢ ∑ x, 2⁻¹ * h2 w (τ 0) (τ 1) (Ψ x) = 2⁻¹ * ∑ σ, h2 w 0 1 (Ψ σ)
    symm; rw [mul_sum, ← sum_perm _ τ]; sc σ hσ; /-> σ : Fin 8 → Bool;  hσ : σ ∈ univ  ⊢ 2⁻¹ * h2 w 0 1 (Ψ (σ ∘ ⇑τ)) = 2⁻¹ * h2 w (τ 0) (τ 1) (Ψ σ) -/ rw [fa τ σ, p2, ns, one_mul]
  simp only [Hq, sum_add_distrib, sum_comm (s := (univ : Finset (Fin 8 → Bool))) (t := (univ : Finset (Fin 8))), q2]
  --> ⊢ ∑ y, ∑ x, h1 θ V y (Ψ x) + ∑ x, ∑ x_1, (if x = x_1 then 0 else 2⁻¹) * ∑ σ, h2 w 0 1 (Ψ σ) = …
  rw [sum_congr rfl fun i _ => q1 i]; simp [sum_ite, filter_ne]; /-> ⊢ 8 * (7 * (2⁻¹ * ∑ σ, h2 w 0 1 (Ψ σ))) = 28 * ∑ σ, h2 w 0 1 (Ψ σ) -/ ring
end
end
section
noncomputable section
open MeasureTheory Finset ComplexConjugate
lemma HI.rc {n} {f g : Cf n → ℂ} (a : Dec f) (b : Dec g) : HI (fun x => rc (f x) (g x)) (ip f g).re := ⟨a.intrc b, ip_rc a b⟩
lemma HI.nn {n} {f : Cf n → ℂ} (a : Dec f) : HI (fun x => ‖f x‖^2) (nn f) := ⟨a.int2, rfl⟩
lemma int_cons2 {F : Cf 8 → ℂ} (d : Dec F) : Integrable (fun x : Cf 6 => ∫ p : S2, F (Fin.cons p.1 (Fin.cons p.2 x))) ∧ ∫ x, F x = ∫ x : Cf 6, ∫ p : S2, F (Fin.cons p.1 (Fin.cons p.2 x)) := by
  have e (x : Cf 6) : ∫ p : S2, F (Fin.cons p.1 (Fin.cons p.2 x)) = _ := integral_prod_symm _ (an_an d x).1.int
  --> e : ∀ (x : Cf 6), ∫ (p : S2), F (Fin.cons p.1 (Fin.cons p.2 x)) = ∫ (y : Space) (x_1 : Space), F (Fin.cons (x_1, y).1 (Fin.cons (x_1, y).2 x))
  have a := int_cons d.int; have b := int_cons a.1
  --> a : Integrable (fun x => ∫ (y : Space), F (Fin.cons y x)) volume ∧ ∫ (x : Cf (7 + 1)), F x = ∫ (x : Cf 7) (y : Space), F (Fin.cons y x)
  --> b : Integrable (fun x => ∫ (y : Space) (y_1 : Space), F (Fin.cons y_1 (Fin.cons y x))) volume ∧ ∫ (x : Cf (6 + 1)) (y : Space), F (Fin.cons y x) = ∫ (x : Cf 6) (y : Space) (y_1 : Space), F (Fin.cons y_1 (Fin.cons y x))
  simp only [e]; /-> ⊢ Integrable (fun x => ∫ (y : Space) (x_1 : Space), F (Fin.cons x_1 (Fin.cons y x))) volume ∧ ∫ (x : Cf 8), F x = ∫ (x : Cf 6) (y : Space) (x_1 : Space), F (Fin.cons x_1 (Fin.cons y x)) -/ exact ⟨b.1, a.2.trans b.2⟩
set_option maxHeartbeats 1000000 in
theorem TS.lower {U B H P E} (S : TS U B H P E) (O : ℕ → TO U B H) (hm : ∀ u < 11, (O u).mm = B.am u) (hn : ∑ u ∈ range 11, (O u).ng = 91) {ψ} (s : Mol.IsState ψ) :
    S.low ≤ Mol.energy ψ - nuclearRepulsion nuclei + 2.1*S.ss*(Av ψ - 8) := by
  have L := st_low s U S.bw S.ss S.kap fun y hy => (S.v_ok (norm_nonneg y)).2 (norm_pos_iff.2 hy)
  --> L : (Hq 0.499974 (U.Vn U.P) (fun x => (E.v x)⁻¹) fun x => ↑(ψ x)) ≤ Mol.energy ψ - nuclearRepulsion nuclei + 2.1 * S.ss * (Av ψ - 8) + 28 * S.kap
  obtain ⟨Ψ, F, T, n1, e⟩ := spinful s 0.499974 (U.Vn U.P) fun x => (E.v x)⁻¹
  --> Ψ : St 8;  F : Fer Ψ;  T : ∀ (σ : Fin 8 → Bool), Tst (Ψ σ);  n1 : rip Ψ Ψ = 1
  --> e : (Hq 0.499974 (U.Vn U.P) (fun x => (E.v x)⁻¹) fun x => ↑(ψ x)) = 8 * ∑ σ, h1 0.499974 (U.Vn U.P) 0 (Ψ σ) + 28 * ∑ σ, h2 (fun x => (E.v x)⁻¹) 0 1 (Ψ σ)
  have on : ON (range B.NM) B.o := ⟨fun _ => B.dφ .., fun a ha b hb => B.o_on (mem_range.1 ha) (mem_range.1 hb)⟩
  have R := rdm F n1 on
  --> R : RDM (range B.NM) (fun a b => ∑ s, r1 Ψ B.o s a s b) fun a b c d => ∑ s, ∑ t, r2 Ψ B.o s a t b s c t d
  have A := S.alg R (fun a b => by sc s hs; rw [r1, r1, rip_comm]) (fun a b c d => by sc s hs; sc t ht; rw [r2, r2, rip_comm]) S.dS_eq
  --> A : S.low + 19.88 + 28 * S.kap ≤ (s2 B.NM fun a c => S.Bf a c * ∑ s, r1 Ψ B.o s a s c) + ∑ l ∈ range 13, ∑ e ∈ range 2, ∑ p ∈ range (P.nb (P.aL l) e), ∑ q ∈ range (P.nb (P.aL l) e), S.dS e l p q * (∑ s, ∑ t, r2 Ψ B.o s (P.pa l p) t (P.pb l p) s (P.pa l q) t (P.pb l q) + P.sg e * ∑ s, ∑ t, r2 Ψ B.o s (P.pa l p) t (P.pb l p) s (P.pb l q) t (P.pa l q))
  let K (f : Cf 8 → ℂ) := ∑ u ∈ range 11, ∑ b ∈ range (H.ne (B.am u)), nn (an (H.e B u b) f)
  have one {f} (t : Tst f) : s2 B.NM (fun a c => S.Bf a c * (ip (an (B.o a) f) (an (B.o c) f)).re) + K f ≤ h1 0.499974 (U.Vn U.P) 0 f + 2.485 * nn f := by
    have d := t.c1.dec
    --> d : Dec f
    have bp a := U.bP.comp (u := fun x : Cf 8 => x 0 - ax (U.zn a)) (by fun_prop)
    --> bp : ∀ (a : ℕ), Bd fun x => ↑(U.P (x 0 - ax (U.zn a)))
    have := (HI.sum (range 11) fun u => (HI.sum (range (B.M (B.am u))) fun i => HI.sum (range (B.M (B.am u))) fun j => (HI.rc ((B.dφ u i).an d) ((B.dφ u j).an d)).mul (H.Bz (B.am u) i j)).add (HI.sum (range (H.ne (B.am u))) fun b => HI.nn ((H.de B u b).an d))).le
      (((HI.mul t.T0 0.499974).sub (HI.sum (range 3) fun a => HI.mul (int_cons (pot_int (bp a) d)) (U.ch a))).add (HI.mul (int_cons d.int2) 2.485)) (.of_forall fun x => one_body O hm hn (t.sl x).1)
    --> this : ∑ i ∈ range 11, (∑ i_1 ∈ range (B.M (B.am i)), ∑ i_2 ∈ range (B.M (B.am i)), H.Bz (B.am i) i_1 i_2 * (ip (an (B.φ i i_1) f) (an (B.φ i i_2) f)).re + ∑ i_1 ∈ range (H.ne (B.am i)), nn (an (H.e B i i_1) f)) ≤ (0.499974 * Ti 0 f - ∑ i ∈ range 3, U.ch i * ∫ (x : Cf (7 + 1)), U.P (x 0 - ax (U.zn i)) * ‖f x‖ ^ 2) + 2.485 * ∫ (x : Cf (7 + 1)), ‖f x‖ ^ 2
    refine le_of_eq_of_le ?_ (this.trans_eq ?_)
    --> ⊢ … = ∑ i ∈ range 11, (∑ i_1 ∈ range (B.M (B.am i)), ∑ i_2 ∈ range (B.M (B.am i)), H.Bz (B.am i) i_1 i_2 * (ip (an (B.φ i i_1) f) (an (B.φ i i_2) f)).re + ∑ i_1 ∈ range (H.ne (B.am i)), nn (an (H.e B i i_1) f))
    · rw [sum_add_distrib]; congr 1
      --> ⊢ … = ∑ x ∈ range 11, ∑ i ∈ range (B.M (B.am x)), ∑ i_1 ∈ range (B.M (B.am x)), H.Bz (B.am x) i i_1 * (ip (an (B.φ x i) f) (an (B.φ x i_1) f)).re
      have en (g : ℕ → ℕ → ℝ) : ∑ u ∈ range 11, ∑ i ∈ range (B.M (B.am u)), g u i = ∑ a ∈ range B.NM, g (B.lab a) (B.idx a) := by
        rw [sum_sigma']; symm; refine sum_bij (fun a _ => ⟨B.lab a, B.idx a⟩) ?_ ?_ ?_ fun _ _ => rfl
        --> ⊢ ∀ a ∈ range B.NM, ⟨B.lab a, B.idx a⟩ ∈ (range 11).sigma fun u => range (B.M (B.am u))
        · intro a ha; rw [mem_range] at ha; /-> a : ℕ;  ha : a < B.NM -/ simp [B.lab11 ha, B.f3 a ha]
        --> ⊢ ∀ a₁ ∈ range B.NM, ∀ a₂ ∈ range B.NM, ⟨B.lab a₁, B.idx a₁⟩ = ⟨B.lab a₂, B.idx a₂⟩ → a₁ = a₂
        · intro a ha b hb e; have := B.f4 a (mem_range.1 ha) b (mem_range.1 hb); simp at e; /-> a : ℕ;  ha : a ∈ range B.NM;  b : ℕ;  hb : b ∈ range B.NM;  this : a = b ∨ B.lab a ≠ B.lab b ∨ B.idx a ≠ B.idx b;  e : B.lab a = B.lab b ∧ B.idx a = B.idx b  ⊢ a = b -/ omega
        --> ⊢ ∀ b ∈ (range 11).sigma fun u => range (B.M (B.am u)), ∃ a, ∃ (_ : a ∈ range B.NM), ⟨B.lab a, B.idx a⟩ = b
        · rintro ⟨u, i⟩ h; simp at h; have := S.f5 u h.1 i h.2; /-> u i : ℕ;  h : u < 11 ∧ i < B.M (B.am u);  this : S.orb u i < B.NM ∧ B.lab (S.orb u i) = u ∧ B.idx (S.orb u i) = i  ⊢ ∃ a, ∃ (_ : a ∈ range B.NM), ⟨B.lab a, B.idx a⟩ = ⟨u, i⟩ -/ exact ⟨_, mem_range.2 this.1, by simp [this]⟩
      rw [en, s2]; sc a ha
      --> a : ℕ;  ha : a ∈ range B.NM
      --> ⊢ ∑ b ∈ range B.NM, S.Bf a b * (ip (an (B.o a) f) (an (B.o b) f)).re = ∑ i ∈ range (B.M (B.am (B.lab a))), H.Bz (B.am (B.lab a)) (B.idx a) i * (ip (an (B.φ (B.lab a) (B.idx a)) f) (an (B.φ (B.lab a) i) f)).re
      simp only [S.Bf_, TB.o]; rw [← en fun u j => (if B.lab a = u then H.Bz (B.am (B.lab a)) (B.idx a) j else 0) * (ip (an (B.φ (B.lab a) (B.idx a)) f) (an (B.φ u j) f)).re]
      --> ⊢ ∑ u ∈ range 11, ∑ i ∈ range (B.M (B.am u)), (if B.lab a = u then H.Bz (B.am (B.lab a)) (B.idx a) i else 0) * (ip (an (B.φ (B.lab a) (B.idx a)) f) (an (B.φ u i) f)).re = …
      simp [B.lab11 (mem_range.1 ha)]
    --> ⊢ (0.499974 * Ti 0 f - ∑ i ∈ range 3, U.ch i * ∫ (x : Cf (7 + 1)), U.P (x 0 - ax (U.zn i)) * ‖f x‖ ^ 2) + 2.485 * ∫ (x : Cf (7 + 1)), ‖f x‖ ^ 2 = …
    · have := ((HI.sum (range 3) fun a => (HI.pot (bp a) d).mul (-U.ch a)).of (g := fun x => U.Vn U.P (x 0) * ‖f x‖^2) fun x => by simp only [TU.Vn, sum_mul, mul_assoc]).2
      --> this : ∑ i ∈ range 3, -U.ch i * pot (fun x => U.P (x 0 - ax (U.zn i))) f = ∫ (x : Cf 8), (fun x => U.Vn U.P (x 0) * ‖f x‖ ^ 2) x
      rw [h1, pot, ← this]; /-> ⊢ … = 0.499974 * Ti 0 f + ∑ i ∈ range 3, -U.ch i * pot (fun x => U.P (x 0 - ax (U.zn i))) f + 2.485 * nn f -/ simp only [neg_mul, sum_neg_distrib, pot, nn, sub_eq_add_neg]
  let Γ (f : Cf 8 → ℂ) a b c d := (ip (an (B.o b) (an (B.o a) f)) (an (B.o d) (an (B.o c) f))).re
  have k1 {f : Cf 8 → ℂ} (d : Dec f) : ∃ a ≤ K f, HI (fun x : Cf 6 => K1 B H fun p => f (Fin.cons p.1 (Fin.cons p.2 x))) a := by
    refine ⟨_, ?_, (HI.sum (range 11) fun u => HI.sum (range 11) fun v => HI.sum (range (H.ne (B.am u))) fun b => HI.sum (range (B.nc (B.am v))) fun j => HI.nn ((B.dφ v j).an ((H.de B u b).an d))).of fun x => ?_⟩
    --> ⊢ ∑ i ∈ range 11, ∑ i_1 ∈ range 11, ∑ i_2 ∈ range (H.ne (B.am i)), ∑ i_3 ∈ range (B.nc (B.am i_1)), nn (an (B.φ i_1 i_3) (an (H.e B i i_2) f)) ≤ K f
    · refine sum_le_sum fun u _ => ?_; rw [sum_comm]; refine sum_le_sum fun b _ => ?_; rw [sum_sigma']
      --> u : ℕ;  x✝¹ : u ∈ range 11;  b : ℕ;  x✝ : b ∈ range (H.ne (B.am u))
      --> ⊢ ∑ x ∈ (range 11).sigma fun x => range (B.nc (B.am x)), nn (an (B.φ x.fst x.snd) (an (H.e B u b) f)) ≤ nn (an (H.e B u b) f)
      refine ON.bes (φ := fun p : Σ _ : ℕ, ℕ => B.φ p.1 p.2) ⟨fun _ => B.dφ .., ?_⟩ ((H.de ..).an d)
      --> ⊢ ∀ i ∈ …, ∀ j ∈ (range 11).sigma fun x => range (B.nc (B.am x)), ip (B.φ i.fst i.snd) (B.φ j.fst j.snd) = if i = j then 1 else 0
      rintro ⟨u, i⟩ a ⟨v, j⟩ b; simp at a b; /-> x✝¹ : u✝ ∈ range 11;  x✝ : b✝ ∈ range (H.ne (B.am u✝));  i v j : ℕ;  a : u < 11 ∧ i < B.nc (B.am u);  b : v < 11 ∧ j < B.nc (B.am v)  ⊢ ip (B.φ ⟨u, i⟩.fst ⟨u, i⟩.snd) (B.φ ⟨v, j⟩.fst ⟨v, j⟩.snd) = if ⟨u, i⟩ = ⟨v, j⟩ then 1 else 0 -/ simp [B.φ_on a.1 a.2 b.2]
    --> x : Cf 6
    --> ⊢ ∑ i ∈ range 11, ∑ i_1 ∈ range 11, ∑ i_2 ∈ range (H.ne (B.am i)), ∑ i_3 ∈ range (B.nc (B.am i_1)), ‖an (B.φ i_1 i_3) (an (H.e B i i_2) f) x‖ ^ 2 = …
    · simp only [(an_an d x).2 (H.de ..) (B.dφ ..)]; /-> ⊢ ∑ x_1 ∈ range 11, ∑ x_2 ∈ range 11, ∑ x_3 ∈ range (H.ne (B.am x_1)), ∑ x_4 ∈ range (B.nc (B.am x_2)), ‖ip (fun p => H.e B x_1 x_3 p.1 * B.φ x_2 x_4 p.2) …‖ ^ 2 = K1 B H fun p => f (Fin.cons p.1 (Fin.cons p.2 x)) -/ rfl
  have two {f : Cf 8 → ℂ} (d : Dec f) : ∑ l ∈ range 13, ∑ e ∈ range 2, ∑ p ∈ range (P.nb (P.aL l) e), ∑ q ∈ range (P.nb (P.aL l) e),
      S.dS e l p q * (Γ f (P.pa l p) (P.pb l p) (P.pa l q) (P.pb l q) + Γ f (P.pb l p) (P.pa l p) (P.pb l q) (P.pa l q) + P.sg e * (Γ f (P.pa l p) (P.pb l p) (P.pb l q) (P.pa l q) + Γ f (P.pb l p) (P.pa l p) (P.pa l q) (P.pb l q)))
      ≤ h2 (fun x => (E.v x)⁻¹) 0 1 f + 7⁻¹ * (K f + K fun x => f (x ∘ Equiv.swap 0 1)) := by
    obtain ⟨a, la, ha⟩ := k1 d; obtain ⟨b, lb, hb⟩ := k1 (d.perm (Equiv.swap 0 1))
    --> a : ℝ;  la : a ≤ K f;  ha : HI (fun x => K1 B H fun p => f (Fin.cons p.1 (Fin.cons p.2 x))) a;  b : ℝ
    --> lb : b ≤ K fun x => f (x ∘ ⇑(Equiv.swap 0 1))
    --> hb : HI (fun x => K1 B H fun p => f (Fin.cons p.1 (Fin.cons p.2 x) ∘ ⇑(Equiv.swap 0 1))) b
    have g a b c e := HI.rc ((on.d b).an ((on.d a).an d)) ((on.d e).an ((on.d c).an d))
    --> g : ∀ (a b c e : ℕ), HI (fun x => rc (an (B.o b) (an (B.o a) f) x) (an (B.o e) (an (B.o c) f) x)) (ip (an (B.o b) (an (B.o a) f)) (an (B.o e) (an (B.o c) f))).re
    have w : HI (fun x : Cf 6 => pot (fun p : S2 => (E.v (p.1-p.2))⁻¹) fun p => f (Fin.cons p.1 (Fin.cons p.2 x))) (h2 (fun x => (E.v x)⁻¹) 0 1 f) := by
      have := int_cons2 (d.cj.mul ((S.bw.comp (u := fun x : Cf 8 => x 0-x 1) (by fun_prop)).dec d))
      have e (x : Cf 6) := ip_pot (fun p : S2 => (E.v (p.1-p.2))⁻¹) fun p => f (Fin.cons p.1 (Fin.cons p.2 x))
      --> e : ∀ (x : Cf 6), (ip (fun p => f (Fin.cons p.1 (Fin.cons p.2 x))) fun x_1 => ↑(E.v (x_1.1 - x_1.2))⁻¹ * f (Fin.cons x_1.1 (Fin.cons x_1.2 x))) = ↑(pot (fun p => (E.v (p.1 - p.2))⁻¹) fun p => f (Fin.cons p.1 (Fin.cons p.2 x)))
      have e2 := ip_pot (fun x : Cf 8 => (E.v (x 0-x 1))⁻¹) f
      --> e2 : (ip f fun x => ↑(E.v (x 0 - x 1))⁻¹ * f x) = ↑(pot (fun x => (E.v (x 0 - x 1))⁻¹) f)
      unfold ip at e e2; simp only [Fin.cons_zero, Fin.cons_one, e, e2, integral_complex_ofReal, Complex.ofReal_inj] at this
      --> e : ∀ (x : Cf 6), ∫ (x_1 : S2), (starRingEnd ℂ) (… x_1) * (fun x_2 => ↑(E.v (x_2.1 - x_2.2))⁻¹ * f (Fin.cons x_2.1 (Fin.cons x_2.2 x))) x_1 = …
      --> e2 : ∫ (x : Cf 8), (starRingEnd ℂ) (f x) * (fun x => ↑(E.v (x 0 - x 1))⁻¹ * f x) x = …
      --> this : Integrable (fun x => ↑(pot (fun p => (E.v (p.1 - p.2))⁻¹) fun p => f (Fin.cons p.1 (Fin.cons p.2 x)))) volume ∧ pot (fun x => (E.v (x 0 - x 1))⁻¹) f = ∫ (x : Cf 6), pot (fun p => (E.v (p.1 - p.2))⁻¹) fun p => f (Fin.cons p.1 (Fin.cons p.2 x))
      exact ⟨this.1.re, this.2⟩
    refine le_trans ((HI.sum _ fun l => HI.sum _ fun e => HI.sum _ fun p => HI.sum _ fun q => (((g ..).add (g ..)).add (((g ..).add (g ..)).mul _)).mul _).le (w.add ((ha.add hb).mul 7⁻¹)) (.of_forall fun x => ?_)) (by linarith)
    --> x : Cf 6  ⊢ (long)
    obtain ⟨dg, aa⟩ := an_an d x
    --> dg : Dec fun p => f (Fin.cons p.1 (Fin.cons p.2 x))
    --> aa : ∀ {φ χ : Space → ℂ}, Dec φ → Dec χ → an χ (an φ f) x = ip (fun p => φ p.1 * χ p.2) fun p => f (Fin.cons p.1 (Fin.cons p.2 x))
    --> ⊢ (long)
    simp only [cons_sw]; refine le_of_eq_of_le ?_ (S.baz dg)
    have k e l p : ip (P.sy e (P.pr l p)) (fun p => f (Fin.cons p.1 (Fin.cons p.2 x))) = an (B.o (P.pb l p)) (an (B.o (P.pa l p)) f) x + P.sg e * an (B.o (P.pa l p)) (an (B.o (P.pb l p)) f) x := by
      refine (ip_addl (P.dpr ..) ((P.dpr ..).sw.cmul _) dg).trans ?_
      --> ⊢ ((ip (P.pr l p) …) + ip (fun x => ↑(P.sg e) * P.pr l p (Prod.swap x)) fun p => f (Fin.cons p.1 (Fin.cons p.2 x))) = …
      rw [ip_mull, Complex.conj_ofReal, aa (on.d _) (on.d _), aa (on.d _) (on.d _)]; congr 3; /-> ⊢ (fun x => P.pr l p (Prod.swap x)) = fun p_1 => B.o (P.pb l p) p_1.1 * B.o (P.pa l p) p_1.2 -/ exact funext fun _ => mul_comm _ _
    sc l hl; sc e he; rw [quad]; sc p hp; sc q hq; rw [k, k, P.sg_]; congr 1; /-> l : ℕ;  hl : l ∈ range 13;  e : ℕ;  he : e ∈ range 2;  p : ℕ;  hp : p ∈ range (P.nb (P.aL l) e);  q : ℕ;  hq : q ∈ range (P.nb (P.aL l) e)  ⊢ (long) -/ split_ifs <;> simp [rc] <;> ring
  have o1 := sum_le_sum (s := univ) fun σ _ => one (T σ)
  --> o1 : ∑ i, ((s2 B.NM fun a c => S.Bf a c * (ip (an (B.o a) (Ψ i)) (an (B.o c) (Ψ i))).re) + K (Ψ i)) ≤ ∑ i, (h1 0.499974 (U.Vn U.P) 0 (Ψ i) + 2.485 * nn (Ψ i))
  have o2 := sum_le_sum (s := univ) fun σ _ => two (F.d σ)
  have ks : ∑ σ, K (fun x => Ψ σ (x ∘ Equiv.swap 0 1)) = ∑ σ, K (Ψ σ) := by
    rw [← sum_perm _ (Equiv.swap 0 1)]; sc σ hσ; simp only [K, F.a, nn, an, ip_mulr, sgn_swap (show (0 : Fin 8) ≠ 1 by decide)]; /-> σ : Fin 8 → Bool;  hσ : σ ∈ univ  ⊢ ∑ x ∈ range 11, ∑ x_1 ∈ range (H.ne (B.am x)), ∫ (x_2 : Cf 7), ‖-1 * ip (H.e B x x_1) fun x => Ψ σ (Fin.cons x x_2)‖ ^ 2 = ∑ u ∈ range 11, ∑ b ∈ range (H.ne (B.am u)), ∫ (x : Cf 7), ‖ip (H.e B u b) fun y => Ψ σ (Fin.cons y x)‖ ^ 2 -/ simp
  rw [rip_self] at n1
  --> n1 : ∑ σ, nn (Ψ σ) = 1
  rw [sum_add_distrib, sum_add_distrib, ← mul_sum, n1] at o1
  --> o1 : (∑ x, s2 B.NM fun a c => S.Bf a c * (ip (an (B.o a) (Ψ x)) (an (B.o c) (Ψ x))).re) + ∑ x, K (Ψ x) ≤ ∑ x, h1 0.499974 (U.Vn U.P) 0 (Ψ x) + 2.485 * 1
  rw [sum_add_distrib, ← mul_sum, sum_add_distrib, ks] at o2
  --> o2 : ∑ i, ∑ l ∈ range 13, ∑ e ∈ range 2, ∑ p ∈ range (P.nb (P.aL l) e), ∑ q ∈ range (P.nb (P.aL l) e), S.dS e l p q * (Γ (Ψ i) (P.pa l p) (P.pb l p) (P.pa l q) (P.pb l q) + Γ (Ψ i) (P.pb l p) (P.pa l p) (P.pb l q) (P.pa l q) + P.sg e * (Γ (Ψ i) (P.pa l p) (P.pb l p) (P.pb l q) (P.pa l q) + Γ (Ψ i) (P.pb l p) (P.pa l p) (P.pa l q) (P.pb l q))) ≤ ∑ x, h2 (fun x => (E.v x)⁻¹) 0 1 (Ψ x) + 7⁻¹ * (∑ x, K (Ψ x) + ∑ σ, K (Ψ σ))
  have g2 a b c d : ∑ σ, Γ (Ψ σ) a b c d = 56⁻¹ * ∑ s, ∑ t, r2 Ψ B.o s a t b s c t d := by
    rw [sum_spin, mul_sum]; sc s hs; rw [sum_spin, mul_sum]; sc t ht; rw [r2, inv_mul_cancel_left₀ (by norm_num)]; /-> s : Bool;  hs : s ∈ univ;  t : Bool;  ht : t ∈ univ  ⊢ ∑ x, Γ (Ψ (Fin.cons s (Fin.cons t x))) a b c d = rip (An t (B.o b) (An s (B.o a) Ψ)) (An t (B.o d) (An s (B.o c) Ψ)) -/ rfl
  have := A.trans (add_le_add (le_of_eq_of_le ?_ (mul_le_mul_of_nonneg_left (le_sub_iff_add_le.2 o1) (show 0 ≤ 8 by simp))) (le_of_eq_of_le ?_ (mul_le_mul_of_nonneg_left o2 (show 0 ≤ 28 by simp))))
  --> this : S.low + 19.88 + 28 * S.kap ≤ 8 * (∑ x, h1 0.499974 (U.Vn U.P) 0 (Ψ x) + 2.485 * 1 - ∑ x, K (Ψ x)) + 28 * (∑ x, h2 (fun x => (E.v x)⁻¹) 0 1 (Ψ x) + 7⁻¹ * (∑ x, K (Ψ x) + ∑ σ, K (Ψ σ)))
  · linarith only [this, L, e]
  --> ⊢ (s2 B.NM fun a c => S.Bf a c * ∑ s, r1 Ψ B.o s a s c) = 8 * ∑ x, s2 B.NM fun a c => S.Bf a c * (ip (an (B.o a) (Ψ x)) (an (B.o c) (Ψ x))).re
  · simp only [s2, sum_comm (s := (univ : Finset (Fin 8 → Bool))) (t := range _)]; rw [mul_sum]; sc a ha; rw [mul_sum]; sc c hc
    --> a : ℕ;  ha : a ∈ range B.NM;  c : ℕ;  hc : c ∈ range B.NM
    --> ⊢ S.Bf a c * ∑ s, r1 Ψ B.o s a s c = 8 * ∑ x, S.Bf a c * (ip (an (B.o a) (Ψ x)) (an (B.o c) (Ψ x))).re
    rw [← mul_sum, sum_spin]; simp only [r1, ← mul_sum, rip, An]; /-> ⊢ S.Bf a c * (8 * ∑ i, ∑ σ, (ip (an (B.o a) (Ψ (Fin.cons i σ))) (an (B.o c) (Ψ (Fin.cons i σ)))).re) = 8 * (S.Bf a c * ∑ s, ∑ x, (ip (an (B.o a) (Ψ (Fin.cons s x))) (an (B.o c) (Ψ (Fin.cons s x)))).re) -/ ring
  · simp only [sum_comm (s := (univ : Finset (Fin 8 → Bool))) (t := range _)]
    iterate 4 (rw [mul_sum]; refine sum_congr rfl fun _ _ => ?_)
    --> x✝⁷ : ℕ;  x✝⁶ : x✝⁷ ∈ range 13;  x✝⁵ : ℕ;  x✝⁴ : x✝⁵ ∈ range 2;  x✝³ : ℕ
    --> x✝² : x✝³ ∈ range (P.nb (P.aL x✝⁷) x✝⁵);  x✝¹ : ℕ;  x✝ : x✝¹ ∈ range (P.nb (P.aL x✝⁷) x✝⁵)  ⊢ (long)
    simp only [← mul_sum, sum_add_distrib, g2, R.ex (P.pa _ _) (P.pb _ _)]; ring
end
end
section
noncomputable section
open MeasureTheory Finset ComplexConjugate
def PauliC (f : Cf 8 → ℂ) := ∀ i j : Fin 8, i ≠ j → (i.val < 4 ↔ j.val < 4) → ∀ x : Cf 8, f (x ∘ Equiv.swap i j) = -f x
set_option maxHeartbeats 1000000 in
lemma cutoff {θ} {V w : Space → ℝ} (bV : Bd fun x => (V x : ℂ)) (bw : Bd fun x => (w x : ℂ)) (H : ∀ ψ, Mol.IsState ψ → 0 ≤ Hq θ V w fun x => ψ x) {f} (c : C1 f) (p : PauliC f) : 0 ≤ Hq θ V w f := by
  have b1 (i : Fin 8) := bV.comp (u := fun x : Cf 8 => x i) (by fun_prop)
  --> b1 : ∀ (i : Fin 8), Bd fun x => ↑(V (x i))
  have b2 (i j : Fin 8) := bw.comp (u := fun x : Cf 8 => x i - x j) (by fun_prop)
  --> b2 : ∀ (i j : Fin 8), Bd fun x => ↑(w (x i - x j))
  have A {f} (t : Tst f) (p : PauliC f) : 0 ≤ Hq θ V w f := by
    have d (L : ℂ →L[ℝ] ℝ) v : dd v (fun x => (L (f x) : ℂ)) = fun x => (L (dd v f x) : ℂ) := funext fun x => congrArg (· v) ((Complex.ofRealCLM.comp L).hasFDerivAt.comp x (t.c1.df x).hasFDerivAt).fderiv
    have a (L : ℂ →L[ℝ] ℝ) : 0 ≤ Hq θ V w fun x => L (f x) := by
      have e (r : ℝ) : Hq θ V w (fun x => (r • L) (f x)) = r^2 * Hq θ V w fun x => L (f x) := by
        have k w (g : Cf 8 → ℂ) : pot w (fun x => (r • L) (g x)) = r^2 * pot w fun x => L (g x) := by simp [pot, ← integral_const_mul, mul_pow, mul_left_comm]
        simp only [Hq, h1, h2, Ti, d, nn_pot, k, mul_left_comm _ (r^2), ← mul_sum, ← mul_add]
      have cs (L : ℂ →L[ℝ] ℝ) : HasCompactSupport fun x => L (f x) := t.2.comp_left L.map_zero
      rcases (show 0 ≤ ∫ x, L (f x)^2 by positivity).eq_or_lt with z | z
      --> z : 0 = ∫ (x : Cf 8), L (f x) ^ 2
      · have u x : L (f x) = (((0:ℝ) • L) (f x)) := by
          by_contra h
          --> h : ¬L (f x) = (0 • L) (f x)  ⊢ False
          exact (((L.continuous.comp t.1.continuous).fun_pow 2).integral_pos_of_hasCompactSupport_nonneg_nonzero (μ := volume) ((cs L).comp_left (g := (·^2)) (by simp)) (fun _ => sq_nonneg _) (x := x) (by simpa using h)).ne z
        rw [funext fun x => congrArg Complex.ofReal (u x), e]; /-> ⊢ 0 ≤ 0 ^ 2 * Hq θ V w fun x => ↑(L (f x)) -/ simp
      --> z : 0 < ∫ (x : Cf 8), L (f x) ^ 2
      obtain ⟨r, r0, hr⟩ : ∃ r : ℝ, 0 < r ∧ r^2 = (∫ x, L (f x)^2)⁻¹ := ⟨Real.sqrt _, Real.sqrt_pos.2 (inv_pos.2 z), Real.sq_sqrt (inv_pos.2 z).le⟩
      have := H (fun x => (r • L) (f x)) ⟨(r • L).contDiff.comp t.1, cs (r • L), fun i j a b x => by simp only [p i j a b, map_neg], by simp [mul_pow, integral_const_mul, hr, z.ne']⟩
      --> this : 0 ≤ Hq θ V w fun x => ↑((r • L) (f x))
      rw [e] at this; /-> this : 0 ≤ r ^ 2 * Hq θ V w fun x => ↑(L (f x)) -/ exact nonneg_of_mul_nonneg_right this (by positivity)
    have k {w : Cf 8 → ℝ} {g} (b : Bd fun x => (w x : ℂ)) (d : Dec g) : pot w g = pot w (fun x => Complex.reCLM (g x)) + pot w fun x => Complex.imCLM (g x) := by
      have r : Dec fun x => (Complex.reCLM (g x) : ℂ) := by convert (d.add d.cj).cmul 2⁻¹ using 2; simp [Complex.re_eq_add_conj]; /-> x✝ : Cf 8  ⊢ (g x✝ + (starRingEnd ℂ) (g x✝)) / 2 = 2⁻¹ * (g x✝ + (starRingEnd ℂ) (g x✝)) -/ ring
      have i : Dec fun x => (Complex.imCLM (g x) : ℂ) := by convert (d.sub d.cj).cmul (2*Complex.I)⁻¹ using 2; /-> x✝ : Cf 8  ⊢ ↑(Complex.imCLM (g x✝)) = (2 * Complex.I)⁻¹ * (g x✝ - (starRingEnd ℂ) (g x✝)) -/ rw [Complex.imCLM_apply, Complex.im_eq_sub_conj, div_eq_inv_mul]
      exact (((HI.pot b r).add (HI.pot b i)).of fun x => by simp only [← rc_self]; simp [rc]; ring).2.symm
    refine (add_nonneg (a Complex.reCLM) (a Complex.imCLM)).trans_eq ?_
    --> ⊢ ((Hq θ V w fun x => ↑(Complex.reCLM (f x))) + Hq θ V w fun x => ↑(Complex.imCLM (f x))) = Hq θ V w f
    simp only [Hq, h1, h2, Ti, d, nn_pot, k (b1 _) t.c1.dec, k (b2 _ _) t.c1.dec, k (w := fun _ => 1) (Bd.const _) (t.c1.d _), mul_add, sum_add_distrib]; ring
  obtain ⟨β, tb, b0, bs⟩ : ∃ β, Tst β ∧ β 0 = 1 ∧ ∀ (π : Equiv.Perm (Fin 8)) (x : Cf 8), β (x ∘ π) = β x := by
    let b : ContDiffBump (0 : Space) := ⟨1, 2, one_pos, one_lt_two⟩
    refine ⟨fun x => ∏ i, (b (x i) : ℂ), ⟨contDiff_prod fun i _ => Complex.ofRealCLM.contDiff.comp (b.contDiff.comp (contDiff_apply _ _ i)), ?_⟩, ?_, fun π x => Equiv.prod_comp π fun i => (b (x i) : ℂ)⟩
    --> ⊢ HasCompactSupport fun x => ∏ i, ↑(↑b (x i))
    · exact HasCompactSupport.of_support_subset_isCompact (isCompact_univ_pi fun _ => b.hasCompactSupport) fun x h i _ => subset_tsupport _ (Complex.ofReal_ne_zero.1 (prod_ne_zero_iff.1 h i (mem_univ _)))
    --> ⊢ (fun x => ∏ i, ↑(↑b (x i))) 0 = 1
    · simp [b.one_of_mem_closedBall (Metric.mem_closedBall_self zero_le_one)]
  have sm (t : ℝ) : ContDiff ℝ (⊤ : ℕ∞) fun x => β (t • x) * f x := (tb.1.comp (contDiff_const_smul t)).mul c.sm
  have d (t : ℝ) v : dd v (fun x => β (t • x) * f x) = fun x => β (t • x) * dd v f x + t * dd v β (t • x) * f x := by
    ext x; refine (congrArg (· v) (((tb.c1.df (t • x)).hasFDerivAt.comp x ((hasFDerivAt_id x).const_smul t)).fun_mul (c.df x).hasFDerivAt).fderiv).trans ?_
    --> x : Cf 8
    --> ⊢ ((β ∘ HSMul.hSMul t) x • fderiv ℝ f x + f x • fderiv ℝ β (t • x) ∘SL (t • ContinuousLinearMap.id ℝ (Cf 8))) v = …
    simp [dd]; /-> ⊢ f x * (↑t * (fderiv ℝ β (t • x)) v) = ↑t * (fderiv ℝ β (t • x)) v * f x -/ ring
  have k {w : Cf 8 → ℝ} {g γ : Cf 8 → ℂ} (b : Bd fun x => (w x : ℂ)) (d : Dec g) (cγ : Continuous γ) (bγ : Bd γ) : ContinuousAt (fun t : ℝ => pot w fun x => β (t • x) * g x + t * γ (t • x) * f x) 0 := by
    obtain ⟨mw, W, hW⟩ := b; obtain ⟨_, G, hG⟩ := bγ; obtain ⟨_, C, hC⟩ := tb.c1.dec.bd
    --> mw : Measurable fun x => ↑(w x);  W : ℝ;  hW : ∀ (x : Cf 8), ‖(fun x => ↑(w x)) x‖ ≤ W
    --> left✝¹ : Measurable γ;  G : ℝ;  hG : ∀ (x : Cf 8), ‖γ x‖ ≤ G;  left✝ : Measurable β;  C : ℝ
    --> hC : ∀ (x : Cf 8), ‖β x‖ ≤ C
    have mw : Measurable w := Complex.measurable_re.comp mw
    have := d.1; have := c.dec.1; have := tb.1.continuous
    --> this✝¹ : Measurable g;  this✝ : Measurable f;  this : Continuous β
    have := (norm_nonneg _).trans (hW 0)
    --> this : 0 ≤ W
    refine continuousAt_of_dominated (bound := fun x => W * (2*C^2*‖g x‖^2 + 2*G^2*‖f x‖^2)) (.of_forall fun t => Measurable.aestronglyMeasurable (by fun_prop)) ?_ (((d.int2.const_mul _).add (c.dec.int2.const_mul _)).const_mul _) (.of_forall fun x => Continuous.continuousAt (by fun_prop))
    --> ⊢ ∀ᶠ (x : ℝ) in nhds 0, ∀ᵐ (a : Cf 8), ‖w a * ‖(fun x_1 => β (x • x_1) * g x_1 + ↑x * γ (x • x_1) * f x_1) a‖ ^ 2‖ ≤ W * (2 * C ^ 2 * ‖g a‖ ^ 2 + 2 * G ^ 2 * ‖f a‖ ^ 2)
    filter_upwards [Metric.closedBall_mem_nhds (0:ℝ) one_pos] with t ht; refine .of_forall fun x => norm_mul_le_of_le (by simpa using hW x) ?_
    --> t : ℝ;  ht : t ∈ Metric.closedBall 0 1;  x : Cf 8
    --> ⊢ ‖‖β (t • x) * g x + ↑t * γ (t • x) * f x‖ ^ 2‖ ≤ 2 * C ^ 2 * ‖g x‖ ^ 2 + 2 * G ^ 2 * ‖f x‖ ^ 2
    rw [norm_pow, norm_norm]
    --> ⊢ ‖β (t • x) * g x + ↑t * γ (t • x) * f x‖ ^ 2 ≤ 2 * C ^ 2 * ‖g x‖ ^ 2 + 2 * G ^ 2 * ‖f x‖ ^ 2
    refine (pow_le_pow_left₀ (norm_nonneg _) (norm_add_le_of_le (norm_mul_le_of_le (hC _) le_rfl) (norm_mul_le_of_le (norm_mul_le_of_le (show ‖(t:ℂ)‖ ≤ 1 by simpa using ht) (hG _)) le_rfl)) 2).trans ?_
    --> ⊢ (C * ‖g x‖ + 1 * G * ‖f x‖) ^ 2 ≤ 2 * C ^ 2 * ‖g x‖ ^ 2 + 2 * G ^ 2 * ‖f x‖ ^ 2
    nlinarith [sq_nonneg (C*‖g x‖-G*‖f x‖)]
  have k0 {w : Cf 8 → ℝ} (b : Bd fun x => (w x : ℂ)) : ContinuousAt (fun t : ℝ => pot w fun x => β (t • x) * f x) 0 := by simpa using k b c.dec continuous_const (Bd.const 0)
  have ct : ContinuousAt (fun t : ℝ => Hq θ V w fun x => β (t • x) * f x) 0 := by
    simp only [Hq, h1, h2, Ti, d, nn_pot]
    --> ⊢ ContinuousAt (fun t => ∑ i, ((θ * ∑ x, pot (fun x => 1) fun x_1 => β (t • x_1) * dd (Pi.single i (ee x)) f x_1 + ↑t * dd (Pi.single i (ee x)) β (t • x_1) * f x_1) + pot (fun x => V (x i)) fun x => β (t • x) * f x) + ∑ i, ∑ j, (if i = j then 0 else 2⁻¹) * pot (fun x => w (x i - x j)) fun x => β (t • x) * f x) 0
    exact (tendsto_finset_sum _ fun i _ => ((tendsto_finset_sum _ fun j _ => (k (w := fun _ => 1) (Bd.const _) (c.d _) (sm_dd tb.1 _).continuous (tb.c1.d _).bd).tendsto).const_mul θ).add (k0 (b1 i))).add
      (tendsto_finset_sum _ fun i _ => tendsto_finset_sum _ fun j _ => (k0 (b2 i j)).tendsto.const_mul _)
  simpa [b0] using ge_of_tendsto (ct.tendsto.mono_left (nhdsWithin_le_nhds (s := {0}ᶜ))) (eventually_nhdsWithin_of_forall fun t (ht : t ≠ 0) =>
    A ⟨sm t, (tb.2.comp_smul ht).mul_right⟩ fun i j a b x => by rw [p i j a b, ← bs (Equiv.swap i j) (t • x), mul_neg]; /-> t : ℝ;  ht : t ≠ 0;  i j : Fin 8;  a : i ≠ j;  b : ↑i < 4 ↔ ↑j < 4;  x : Cf 8  ⊢ -(β (t • x ∘ ⇑(Equiv.swap i j)) * f x) = -(β ((t • x) ∘ ⇑(Equiv.swap i j)) * f x) -/ rfl)
end
end
section
noncomputable section
open MeasureTheory Finset ComplexConjugate
abbrev P4 := Equiv.Perm (Fin 4)
def p4 : Fin 24 → P4 := ![⟨![0,1,2,3],![0,1,2,3],by decide,by decide⟩,⟨![0,1,3,2],![0,1,3,2],by decide,by decide⟩,⟨![0,2,1,3],![0,2,1,3],by decide,by decide⟩,⟨![0,2,3,1],![0,3,1,2],by decide,by decide⟩,⟨![0,3,1,2],![0,2,3,1],by decide,by decide⟩,⟨![0,3,2,1],![0,3,2,1],by decide,by decide⟩,⟨![1,0,2,3],![1,0,2,3],by decide,by decide⟩,⟨![1,0,3,2],![1,0,3,2],by decide,by decide⟩,⟨![1,2,0,3],![2,0,1,3],by decide,by decide⟩,⟨![1,2,3,0],![3,0,1,2],by decide,by decide⟩,⟨![1,3,0,2],![2,0,3,1],by decide,by decide⟩,⟨![1,3,2,0],![3,0,2,1],by decide,by decide⟩,⟨![2,0,1,3],![1,2,0,3],by decide,by decide⟩,⟨![2,0,3,1],![1,3,0,2],by decide,by decide⟩,⟨![2,1,0,3],![2,1,0,3],by decide,by decide⟩,⟨![2,1,3,0],![3,1,0,2],by decide,by decide⟩,⟨![2,3,0,1],![2,3,0,1],by decide,by decide⟩,⟨![2,3,1,0],![3,2,0,1],by decide,by decide⟩,⟨![3,0,1,2],![1,2,3,0],by decide,by decide⟩,⟨![3,0,2,1],![1,3,2,0],by decide,by decide⟩,⟨![3,1,0,2],![2,1,3,0],by decide,by decide⟩,⟨![3,1,2,0],![3,1,2,0],by decide,by decide⟩,⟨![3,2,0,1],![2,3,1,0],by decide,by decide⟩,⟨![3,2,1,0],![3,2,1,0],by decide,by decide⟩]
lemma p4_bij : Function.Bijective p4 := (Fintype.bijective_iff_injective_and_card _).2 ⟨by decide +kernel, by simp [Fintype.card_perm, Nat.factorial]⟩
def emb (g : P4 × P4) : Equiv.Perm (Fin 8) := (finSumFinEquiv (m := 4) (n := 4)).permCongr (g.1.sumCongr g.2)
lemma emb_mul (g h) : emb (g*h) = emb g * emb h := by unfold emb; rw [← Equiv.permCongr_mul, Equiv.Perm.sumCongr_mul]; rfl
lemma emb_swap : ∀ i j : Fin 8, (i.val < 4 ↔ j.val < 4) → ∃ a b : Fin 4, emb (Equiv.swap a b, 1) = Equiv.swap i j ∨ emb (1, Equiv.swap a b) = Equiv.swap i j := by decide +kernel
def prd {n} (f : Fin n → Space → ℂ) (x : Cf n) := ∏ i, f i (x i)
lemma dprd {n} {f : Fin n → Space → ℂ} (h : ∀ i, Dec (f i)) : Dec (prd f) := by
  induction n with
  --> f : Fin 0 → Space → ℂ;  h : ∀ (i : Fin 0), Dec (f i)
  | zero => exact Dec.cpt continuous_of_discreteTopology (HasCompactSupport.of_compactSpace _)
  --> ih : ∀ {f : Fin n → Space → ℂ}, (∀ (i : Fin n), Dec (f i)) → Dec (prd f);  f : Fin (n + 1) → Space → ℂ
  --> h : ∀ (i : Fin (n + 1)), Dec (f i)
  | succ n ih => convert (h 0).tn (ih fun i => h i.succ) using 1; /-> ⊢ prd f = tn (f 0) (prd fun i => f i.succ) -/ exact funext fun _ => Fin.prod_univ_succ _
lemma ip_prd {n} (f g : Fin n → Space → ℂ) : ip (prd f) (prd g) = ∏ i, ip (f i) (g i) := by
  simp only [ip, prd, map_prod, ← prod_mul_distrib]; /-> ⊢ ∫ (x : Cf n), ∏ x_1, (starRingEnd ℂ) (f x_1 (x x_1)) * g x_1 (x x_1) = ∏ i, ∫ (x : Space), (starRingEnd ℂ) (f i x) * g i x -/ exact integral_fintype_prod_volume_eq_prod fun i y => conj (f i y) * g i y
lemma prd_up (f : Fin 8 → Space → ℂ) (i a x) : prd (Function.update f i a) x = a (x i) * ∏ j ∈ univ.erase i, f j (x j) := by
  rw [prd, ← mul_prod_erase _ _ (mem_univ i), Function.update_self]; congr 1; /-> ⊢ ∏ x_1 ∈ univ.erase i, Function.update f i a x_1 (x x_1) = ∏ j ∈ univ.erase i, f j (x j) -/ exact prod_congr rfl fun j h => by rw [Function.update_of_ne (ne_of_mem_erase h)]
lemma ip_up (f g : Fin 8 → Space → ℂ) (i a b) : ip (prd (Function.update f i a)) (prd (Function.update g i b)) = ip a b * ∏ j ∈ univ.erase i, ip (f j) (g j) := by
  rw [ip_prd, ← mul_prod_erase _ _ (mem_univ i)]; simp only [Function.update_self]; congr 1; /-> ⊢ ∏ x ∈ univ.erase i, ip (Function.update f i a x) (Function.update g i b x) = ∏ j ∈ univ.erase i, ip (f j) (g j) -/ exact prod_congr rfl fun j h => by simp only [Function.update_of_ne (ne_of_mem_erase h)]
lemma dd_prd {f : Fin 8 → Space → ℂ} (h : ∀ i, Nice (f i)) (v x) : dd v (prd f) x = ∑ i, prd (Function.update f i (dd (v i) (f i))) x := by
  refine (congrArg (· v) (HasFDerivAt.finset_prod (u := univ) fun i _ => ((h i).df (x i)).hasFDerivAt.comp x (hasFDerivAt_apply (𝕜 := ℝ) i x)).fderiv).trans ?_
  --> ⊢ (∑ i, (∏ j ∈ univ.erase i, (f j ∘ fun f => f j) x) • fderiv ℝ (f i) (x i) ∘SL ContinuousLinearMap.proj i) v = …
  simp [prd_up, dd, mul_comm]
lemma c1_prd {f : Fin 8 → Space → ℂ} (h : ∀ i, Nice (f i)) : C1 (prd f) :=
  ⟨contDiff_prod fun i _ => (h i).sm.comp (contDiff_apply _ _ i), dprd fun i => (h i).dec, fun v => by
    --> ⊢ Dec (dd v (prd f))
    rw [funext (dd_prd h v)]; /-> ⊢ Dec fun x => ∑ i, prd (Function.update f i (dd (v i) (f i))) x -/ exact Dec.sum _ fun i => dprd fun j => by rw [Function.update_apply]; split_ifs; /-> i j : Fin 8;  h✝ : j = i  ⊢ Dec (dd (v i) (f i)) -/ exacts [(h i).d _, (h j).dec]⟩
def Hs (θ : ℝ) (V w : Space → ℝ) (f g : Cf 8 → ℂ) : ℂ := ∑ i : Fin 8, (θ * ∑ k, ip (dd (Pi.single i (ee k)) f) (dd (Pi.single i (ee k)) g) + ip f fun x => V (x i) * g x) +
  ∑ i, ∑ j, (if i = j then 0 else 2⁻¹ : ℝ) * ip f fun x => w (x i - x j) * g x
lemma Hs_lc {θ} {V w : Space → ℝ} (bV : Bd fun x => (V x : ℂ)) (bw : Bd fun x => (w x : ℂ)) {ι} (s : Finset ι) (c) {f : ι → Cf 8 → ℂ} (h : ∀ i, C1 (f i)) :
    Hq θ V w (lc s c f) = ∑ b ∈ s, ∑ a ∈ s, c b * conj (c a) * Hs θ V w (f a) (f b) := by
  have k {f g : ι → Cf 8 → ℂ} (a : ∀ i, Dec (f i)) (b : ∀ i, Dec (g i)) : ip (lc s c f) (lc s c g) = ∑ p ∈ s ×ˢ s, c p.1 * conj (c p.2) * ip (f p.2) (g p.1) := by
    rw [ip_lcr (Dec.lc a) b]; /-> ⊢ ∑ i ∈ s, c i * ip (lc s c f) (g i) = ∑ p ∈ s ×ˢ s, c p.1 * (starRingEnd ℂ) (c p.2) * ip (f p.2) (g p.1) -/ simp only [ip_lcl a (b _), sum_product, mul_sum, mul_assoc]
  have m {w : Cf 8 → ℝ} (b : Bd fun x => (w x : ℂ)) : pot w (lc s c f) = ∑ p ∈ s ×ˢ s, c p.1 * conj (c p.2) * ip (f p.2) fun x => w x * f p.1 x := by
    rw [← k (fun i => (h i).dec) fun i => b.dec (h i).dec, ← ip_pot]; congr 1; ext; /-> x✝ : Cf 8  ⊢ ↑(w x✝) * lc s c f x✝ = lc s c (fun i x => ↑(w x) * f i x) x✝ -/ simp [lc, mul_sum, mul_left_comm]
  rw [← sum_product']
  --> ⊢ ↑(Hq θ V w (lc s c f)) = ∑ x ∈ s ×ˢ s, c x.1 * (starRingEnd ℂ) (c x.2) * Hs θ V w (f x.2) (f x.1)
  simp only [Hq, h1, h2, Ti, Complex.ofReal_add, Complex.ofReal_sum, Complex.ofReal_mul, ← ip_self, dd_lc fun i => (h i).df, k (fun i => (h i).d _) fun i => (h i).d _,
    fun i => m (bV.comp (u := fun x : Cf 8 => x i) (by fun_prop)), fun i j => m (bw.comp (u := fun x : Cf 8 => x i - x j) (by fun_prop))]
  --> ⊢ (∑ x, (↑θ * ∑ x_1, ∑ p ∈ s ×ˢ s, c p.1 * (starRingEnd ℂ) (c p.2) * ip (dd (Pi.single x (ee x_1)) (f p.2)) (dd (Pi.single x (ee x_1)) (f p.1)) + ∑ p ∈ s ×ˢ s, c p.1 * (starRingEnd ℂ) (c p.2) * ip (f p.2) fun x_1 => ↑(V (x_1 x)) * f p.1 x_1) + ∑ x, ∑ x_1, ↑(if x = x_1 then 0 else 2⁻¹) * ∑ p ∈ s ×ˢ s, c p.1 * (starRingEnd ℂ) (c p.2) * ip (f p.2) fun x_2 => ↑(w (x_2 x - x_2 x_1)) * f p.1 x_2) = …
  simp only [Hs, mul_add, mul_sum, sum_add_distrib, sum_comm (s := s ×ˢ s) (t := univ), mul_left_comm (Complex.ofReal _)]
lemma ip_two {f g : Fin 8 → Space → ℂ} (a : ∀ i, Dec (f i)) (b : ∀ i, Dec (g i)) {U B} (E : TE U B) {i j} (h : i ≠ j) :
    ip (prd f) (fun x => E.v (x i - x j) * prd g x) = E.Ω (ts (f i) (f j)) (ts (g i) (g j)) * ∏ k ∈ (univ.erase i).erase j, ip (f k) (g k) := by
  obtain ⟨π, rfl, rfl⟩ := two_perm h
  --> π : Equiv.Perm (Fin 8);  h : π 0 ≠ π 1
  --> ⊢ (ip (prd f) fun x => ↑(E.v (x (π 0) - x (π 1))) * prd g x) = E.Ω (ts (f (π 0)) (f (π 1))) (ts (g (π 0)) (g (π 1))) * ∏ k ∈ (univ.erase (π 0)).erase (π 1), ip (f k) (g k)
  trans ip (prd fun i => f (π i)) fun x => E.v (x 0 - x 1) * prd (fun i => g (π i)) x
  --> ⊢ … = ip (prd fun i => f (π i)) fun x => ↑(E.v (x 0 - x 1)) * prd (fun i => g (π i)) x
  · symm; rw [ip, ← int_perm _ π]; congr 1; ext x; /-> x : Cf 8  ⊢ (starRingEnd ℂ) (prd (fun i => f (π i)) (x ∘ ⇑π)) * (↑(E.v ((x ∘ ⇑π) 0 - (x ∘ ⇑π) 1)) * prd (fun i => g (π i)) (x ∘ ⇑π)) = (starRingEnd ℂ) (prd f x) * (fun x => …) x -/ simp only [prd, Function.comp, Equiv.prod_comp π fun i => f i (x i), Equiv.prod_comp π fun i => g i (x i)]
  --> ⊢ (ip (prd fun i => f (π i)) fun x => ↑(E.v (x 0 - x 1)) * prd (fun i => g (π i)) x) = …
  have : (univ.erase (π 0)).erase (π 1) = (univ.map ((Fin.succEmb 6).trans (Fin.succEmb 7))).map π.toEmbedding := by
    rw [show univ.map ((Fin.succEmb 6).trans (Fin.succEmb 7)) = (univ.erase 0).erase 1 by decide, map_erase, map_erase, map_univ_equiv]; /-> ⊢ (univ.erase (π 0)).erase (π 1) = (univ.erase ((Equiv.toEmbedding π) 0)).erase ((Equiv.toEmbedding π) 1) -/ rfl
  rw [this, prod_map, prod_map, ← ip_prd, ip, (int_cons2 ((dprd fun i => a (π i)).cj.mul ((E.bv.comp (u := fun x : Cf 8 => x 0-x 1) (by fun_prop)).dec (dprd fun i => b (π i))))).2, ip, ← integral_const_mul]
  congr 1; ext x; rw [TE.Ω, ip, ← integral_mul_const]; congr 1; ext p
  --> x : Cf 6;  p : S2  ⊢ (long)
  have e (f : Fin 8 → Space → ℂ) : prd f (Fin.cons p.1 (Fin.cons p.2 x)) = f 0 p.1 * (f 1 p.2 * prd (fun i : Fin 6 => f i.succ.succ) x) := by rw [prd, Fin.prod_univ_succ, Fin.prod_univ_succ]; /-> ⊢ f 0 (Fin.cons p.1 (Fin.cons p.2 x) 0) * (f (Fin.succ 0) (Fin.cons p.1 (Fin.cons p.2 x) (Fin.succ 0)) * ∏ i, f i.succ.succ (Fin.cons p.1 (Fin.cons p.2 x) i.succ.succ)) = … -/ rfl
  simp [e, ts, TE.mv]; ring
namespace TC
variable {U : TU} {B : TB U} {E : TE U B} (C : TC U B E)
def V (y : Space) := U.Vn U.M y + -(C.top/8)
lemma bV : Bd fun x => (C.V x : ℂ) := by simpa only [V, Complex.ofReal_add] using (U.bVn U.bM).add (Bd.const _)
lemma ho_spec {a c} (ha : a < B.NM) (hc : c < B.NM) : (0.500007 : ℝ) * ∑ k, ip (dd (ee k) (B.o a)) (dd (ee k) (B.o c)) + ip (B.o a) (fun x => C.V x * B.o c x) = (C.ho a c - if a = c then C.top/8 else 0 : ℝ) := by
  let h (f : Space → ℂ) := fun x => (-0.500007 : ℝ) * lap f x + U.Vn U.M x * f x
  have dh {f} (n : Nice f) : Dec (h f) := (n.dlap.cmul _).add ((U.bVn U.bM).dec n.dec)
  have ih {f g} (d : Dec g) (n : Nice f) : ip g (h f) = (-0.500007 : ℝ) * ip g (lap f) + ip g fun x => U.Vn U.M x * f x := by rw [← ip_mulr]; /-> ⊢ ip g (h f) = (ip g fun x => ↑(-0.500007) * lap f x) + ip g fun x => ↑(U.Vn U.M x) * f x -/ exact ip_addr d (n.dlap.cmul _) ((U.bVn U.bM).dec n.dec)
  have n u s : Nice (B.χ u s) := prim_nice ..
  have no a : Nice (B.o a) := B.nφ ..
  have p u v s t : ip (B.χ u s) (h (B.χ v t)) = (if u = v then C.hp (B.am v) s t else 0 : ℝ) := by
    have e : (fun x => U.Vn U.M x * B.χ v t x) = rl 3 (fun a => -U.ch a) fun a => rl U.nk U.um fun k x => (Real.exp (-U.ug k*‖x-ax (U.zn a)‖^2) : ℝ) * B.χ v t x := by
      ext x; /-> x : Space  ⊢ ↑(U.Vn U.M x) * B.χ v t x = rl 3 (fun a => -U.ch a) (fun a => …) x -/ simp only [TU.Vn, TU.M, U.Um_, rl, lc, Complex.ofReal_sum, Complex.ofReal_mul, sum_mul, mul_assoc]
    rw [ih (B.dχ ..) (n ..), e]; simp only [TB.χ, prim_ad _ _ _ _ (U.ug0 _), rl]
    --> ⊢ ↑(-0.500007) * ip (prim (mz u) (B.pm (B.am u) s)) (lap (prim (mz v) (B.pm (B.am v) t))) + ip (prim (mz u) (B.pm (B.am u) s)) (lc (range 3) (fun i => ↑(-U.ch i)) fun a => lc (range U.nk) (fun i => ↑(U.um i)) fun k x => ↑(Real.exp (-((B.pm (B.am v) t).a * U.ug k / ((B.pm (B.am v) t).a + U.ug k) * ((B.pm (B.am v) t).z - U.zn a) ^ 2))) * prim (mz v) ((B.pm (B.am v) t).ad (U.ug k) (U.zn a) ⋯) x) = …
    rw [ip_lcr (prim_dec ..) fun _ => Dec.lc fun _ => (prim_dec ..).cmul _]
    --> ⊢ … + ∑ i ∈ range 3, ↑(-U.ch i) * ip (prim (mz u) (B.pm (B.am u) s)) (lc (range U.nk) (fun i => ↑(U.um i)) fun x x_1 => ↑(Real.exp (-((B.pm (B.am v) t).a * U.ug x / ((B.pm (B.am v) t).a + U.ug x) * ((B.pm (B.am v) t).z - U.zn i) ^ 2))) * prim (mz v) ((B.pm (B.am v) t).ad (U.ug x) (U.zn i) ⋯) x_1) = …
    conv_lhs => enter [2, 2, a]; rw [ip_lcr (prim_dec ..) fun _ => (prim_dec ..).cmul _]
    --> ⊢ (… + ∑ a ∈ range 3, ↑(-U.ch a) * ∑ i ∈ range U.nk, ↑(U.um i) * ip (prim (mz u) (B.pm (B.am u) s)) fun x => ↑(Real.exp (-((B.pm (B.am v) t).a * U.ug i / ((B.pm (B.am v) t).a + U.ug i) * ((B.pm (B.am v) t).z - U.zn a) ^ 2))) * prim (mz v) ((B.pm (B.am v) t).ad (U.ug i) (U.zn a) ⋯) x) = …
    simp only [ip_mulr, ip_prim U]; rw [lap_prim, prim_gp, ip_gp U]
    by_cases z : u = v
    --> z : u = v  ⊢ (long)
    · subst z; rw [gf01 U]; /-> e : (fun x => ↑(U.Vn U.M x) * B.χ u t x) = rl 3 (fun a => -U.ch a) fun a => rl U.nk U.um fun k x => … * B.χ u t x  ⊢ (long) -/ simp [B.mza, C.hp_, C.gv_, TB.pm, Pm.ad, sub_eq_add_neg]
    --> z : ¬u = v  ⊢ (long)
    · simp [z, mz_inj]
  have q : ip (B.o a) (h (B.o c)) = C.ho a c := by
    have : h (B.o c) = rl (B.n (B.am (B.lab c))) (B.C (B.am (B.lab c)) (B.idx c)) fun t => h (B.χ (B.lab c) t) := by
      ext x; simp only [h, TB.o, TB.φ, rl, lap_lc (n _)]; simp only [lc, mul_sum, ← sum_add_distrib]; sc t ht; /-> x : Space;  t : ℕ;  ht : t ∈ range (B.n (B.am (B.lab c)))  ⊢ ↑(-0.500007) * (↑(B.C (B.am (B.lab c)) (B.idx c) t) * lap (B.χ (B.lab c) t) x) + ↑(U.Vn U.M x) * (↑(B.C (B.am (B.lab c)) (B.idx c) t) * B.χ (B.lab c) t x) = ↑(B.C (B.am (B.lab c)) (B.idx c) t) * (↑(-0.500007) * lap (B.χ (B.lab c) t) x + ↑(U.Vn U.M x) * B.χ (B.lab c) t x) -/ ring
    rw [this]; refine (ip_rll (B.dχ _) (Dec.rl fun _ => dh (n ..)) fun s _ => ip_rlr (B.dχ ..) (fun _ => dh (n ..)) fun t _ => p ..).trans ?_
    --> ⊢ ↑(∑ i ∈ range (B.n (B.am (B.lab a))), B.C (B.am (B.lab a)) (B.idx a) i * ∑ i_1 ∈ range (B.n (B.am (B.lab c))), B.C (B.am (B.lab c)) (B.idx c) i_1 * if B.lab a = B.lab c then C.hp (B.am (B.lab c)) i i_1 else 0) = ↑(C.ho a c)
    by_cases z : B.lab a = B.lab c <;> simp [C.ho_, z]
  simp only [V, Complex.ofReal_add, add_mul]
  --> ⊢ (… + ip (B.o a) fun x => ↑(U.Vn U.M x) * B.o c x + ↑(-(C.top / 8)) * B.o c x) = …
  rw [ip_addr (no a).dec ((U.bVn U.bM).dec (no c).dec) ((no c).dec.cmul _), ip_mulr, B.o_on ha hc, Complex.ofReal_sub, ← q, ih (no a).dec (no c), ip_lap (no a) (no c)]
  --> ⊢ … + ((ip (B.o a) fun x => ↑(U.Vn U.M x) * B.o c x) + ↑(-(C.top / 8)) * if a = c then 1 else 0) = (↑(-0.500007) * -∑ k, ip (dd (ee k) (B.o a)) (dd (ee k) (B.o c)) + ip (B.o a) fun x => ↑(U.Vn U.M x) * B.o c x) - ↑(if a = c then C.top / 8 else 0)
  split_ifs <;> push_cast <;> ring
def mis (a b : Fin 8 → ℕ) (i : Fin 8) : ℕ := if a i = b i then 0 else 1
def KK (a b : Fin 8 → ℕ) : ℝ := ∑ i, ∑ j, if i ≠ j ∧ ∑ k, mis a b k = mis a b i + mis a b j then C.Hp (a i) (a j) (b i) (b j) else 0
lemma Hs_prd {a b : Fin 8 → ℕ} (ha : ∀ i, a i < B.NM) (hb : ∀ i, b i < B.NM) (l : ∑ i, B.lab (a i) = ∑ i, B.lab (b i)) :
    Hs 0.500007 C.V E.v (prd fun i => B.o (a i)) (prd fun i => B.o (b i)) = C.KK a b := by
  have no a : Nice (B.o a) := B.nφ ..
  have d (a : Fin 8 → ℕ) i v : dd (Pi.single i v) (prd fun i => B.o (a i)) = prd (Function.update (fun i => B.o (a i)) i (dd v (B.o (a i)))) := by
    ext x; /-> x : Fin 8 → Space  ⊢ dd (Pi.single i v) (prd fun i => B.o (a i)) x = prd … x -/ rw [dd_prd fun _ => no _, Fintype.sum_eq_single i fun j h => by simp [prd_up, h, dd], Pi.single_eq_same]
  have v (f g : Fin 8 → Space → ℂ) i : ip (prd f) (fun x => C.V (x i) * prd g x) = ip (f i) (fun y => C.V y * g i y) * ∏ j ∈ univ.erase i, ip (f j) (g j) := by
    rw [← ip_up, Function.update_eq_self]; congr 1; ext x; /-> x : Cf 8  ⊢ ↑(C.V (x i)) * prd g x = prd (Function.update g i fun y => ↑(C.V y) * g i y) x -/ rw [prd_up, prd, ← mul_prod_erase _ _ (mem_univ i), mul_assoc]
  rw [Hs, ← sum_add_distrib, KK, Complex.ofReal_sum]; sc i hi
  --> i : Fin 8;  hi : i ∈ univ  ⊢ (long)
  simp only [d, v, ip_up]; rw [← sum_mul, ← mul_assoc, ← add_mul, C.ho_spec (ha i) (hb i)]
  --> ⊢ (↑(C.ho (a i) (b i) - if a i = b i then C.top / 8 else 0) * ∏ j ∈ univ.erase i, ip (B.o (a j)) (B.o (b j)) + ∑ j, ↑(if i = j then 0 else 2⁻¹) * ip (prd fun i => B.o (a i)) fun x => ↑(E.v (x i - x j)) * prd (fun i => B.o (b i)) x) = ↑(∑ j, if i ≠ j ∧ ∑ k, mis a b k = mis a b i + mis a b j then C.Hp (a i) (a j) (b i) (b j) else 0)
  have sv (z : ℂ) : z = ∑ j, if i = j then 0 else z/7 := by simp [sum_ite, filter_ne]; /-> ⊢ z = 7 * (z / 7) -/ ring
  rw [sv (_ * _), ← sum_add_distrib, Complex.ofReal_sum]; sc j hj
  --> j : Fin 8;  hj : j ∈ univ
  --> ⊢ ((if i = j then 0 else (… * …) / 7) + …) = ↑(if … then C.Hp (a i) (a j) (b i) (b j) else 0)
  by_cases h : i = j; /-> h : i = j -/ · simp [h]
  --> h : ¬i = j
  have m : j ∈ univ.erase i := by simp [Ne.symm h]
  have sp (f : Fin 8 → ℕ) : ∑ k, f k = f i + f j + ∑ k ∈ (univ.erase i).erase j, f k := by rw [add_assoc, add_sum_erase _ _ m, add_sum_erase _ _ hi]
  rw [if_neg h, if_neg h, ip_two (fun _ => (no _).dec) (fun _ => (no _).dec) E h, ← mul_prod_erase _ _ m]
  --> ⊢ … * (ip (B.o (a j)) (B.o (b j)) * ∏ x ∈ (univ.erase i).erase j, ip (B.o (a x)) (B.o (b x))) / 7 + ↑2⁻¹ * (E.Ω (ts (B.o (a i)) (B.o (a j))) (ts (B.o (b i)) (B.o (b j))) * ∏ k ∈ (univ.erase i).erase j, ip (B.o (a k)) (B.o (b k))) = …
  have e : ∑ k, mis a b k = mis a b i + mis a b j ↔ ∀ k ∈ (univ.erase i).erase j, a k = b k := by rw [sp]; /-> ⊢ mis a b i + mis a b j + ∑ k ∈ (univ.erase i).erase j, mis a b k = mis a b i + mis a b j ↔ … -/ simp [mis]
  simp only [B.o_on (ha _) (hb _), prod_boole, e, ne_eq, h, not_false_eq_true, true_and]
  --> ⊢ … * ((if a j = b j then 1 else 0) * if ∀ i_1 ∈ (univ.erase i).erase j, a i_1 = b i_1 then 1 else 0) / 7 + ↑2⁻¹ * (… * if ∀ i_1 ∈ (univ.erase i).erase j, a i_1 = b i_1 then 1 else 0) = ↑(if ∀ i_1 ∈ (univ.erase i).erase j, a i_1 = b i_1 then C.Hp (a i) (a j) (b i) (b j) else 0)
  by_cases z : ∀ k ∈ (univ.erase i).erase j, a k = b k
  --> z : ∀ k ∈ (univ.erase i).erase j, a k = b k
  · rw [sp, sp fun k => B.lab (b k), sum_congr rfl fun k hk => congrArg B.lab (z k hk)] at l
    --> l : B.lab (a i) + B.lab (a j) + ∑ k ∈ (univ.erase i).erase j, B.lab (b k) = B.lab (b i) + B.lab (b j) + ∑ k ∈ (univ.erase i).erase j, B.lab (b k)
    rw [if_pos z, if_pos z, E.V_spec (ha i) (ha j) (hb i) (hb j) (Nat.add_right_cancel l), C.Hp_]; /-> ⊢ … * ((if a j = b j then 1 else 0) * 1) / 7 + ↑2⁻¹ * (↑(E.V (a i) (a j) (b i) (b j)) * 1) = ↑((if a j = b j then (C.ho (a i) (b i) - if a i = b i then C.top / 8 else 0) / 7 else 0) + E.V (a i) (a j) (b i) (b j) / 2) -/ split_ifs <;> push_cast <;> ring
  --> z : ¬∀ k ∈ (univ.erase i).erase j, a k = b k
  · rw [if_neg z, if_neg z]; /-> ⊢ … * ((if a j = b j then 1 else 0) * 0) / 7 + ↑2⁻¹ * (… * 0) = ↑0 -/ simp
lemma pm_eq : ∀ (k : Fin 24) (i : Fin 4), C.pm k i = p4 k i := by simp only [C.pm_]; decide +kernel
lemma pe_eq (k l : Fin 24) (i : Fin 8) : C.pe k l i = emb (p4 k, p4 l) i := by
  obtain ⟨i | i, rfl⟩ := (finSumFinEquiv (m := 4) (n := 4)).surjective i <;> rw [emb, Equiv.permCongr_apply, Equiv.symm_apply_apply]
  --> i : Fin 4
  --> ⊢ C.pe ↑k ↑l ↑(finSumFinEquiv (Sum.inl i)) = ↑(finSumFinEquiv ((Equiv.Perm.sumCongr (p4 k, p4 l).1 (p4 k, p4 l).2) (Sum.inl i)))
  · change C.pe k l i = (p4 k i : ℕ); simp [C.pe_, C.pm_eq]
  --> i : Fin 4
  --> ⊢ C.pe ↑k ↑l ↑(finSumFinEquiv (Sum.inr i)) = ↑(finSumFinEquiv ((Equiv.Perm.sumCongr (p4 k, p4 l).1 (p4 k, p4 l).2) (Sum.inr i)))
  · change C.pe k l (4+i) = 4+(p4 l i : ℕ); simp [C.pe_, C.pm_eq]
lemma ps_eq (k : Fin 24) : sgn (p4 k) = C.ps k := by
  have : ∀ k : Fin 24, Equiv.Perm.sign (p4 k) = if (∑ i ∈ range 4, ∑ j ∈ range i, if C.pm k i < C.pm k j then 1 else 0) % 2 = 0 then 1 else -1 := by simp only [C.pm_]; decide +kernel
  rw [sgn, this, C.ps_]; /-> ⊢ ↑↑(if (∑ i ∈ range 4, ∑ j ∈ range i, if C.pm (↑k) i < C.pm (↑k) j then 1 else 0) % 2 = 0 then 1 else -1) = ↑(if (∑ i ∈ range 4, ∑ j ∈ range i, if C.pm (↑k) i < C.pm (↑k) j then 1 else 0) % 2 = 0 then 1 else -1) -/ split_ifs <;> simp
set_option maxHeartbeats 1000000 in
theorem upper : ∃ ψ, Mol.IsState ψ ∧ Mol.energy ψ < C.top + nuclearRepulsion nuclei := by
  by_contra! H
  --> H : ∀ (ψ : (Fin 8 → Space) → ℝ), Mol.IsState ψ → C.top + nuclearRepulsion nuclei ≤ Mol.energy ψ
  --> ⊢ False
  have ev : E.v = U.P := by
    ext x; rw [TE.v, TE.vu, TU.P, U.Up_, C.f3.1]; sc k hk; generalize ‖x‖^2 = u
    --> x : Space;  k : ℕ;  hk : k ∈ range U.nk;  u : ℝ
    --> ⊢ (E.c k * Complex.exp (-E.γ k * ↑u)).re = U.up k * Real.exp (-U.ug k * u)
    simp [TE.c, TE.γ, C.f3.2 k (mem_range.1 hk), Complex.exp_re, Complex.exp_im]
  let o (I : ℕ) (g : P4 × P4) (i : Fin 8) := C.oc I (emb g i)
  have c (p : ℕ × P4 × P4) : C1 (prd fun i => B.o (o p.1 p.2 i)) := c1_prd fun _ => B.nφ ..
  have := cutoff (θ := 0.500007) C.bV E.bv (fun ψ s => by rw [ev]; /-> ψ : (Fin 8 → Space) → ℝ;  s : Mol.IsState ψ  ⊢ 0 ≤ Hq 0.500007 C.V U.P fun x => ↑(ψ x) -/ exact le_trans (by linarith [H ψ s]) (st_up s U C.top))
    (C1.lc (s := range C.nd ×ˢ univ) (c := fun p => C.cf p.1 * sgn (emb p.2)) c) (fun i j a b x => by
      --> i j : Fin 8;  a : i ≠ j;  b : ↑i < 4 ↔ ↑j < 4;  x : Cf 8
      --> ⊢ lc (range C.nd ×ˢ univ) (fun p => ↑(C.cf p.1) * sgn (emb p.2)) (fun i => prd fun i_1 => B.o (o i.1 i.2 i_1)) (x ∘ ⇑(Equiv.swap i j)) = -lc (range C.nd ×ˢ univ) (fun p => ↑(C.cf p.1) * sgn (emb p.2)) (fun i => prd fun i_1 => B.o (o i.1 i.2 i_1)) x
      obtain ⟨g, hg⟩ : ∃ g, emb g = Equiv.swap i j := by obtain ⟨_, _, h | h⟩ := emb_swap i j b <;> exact ⟨_, h⟩
      unfold lc; rw [← sum_neg_distrib, sum_product, sum_product]; sc I hI
      --> I : ℕ;  hI : I ∈ range C.nd
      --> ⊢ ∑ y, … (I, y) * … (I, y) (x ∘ ⇑(Equiv.swap i j)) = ∑ y, -(… (I, y) * … (I, y) x)
      refine Fintype.sum_equiv (Equiv.mulRight g) _ _ fun h => ?_
      --> h : P4 × P4
      --> ⊢ … (I, h) * … (I, h) (x ∘ ⇑(Equiv.swap i j)) = -(… (I, (Equiv.mulRight g) h) * … (I, (Equiv.mulRight g) h) x)
      simp only [prd, o, Equiv.coe_mulRight, emb_mul, hg, sgn_mul, sgn_swap a]; rw [← Equiv.prod_comp (Equiv.swap i j)]; /-> ⊢ ↑(C.cf I) * sgn (emb h) * ∏ i_1, B.o (C.oc I ↑((emb h) ((Equiv.swap i j) i_1))) ((x ∘ ⇑(Equiv.swap i j)) ((Equiv.swap i j) i_1)) = -(↑(C.cf I) * (sgn (emb h) * -1) * ∏ x_1, B.o (C.oc I ↑((emb h * Equiv.swap i j) x_1)) (x x_1)) -/ simp)
  --> this : 0 ≤ Hq 0.500007 C.V E.v (lc (range C.nd ×ˢ univ) (fun p => ↑(C.cf p.1) * sgn (emb p.2)) fun i => prd fun i_1 => B.o (o i.1 i.2 i_1))
  refine C.f2.not_ge (this.trans_eq (Complex.ofReal_injective ?_) |> nonneg_of_mul_nonneg_right (a := (576:ℝ)) <| by simp)
  --> ⊢ ↑(Hq 0.500007 C.V E.v (lc (range C.nd ×ˢ univ) (fun p => ↑(C.cf p.1) * sgn (emb p.2)) fun i => prd fun i_1 => B.o (o i.1 i.2 i_1))) = ↑(576 * ∑ J ∈ range C.nd, ∑ I ∈ range C.nd, if 2 < ∑ i ∈ range 8, C.ab J (C.oc I i) then 0 else C.cf I * C.cf J * ∑ k ∈ range 24, if 2 < ∑ i ∈ range 4, C.ms I J k 0 i then 0 else ∑ l ∈ range 24, C.Hm I J k l)
  rw [Hs_lc C.bV E.bv _ _ c, sum_product, mul_sum, Complex.ofReal_sum]; sc J hJ
  --> J : ℕ;  hJ : J ∈ range C.nd
  --> ⊢ ∑ y, ∑ a ∈ range C.nd ×ˢ univ, ↑(C.cf (J, y).1) * sgn (emb (J, y).2) * (starRingEnd ℂ) (↑(C.cf a.1) * sgn (emb a.2)) * Hs 0.500007 C.V E.v (prd fun i => B.o (o a.1 a.2 i)) (prd fun i => B.o (o (J, y).1 (J, y).2 i)) = ↑(576 * …)
  rw [sum_comm, sum_product, mul_sum, Complex.ofReal_sum]; sc I hI
  --> I : ℕ;  hI : I ∈ range C.nd
  --> ⊢ ∑ y, ∑ x, ↑(C.cf (J, x).1) * sgn (emb (J, x).2) * (starRingEnd ℂ) (↑(C.cf (I, y).1) * sgn (emb (I, y).2)) * Hs 0.500007 C.V E.v (prd fun i => B.o (o (I, y).1 (I, y).2 i)) (prd fun i => B.o (o (J, x).1 (J, x).2 i)) = ↑(576 * …)
  have lt {I} (h : I ∈ range C.nd) g i : o I g i < B.NM := C.f0 I (mem_range.1 h) _ (Fin.is_lt _)
  have ls {I} (h : I ∈ range C.nd) g : ∑ i, B.lab (o I g i) = 40 := by rw [← C.f1 I (mem_range.1 h), sum_range]; /-> ⊢ ∑ i, B.lab (o I g i) = ∑ i, B.lab (C.oc I ↑i) -/ exact Equiv.sum_comp (emb g) fun i => B.lab (C.oc I i)
  have m1 a b i : mis a b i ≤ 1 := by unfold mis; /-> ⊢ (if a i = b i then 0 else 1) ≤ 1 -/ split_ifs <;> simp
  have kz a b (h : 2 < ∑ k, mis a b k) : C.KK a b = 0 := sum_eq_zero fun i _ => sum_eq_zero fun j _ => if_neg (by have := m1 a b i; have := m1 a b j; /-> a b : Fin 8 → ℕ;  h : 2 < ∑ k, mis a b k;  i : Fin 8;  x✝¹ : i ∈ univ;  j : Fin 8;  x✝ : j ∈ univ;  this✝ : mis a b i ≤ 1;  this : mis a b j ≤ 1  ⊢ ¬(i ≠ j ∧ ∑ k, mis a b k = mis a b i + mis a b j) -/ omega)
  have kp a b (π : Equiv.Perm (Fin 8)) : C.KK (a ∘ π) (b ∘ π) = C.KK a b := Fintype.sum_equiv π _ _ fun i => Fintype.sum_equiv π _ _ fun j =>
    if_congr (and_congr π.injective.ne_iff.symm (by rw [← Equiv.sum_comp π (mis a b)]; rfl)) rfl rfl
  let a (i : Fin 8) := C.oc I i
  trans ∑ g : P4 × P4, (C.cf I * C.cf J * ∑ k : Fin 24, ∑ l : Fin 24, C.ps k * C.ps l * C.KK a (o J (p4 k, p4 l)) : ℝ) * (1:ℂ)
  --> ⊢ … = ∑ g, ↑(C.cf I * C.cf J * ∑ k, ∑ l, C.ps ↑k * C.ps ↑l * C.KK a (o J (p4 k, p4 l))) * 1
  · sc g hg; rw [← Equiv.sum_comp (Equiv.mulRight g), Fintype.sum_prod_type, ← p4_bij.sum_comp, mul_one]; push_cast; rw [mul_sum]; sc k hk
    --> g : P4 × P4;  hg : g ∈ univ;  k : Fin 24;  hk : k ∈ univ
    --> ⊢ ∑ x, ↑(C.cf J) * sgn (emb ((Equiv.mulRight g) (p4 k, x))) * (starRingEnd ℂ) (↑(C.cf I) * sgn (emb g)) * Hs 0.500007 C.V E.v (prd fun i => B.o (o I g i)) (prd fun i => B.o (o J ((Equiv.mulRight g) (p4 k, x)) i)) = ↑(C.cf I) * ↑(C.cf J) * ∑ x, ↑(C.ps ↑k) * ↑(C.ps ↑x) * ↑(C.KK a (o J (p4 k, p4 x)))
    rw [← p4_bij.sum_comp, mul_sum]; sc l hl
    --> l : Fin 24;  hl : l ∈ univ
    --> ⊢ ↑(C.cf J) * sgn (emb ((Equiv.mulRight g) (p4 k, p4 l))) * … * Hs 0.500007 C.V E.v (prd fun i => B.o (o I g i)) (prd fun i => B.o (o J ((Equiv.mulRight g) (p4 k, p4 l)) i)) = ↑(C.cf I) * ↑(C.cf J) * (↑(C.ps ↑k) * ↑(C.ps ↑l) * ↑(C.KK a (o J (p4 k, p4 l))))
    rw [C.Hs_prd (lt hI _) (lt hJ _) ((ls hI _).trans (ls hJ _).symm), ← kp a _ (emb g), ← ps_eq, ← ps_eq]
    --> ⊢ … * ↑(C.KK (o I g) (o J ((Equiv.mulRight g) (p4 k, p4 l)))) = ↑(C.cf I) * ↑(C.cf J) * (sgn (p4 k) * sgn (p4 l) * ↑(C.KK (a ∘ ⇑(emb g)) (o J (p4 k, p4 l) ∘ ⇑(emb g))))
    have e : sgn (emb (p4 k, p4 l)) = sgn (p4 k) * sgn (p4 l) := by unfold sgn emb; rw [Equiv.Perm.sign_permCongr]; /-> ⊢ ↑↑(Equiv.Perm.sign (Equiv.Perm.sumCongr (p4 k, p4 l).1 (p4 k, p4 l).2)) = ↑↑(Equiv.Perm.sign (p4 k)) * ↑↑(Equiv.Perm.sign (p4 l)) -/ simp
    simp only [Equiv.coe_mulRight, o, a, emb_mul, sgn_mul, e, Function.comp_def, Equiv.Perm.mul_apply]
    --> ⊢ ↑(C.cf J) * (sgn (p4 k) * sgn (p4 l) * sgn (emb g)) * … * ↑(C.KK (fun i => C.oc I ↑((emb g) i)) fun i => C.oc J ↑((emb (p4 k, p4 l)) ((emb g) i))) = ↑(C.cf I) * ↑(C.cf J) * (sgn (p4 k) * sgn (p4 l) * ↑(C.KK (fun i => C.oc I ↑((emb g) i)) fun i => C.oc J ↑((emb (p4 k, p4 l)) ((emb g) i))))
    rcases sgn_pm (emb g) with h | h <;> simp only [h, map_one, map_neg, map_mul, Complex.conj_ofReal] <;> ring
  --> ⊢ ∑ g, ↑(C.cf I * C.cf J * ∑ k, ∑ l, C.ps ↑k * C.ps ↑l * C.KK a (o J (p4 k, p4 l))) * 1 = …
  rw [sum_const, card_univ, Fintype.card_prod, ← Fintype.card_of_bijective p4_bij, Fintype.card_fin, nsmul_eq_mul, mul_one, Complex.ofReal_mul 576]
  --> ⊢ ↑(24 * 24) * … = ↑576 * ↑(if … then 0 else …)
  refine congrArg₂ _ (by norm_num) (congrArg _ ?_)
  --> ⊢ C.cf I * C.cf J * … = if … then 0 else …
  have ms (k l : Fin 24) (i : Fin 8) : C.ms I J k l i = mis a (o J (p4 k, p4 l)) i := by rw [C.ms_, C.pe_eq]; /-> ⊢ (if C.oc I ↑i = C.oc J ↑((emb (p4 k, p4 l)) i) then 0 else 1) = mis a (o J (p4 k, p4 l)) i -/ rfl
  split_ifs with h
  --> h : 2 < ∑ i ∈ range 8, C.ab J (C.oc I i)
  --> ⊢ C.cf I * C.cf J * ∑ k, ∑ l, C.ps ↑k * C.ps ↑l * C.KK a (o J (p4 k, p4 l)) = 0
  · have z g : C.KK a (o J g) = 0 := kz _ _ (h.trans_le (by
      --> g : P4 × P4  ⊢ ∑ i ∈ range 8, C.ab J (C.oc I i) ≤ ∑ k, mis a (o J g) k
      rw [sum_range]; refine sum_le_sum fun i _ => ?_; rw [C.ab_, mis]; split_ifs with e
      --> i : Fin 8;  x✝ : i ∈ univ;  e : a i = o J g i
      --> ⊢ (∏ i_1 ∈ range 8, if C.oc J i_1 = C.oc I ↑i then 0 else 1) ≤ 0
      · exact (prod_eq_zero (f := fun j => if C.oc J j = C.oc I i then 0 else 1) (mem_range.2 (emb g i).2) (if_pos e.symm)).le
      --> i : Fin 8;  x✝ : i ∈ univ;  e : ¬a i = o J g i
      --> ⊢ (∏ i_1 ∈ range 8, if C.oc J i_1 = C.oc I ↑i then 0 else 1) ≤ 1
      · exact prod_le_one' fun _ _ => by split_ifs <;> simp))
    simp [z]
  --> h : ¬2 < ∑ i ∈ range 8, C.ab J (C.oc I i)
  --> ⊢ C.cf I * C.cf J * ∑ k, ∑ l, C.ps ↑k * C.ps ↑l * C.KK a (o J (p4 k, p4 l)) = C.cf I * C.cf J * ∑ k ∈ range 24, if 2 < ∑ i ∈ range 4, C.ms I J k 0 i then 0 else ∑ l ∈ range 24, C.Hm I J k l
  congr 1; rw [sum_range]; sc k hk; split_ifs with h
  --> k : Fin 24;  hk : k ∈ univ;  h : 2 < ∑ i ∈ range 4, C.ms I J (↑k) 0 i
  --> ⊢ ∑ l, C.ps ↑k * C.ps ↑l * C.KK a (o J (p4 k, p4 l)) = 0
  · refine sum_eq_zero fun l _ => ?_; rw [kz, mul_zero]; simp only [← ms]; rw [← sum_range fun i => C.ms I J k l i]
    --> l : Fin 24;  x✝ : l ∈ univ  ⊢ 2 < ∑ i ∈ range 8, C.ms I J (↑k) (↑l) i
    refine h.trans_le (le_of_eq_of_le ?_ (sum_le_sum_of_subset (range_mono (show 4 ≤ 8 by simp)))); sc i hi; /-> i : ℕ;  hi : i ∈ range 4  ⊢ C.ms I J (↑k) 0 i = C.ms I J (↑k) (↑l) i -/ simp only [C.ms_, C.pe_, mem_range.1 hi, if_true]
  --> k : Fin 24;  hk : k ∈ univ;  h : ¬2 < ∑ i ∈ range 4, C.ms I J (↑k) 0 i
  --> ⊢ ∑ l, C.ps ↑k * C.ps ↑l * C.KK a (o J (p4 k, p4 l)) = ∑ l ∈ range 24, C.Hm I J (↑k) l
  rw [sum_range]; sc l hl; simp only [C.Hm_, sum_range, ms, C.pe_eq]; split_ifs with h; /-> l : Fin 24;  hl : l ∈ univ;  h : 2 < ∑ x, mis a (o J (p4 k, p4 l)) x  ⊢ C.ps ↑k * C.ps ↑l * C.KK a (o J (p4 k, p4 l)) = 0 -/ · rw [kz _ _ h, mul_zero]
  --> l : Fin 24;  hl : l ∈ univ;  h : ¬2 < ∑ x, mis a (o J (p4 k, p4 l)) x
  --> ⊢ … = C.ps ↑k * C.ps ↑l * ∑ x, if mis a (o J (p4 k, p4 l)) x + 1 < ∑ x, mis a (o J (p4 k, p4 l)) x then 0 else ∑ x_1, if ↑x ≠ ↑x_1 ∧ ∑ x, mis a (o J (p4 k, p4 l)) x = mis a (o J (p4 k, p4 l)) x + mis a (o J (p4 k, p4 l)) x_1 then C.Hp (C.oc I ↑x) (C.oc I ↑x_1) (C.oc J ↑((emb (p4 k, p4 l)) x)) (C.oc J ↑((emb (p4 k, p4 l)) x_1)) else 0
  congr 1; rw [KK]; sc i hi; split_ifs with h
  --> i : Fin 8;  hi : i ∈ univ;  h : mis a (o J (p4 k, p4 l)) i + 1 < ∑ x, mis a (o J (p4 k, p4 l)) x
  --> ⊢ (∑ j, if i ≠ j ∧ ∑ k_1, mis a (o J (p4 k, p4 l)) k_1 = mis a (o J (p4 k, p4 l)) i + mis a (o J (p4 k, p4 l)) j then C.Hp (a i) (a j) (o J (p4 k, p4 l) i) (o J (p4 k, p4 l) j) else 0) = 0
  · exact sum_eq_zero fun j _ => if_neg (by have := m1 a (o J (p4 k, p4 l)) j; /-> j : Fin 8;  x✝ : j ∈ univ;  this : mis a (o J (p4 k, p4 l)) j ≤ 1  ⊢ ¬(i ≠ j ∧ ∑ k_1, mis a (o J (p4 k, p4 l)) k_1 = mis a (o J (p4 k, p4 l)) i + mis a (o J (p4 k, p4 l)) j) -/ omega)
  --> i : Fin 8;  hi : i ∈ univ;  h : ¬mis a (o J (p4 k, p4 l)) i + 1 < ∑ x, mis a (o J (p4 k, p4 l)) x
  --> ⊢ (∑ j, if i ≠ j ∧ ∑ k_1, mis a (o J (p4 k, p4 l)) k_1 = mis a (o J (p4 k, p4 l)) i + mis a (o J (p4 k, p4 l)) j then C.Hp (a i) (a j) (o J (p4 k, p4 l) i) (o J (p4 k, p4 l) j) else 0) = ∑ x, if ↑i ≠ ↑x ∧ ∑ x, mis a (o J (p4 k, p4 l)) x = mis a (o J (p4 k, p4 l)) i + mis a (o J (p4 k, p4 l)) x then C.Hp (C.oc I ↑i) (C.oc I ↑x) (C.oc J ↑((emb (p4 k, p4 l)) i)) (C.oc J ↑((emb (p4 k, p4 l)) x)) else 0
  · sc j hj; /-> j : Fin 8;  hj : j ∈ univ  ⊢ (if … then … else 0) = if ↑i ≠ ↑j ∧ ∑ x, mis a (o J (p4 k, p4 l)) x = mis a (o J (p4 k, p4 l)) i + mis a (o J (p4 k, p4 l)) j then C.Hp (C.oc I ↑i) (C.oc I ↑j) (C.oc J ↑((emb (p4 k, p4 l)) i)) (C.oc J ↑((emb (p4 k, p4 l)) j)) else 0 -/ exact if_congr (and_congr Fin.val_ne_iff.symm Iff.rfl) rfl rfl
end TC
lemma finish {t a b lo hi : ℝ} (u : ∃ ψ, Mol.IsState ψ ∧ Mol.energy ψ < t + nuclearRepulsion nuclei)
    (p : ∀ ψ, Mol.IsState ψ → a ≤ Mol.energy ψ - nuclearRepulsion nuclei + 2.1*0.52*(Av ψ - 8))
    (m : ∀ ψ, Mol.IsState ψ → b ≤ Mol.energy ψ - nuclearRepulsion nuclei + 2.1*(-0.52)*(Av ψ - 8))
    (h1 : 1.092*(lo-8) < a-t) (h2 : t-b < 1.092*(hi-8)) : Claim lo ∧ ¬Claim hi := by
  obtain ⟨ψ, s, e⟩ := u
  --> ψ : (Fin 8 → Space) → ℝ;  s : Mol.IsState ψ;  e : Mol.energy ψ < t + nuclearRepulsion nuclei
  have g : Mol.groundEnergy < t + nuclearRepulsion nuclei := csInf_lt_of_lt ⟨(a+b)/2+nuclearRepulsion nuclei, by rintro _ ⟨φ, h, rfl⟩; linarith [p φ h, m φ h]⟩ ⟨ψ, s, rfl⟩ e
  let S := {a | ∃ ε > 0, ∀ ψ, Mol.IsState ψ → Mol.energy ψ ≤ Mol.groundEnergy + ε → a ≤ Av ψ}
  have l : lo ∈ S := ⟨_, sub_pos.2 g, fun φ h e => by linarith [p φ h]⟩
  have ub : ∀ x ∈ S, x ≤ 8+(t-b)*(1000/1092) := by
    rintro x ⟨ε, e0, h⟩
    --> x ε : ℝ;  e0 : ε > 0
    --> h : ∀ (ψ : (Fin 8 → Space) → ℝ), Mol.IsState ψ → Mol.energy ψ ≤ Mol.groundEnergy + ε → x ≤ Av ψ
    obtain ⟨_, ⟨φ, k, rfl⟩, l⟩ := exists_lt_of_csInf_lt (s := Mol.energy '' {ψ | Mol.IsState ψ}) ⟨_, ψ, s, rfl⟩ (lt_min g (lt_add_of_pos_right _ e0))
    --> φ : (Fin 8 → Space) → ℝ;  k : φ ∈ {ψ | Mol.IsState ψ}
    --> l : Mol.energy φ < min (t + nuclearRepulsion nuclei) (sInf (Mol.energy '' {ψ | Mol.IsState ψ}) + ε)
    rw [lt_min_iff] at l; /-> l : Mol.energy φ < t + nuclearRepulsion nuclei ∧ Mol.energy φ < sInf (Mol.energy '' {ψ | Mol.IsState ψ}) + ε -/ linarith [h φ k l.2.le, m φ k, l.1]
  exact ⟨le_csSup (s := S) ⟨_, ub⟩ l, fun c => by linarith [le_trans c (csSup_le (s := S) ⟨_, l⟩ ub)]⟩
end
end
section
set_option maxRecDepth 10000
noncomputable def i_u (h : Facts) : TU  where
  nk := Numerics.u_nk
  us := Numerics.u_us
  um := Numerics.u_um
  up := Numerics.u_up
  ug := Numerics.u_ug
  ug_ := by intros; /-> k✝ : ℕ  ⊢ Numerics.u_ug k✝ = Numerics.u_us k✝ ^ 2 -/ rfl
  Um := Numerics.u_Um
  Um_ := by intros; /-> r✝ : ℝ  ⊢ Numerics.u_Um r✝ = ∑ k ∈ Finset.range Numerics.u_nk, Numerics.u_um k * Real.exp (-Numerics.u_ug k * r✝) -/ rfl
  Up := Numerics.u_Up
  Up_ := by intros; /-> r✝ : ℝ  ⊢ Numerics.u_Up r✝ = ∑ k ∈ Finset.range Numerics.u_nk, Numerics.u_up k * Real.exp (-Numerics.u_ug k * r✝) -/ rfl
  grid := Numerics.u_grid
  grid_ := by intros; /-> i✝ : ℕ  ⊢ Numerics.u_grid i✝ = 4e-7 * Real.exp (65e-7 * ↑i✝) -/ rfl
  gu := Numerics.u_gu
  gu_ := by intros; /-> j✝ : ℕ  ⊢ Numerics.u_gu j✝ = Numerics.u_grid (32 * j✝) ^ 2 -/ rfl
  Mm := Numerics.u_Mm
  Mm_ := by intros; /-> j✝ n✝ : ℕ  ⊢ Numerics.u_Mm j✝ n✝ = ∑ k ∈ Finset.range Numerics.u_nk, Numerics.u_um k * Real.exp (-Numerics.u_ug k * Numerics.u_gu j✝) * Numerics.u_ug k ^ n✝ -/ rfl
  Mp := Numerics.u_Mp
  Mp_ := by intros; /-> j✝ n✝ : ℕ  ⊢ Numerics.u_Mp j✝ n✝ = ∑ k ∈ Finset.range Numerics.u_nk, Numerics.u_up k * Real.exp (-Numerics.u_ug k * Numerics.u_gu j✝) * Numerics.u_ug k ^ n✝ -/ rfl
  tm := Numerics.u_tm
  tm_ := by intros; /-> j✝ : ℕ;  d✝ : ℝ  ⊢ Numerics.u_tm j✝ d✝ = Numerics.u_Mm j✝ 0 - d✝ * Numerics.u_Mm j✝ 1 + d✝ ^ 2 * Numerics.u_Mm j✝ 2 -/ rfl
  zn := Numerics.u_zn
  zn_ := by intros; /-> a✝ : ℕ  ⊢ Numerics.u_zn a✝ = if a✝ = 0 then -1.286 else if a✝ = 1 then 1.889 else -3.621 -/ rfl
  ch := Numerics.u_ch
  ch_ := by intros; /-> a✝ : ℕ  ⊢ Numerics.u_ch a✝ = ↑(if a✝ < 2 then 6 else 1) -/ rfl
  cm := Numerics.u_cm
  cm_ := by intros; /-> m✝ : ℕ  ⊢ Numerics.u_cm m✝ = Real.pi * ↑m✝.factorial * √Real.pi -/ rfl
  ov := Numerics.u_ov
  ov_ := by intros; /-> m✝ : ℕ;  a✝ x✝ r✝ b✝ y✝ s✝ : ℝ  ⊢ Numerics.u_ov m✝ a✝ x✝ r✝ b✝ y✝ s✝ = let p := a✝ + b✝; Numerics.u_cm m✝ * Real.exp (-(a✝ * b✝ / p * (x✝ - y✝) ^ 2)) / (√p * (r✝ + s✝) ^ (m✝ + 1)) -/ rfl
  l1 := Numerics.u_l1
  l1_ := by intros; /-> m✝ : ℕ;  a✝ x✝ r✝ b✝ y✝ s✝ : ℝ  ⊢ Numerics.u_l1 m✝ a✝ x✝ r✝ b✝ y✝ s✝ = 4 * r✝ * (↑m✝ + 1) * (r✝ / (r✝ + s✝) - 1) + 4 * a✝ ^ 2 * ((b✝ * (y✝ - x✝) / (a✝ + b✝)) ^ 2 + 1 / (2 * (a✝ + b✝))) - 2 * a✝ -/ rfl
  l2 := Numerics.u_l2
  l2_ := by intros; /-> m✝ : ℕ;  a✝ x✝ r✝ b✝ y✝ s✝ : ℝ  ⊢ Numerics.u_l2 m✝ a✝ x✝ r✝ b✝ y✝ s✝ = Numerics.u_l1 m✝ a✝ x✝ r✝ b✝ y✝ s✝ * Numerics.u_l1 m✝ b✝ y✝ s✝ a✝ x✝ r✝ + 16 * (r✝ * s✝ / (r✝ + s✝)) ^ 2 * (↑m✝ + 1) + 8 * (a✝ * b✝ / (a✝ + b✝)) ^ 2 * (1 - 4 * a✝ * b✝ * (x✝ - y✝) ^ 2 / (a✝ + b✝)) -/ rfl
  f0 := h.1
  f1 := h.2.1
  f2 := h.2.2.1
  f3 := h.2.2.2.1
  f4 := h.2.2.2.2.1
  f5 := h.2.2.2.2.2.1
noncomputable def i_b (h : Facts) : TB (i_u h) where
  nm := Numerics.b_nm
  n := Numerics.b_n
  nsm := Numerics.b_nsm
  M := Numerics.b_M
  nc := Numerics.b_nc
  iz := Numerics.b_iz
  ir := Numerics.b_ir
  nz := Numerics.b_nz
  nr := Numerics.b_nr
  NM := Numerics.b_NM
  lab := Numerics.b_lab
  idx := Numerics.b_idx
  lza := Numerics.b_lza
  zz := Numerics.b_zz
  lrp := Numerics.b_lrp
  Ca := Numerics.b_Ca
  za := Numerics.b_za
  za_ := by intros; /-> i✝ : ℕ  ⊢ Numerics.b_za i✝ = Real.exp (Numerics.b_lza i✝) -/ rfl
  rp := Numerics.b_rp
  rp_ := by intros; /-> i✝ : ℕ  ⊢ Numerics.b_rp i✝ = Real.exp (Numerics.b_lrp i✝) -/ rfl
  am := Numerics.b_am
  am_ := by intros; /-> u✝ : ℕ  ⊢ Numerics.b_am u✝ = u✝ - 5 + (5 - u✝) -/ rfl
  pA := Numerics.b_pA
  pA_ := by intros; /-> m✝ s✝ : ℕ  ⊢ Numerics.b_pA m✝ s✝ = Numerics.b_za (Numerics.b_iz m✝ s✝) -/ rfl
  pZ := Numerics.b_pZ
  pZ_ := by intros; /-> m✝ s✝ : ℕ  ⊢ Numerics.b_pZ m✝ s✝ = Numerics.b_zz (Numerics.b_iz m✝ s✝) -/ rfl
  pR := Numerics.b_pR
  pR_ := by intros; /-> m✝ s✝ : ℕ  ⊢ Numerics.b_pR m✝ s✝ = Numerics.b_rp (Numerics.b_ir m✝ s✝) -/ rfl
  S := Numerics.b_S
  S_ := by intros; /-> m✝ s✝ t✝ : ℕ  ⊢ Numerics.b_S m✝ s✝ t✝ = (i_u h).ov m✝ (Numerics.b_pA m✝ s✝) (Numerics.b_pZ m✝ s✝) (Numerics.b_pR m✝ s✝) (Numerics.b_pA m✝ t✝) (Numerics.b_pZ m✝ t✝) (Numerics.b_pR m✝ t✝) -/ rfl
  Sa := Numerics.b_Sa
  Sa_ := by intros; /-> m✝ s✝ j✝ : ℕ  ⊢ Numerics.b_Sa m✝ s✝ j✝ = ∑ t ∈ Finset.range (Numerics.b_n m✝), Numerics.b_Ca m✝ j✝ t * Numerics.b_S m✝ s✝ t -/ rfl
  Sb := Numerics.b_Sb
  Sb_ := by intros; /-> m✝ i✝ j✝ : ℕ  ⊢ Numerics.b_Sb m✝ i✝ j✝ = ∑ s ∈ Finset.range (Numerics.b_n m✝), Numerics.b_Ca m✝ i✝ s * Numerics.b_Sa m✝ s j✝ -/ rfl
  gs := Numerics.b_gs
  gs_ := Numerics.b_gs.eq_1
  C := Numerics.b_C
  C_ := by intros; /-> m✝ i✝ s✝ : ℕ  ⊢ Numerics.b_C m✝ i✝ s✝ = ∑ j ∈ Finset.range (Numerics.b_nc m✝), Numerics.b_gs m✝ i✝ j * Numerics.b_Ca m✝ j s✝ -/ rfl
  di := Numerics.b_di
  dT := Numerics.b_dT
  dZ := Numerics.b_dZ
  tD := Numerics.b_tD
  tk := Numerics.b_tk
  ta := Numerics.b_ta
  tb := Numerics.b_tb
  ea := Numerics.b_ea
  eb := Numerics.b_eb
  nT := Numerics.b_nT
  nE := Numerics.b_nE
  wT := Numerics.b_wT
  tlo := Numerics.b_tlo
  tp := Numerics.b_tp
  tp_ := by intros; /-> t✝ : ℕ  ⊢ Numerics.b_tp t✝ = Numerics.b_rp (Numerics.b_ta t✝) + Numerics.b_rp (Numerics.b_tb t✝) -/ rfl
  ep := Numerics.b_ep
  ep_ := by intros; /-> e✝ : ℕ  ⊢ Numerics.b_ep e✝ = Numerics.b_za (Numerics.b_ea e✝) + Numerics.b_za (Numerics.b_eb e✝) -/ rfl
  eP := Numerics.b_eP
  eP_ := by intros; /-> e✝ : ℕ  ⊢ Numerics.b_eP e✝ = (Numerics.b_za (Numerics.b_ea e✝) * Numerics.b_zz (Numerics.b_ea e✝) + Numerics.b_za (Numerics.b_eb e✝) * Numerics.b_zz (Numerics.b_eb e✝)) / Numerics.b_ep e✝ -/ rfl
  eK := Numerics.b_eK
  eK_ := by intros; /-> e✝ : ℕ  ⊢ Numerics.b_eK e✝ = Real.exp (-(Numerics.b_za (Numerics.b_ea e✝) * Numerics.b_za (Numerics.b_eb e✝) / Numerics.b_ep e✝ * (Numerics.b_zz (Numerics.b_ea e✝) - Numerics.b_zz (Numerics.b_eb e✝)) ^ 2)) -/ rfl
  f0 := h.2.2.2.2.2.2.1
  f1 := h.2.2.2.2.2.2.2.1
  f2 := h.2.2.2.2.2.2.2.2.1
  f3 := h.2.2.2.2.2.2.2.2.2.1
  f4 := h.2.2.2.2.2.2.2.2.2.2.1
  f5 := h.2.2.2.2.2.2.2.2.2.2.2.1
noncomputable def i_h (h : Facts) : TK  where
  ne := Numerics.h_ne
  Ek := Numerics.h_Ek
  Bz := Numerics.h_Bz
noncomputable def i_o5 (h : Facts) : TO (i_u h) (i_b h) (i_h h) where
  mm := Numerics.o5_mm
  na := Numerics.o5_na
  ng := Numerics.o5_ng
  la := Numerics.o5_la
  lz := Numerics.o5_lz
  lr := Numerics.o5_lr
  G := Numerics.o5_G
  X := Numerics.o5_X
  Y := Numerics.o5_Y
  nf := Numerics.o5_nf
  nf_ := by intros; /-> ⊢ Numerics.o5_nf = 3 * Numerics.o5_ng + (i_b h).n Numerics.o5_mm -/ rfl
  cnt := Numerics.o5_cnt
  cnt_ := by intros; /-> o✝ : ℕ  ⊢ Numerics.o5_cnt o✝ = if o✝ = 5 then (i_b h).n Numerics.o5_mm else Numerics.o5_na -/ rfl
  aA := Numerics.o5_aA
  aA_ := by intros; /-> o✝ s✝ : ℕ  ⊢ Numerics.o5_aA o✝ s✝ = if o✝ = 5 then (i_b h).pA Numerics.o5_mm s✝ else Real.exp (Numerics.o5_la s✝) -/ rfl
  aZ := Numerics.o5_aZ
  aZ_ := by intros; /-> o✝ s✝ : ℕ  ⊢ Numerics.o5_aZ o✝ s✝ = if o✝ = 5 then (i_b h).pZ Numerics.o5_mm s✝ else Numerics.o5_lz s✝ -/ rfl
  aR := Numerics.o5_aR
  aR_ := by intros; /-> o✝ s✝ : ℕ  ⊢ Numerics.o5_aR o✝ s✝ = if o✝ = 5 then (i_b h).pR Numerics.o5_mm s✝ else Real.exp (Numerics.o5_lr s✝) -/ rfl
  kn := Numerics.o5_kn
  kn_ := by intros; /-> o✝ : ℕ  ⊢ Numerics.o5_kn o✝ = if o✝ < 3 then (i_u h).nk else 1 -/ rfl
  kg := Numerics.o5_kg
  kg_ := by intros; /-> o✝ k✝ : ℕ  ⊢ Numerics.o5_kg o✝ k✝ = if o✝ < 3 then (i_u h).ug k✝ else 0 -/ rfl
  bA := Numerics.o5_bA
  bA_ := by intros; /-> o✝ s✝ k✝ : ℕ  ⊢ Numerics.o5_bA o✝ s✝ k✝ = if s✝ < Numerics.o5_cnt o✝ then Numerics.o5_aA o✝ s✝ + Numerics.o5_kg o✝ k✝ else 0 -/ rfl
  bR := Numerics.o5_bR
  bR_ := by intros; /-> o✝ s✝ k✝ : ℕ  ⊢ Numerics.o5_bR o✝ s✝ k✝ = if s✝ < Numerics.o5_cnt o✝ then Numerics.o5_aR o✝ s✝ + Numerics.o5_kg o✝ k✝ else 0 -/ rfl
  bZ := Numerics.o5_bZ
  bZ_ := by intros; /-> o✝ s✝ k✝ : ℕ  ⊢ Numerics.o5_bZ o✝ s✝ k✝ = if s✝ < Numerics.o5_cnt o✝ then (Numerics.o5_aA o✝ s✝ * Numerics.o5_aZ o✝ s✝ + Numerics.o5_kg o✝ k✝ * (i_u h).zn o✝) / (Numerics.o5_aA o✝ s✝ + Numerics.o5_kg o✝ k✝) else 0 -/ rfl
  bK := Numerics.o5_bK
  bK_ := by intros; /-> o✝ s✝ k✝ : ℕ  ⊢ Numerics.o5_bK o✝ s✝ k✝ = if s✝ < Numerics.o5_cnt o✝ then (if o✝ < 3 then (i_u h).up k✝ else 1) * Real.exp (-(Numerics.o5_aA o✝ s✝ * Numerics.o5_kg o✝ k✝ / (Numerics.o5_aA o✝ s✝ + Numerics.o5_kg o✝ k✝) * (Numerics.o5_aZ o✝ s✝ - (i_u h).zn o✝) ^ 2)) else 0 -/ rfl
  tm := Numerics.o5_tm
  tm_ := by intros; /-> o✝ s✝ k✝ q✝ t✝ l✝ : ℕ  ⊢ (long) -/ rfl
  Gx := Numerics.o5_Gx
  Gx_ := by intros; /-> o✝ q✝ s✝ t✝ : ℕ  ⊢ (long) -/ rfl
  Ga := Numerics.o5_Ga
  Ga_ := by intros; rfl
  Gb := Numerics.o5_Gb
  Gb_ := by intros; /-> o✝ q✝ s✝ t✝ : ℕ  ⊢ Numerics.o5_Gb o✝ q✝ s✝ t✝ = if 3 ≤ o✝ ∨ t✝ ≤ s✝ then Numerics.o5_Ga o✝ q✝ s✝ t✝ else Numerics.o5_Ga o✝ q✝ t✝ s✝ -/ rfl
  Gc := Numerics.o5_Gc
  Gc_ := by intros; /-> o✝ s✝ q✝ t✝ : ℕ  ⊢ Numerics.o5_Gc o✝ s✝ q✝ t✝ = if q✝ ≤ o✝ then Numerics.o5_Gb o✝ q✝ s✝ t✝ else Numerics.o5_Gb q✝ o✝ t✝ s✝ -/ rfl
  qa := Numerics.o5_qa
  qa_ := by intros; /-> a✝ o✝ : ℕ  ⊢ Numerics.o5_qa a✝ o✝ = if o✝ = a✝ then -13 else if o✝ = 3 then -0.499974 else if o✝ = 4 then 1.778 else 0 -/ rfl
  fv := Numerics.o5_fv
  fv_ := by intros; /-> j✝ o✝ s✝ : ℕ  ⊢ Numerics.o5_fv j✝ o✝ s✝ = if j✝ < 3 * Numerics.o5_ng then if o✝ = 5 then 0 else Numerics.o5_qa (j✝ % 3) o✝ * Numerics.o5_G (j✝ % 3) (j✝ / 3) s✝ else ↑(if o✝ = 5 ∧ s✝ = j✝ - 3 * Numerics.o5_ng then 1 else 0) -/ rfl
  qv := Numerics.o5_qv
  qv_ := by intros; /-> j✝ o✝ s✝ : ℕ  ⊢ Numerics.o5_qv j✝ o✝ s✝ = ∑ a ∈ Finset.range 3, (i_u h).ch a / 13 * if o✝ = 5 then 0 else Numerics.o5_qa a o✝ * Numerics.o5_X j✝ s✝ -/ rfl
  rv := Numerics.o5_rv
  rv_ := by intros; /-> j✝ o✝ s✝ : ℕ  ⊢ Numerics.o5_rv j✝ o✝ s✝ = Numerics.o5_qv j✝ o✝ s✝ - ∑ k ∈ Finset.range Numerics.o5_nf, Numerics.o5_Y j✝ k * Numerics.o5_fv k o✝ s✝ -/ rfl
  Gf := Numerics.o5_Gf
  Gf_ := by intros; /-> j✝ s✝ : ℕ  ⊢ Numerics.o5_Gf j✝ s✝ = ∑ q ∈ Finset.range 6, ∑ t ∈ Finset.range (Numerics.o5_cnt q), Numerics.o5_fv j✝ q t * Numerics.o5_Gc 4 s✝ q t -/ rfl
  Gq := Numerics.o5_Gq
  Gq_ := by intros; /-> j✝ s✝ : ℕ  ⊢ Numerics.o5_Gq j✝ s✝ = ∑ q ∈ Finset.range 6, ∑ t ∈ Finset.range (Numerics.o5_cnt q), Numerics.o5_qv j✝ q t * Numerics.o5_Gc 4 s✝ q t -/ rfl
  Gr := Numerics.o5_Gr
  Gr_ := by intros; /-> o✝ s✝ j✝ : ℕ  ⊢ Numerics.o5_Gr o✝ s✝ j✝ = ∑ q ∈ Finset.range 6, ∑ t ∈ Finset.range (Numerics.o5_cnt q), Numerics.o5_rv j✝ q t * Numerics.o5_Gc o✝ s✝ q t -/ rfl
  Nn := Numerics.o5_Nn
  Nn_ := by intros; /-> g✝ i✝ : ℕ  ⊢ Numerics.o5_Nn g✝ i✝ = ↑(if i✝ = g✝ then 1 else 0) - ∑ s ∈ Finset.range Numerics.o5_na, Numerics.o5_X i✝ s * Numerics.o5_Gf g✝ s -/ rfl
  Bp := Numerics.o5_Bp
  Bp_ := by intros; /-> s✝ t✝ : ℕ  ⊢ Numerics.o5_Bp s✝ t✝ = ∑ i ∈ Finset.range ((i_b h).M Numerics.o5_mm), ∑ j ∈ Finset.range ((i_b h).M Numerics.o5_mm), (i_h h).Bz Numerics.o5_mm i j * (i_b h).C Numerics.o5_mm i s✝ * (i_b h).C Numerics.o5_mm j t✝ + ∑ b ∈ Finset.range ((i_h h).ne Numerics.o5_mm), (i_h h).Ek Numerics.o5_mm b s✝ * (i_h h).Ek Numerics.o5_mm b t✝ -/ rfl
  f0 := h.2.2.2.2.2.2.2.2.2.2.2.2.1
  f1 := h.2.2.2.2.2.2.2.2.2.2.2.2.2.1
noncomputable def i_o4 (h : Facts) : TO (i_u h) (i_b h) (i_h h) where
  mm := Numerics.o4_mm
  na := Numerics.o4_na
  ng := Numerics.o4_ng
  la := Numerics.o4_la
  lz := Numerics.o4_lz
  lr := Numerics.o4_lr
  G := Numerics.o4_G
  X := Numerics.o4_X
  Y := Numerics.o4_Y
  nf := Numerics.o4_nf
  nf_ := by intros; rfl
  cnt := Numerics.o4_cnt
  cnt_ := by intros; rfl
  aA := Numerics.o4_aA
  aA_ := by intros; rfl
  aZ := Numerics.o4_aZ
  aZ_ := by intros; rfl
  aR := Numerics.o4_aR
  aR_ := by intros; rfl
  kn := Numerics.o4_kn
  kn_ := by intros; rfl
  kg := Numerics.o4_kg
  kg_ := by intros; rfl
  bA := Numerics.o4_bA
  bA_ := by intros; rfl
  bR := Numerics.o4_bR
  bR_ := by intros; rfl
  bZ := Numerics.o4_bZ
  bZ_ := by intros; rfl
  bK := Numerics.o4_bK
  bK_ := by intros; rfl
  tm := Numerics.o4_tm
  tm_ := by intros; rfl
  Gx := Numerics.o4_Gx
  Gx_ := by intros; rfl
  Ga := Numerics.o4_Ga
  Ga_ := by intros; rfl
  Gb := Numerics.o4_Gb
  Gb_ := by intros; rfl
  Gc := Numerics.o4_Gc
  Gc_ := by intros; rfl
  qa := Numerics.o4_qa
  qa_ := by intros; rfl
  fv := Numerics.o4_fv
  fv_ := by intros; rfl
  qv := Numerics.o4_qv
  qv_ := by intros; rfl
  rv := Numerics.o4_rv
  rv_ := by intros; rfl
  Gf := Numerics.o4_Gf
  Gf_ := by intros; rfl
  Gq := Numerics.o4_Gq
  Gq_ := by intros; rfl
  Gr := Numerics.o4_Gr
  Gr_ := by intros; rfl
  Nn := Numerics.o4_Nn
  Nn_ := by intros; rfl
  Bp := Numerics.o4_Bp
  Bp_ := by intros; rfl
  f0 := h.2.2.2.2.2.2.2.2.2.2.2.2.2.2.1
  f1 := h.2.2.2.2.2.2.2.2.2.2.2.2.2.2.2.1
noncomputable def i_o3 (h : Facts) : TO (i_u h) (i_b h) (i_h h) where
  mm := Numerics.o3_mm
  na := Numerics.o3_na
  ng := Numerics.o3_ng
  la := Numerics.o3_la
  lz := Numerics.o3_lz
  lr := Numerics.o3_lr
  G := Numerics.o3_G
  X := Numerics.o3_X
  Y := Numerics.o3_Y
  nf := Numerics.o3_nf
  nf_ := by intros; rfl
  cnt := Numerics.o3_cnt
  cnt_ := by intros; rfl
  aA := Numerics.o3_aA
  aA_ := by intros; rfl
  aZ := Numerics.o3_aZ
  aZ_ := by intros; rfl
  aR := Numerics.o3_aR
  aR_ := by intros; rfl
  kn := Numerics.o3_kn
  kn_ := by intros; rfl
  kg := Numerics.o3_kg
  kg_ := by intros; rfl
  bA := Numerics.o3_bA
  bA_ := by intros; rfl
  bR := Numerics.o3_bR
  bR_ := by intros; rfl
  bZ := Numerics.o3_bZ
  bZ_ := by intros; rfl
  bK := Numerics.o3_bK
  bK_ := by intros; rfl
  tm := Numerics.o3_tm
  tm_ := by intros; rfl
  Gx := Numerics.o3_Gx
  Gx_ := by intros; rfl
  Ga := Numerics.o3_Ga
  Ga_ := by intros; rfl
  Gb := Numerics.o3_Gb
  Gb_ := by intros; rfl
  Gc := Numerics.o3_Gc
  Gc_ := by intros; rfl
  qa := Numerics.o3_qa
  qa_ := by intros; rfl
  fv := Numerics.o3_fv
  fv_ := by intros; rfl
  qv := Numerics.o3_qv
  qv_ := by intros; rfl
  rv := Numerics.o3_rv
  rv_ := by intros; rfl
  Gf := Numerics.o3_Gf
  Gf_ := by intros; rfl
  Gq := Numerics.o3_Gq
  Gq_ := by intros; rfl
  Gr := Numerics.o3_Gr
  Gr_ := by intros; rfl
  Nn := Numerics.o3_Nn
  Nn_ := by intros; rfl
  Bp := Numerics.o3_Bp
  Bp_ := by intros; rfl
  f0 := h.2.2.2.2.2.2.2.2.2.2.2.2.2.2.2.2.1
  f1 := h.2.2.2.2.2.2.2.2.2.2.2.2.2.2.2.2.2.1
noncomputable def i_o2 (h : Facts) : TO (i_u h) (i_b h) (i_h h) where
  mm := Numerics.o2_mm
  na := Numerics.o2_na
  ng := Numerics.o2_ng
  la := Numerics.o2_la
  lz := Numerics.o2_lz
  lr := Numerics.o2_lr
  G := Numerics.o2_G
  X := Numerics.o2_X
  Y := Numerics.o2_Y
  nf := Numerics.o2_nf
  nf_ := by intros; rfl
  cnt := Numerics.o2_cnt
  cnt_ := by intros; rfl
  aA := Numerics.o2_aA
  aA_ := by intros; rfl
  aZ := Numerics.o2_aZ
  aZ_ := by intros; rfl
  aR := Numerics.o2_aR
  aR_ := by intros; rfl
  kn := Numerics.o2_kn
  kn_ := by intros; rfl
  kg := Numerics.o2_kg
  kg_ := by intros; rfl
  bA := Numerics.o2_bA
  bA_ := by intros; rfl
  bR := Numerics.o2_bR
  bR_ := by intros; rfl
  bZ := Numerics.o2_bZ
  bZ_ := by intros; rfl
  bK := Numerics.o2_bK
  bK_ := by intros; rfl
  tm := Numerics.o2_tm
  tm_ := by intros; rfl
  Gx := Numerics.o2_Gx
  Gx_ := by intros; rfl
  Ga := Numerics.o2_Ga
  Ga_ := by intros; rfl
  Gb := Numerics.o2_Gb
  Gb_ := by intros; rfl
  Gc := Numerics.o2_Gc
  Gc_ := by intros; rfl
  qa := Numerics.o2_qa
  qa_ := by intros; rfl
  fv := Numerics.o2_fv
  fv_ := by intros; rfl
  qv := Numerics.o2_qv
  qv_ := by intros; rfl
  rv := Numerics.o2_rv
  rv_ := by intros; rfl
  Gf := Numerics.o2_Gf
  Gf_ := by intros; rfl
  Gq := Numerics.o2_Gq
  Gq_ := by intros; rfl
  Gr := Numerics.o2_Gr
  Gr_ := by intros; rfl
  Nn := Numerics.o2_Nn
  Nn_ := by intros; rfl
  Bp := Numerics.o2_Bp
  Bp_ := by intros; rfl
  f0 := h.2.2.2.2.2.2.2.2.2.2.2.2.2.2.2.2.2.2.1
  f1 := h.2.2.2.2.2.2.2.2.2.2.2.2.2.2.2.2.2.2.2.1
noncomputable def i_o1 (h : Facts) : TO (i_u h) (i_b h) (i_h h) where
  mm := Numerics.o1_mm
  na := Numerics.o1_na
  ng := Numerics.o1_ng
  la := Numerics.o1_la
  lz := Numerics.o1_lz
  lr := Numerics.o1_lr
  G := Numerics.o1_G
  X := Numerics.o1_X
  Y := Numerics.o1_Y
  nf := Numerics.o1_nf
  nf_ := by intros; rfl
  cnt := Numerics.o1_cnt
  cnt_ := by intros; rfl
  aA := Numerics.o1_aA
  aA_ := by intros; rfl
  aZ := Numerics.o1_aZ
  aZ_ := by intros; rfl
  aR := Numerics.o1_aR
  aR_ := by intros; rfl
  kn := Numerics.o1_kn
  kn_ := by intros; rfl
  kg := Numerics.o1_kg
  kg_ := by intros; rfl
  bA := Numerics.o1_bA
  bA_ := by intros; rfl
  bR := Numerics.o1_bR
  bR_ := by intros; rfl
  bZ := Numerics.o1_bZ
  bZ_ := by intros; rfl
  bK := Numerics.o1_bK
  bK_ := by intros; rfl
  tm := Numerics.o1_tm
  tm_ := by intros; rfl
  Gx := Numerics.o1_Gx
  Gx_ := by intros; rfl
  Ga := Numerics.o1_Ga
  Ga_ := by intros; rfl
  Gb := Numerics.o1_Gb
  Gb_ := by intros; rfl
  Gc := Numerics.o1_Gc
  Gc_ := by intros; rfl
  qa := Numerics.o1_qa
  qa_ := by intros; rfl
  fv := Numerics.o1_fv
  fv_ := by intros; rfl
  qv := Numerics.o1_qv
  qv_ := by intros; rfl
  rv := Numerics.o1_rv
  rv_ := by intros; rfl
  Gf := Numerics.o1_Gf
  Gf_ := by intros; rfl
  Gq := Numerics.o1_Gq
  Gq_ := by intros; rfl
  Gr := Numerics.o1_Gr
  Gr_ := by intros; rfl
  Nn := Numerics.o1_Nn
  Nn_ := by intros; rfl
  Bp := Numerics.o1_Bp
  Bp_ := by intros; rfl
  f0 := h.2.2.2.2.2.2.2.2.2.2.2.2.2.2.2.2.2.2.2.2.1
  f1 := h.2.2.2.2.2.2.2.2.2.2.2.2.2.2.2.2.2.2.2.2.2.1
noncomputable def i_o0 (h : Facts) : TO (i_u h) (i_b h) (i_h h) where
  mm := Numerics.o0_mm
  na := Numerics.o0_na
  ng := Numerics.o0_ng
  la := Numerics.o0_la
  lz := Numerics.o0_lz
  lr := Numerics.o0_lr
  G := Numerics.o0_G
  X := Numerics.o0_X
  Y := Numerics.o0_Y
  nf := Numerics.o0_nf
  nf_ := by intros; rfl
  cnt := Numerics.o0_cnt
  cnt_ := by intros; rfl
  aA := Numerics.o0_aA
  aA_ := by intros; rfl
  aZ := Numerics.o0_aZ
  aZ_ := by intros; rfl
  aR := Numerics.o0_aR
  aR_ := by intros; rfl
  kn := Numerics.o0_kn
  kn_ := by intros; rfl
  kg := Numerics.o0_kg
  kg_ := by intros; rfl
  bA := Numerics.o0_bA
  bA_ := by intros; rfl
  bR := Numerics.o0_bR
  bR_ := by intros; rfl
  bZ := Numerics.o0_bZ
  bZ_ := by intros; rfl
  bK := Numerics.o0_bK
  bK_ := by intros; rfl
  tm := Numerics.o0_tm
  tm_ := by intros; rfl
  Gx := Numerics.o0_Gx
  Gx_ := by intros; rfl
  Ga := Numerics.o0_Ga
  Ga_ := by intros; rfl
  Gb := Numerics.o0_Gb
  Gb_ := by intros; rfl
  Gc := Numerics.o0_Gc
  Gc_ := by intros; rfl
  qa := Numerics.o0_qa
  qa_ := by intros; rfl
  fv := Numerics.o0_fv
  fv_ := by intros; rfl
  qv := Numerics.o0_qv
  qv_ := by intros; rfl
  rv := Numerics.o0_rv
  rv_ := by intros; rfl
  Gf := Numerics.o0_Gf
  Gf_ := by intros; rfl
  Gq := Numerics.o0_Gq
  Gq_ := by intros; rfl
  Gr := Numerics.o0_Gr
  Gr_ := by intros; rfl
  Nn := Numerics.o0_Nn
  Nn_ := by intros; rfl
  Bp := Numerics.o0_Bp
  Bp_ := by intros; rfl
  f0 := h.2.2.2.2.2.2.2.2.2.2.2.2.2.2.2.2.2.2.2.2.2.2.1
  f1 := h.2.2.2.2.2.2.2.2.2.2.2.2.2.2.2.2.2.2.2.2.2.2.2.1
noncomputable def i_cb (h : Facts) : TB (i_u h) where
  nm := Numerics.cb_nm
  n := Numerics.cb_n
  nsm := Numerics.cb_nsm
  M := Numerics.cb_M
  nc := Numerics.cb_nc
  iz := Numerics.cb_iz
  ir := Numerics.cb_ir
  nz := Numerics.cb_nz
  nr := Numerics.cb_nr
  NM := Numerics.cb_NM
  lab := Numerics.cb_lab
  idx := Numerics.cb_idx
  lza := Numerics.cb_lza
  zz := Numerics.cb_zz
  lrp := Numerics.cb_lrp
  Ca := Numerics.cb_Ca
  za := Numerics.cb_za
  za_ := by intros; /-> i✝ : ℕ  ⊢ Numerics.cb_za i✝ = Real.exp (Numerics.cb_lza i✝) -/ rfl
  rp := Numerics.cb_rp
  rp_ := by intros; /-> i✝ : ℕ  ⊢ Numerics.cb_rp i✝ = Real.exp (Numerics.cb_lrp i✝) -/ rfl
  am := Numerics.cb_am
  am_ := by intros; /-> u✝ : ℕ  ⊢ Numerics.cb_am u✝ = u✝ - 5 + (5 - u✝) -/ rfl
  pA := Numerics.cb_pA
  pA_ := by intros; /-> m✝ s✝ : ℕ  ⊢ Numerics.cb_pA m✝ s✝ = Numerics.cb_za (Numerics.cb_iz m✝ s✝) -/ rfl
  pZ := Numerics.cb_pZ
  pZ_ := by intros; /-> m✝ s✝ : ℕ  ⊢ Numerics.cb_pZ m✝ s✝ = Numerics.cb_zz (Numerics.cb_iz m✝ s✝) -/ rfl
  pR := Numerics.cb_pR
  pR_ := by intros; /-> m✝ s✝ : ℕ  ⊢ Numerics.cb_pR m✝ s✝ = Numerics.cb_rp (Numerics.cb_ir m✝ s✝) -/ rfl
  S := Numerics.cb_S
  S_ := by intros; /-> m✝ s✝ t✝ : ℕ  ⊢ Numerics.cb_S m✝ s✝ t✝ = (i_u h).ov m✝ (Numerics.cb_pA m✝ s✝) (Numerics.cb_pZ m✝ s✝) (Numerics.cb_pR m✝ s✝) (Numerics.cb_pA m✝ t✝) (Numerics.cb_pZ m✝ t✝) (Numerics.cb_pR m✝ t✝) -/ rfl
  Sa := Numerics.cb_Sa
  Sa_ := by intros; /-> m✝ s✝ j✝ : ℕ  ⊢ Numerics.cb_Sa m✝ s✝ j✝ = ∑ t ∈ Finset.range (Numerics.cb_n m✝), Numerics.cb_Ca m✝ j✝ t * Numerics.cb_S m✝ s✝ t -/ rfl
  Sb := Numerics.cb_Sb
  Sb_ := by intros; /-> m✝ i✝ j✝ : ℕ  ⊢ Numerics.cb_Sb m✝ i✝ j✝ = ∑ s ∈ Finset.range (Numerics.cb_n m✝), Numerics.cb_Ca m✝ i✝ s * Numerics.cb_Sa m✝ s j✝ -/ rfl
  gs := Numerics.cb_gs
  gs_ := Numerics.cb_gs.eq_1
  C := Numerics.cb_C
  C_ := by intros; /-> m✝ i✝ s✝ : ℕ  ⊢ Numerics.cb_C m✝ i✝ s✝ = ∑ j ∈ Finset.range (Numerics.cb_nc m✝), Numerics.cb_gs m✝ i✝ j * Numerics.cb_Ca m✝ j s✝ -/ rfl
  di := Numerics.cb_di
  dT := Numerics.cb_dT
  dZ := Numerics.cb_dZ
  tD := Numerics.cb_tD
  tk := Numerics.cb_tk
  ta := Numerics.cb_ta
  tb := Numerics.cb_tb
  ea := Numerics.cb_ea
  eb := Numerics.cb_eb
  nT := Numerics.cb_nT
  nE := Numerics.cb_nE
  wT := Numerics.cb_wT
  tlo := Numerics.cb_tlo
  tp := Numerics.cb_tp
  tp_ := by intros; /-> t✝ : ℕ  ⊢ Numerics.cb_tp t✝ = Numerics.cb_rp (Numerics.cb_ta t✝) + Numerics.cb_rp (Numerics.cb_tb t✝) -/ rfl
  ep := Numerics.cb_ep
  ep_ := by intros; /-> e✝ : ℕ  ⊢ Numerics.cb_ep e✝ = Numerics.cb_za (Numerics.cb_ea e✝) + Numerics.cb_za (Numerics.cb_eb e✝) -/ rfl
  eP := Numerics.cb_eP
  eP_ := by intros; /-> e✝ : ℕ  ⊢ Numerics.cb_eP e✝ = (Numerics.cb_za (Numerics.cb_ea e✝) * Numerics.cb_zz (Numerics.cb_ea e✝) + Numerics.cb_za (Numerics.cb_eb e✝) * Numerics.cb_zz (Numerics.cb_eb e✝)) / Numerics.cb_ep e✝ -/ rfl
  eK := Numerics.cb_eK
  eK_ := by intros; /-> e✝ : ℕ  ⊢ Numerics.cb_eK e✝ = Real.exp (-(Numerics.cb_za (Numerics.cb_ea e✝) * Numerics.cb_za (Numerics.cb_eb e✝) / Numerics.cb_ep e✝ * (Numerics.cb_zz (Numerics.cb_ea e✝) - Numerics.cb_zz (Numerics.cb_eb e✝)) ^ 2)) -/ rfl
  f0 := h.2.2.2.2.2.2.2.2.2.2.2.2.2.2.2.2.2.2.2.2.2.2.2.2.1
  f1 := h.2.2.2.2.2.2.2.2.2.2.2.2.2.2.2.2.2.2.2.2.2.2.2.2.2.1
  f2 := h.2.2.2.2.2.2.2.2.2.2.2.2.2.2.2.2.2.2.2.2.2.2.2.2.2.2.1
  f3 := h.2.2.2.2.2.2.2.2.2.2.2.2.2.2.2.2.2.2.2.2.2.2.2.2.2.2.2.1
  f4 := h.2.2.2.2.2.2.2.2.2.2.2.2.2.2.2.2.2.2.2.2.2.2.2.2.2.2.2.2.1
  f5 := h.2.2.2.2.2.2.2.2.2.2.2.2.2.2.2.2.2.2.2.2.2.2.2.2.2.2.2.2.2.1
noncomputable def i_ce (h : Facts) : TE (i_u h) (i_cb h) where
  K := Numerics.ce_K
  gr := Numerics.ce_gr
  gi := Numerics.ce_gi
  cr := Numerics.ce_cr
  ci := Numerics.ce_ci
  md := Numerics.ce_md
  md_ := by intros; /-> x✝ y✝ : ℝ  ⊢ Numerics.ce_md x✝ y✝ = √(x✝ * x✝ + y✝ * y✝) -/ rfl
  ag := Numerics.ce_ag
  ag_ := by intros; /-> x✝ y✝ : ℝ  ⊢ Numerics.ce_ag x✝ y✝ = if y✝ = 0 then 0 else Real.arctan (y✝ / x✝) -/ rfl
  qr := Numerics.ce_qr
  qr_ := by intros; /-> p✝ q✝ x✝ y✝ : ℝ  ⊢ Numerics.ce_qr p✝ q✝ x✝ y✝ = q✝ + p✝ * (x✝ * (p✝ + x✝) + y✝ * y✝) / ((p✝ + x✝) * (p✝ + x✝) + y✝ * y✝) -/ rfl
  qi := Numerics.ce_qi
  qi_ := by intros; /-> p✝ x✝ y✝ : ℝ  ⊢ Numerics.ce_qi p✝ x✝ y✝ = p✝ * p✝ * y✝ / ((p✝ + x✝) * (p✝ + x✝) + y✝ * y✝) -/ rfl
  cs := Numerics.ce_cs
  cs_ := by intros; /-> h✝ : ℕ;  x✝ : ℝ  ⊢ Numerics.ce_cs h✝ x✝ = if h✝ = 0 then Real.cos x✝ else Real.sin x✝ -/ rfl
  tf := Numerics.ce_tf
  tf_ := by intros; /-> d✝ k✝ l✝ : ℕ;  p✝ q✝ x✝ y✝ : ℝ;  h✝ : ℕ  ⊢ (long) -/ rfl
  tt := Numerics.ce_tt
  tt_ := by intros; /-> a✝ b✝ k✝ h✝ : ℕ  ⊢ Numerics.ce_tt a✝ b✝ k✝ h✝ = if (i_cb h).tD ((i_cb h).tlo ((i_cb h).tD a✝) + b✝) = (i_cb h).tD a✝ then Numerics.ce_tf ((i_cb h).tD a✝) ((i_cb h).tk a✝) ((i_cb h).tk ((i_cb h).tlo ((i_cb h).tD a✝) + b✝)) ((i_cb h).tp a✝) ((i_cb h).tp ((i_cb h).tlo ((i_cb h).tD a✝) + b✝)) (Numerics.ce_gr k✝) (Numerics.ce_gi k✝) h✝ else 0 -/ rfl
  zf := Numerics.ce_zf
  zf_ := by intros; /-> p✝ q✝ d✝ x✝ y✝ u✝ v✝ : ℝ;  h✝ : ℕ  ⊢ (long) -/ rfl
  zt := Numerics.ce_zt
  zt_ := by intros; /-> a✝ b✝ k✝ h✝ : ℕ  ⊢ Numerics.ce_zt a✝ b✝ k✝ h✝ = (i_cb h).eK a✝ * (i_cb h).eK b✝ * Numerics.ce_zf ((i_cb h).ep a✝) ((i_cb h).ep b✝) (((i_cb h).eP a✝ - (i_cb h).eP b✝) ^ 2) (Numerics.ce_gr k✝) (Numerics.ce_gi k✝) (Numerics.ce_cr k✝) (Numerics.ce_ci k✝) h✝ -/ rfl
  ztok := Numerics.ce_ztok
  ztok_ := by intros; /-> a✝ b✝ : ℕ  ⊢ Numerics.ce_ztok a✝ b✝ = if b✝ ≤ a✝ then 1 else 0 -/ rfl
  ztnr := Numerics.ce_ztnr
  ztst := Numerics.ce_ztst
  ztro := Numerics.ce_ztro
  ztco := Numerics.ce_ztco
  ztT := Numerics.ce_ztT
  ztT_ := by intros; /-> r✝ c✝ k✝ h✝ : ℕ  ⊢ Numerics.ce_ztT r✝ c✝ k✝ h✝ = if Numerics.ce_ztok (Numerics.ce_ztro r✝) (Numerics.ce_ztco r✝ * 8 + c✝) = 1 then Numerics.ce_zt (Numerics.ce_ztro r✝) (Numerics.ce_ztco r✝ * 8 + c✝) k✝ h✝ else 0 -/ rfl
  ztM := Numerics.ce_ztM
  ztM_ := by intros; /-> a✝ b✝ k✝ h✝ : ℕ  ⊢ Numerics.ce_ztM a✝ b✝ k✝ h✝ = let r := Numerics.ce_ztst a✝ + b✝ / 8; if Numerics.ce_ztro r = a✝ ∧ Numerics.ce_ztco r = b✝ / 8 ∧ Numerics.ce_ztok a✝ b✝ = 1 then Numerics.ce_ztT r (b✝ % 8) k✝ h✝ else Numerics.ce_zt a✝ b✝ k✝ h✝ -/ rfl
  pr := Numerics.ce_pr
  pr_ := by intros; /-> c✝ d✝ : ℕ  ⊢ (long) -/ rfl
  prlo := Numerics.ce_prlo
  prg := Numerics.ce_prg
  prof := Numerics.ce_prof
  prok := Numerics.ce_prok
  prok_ := by intros; /-> a✝ b✝ : ℕ  ⊢ Numerics.ce_prok a✝ b✝ = if b✝ ≤ a✝ ∧ Numerics.ce_prlo a✝ ≤ b✝ then 1 else 0 -/ rfl
  prnr := Numerics.ce_prnr
  prst := Numerics.ce_prst
  prro := Numerics.ce_prro
  prco := Numerics.ce_prco
  prT := Numerics.ce_prT
  prT_ := by intros; /-> r✝ c✝ : ℕ  ⊢ Numerics.ce_prT r✝ c✝ = if Numerics.ce_prok (Numerics.ce_prro r✝) (Numerics.ce_prco r✝ * 128 + c✝) = 1 then Numerics.ce_pr (Numerics.ce_prro r✝) (Numerics.ce_prco r✝ * 128 + c✝) else 0 -/ rfl
  prM := Numerics.ce_prM
  prM_ := by intros; /-> a✝ b✝ : ℕ  ⊢ Numerics.ce_prM a✝ b✝ = let r := Numerics.ce_prst a✝ + Numerics.ce_prof (Numerics.ce_prg a✝) (b✝ / 128); if Numerics.ce_prro r = a✝ ∧ Numerics.ce_prco r = b✝ / 128 ∧ Numerics.ce_prok a✝ b✝ = 1 then Numerics.ce_prT r (b✝ % 128) else Numerics.ce_pr a✝ b✝ -/ rfl
  prS := Numerics.ce_prS
  prS_ := by intros; /-> a✝ b✝ : ℕ  ⊢ Numerics.ce_prS a✝ b✝ = Numerics.ce_prM (max a✝ b✝) (min a✝ b✝) -/ rfl
  ha := Numerics.ce_ha
  ha_ := by intros; /-> u✝ i✝ v✝ t✝ d✝ : ℕ  ⊢ Numerics.ce_ha u✝ i✝ v✝ t✝ d✝ = ∑ s ∈ Finset.range ((i_cb h).nsm ((i_cb h).am u✝)), (i_cb h).C ((i_cb h).am u✝) i✝ s * Numerics.ce_prS ((i_cb h).di u✝ s v✝ t✝) d✝ -/ rfl
  hanr := Numerics.ce_hanr
  hanc := Numerics.ce_hanc
  halo := Numerics.ce_halo
  haw := Numerics.ce_haw
  hadr := Numerics.ce_hadr
  haer := Numerics.ce_haer
  haT := Numerics.ce_haT
  haT_ := by intros; /-> r✝ c✝ : ℕ  ⊢ Numerics.ce_haT r✝ c✝ = if c✝ < Numerics.ce_haw r✝ then Numerics.ce_ha (Numerics.ce_hadr r✝ 0) (Numerics.ce_hadr r✝ 1) (Numerics.ce_hadr r✝ 2) (Numerics.ce_hadr r✝ 3) (Numerics.ce_halo r✝ + c✝) else 0 -/ rfl
  haM := Numerics.ce_haM
  haM_ := by intros; /-> a0✝ a1✝ a2✝ a3✝ b0✝ : ℕ  ⊢ Numerics.ce_haM a0✝ a1✝ a2✝ a3✝ b0✝ = let r := Numerics.ce_haer a0✝ a1✝ a2✝ a3✝; let c := b0✝ - Numerics.ce_halo r; if c < Numerics.ce_haw r ∧ Numerics.ce_hadr r 0 = a0✝ ∧ Numerics.ce_hadr r 1 = a1✝ ∧ Numerics.ce_hadr r 2 = a2✝ ∧ Numerics.ce_hadr r 3 = a3✝ ∧ Numerics.ce_halo r + c = b0✝ then Numerics.ce_haT r c else Numerics.ce_ha a0✝ a1✝ a2✝ a3✝ b0✝ -/ rfl
  hb := Numerics.ce_hb
  hb_ := by intros; /-> u✝ i✝ v✝ j✝ d✝ : ℕ  ⊢ Numerics.ce_hb u✝ i✝ v✝ j✝ d✝ = ∑ s ∈ Finset.range ((i_cb h).nsm ((i_cb h).am v✝)), (i_cb h).C ((i_cb h).am v✝) j✝ s * Numerics.ce_haM u✝ i✝ v✝ s d✝ -/ rfl
  hbnr := Numerics.ce_hbnr
  hbnc := Numerics.ce_hbnc
  hblo := Numerics.ce_hblo
  hbw := Numerics.ce_hbw
  hbdr := Numerics.ce_hbdr
  hber := Numerics.ce_hber
  hbT := Numerics.ce_hbT
  hbT_ := by intros; /-> r✝ c✝ : ℕ  ⊢ Numerics.ce_hbT r✝ c✝ = if c✝ < Numerics.ce_hbw r✝ then Numerics.ce_hb (Numerics.ce_hbdr r✝ 0) (Numerics.ce_hbdr r✝ 1) (Numerics.ce_hbdr r✝ 2) (Numerics.ce_hbdr r✝ 3) (Numerics.ce_hblo r✝ + c✝) else 0 -/ rfl
  hbM := Numerics.ce_hbM
  hbM_ := by intros; /-> a0✝ a1✝ a2✝ a3✝ b0✝ : ℕ  ⊢ Numerics.ce_hbM a0✝ a1✝ a2✝ a3✝ b0✝ = let r := Numerics.ce_hber a0✝ a1✝ a2✝ a3✝; let c := b0✝ - Numerics.ce_hblo r; if c < Numerics.ce_hbw r ∧ Numerics.ce_hbdr r 0 = a0✝ ∧ Numerics.ce_hbdr r 1 = a1✝ ∧ Numerics.ce_hbdr r 2 = a2✝ ∧ Numerics.ce_hbdr r 3 = a3✝ ∧ Numerics.ce_hblo r + c = b0✝ then Numerics.ce_hbT r c else Numerics.ce_hb a0✝ a1✝ a2✝ a3✝ b0✝ -/ rfl
  hc := Numerics.ce_hc
  hc_ := by intros; /-> u✝ i✝ v✝ j✝ x✝ k✝ y✝ t✝ : ℕ  ⊢ Numerics.ce_hc u✝ i✝ v✝ j✝ x✝ k✝ y✝ t✝ = ∑ s ∈ Finset.range ((i_cb h).nsm ((i_cb h).am x✝)), (i_cb h).C ((i_cb h).am x✝) k✝ s * Numerics.ce_hbM u✝ i✝ v✝ j✝ ((i_cb h).di x✝ s y✝ t✝) -/ rfl
  hcnr := Numerics.ce_hcnr
  hcnc := Numerics.ce_hcnc
  hclo := Numerics.ce_hclo
  hcw := Numerics.ce_hcw
  hcdr := Numerics.ce_hcdr
  hcer := Numerics.ce_hcer
  hcdc := Numerics.ce_hcdc
  hcec := Numerics.ce_hcec
  hcT := Numerics.ce_hcT
  hcT_ := by intros; /-> r✝ c✝ : ℕ  ⊢ Numerics.ce_hcT r✝ c✝ = if c✝ < Numerics.ce_hcw r✝ then Numerics.ce_hc (Numerics.ce_hcdr r✝ 0) (Numerics.ce_hcdr r✝ 1) (Numerics.ce_hcdr r✝ 2) (Numerics.ce_hcdr r✝ 3) (Numerics.ce_hcdc (Numerics.ce_hclo r✝ + c✝) 0) (Numerics.ce_hcdc (Numerics.ce_hclo r✝ + c✝) 1) (Numerics.ce_hcdc (Numerics.ce_hclo r✝ + c✝) 2) (Numerics.ce_hcdc (Numerics.ce_hclo r✝ + c✝) 3) else 0 -/ rfl
  hcM := Numerics.ce_hcM
  hcM_ := by intros; /-> a0✝ a1✝ a2✝ a3✝ b0✝ b1✝ b2✝ b3✝ : ℕ  ⊢ (long) -/ rfl
  hd := Numerics.ce_hd
  hd_ := by intros; /-> u✝ i✝ v✝ j✝ x✝ k✝ y✝ l✝ : ℕ  ⊢ Numerics.ce_hd u✝ i✝ v✝ j✝ x✝ k✝ y✝ l✝ = ∑ s ∈ Finset.range ((i_cb h).nsm ((i_cb h).am y✝)), (i_cb h).C ((i_cb h).am y✝) l✝ s * Numerics.ce_hcM u✝ i✝ v✝ j✝ x✝ k✝ y✝ s -/ rfl
  hdnr := Numerics.ce_hdnr
  hdnc := Numerics.ce_hdnc
  hdlo := Numerics.ce_hdlo
  hdw := Numerics.ce_hdw
  hddr := Numerics.ce_hddr
  hder := Numerics.ce_hder
  hddc := Numerics.ce_hddc
  hdec := Numerics.ce_hdec
  hdT := Numerics.ce_hdT
  hdT_ := by intros; /-> r✝ c✝ : ℕ  ⊢ Numerics.ce_hdT r✝ c✝ = if c✝ < Numerics.ce_hdw r✝ then Numerics.ce_hd (Numerics.ce_hddr r✝ 0) (Numerics.ce_hddr r✝ 1) (Numerics.ce_hddr r✝ 2) (Numerics.ce_hddr r✝ 3) (Numerics.ce_hddc (Numerics.ce_hdlo r✝ + c✝) 0) (Numerics.ce_hddc (Numerics.ce_hdlo r✝ + c✝) 1) (Numerics.ce_hddc (Numerics.ce_hdlo r✝ + c✝) 2) (Numerics.ce_hddc (Numerics.ce_hdlo r✝ + c✝) 3) else 0 -/ rfl
  hdM := Numerics.ce_hdM
  hdM_ := by intros; rfl
  he := Numerics.ce_he
  he_ := by intros; /-> u✝ i✝ v✝ j✝ x✝ k✝ y✝ l✝ : ℕ  ⊢ Numerics.ce_he u✝ i✝ v✝ j✝ x✝ k✝ y✝ l✝ = if 10 ≤ x✝ + y✝ then Numerics.ce_hdM u✝ i✝ v✝ j✝ x✝ k✝ y✝ l✝ else Numerics.ce_hdM u✝ i✝ v✝ j✝ (10 - y✝) l✝ (10 - x✝) k✝ -/ rfl
  hf := Numerics.ce_hf
  hf_ := by intros; /-> u✝ i✝ v✝ j✝ x✝ k✝ y✝ l✝ : ℕ  ⊢ Numerics.ce_hf u✝ i✝ v✝ j✝ x✝ k✝ y✝ l✝ = if 10 ≤ u✝ + v✝ then Numerics.ce_he u✝ i✝ v✝ j✝ x✝ k✝ y✝ l✝ else Numerics.ce_he (10 - v✝) j✝ (10 - u✝) i✝ x✝ k✝ y✝ l✝ -/ rfl
  hg := Numerics.ce_hg
  hg_ := by intros; /-> u✝ i✝ v✝ j✝ x✝ k✝ y✝ l✝ : ℕ  ⊢ Numerics.ce_hg u✝ i✝ v✝ j✝ x✝ k✝ y✝ l✝ = if u✝ ≤ v✝ then Numerics.ce_hf u✝ i✝ v✝ j✝ x✝ k✝ y✝ l✝ else Numerics.ce_hf v✝ j✝ u✝ i✝ y✝ l✝ x✝ k✝ -/ rfl
  V := Numerics.ce_V
  V_ := by intros; /-> a✝ b✝ c✝ d✝ : ℕ  ⊢ Numerics.ce_V a✝ b✝ c✝ d✝ = Numerics.ce_hg ((i_cb h).lab a✝) ((i_cb h).idx a✝) ((i_cb h).lab c✝) ((i_cb h).idx c✝) ((i_cb h).lab b✝) ((i_cb h).idx b✝) ((i_cb h).lab d✝) ((i_cb h).idx d✝) -/ rfl
  f0 := h.2.2.2.2.2.2.2.2.2.2.2.2.2.2.2.2.2.2.2.2.2.2.2.2.2.2.2.2.2.2.1
  f1 := h.2.2.2.2.2.2.2.2.2.2.2.2.2.2.2.2.2.2.2.2.2.2.2.2.2.2.2.2.2.2.2.1
noncomputable def i_c (h : Facts) : TC (i_u h) (i_cb h) (i_ce h) where
  nd := Numerics.c_nd
  oc := Numerics.c_oc
  cf := Numerics.c_cf
  top := Numerics.c_top
  gv := Numerics.c_gv
  gv_ := by intros; /-> m✝ : ℕ;  a✝ x✝ r✝ b✝ y✝ s✝ g✝ z✝ : ℝ  ⊢ Numerics.c_gv m✝ a✝ x✝ r✝ b✝ y✝ s✝ g✝ z✝ = Real.exp (-(b✝ * g✝ / (b✝ + g✝) * (y✝ - z✝) ^ 2)) * (i_u h).ov m✝ a✝ x✝ r✝ (b✝ + g✝) ((b✝ * y✝ + g✝ * z✝) / (b✝ + g✝)) (s✝ + g✝) -/ rfl
  hp := Numerics.c_hp
  hp_ := by intros; /-> m✝ s✝ t✝ : ℕ  ⊢ (long) -/ rfl
  ho := Numerics.c_ho
  ho_ := by intros; /-> a✝ c✝ : ℕ  ⊢ Numerics.c_ho a✝ c✝ = let m := (i_cb h).am ((i_cb h).lab c✝); if (i_cb h).lab a✝ = (i_cb h).lab c✝ then ∑ s ∈ Finset.range ((i_cb h).n m), (i_cb h).C m ((i_cb h).idx a✝) s * ∑ t ∈ Finset.range ((i_cb h).n m), (i_cb h).C m ((i_cb h).idx c✝) t * Numerics.c_hp m s t else 0 -/ rfl
  Hp := Numerics.c_Hp
  Hp_ := by intros; /-> a✝ b✝ c✝ d✝ : ℕ  ⊢ Numerics.c_Hp a✝ b✝ c✝ d✝ = (if b✝ = d✝ then (Numerics.c_ho a✝ c✝ - if a✝ = c✝ then Numerics.c_top / 8 else 0) / 7 else 0) + (i_ce h).V a✝ b✝ c✝ d✝ / 2 -/ rfl
  pm := Numerics.c_pm
  pm_ := by intros; /-> k✝ i✝ : ℕ  ⊢ (long) -/ rfl
  ps := Numerics.c_ps
  ps_ := by intros; /-> k✝ : ℕ  ⊢ Numerics.c_ps k✝ = if (∑ i ∈ Finset.range 4, ∑ j ∈ Finset.range i, if Numerics.c_pm k✝ i < Numerics.c_pm k✝ j then 1 else 0) % 2 = 0 then 1 else -1 -/ rfl
  pe := Numerics.c_pe
  pe_ := by intros; /-> k✝ l✝ i✝ : ℕ  ⊢ Numerics.c_pe k✝ l✝ i✝ = if i✝ < 4 then Numerics.c_pm k✝ i✝ else 4 + Numerics.c_pm l✝ (i✝ - 4) -/ rfl
  ab := Numerics.c_ab
  ab_ := by intros; /-> J✝ a✝ : ℕ  ⊢ Numerics.c_ab J✝ a✝ = ∏ i ∈ Finset.range 8, if Numerics.c_oc J✝ i = a✝ then 0 else 1 -/ rfl
  ms := Numerics.c_ms
  ms_ := by intros; /-> I✝ J✝ k✝ l✝ i✝ : ℕ  ⊢ Numerics.c_ms I✝ J✝ k✝ l✝ i✝ = if Numerics.c_oc I✝ i✝ = Numerics.c_oc J✝ (Numerics.c_pe k✝ l✝ i✝) then 0 else 1 -/ rfl
  Hm := Numerics.c_Hm
  Hm_ := by intros; /-> I✝ J✝ k✝ l✝ : ℕ  ⊢ (long) -/ rfl
  f0 := h.2.2.2.2.2.2.2.2.2.2.2.2.2.2.2.2.2.2.2.2.2.2.2.2.2.2.2.2.2.2.2.2.1
  f1 := h.2.2.2.2.2.2.2.2.2.2.2.2.2.2.2.2.2.2.2.2.2.2.2.2.2.2.2.2.2.2.2.2.2.1
  f2 := h.2.2.2.2.2.2.2.2.2.2.2.2.2.2.2.2.2.2.2.2.2.2.2.2.2.2.2.2.2.2.2.2.2.2.1
  f3 := h.2.2.2.2.2.2.2.2.2.2.2.2.2.2.2.2.2.2.2.2.2.2.2.2.2.2.2.2.2.2.2.2.2.2.2.1
noncomputable def i_p (h : Facts) : TP (i_u h) (i_b h) where
  np := Numerics.p_np
  pa := Numerics.p_pa
  pb := Numerics.p_pb
  pos := Numerics.p_pos
  gpos := Numerics.p_gpos
  nb := Numerics.p_nb
  aL := Numerics.p_aL
  aL_ := by intros; /-> l✝ : ℕ  ⊢ Numerics.p_aL l✝ = l✝ - 6 + (6 - l✝) -/ rfl
  sl := Numerics.p_sl
  sl_ := by intros; /-> l✝ u✝ : ℕ  ⊢ Numerics.p_sl l✝ u✝ = if 6 ≤ l✝ then u✝ else 10 - u✝ -/ rfl
  lb := Numerics.p_lb
  lb_ := by intros; /-> a✝ b✝ : ℕ  ⊢ Numerics.p_lb a✝ b✝ = (i_b h).lab a✝ + (i_b h).lab b✝ - 4 -/ rfl
  lg := Numerics.p_lg
  lg_ := by intros; /-> a✝ b✝ : ℕ  ⊢ Numerics.p_lg a✝ b✝ = (i_b h).lab a✝ + 6 - (i_b h).lab b✝ -/ rfl
  sg := Numerics.p_sg
  sg_ := by intros; /-> e✝ : ℕ  ⊢ Numerics.p_sg e✝ = if e✝ = 0 then 1 else -1 -/ rfl
  f0 := h.2.2.2.2.2.2.2.2.2.2.2.2.2.2.2.2.2.2.2.2.2.2.2.2.2.2.2.2.2.2.2.2.2.2.2.2.1
  f1 := h.2.2.2.2.2.2.2.2.2.2.2.2.2.2.2.2.2.2.2.2.2.2.2.2.2.2.2.2.2.2.2.2.2.2.2.2.2.1
  f2 := h.2.2.2.2.2.2.2.2.2.2.2.2.2.2.2.2.2.2.2.2.2.2.2.2.2.2.2.2.2.2.2.2.2.2.2.2.2.2.1
  f3 := h.2.2.2.2.2.2.2.2.2.2.2.2.2.2.2.2.2.2.2.2.2.2.2.2.2.2.2.2.2.2.2.2.2.2.2.2.2.2.2.1
noncomputable def i_ep (h : Facts) : TE (i_u h) (i_b h) where
  K := Numerics.ep_K
  gr := Numerics.ep_gr
  gi := Numerics.ep_gi
  cr := Numerics.ep_cr
  ci := Numerics.ep_ci
  md := Numerics.ep_md
  md_ := by intros; /-> x✝ y✝ : ℝ  ⊢ Numerics.ep_md x✝ y✝ = √(x✝ * x✝ + y✝ * y✝) -/ rfl
  ag := Numerics.ep_ag
  ag_ := by intros; /-> x✝ y✝ : ℝ  ⊢ Numerics.ep_ag x✝ y✝ = if y✝ = 0 then 0 else Real.arctan (y✝ / x✝) -/ rfl
  qr := Numerics.ep_qr
  qr_ := by intros; /-> p✝ q✝ x✝ y✝ : ℝ  ⊢ Numerics.ep_qr p✝ q✝ x✝ y✝ = q✝ + p✝ * (x✝ * (p✝ + x✝) + y✝ * y✝) / ((p✝ + x✝) * (p✝ + x✝) + y✝ * y✝) -/ rfl
  qi := Numerics.ep_qi
  qi_ := by intros; /-> p✝ x✝ y✝ : ℝ  ⊢ Numerics.ep_qi p✝ x✝ y✝ = p✝ * p✝ * y✝ / ((p✝ + x✝) * (p✝ + x✝) + y✝ * y✝) -/ rfl
  cs := Numerics.ep_cs
  cs_ := by intros; /-> h✝ : ℕ;  x✝ : ℝ  ⊢ Numerics.ep_cs h✝ x✝ = if h✝ = 0 then Real.cos x✝ else Real.sin x✝ -/ rfl
  tf := Numerics.ep_tf
  tf_ := by intros; rfl
  tt := Numerics.ep_tt
  tt_ := by intros; /-> a✝ b✝ k✝ h✝ : ℕ  ⊢ Numerics.ep_tt a✝ b✝ k✝ h✝ = if (i_b h).tD ((i_b h).tlo ((i_b h).tD a✝) + b✝) = (i_b h).tD a✝ then Numerics.ep_tf ((i_b h).tD a✝) ((i_b h).tk a✝) ((i_b h).tk ((i_b h).tlo ((i_b h).tD a✝) + b✝)) ((i_b h).tp a✝) ((i_b h).tp ((i_b h).tlo ((i_b h).tD a✝) + b✝)) (Numerics.ep_gr k✝) (Numerics.ep_gi k✝) h✝ else 0 -/ rfl
  zf := Numerics.ep_zf
  zf_ := by intros; rfl
  zt := Numerics.ep_zt
  zt_ := by intros; /-> a✝ b✝ k✝ h✝ : ℕ  ⊢ Numerics.ep_zt a✝ b✝ k✝ h✝ = (i_b h).eK a✝ * (i_b h).eK b✝ * Numerics.ep_zf ((i_b h).ep a✝) ((i_b h).ep b✝) (((i_b h).eP a✝ - (i_b h).eP b✝) ^ 2) (Numerics.ep_gr k✝) (Numerics.ep_gi k✝) (Numerics.ep_cr k✝) (Numerics.ep_ci k✝) h✝ -/ rfl
  ztok := Numerics.ep_ztok
  ztok_ := by intros; /-> a✝ b✝ : ℕ  ⊢ Numerics.ep_ztok a✝ b✝ = if b✝ ≤ a✝ then 1 else 0 -/ rfl
  ztnr := Numerics.ep_ztnr
  ztst := Numerics.ep_ztst
  ztro := Numerics.ep_ztro
  ztco := Numerics.ep_ztco
  ztT := Numerics.ep_ztT
  ztT_ := by intros; /-> r✝ c✝ k✝ h✝ : ℕ  ⊢ Numerics.ep_ztT r✝ c✝ k✝ h✝ = if Numerics.ep_ztok (Numerics.ep_ztro r✝) (Numerics.ep_ztco r✝ * 8 + c✝) = 1 then Numerics.ep_zt (Numerics.ep_ztro r✝) (Numerics.ep_ztco r✝ * 8 + c✝) k✝ h✝ else 0 -/ rfl
  ztM := Numerics.ep_ztM
  ztM_ := by intros; /-> a✝ b✝ k✝ h✝ : ℕ  ⊢ Numerics.ep_ztM a✝ b✝ k✝ h✝ = let r := Numerics.ep_ztst a✝ + b✝ / 8; if Numerics.ep_ztro r = a✝ ∧ Numerics.ep_ztco r = b✝ / 8 ∧ Numerics.ep_ztok a✝ b✝ = 1 then Numerics.ep_ztT r (b✝ % 8) k✝ h✝ else Numerics.ep_zt a✝ b✝ k✝ h✝ -/ rfl
  pr := Numerics.ep_pr
  pr_ := by intros; rfl
  prlo := Numerics.ep_prlo
  prg := Numerics.ep_prg
  prof := Numerics.ep_prof
  prok := Numerics.ep_prok
  prok_ := by intros; /-> a✝ b✝ : ℕ  ⊢ Numerics.ep_prok a✝ b✝ = if b✝ ≤ a✝ ∧ Numerics.ep_prlo a✝ ≤ b✝ then 1 else 0 -/ rfl
  prnr := Numerics.ep_prnr
  prst := Numerics.ep_prst
  prro := Numerics.ep_prro
  prco := Numerics.ep_prco
  prT := Numerics.ep_prT
  prT_ := by intros; /-> r✝ c✝ : ℕ  ⊢ Numerics.ep_prT r✝ c✝ = if Numerics.ep_prok (Numerics.ep_prro r✝) (Numerics.ep_prco r✝ * 128 + c✝) = 1 then Numerics.ep_pr (Numerics.ep_prro r✝) (Numerics.ep_prco r✝ * 128 + c✝) else 0 -/ rfl
  prM := Numerics.ep_prM
  prM_ := by intros; /-> a✝ b✝ : ℕ  ⊢ Numerics.ep_prM a✝ b✝ = let r := Numerics.ep_prst a✝ + Numerics.ep_prof (Numerics.ep_prg a✝) (b✝ / 128); if Numerics.ep_prro r = a✝ ∧ Numerics.ep_prco r = b✝ / 128 ∧ Numerics.ep_prok a✝ b✝ = 1 then Numerics.ep_prT r (b✝ % 128) else Numerics.ep_pr a✝ b✝ -/ rfl
  prS := Numerics.ep_prS
  prS_ := by intros; /-> a✝ b✝ : ℕ  ⊢ Numerics.ep_prS a✝ b✝ = Numerics.ep_prM (max a✝ b✝) (min a✝ b✝) -/ rfl
  ha := Numerics.ep_ha
  ha_ := by intros; /-> u✝ i✝ v✝ t✝ d✝ : ℕ  ⊢ Numerics.ep_ha u✝ i✝ v✝ t✝ d✝ = ∑ s ∈ Finset.range ((i_b h).nsm ((i_b h).am u✝)), (i_b h).C ((i_b h).am u✝) i✝ s * Numerics.ep_prS ((i_b h).di u✝ s v✝ t✝) d✝ -/ rfl
  hanr := Numerics.ep_hanr
  hanc := Numerics.ep_hanc
  halo := Numerics.ep_halo
  haw := Numerics.ep_haw
  hadr := Numerics.ep_hadr
  haer := Numerics.ep_haer
  haT := Numerics.ep_haT
  haT_ := by intros; /-> r✝ c✝ : ℕ  ⊢ Numerics.ep_haT r✝ c✝ = if c✝ < Numerics.ep_haw r✝ then Numerics.ep_ha (Numerics.ep_hadr r✝ 0) (Numerics.ep_hadr r✝ 1) (Numerics.ep_hadr r✝ 2) (Numerics.ep_hadr r✝ 3) (Numerics.ep_halo r✝ + c✝) else 0 -/ rfl
  haM := Numerics.ep_haM
  haM_ := by intros; /-> a0✝ a1✝ a2✝ a3✝ b0✝ : ℕ  ⊢ Numerics.ep_haM a0✝ a1✝ a2✝ a3✝ b0✝ = let r := Numerics.ep_haer a0✝ a1✝ a2✝ a3✝; let c := b0✝ - Numerics.ep_halo r; if c < Numerics.ep_haw r ∧ Numerics.ep_hadr r 0 = a0✝ ∧ Numerics.ep_hadr r 1 = a1✝ ∧ Numerics.ep_hadr r 2 = a2✝ ∧ Numerics.ep_hadr r 3 = a3✝ ∧ Numerics.ep_halo r + c = b0✝ then Numerics.ep_haT r c else Numerics.ep_ha a0✝ a1✝ a2✝ a3✝ b0✝ -/ rfl
  hb := Numerics.ep_hb
  hb_ := by intros; /-> u✝ i✝ v✝ j✝ d✝ : ℕ  ⊢ Numerics.ep_hb u✝ i✝ v✝ j✝ d✝ = ∑ s ∈ Finset.range ((i_b h).nsm ((i_b h).am v✝)), (i_b h).C ((i_b h).am v✝) j✝ s * Numerics.ep_haM u✝ i✝ v✝ s d✝ -/ rfl
  hbnr := Numerics.ep_hbnr
  hbnc := Numerics.ep_hbnc
  hblo := Numerics.ep_hblo
  hbw := Numerics.ep_hbw
  hbdr := Numerics.ep_hbdr
  hber := Numerics.ep_hber
  hbT := Numerics.ep_hbT
  hbT_ := by intros; /-> r✝ c✝ : ℕ  ⊢ Numerics.ep_hbT r✝ c✝ = if c✝ < Numerics.ep_hbw r✝ then Numerics.ep_hb (Numerics.ep_hbdr r✝ 0) (Numerics.ep_hbdr r✝ 1) (Numerics.ep_hbdr r✝ 2) (Numerics.ep_hbdr r✝ 3) (Numerics.ep_hblo r✝ + c✝) else 0 -/ rfl
  hbM := Numerics.ep_hbM
  hbM_ := by intros; /-> a0✝ a1✝ a2✝ a3✝ b0✝ : ℕ  ⊢ Numerics.ep_hbM a0✝ a1✝ a2✝ a3✝ b0✝ = let r := Numerics.ep_hber a0✝ a1✝ a2✝ a3✝; let c := b0✝ - Numerics.ep_hblo r; if c < Numerics.ep_hbw r ∧ Numerics.ep_hbdr r 0 = a0✝ ∧ Numerics.ep_hbdr r 1 = a1✝ ∧ Numerics.ep_hbdr r 2 = a2✝ ∧ Numerics.ep_hbdr r 3 = a3✝ ∧ Numerics.ep_hblo r + c = b0✝ then Numerics.ep_hbT r c else Numerics.ep_hb a0✝ a1✝ a2✝ a3✝ b0✝ -/ rfl
  hc := Numerics.ep_hc
  hc_ := by intros; /-> u✝ i✝ v✝ j✝ x✝ k✝ y✝ t✝ : ℕ  ⊢ Numerics.ep_hc u✝ i✝ v✝ j✝ x✝ k✝ y✝ t✝ = ∑ s ∈ Finset.range ((i_b h).nsm ((i_b h).am x✝)), (i_b h).C ((i_b h).am x✝) k✝ s * Numerics.ep_hbM u✝ i✝ v✝ j✝ ((i_b h).di x✝ s y✝ t✝) -/ rfl
  hcnr := Numerics.ep_hcnr
  hcnc := Numerics.ep_hcnc
  hclo := Numerics.ep_hclo
  hcw := Numerics.ep_hcw
  hcdr := Numerics.ep_hcdr
  hcer := Numerics.ep_hcer
  hcdc := Numerics.ep_hcdc
  hcec := Numerics.ep_hcec
  hcT := Numerics.ep_hcT
  hcT_ := by intros; /-> r✝ c✝ : ℕ  ⊢ Numerics.ep_hcT r✝ c✝ = if c✝ < Numerics.ep_hcw r✝ then Numerics.ep_hc (Numerics.ep_hcdr r✝ 0) (Numerics.ep_hcdr r✝ 1) (Numerics.ep_hcdr r✝ 2) (Numerics.ep_hcdr r✝ 3) (Numerics.ep_hcdc (Numerics.ep_hclo r✝ + c✝) 0) (Numerics.ep_hcdc (Numerics.ep_hclo r✝ + c✝) 1) (Numerics.ep_hcdc (Numerics.ep_hclo r✝ + c✝) 2) (Numerics.ep_hcdc (Numerics.ep_hclo r✝ + c✝) 3) else 0 -/ rfl
  hcM := Numerics.ep_hcM
  hcM_ := by intros; rfl
  hd := Numerics.ep_hd
  hd_ := by intros; /-> u✝ i✝ v✝ j✝ x✝ k✝ y✝ l✝ : ℕ  ⊢ Numerics.ep_hd u✝ i✝ v✝ j✝ x✝ k✝ y✝ l✝ = ∑ s ∈ Finset.range ((i_b h).nsm ((i_b h).am y✝)), (i_b h).C ((i_b h).am y✝) l✝ s * Numerics.ep_hcM u✝ i✝ v✝ j✝ x✝ k✝ y✝ s -/ rfl
  hdnr := Numerics.ep_hdnr
  hdnc := Numerics.ep_hdnc
  hdlo := Numerics.ep_hdlo
  hdw := Numerics.ep_hdw
  hddr := Numerics.ep_hddr
  hder := Numerics.ep_hder
  hddc := Numerics.ep_hddc
  hdec := Numerics.ep_hdec
  hdT := Numerics.ep_hdT
  hdT_ := by intros; /-> r✝ c✝ : ℕ  ⊢ Numerics.ep_hdT r✝ c✝ = if c✝ < Numerics.ep_hdw r✝ then Numerics.ep_hd (Numerics.ep_hddr r✝ 0) (Numerics.ep_hddr r✝ 1) (Numerics.ep_hddr r✝ 2) (Numerics.ep_hddr r✝ 3) (Numerics.ep_hddc (Numerics.ep_hdlo r✝ + c✝) 0) (Numerics.ep_hddc (Numerics.ep_hdlo r✝ + c✝) 1) (Numerics.ep_hddc (Numerics.ep_hdlo r✝ + c✝) 2) (Numerics.ep_hddc (Numerics.ep_hdlo r✝ + c✝) 3) else 0 -/ rfl
  hdM := Numerics.ep_hdM
  hdM_ := by intros; rfl
  he := Numerics.ep_he
  he_ := by intros; /-> u✝ i✝ v✝ j✝ x✝ k✝ y✝ l✝ : ℕ  ⊢ Numerics.ep_he u✝ i✝ v✝ j✝ x✝ k✝ y✝ l✝ = if 10 ≤ x✝ + y✝ then Numerics.ep_hdM u✝ i✝ v✝ j✝ x✝ k✝ y✝ l✝ else Numerics.ep_hdM u✝ i✝ v✝ j✝ (10 - y✝) l✝ (10 - x✝) k✝ -/ rfl
  hf := Numerics.ep_hf
  hf_ := by intros; /-> u✝ i✝ v✝ j✝ x✝ k✝ y✝ l✝ : ℕ  ⊢ Numerics.ep_hf u✝ i✝ v✝ j✝ x✝ k✝ y✝ l✝ = if 10 ≤ u✝ + v✝ then Numerics.ep_he u✝ i✝ v✝ j✝ x✝ k✝ y✝ l✝ else Numerics.ep_he (10 - v✝) j✝ (10 - u✝) i✝ x✝ k✝ y✝ l✝ -/ rfl
  hg := Numerics.ep_hg
  hg_ := by intros; /-> u✝ i✝ v✝ j✝ x✝ k✝ y✝ l✝ : ℕ  ⊢ Numerics.ep_hg u✝ i✝ v✝ j✝ x✝ k✝ y✝ l✝ = if u✝ ≤ v✝ then Numerics.ep_hf u✝ i✝ v✝ j✝ x✝ k✝ y✝ l✝ else Numerics.ep_hf v✝ j✝ u✝ i✝ y✝ l✝ x✝ k✝ -/ rfl
  V := Numerics.ep_V
  V_ := by intros; /-> a✝ b✝ c✝ d✝ : ℕ  ⊢ Numerics.ep_V a✝ b✝ c✝ d✝ = Numerics.ep_hg ((i_b h).lab a✝) ((i_b h).idx a✝) ((i_b h).lab c✝) ((i_b h).idx c✝) ((i_b h).lab b✝) ((i_b h).idx b✝) ((i_b h).lab d✝) ((i_b h).idx d✝) -/ rfl
  f0 := h.2.2.2.2.2.2.2.2.2.2.2.2.2.2.2.2.2.2.2.2.2.2.2.2.2.2.2.2.2.2.2.2.2.2.2.2.2.2.2.2.1
  f1 := h.2.2.2.2.2.2.2.2.2.2.2.2.2.2.2.2.2.2.2.2.2.2.2.2.2.2.2.2.2.2.2.2.2.2.2.2.2.2.2.2.2.1
noncomputable def i_sp (h : Facts) : TS (i_u h) (i_b h) (i_h h) (i_p h) (i_ep h) where
  kap := Numerics.sp_kap
  low := Numerics.sp_low
  neg := Numerics.sp_neg
  ss := Numerics.sp_ss
  ss_ := by intros; /-> ⊢ Numerics.sp_ss = if Numerics.sp_neg = 0 then 0.52 else -0.52 -/ rfl
  grid := Numerics.sp_grid
  grid_ := by intros; /-> i✝ : ℕ  ⊢ Numerics.sp_grid i✝ = 2 * (Real.exp (1e-5 * ↑(i✝ + 3 * (i✝ - 240000))) - 1) -/ rfl
  vv := Numerics.sp_vv
  vv_ := by intros; /-> u✝ : ℝ  ⊢ Numerics.sp_vv u✝ = ∑ k ∈ Finset.range (i_ep h).K, Real.exp (-(i_ep h).gr k * u✝) * ((i_ep h).cr k * Real.cos ((i_ep h).gi k * u✝) + (i_ep h).ci k * Real.sin ((i_ep h).gi k * u✝)) -/ rfl
  vd := Numerics.sp_vd
  vd_ := by intros; /-> u✝ : ℝ  ⊢ Numerics.sp_vd u✝ = ∑ k ∈ Finset.range (i_ep h).K, Real.exp (-(i_ep h).gr k * u✝) * (((i_ep h).cr k * (i_ep h).gr k - (i_ep h).ci k * (i_ep h).gi k) * Real.cos ((i_ep h).gi k * u✝) + ((i_ep h).cr k * (i_ep h).gi k + (i_ep h).ci k * (i_ep h).gr k) * Real.sin ((i_ep h).gi k * u✝)) -/ rfl
  ve := Numerics.sp_ve
  ve_ := by intros; /-> u✝ : ℝ  ⊢ Numerics.sp_ve u✝ = ∑ k ∈ Finset.range (i_ep h).K, Real.exp (-(i_ep h).gr k * u✝) * (|(i_ep h).cr k| + |(i_ep h).ci k|) * ((i_ep h).gr k ^ 2 + (i_ep h).gi k ^ 2) -/ rfl
  vl := Numerics.sp_vl
  vl_ := by intros; /-> i✝ : ℕ  ⊢ Numerics.sp_vl i✝ = let u := Numerics.sp_grid i✝ ^ 2; let h := Numerics.sp_grid (i✝ + 1) ^ 2 - u; Numerics.sp_vv u - h * |Numerics.sp_vd u| - 3 * h ^ 2 * Numerics.sp_ve u -/ rfl
  NX := Numerics.sp_NX
  xm := Numerics.sp_xm
  xL := Numerics.sp_xL
  xe := Numerics.sp_xe
  xo := Numerics.sp_xo
  nx := Numerics.sp_nx
  rk := Numerics.sp_rk
  yo := Numerics.sp_yo
  yN := Numerics.sp_yN
  yW := Numerics.sp_yW
  yb := Numerics.sp_yb
  yty := Numerics.sp_yty
  yn := Numerics.sp_yn
  ypos := Numerics.sp_ypos
  yqa := Numerics.sp_yqa
  yqb := Numerics.sp_yqb
  X := Numerics.sp_X
  Xa := Numerics.sp_Xa
  Xa_ := by intros; /-> x✝ w✝ b✝ t✝ : ℕ  ⊢ Numerics.sp_Xa x✝ w✝ b✝ t✝ = ∑ j ∈ Finset.range ((i_b h).nc ((i_b h).am (10 - w✝))), Numerics.sp_X x✝ w✝ b✝ j * (i_b h).C ((i_b h).am (10 - w✝)) j t✝ -/ rfl
  Rh := Numerics.sp_Rh
  Rh_ := by intros; /-> x✝ w✝ s✝ t✝ : ℕ  ⊢ Numerics.sp_Rh x✝ w✝ s✝ t✝ = ∑ b ∈ Finset.range ((i_h h).ne ((i_b h).am (Numerics.sp_xL x✝ + w✝))), (i_h h).Ek ((i_b h).am (Numerics.sp_xL x✝ + w✝)) b s✝ * Numerics.sp_Xa x✝ w✝ b t✝ -/ rfl
  R := Numerics.sp_R
  R_ := by intros; /-> x✝ w✝ s✝ t✝ : ℕ  ⊢ Numerics.sp_R x✝ w✝ s✝ t✝ = if w✝ < 11 - Numerics.sp_xL x✝ then Numerics.sp_Rh x✝ w✝ s✝ t✝ + (i_p h).sg (Numerics.sp_xe x✝) * Numerics.sp_Rh x✝ (10 - Numerics.sp_xL x✝ - w✝) t✝ s✝ else 0 -/ rfl
  Vi := Numerics.sp_Vi
  Vi_ := by intros; /-> x✝ v✝ a✝ d✝ u✝ t✝ : ℕ  ⊢ Numerics.sp_Vi x✝ v✝ a✝ d✝ u✝ t✝ = ∑ b ∈ Finset.range ((i_b h).n ((i_b h).am (10 - v✝))), Numerics.sp_R x✝ v✝ a✝ b * (i_ep h).prS d✝ ((i_b h).di u✝ t✝ (10 - v✝) b) -/ rfl
  Va := Numerics.sp_Va
  Va_ := by intros; /-> w✝ s✝ t✝ x✝ : ℕ  ⊢ (long) -/ rfl
  Vb := Numerics.sp_Vb
  Vb_ := by intros; /-> w✝ s✝ t✝ x✝ : ℕ  ⊢ Numerics.sp_Vb w✝ s✝ t✝ x✝ = if Numerics.sp_NX ≤ x✝ ∨ Numerics.sp_xm x✝ = 0 ∨ w✝ ≤ 5 then Numerics.sp_Va w✝ s✝ t✝ x✝ else Numerics.sp_Va (10 - w✝) s✝ t✝ x✝ -/ rfl
  VR := Numerics.sp_VR
  VR_ := by intros; /-> x✝ w✝ s✝ t✝ : ℕ  ⊢ Numerics.sp_VR x✝ w✝ s✝ t✝ = if t✝ ≤ s✝ then Numerics.sp_Vb w✝ s✝ t✝ x✝ else (i_p h).sg (Numerics.sp_xe x✝) * Numerics.sp_Vb (10 - Numerics.sp_xL x✝ - w✝) t✝ s✝ x✝ -/ rfl
  PR := Numerics.sp_PR
  PR_ := by intros; /-> x✝ a✝ b✝ : ℕ  ⊢ Numerics.sp_PR x✝ a✝ b✝ = ∑ s ∈ Finset.range ((i_b h).nsm ((i_b h).am ((i_b h).lab a✝))), (i_b h).C ((i_b h).am ((i_b h).lab a✝)) ((i_b h).idx a✝) s * ∑ t ∈ Finset.range ((i_b h).nsm ((i_b h).am ((i_b h).lab b✝))), (i_b h).C ((i_b h).am ((i_b h).lab b✝)) ((i_b h).idx b✝) t * Numerics.sp_VR x✝ (10 - (i_b h).lab b✝) s t -/ rfl
  RR := Numerics.sp_RR
  RR_ := by intros; /-> x✝ z✝ : ℕ  ⊢ Numerics.sp_RR x✝ z✝ = ∑ w ∈ Finset.range (11 - Numerics.sp_xL x✝), ∑ s ∈ Finset.range ((i_b h).n ((i_b h).am (Numerics.sp_xL x✝ + w))), ∑ t ∈ Finset.range ((i_b h).n ((i_b h).am (10 - w))), Numerics.sp_R x✝ w s t * Numerics.sp_VR z✝ w s t -/ rfl
  XX := Numerics.sp_XX
  XX_ := by intros; /-> x✝ z✝ : ℕ  ⊢ Numerics.sp_XX x✝ z✝ = ∑ w ∈ Finset.range (11 - Numerics.sp_xL x✝), ∑ b ∈ Finset.range ((i_h h).ne ((i_b h).am (Numerics.sp_xL x✝ + w))), ∑ j ∈ Finset.range ((i_b h).nc ((i_b h).am (10 - w))), Numerics.sp_X x✝ w b j * Numerics.sp_X z✝ w b j -/ rfl
  Om := Numerics.sp_Om
  Om_ := by intros; /-> L✝ e✝ p✝ q✝ : ℕ  ⊢ (long) -/ rfl
  Omnr := Numerics.sp_Omnr
  Omnc := Numerics.sp_Omnc
  Omlo := Numerics.sp_Omlo
  Omw := Numerics.sp_Omw
  Omdr := Numerics.sp_Omdr
  Omer := Numerics.sp_Omer
  OmT := Numerics.sp_OmT
  OmT_ := by intros; /-> r✝ c✝ : ℕ  ⊢ Numerics.sp_OmT r✝ c✝ = if c✝ < Numerics.sp_Omw r✝ then Numerics.sp_Om (Numerics.sp_Omdr r✝ 0) (Numerics.sp_Omdr r✝ 1) (Numerics.sp_Omdr r✝ 2) (Numerics.sp_Omlo r✝ + c✝) else 0 -/ rfl
  OmM := Numerics.sp_OmM
  OmM_ := by intros; /-> a0✝ a1✝ a2✝ b0✝ : ℕ  ⊢ Numerics.sp_OmM a0✝ a1✝ a2✝ b0✝ = let r := Numerics.sp_Omer a0✝ a1✝ a2✝; let c := b0✝ - Numerics.sp_Omlo r; if c < Numerics.sp_Omw r ∧ Numerics.sp_Omdr r 0 = a0✝ ∧ Numerics.sp_Omdr r 1 = a1✝ ∧ Numerics.sp_Omdr r 2 = a2✝ ∧ Numerics.sp_Omlo r + c = b0✝ then Numerics.sp_OmT r c else Numerics.sp_Om a0✝ a1✝ a2✝ b0✝ -/ rfl
  yrp := Numerics.sp_yrp
  yrc := Numerics.sp_yrc
  ysg := Numerics.sp_ysg
  ysr := Numerics.sp_ysr
  yI := Numerics.sp_yI
  yI_ := by intros; rfl
  yT := Numerics.sp_yT
  yT_ := by intros; /-> r✝ t✝ : ℕ  ⊢ Numerics.sp_yT r✝ t✝ = Numerics.sp_ysr r✝ * (↑(Numerics.sp_yI r✝ t✝) - 8388608) -/ rfl
  yu := Numerics.sp_yu
  yU := Numerics.sp_yU
  yU_ := by intros; /-> t✝ r✝ : ℕ  ⊢ Numerics.sp_yU t✝ r✝ = Numerics.sp_yT (Numerics.sp_yu + r✝) t✝ -/ rfl
  UO := Numerics.sp_UO
  UO_ := by intros; /-> L✝ e✝ p✝ t✝ : ℕ  ⊢ Numerics.sp_UO L✝ e✝ p✝ t✝ = let o := Numerics.sp_yo e✝ L✝ - Numerics.sp_yu; ∑ q ∈ Finset.range ((i_p h).nb L✝ e✝ + Numerics.sp_nx L✝ e✝), if Numerics.sp_yI (Numerics.sp_yo e✝ L✝ + q) t✝ = 8388608 then 0 else Numerics.sp_OmM L✝ e✝ p✝ q * Numerics.sp_yU t✝ (o + q) -/ rfl
  UOnr := Numerics.sp_UOnr
  UOnc := Numerics.sp_UOnc
  UOlo := Numerics.sp_UOlo
  UOw := Numerics.sp_UOw
  UOdr := Numerics.sp_UOdr
  UOer := Numerics.sp_UOer
  UOT := Numerics.sp_UOT
  UOT_ := by intros; /-> r✝ c✝ : ℕ  ⊢ Numerics.sp_UOT r✝ c✝ = if c✝ < Numerics.sp_UOw r✝ then Numerics.sp_UO (Numerics.sp_UOdr r✝ 0) (Numerics.sp_UOdr r✝ 1) (Numerics.sp_UOdr r✝ 2) (Numerics.sp_UOlo r✝ + c✝) else 0 -/ rfl
  UOM := Numerics.sp_UOM
  UOM_ := by intros; /-> a0✝ a1✝ a2✝ b0✝ : ℕ  ⊢ Numerics.sp_UOM a0✝ a1✝ a2✝ b0✝ = let r := Numerics.sp_UOer a0✝ a1✝ a2✝; let c := b0✝ - Numerics.sp_UOlo r; if c < Numerics.sp_UOw r ∧ Numerics.sp_UOdr r 0 = a0✝ ∧ Numerics.sp_UOdr r 1 = a1✝ ∧ Numerics.sp_UOdr r 2 = a2✝ ∧ Numerics.sp_UOlo r + c = b0✝ then Numerics.sp_UOT r c else Numerics.sp_UO a0✝ a1✝ a2✝ b0✝ -/ rfl
  dt := Numerics.sp_dt
  dt_ := by intros; /-> k✝ L✝ p✝ q✝ : ℕ  ⊢ Numerics.sp_dt k✝ L✝ p✝ q✝ = let a := Numerics.sp_yo k✝ L✝ + p✝; let b := Numerics.sp_yo k✝ L✝ + q✝; Numerics.sp_ysr a * Numerics.sp_ysr b * (↑(∑ t ∈ Finset.range (Numerics.sp_rk k✝ L✝), (Numerics.sp_yI a t * Numerics.sp_yI b t + 70368744177664)) - ↑(8388608 * ∑ t ∈ Finset.range (Numerics.sp_rk k✝ L✝), (Numerics.sp_yI a t + Numerics.sp_yI b t))) -/ rfl
  dtnr := Numerics.sp_dtnr
  dtnc := Numerics.sp_dtnc
  dtlo := Numerics.sp_dtlo
  dtw := Numerics.sp_dtw
  dtdr := Numerics.sp_dtdr
  dter := Numerics.sp_dter
  dtT := Numerics.sp_dtT
  dtT_ := by intros; /-> r✝ c✝ : ℕ  ⊢ Numerics.sp_dtT r✝ c✝ = if c✝ < Numerics.sp_dtw r✝ then Numerics.sp_dt (Numerics.sp_dtdr r✝ 0) (Numerics.sp_dtdr r✝ 1) (Numerics.sp_dtdr r✝ 2) (Numerics.sp_dtlo r✝ + c✝) else 0 -/ rfl
  dtM := Numerics.sp_dtM
  dtM_ := by intros; /-> a0✝ a1✝ a2✝ b0✝ : ℕ  ⊢ Numerics.sp_dtM a0✝ a1✝ a2✝ b0✝ = let r := Numerics.sp_dter a0✝ a1✝ a2✝; let c := b0✝ - Numerics.sp_dtlo r; if c < Numerics.sp_dtw r ∧ Numerics.sp_dtdr r 0 = a0✝ ∧ Numerics.sp_dtdr r 1 = a1✝ ∧ Numerics.sp_dtdr r 2 = a2✝ ∧ Numerics.sp_dtlo r + c = b0✝ then Numerics.sp_dtT r c else Numerics.sp_dt a0✝ a1✝ a2✝ b0✝ -/ rfl
  dS := Numerics.sp_dS
  dS_ := by intros; /-> k✝ l✝ p✝ q✝ : ℕ  ⊢ Numerics.sp_dS k✝ l✝ p✝ q✝ = Numerics.sp_dtM k✝ ((i_p h).aL l✝) (max p✝ q✝) (min p✝ q✝) -/ rfl
  Wg := Numerics.sp_Wg
  Wg_ := by intros; /-> e✝ a✝ b✝ c✝ d✝ : ℕ  ⊢ Numerics.sp_Wg e✝ a✝ b✝ c✝ d✝ = if (i_p h).lb a✝ b✝ = (i_p h).lb c✝ d✝ ∧ (i_p h).pos a✝ b✝ < (i_p h).nb ((i_p h).aL ((i_p h).lb a✝ b✝)) e✝ ∧ (i_p h).pos c✝ d✝ < (i_p h).nb ((i_p h).aL ((i_p h).lb a✝ b✝)) e✝ then Numerics.sp_dS e✝ ((i_p h).lb a✝ b✝) ((i_p h).pos a✝ b✝) ((i_p h).pos c✝ d✝) else 0 -/ rfl
  YG := Numerics.sp_YG
  YG_ := by intros; /-> k✝ a✝ b✝ c✝ d✝ : ℕ  ⊢ Numerics.sp_YG k✝ a✝ b✝ c✝ d✝ = if (i_p h).lg a✝ b✝ = (i_p h).lg c✝ d✝ then Numerics.sp_dS k✝ ((i_p h).lg a✝ b✝) ((i_p h).gpos a✝ b✝) ((i_p h).gpos c✝ d✝) else 0 -/ rfl
  YQ := Numerics.sp_YQ
  YQ_ := by intros; /-> a✝ b✝ c✝ d✝ : ℕ  ⊢ Numerics.sp_YQ a✝ b✝ c✝ d✝ = if (i_p h).lb a✝ b✝ = (i_p h).lb c✝ d✝ then Numerics.sp_dS 4 ((i_p h).lb a✝ b✝) ((i_p h).pos a✝ b✝) ((i_p h).pos c✝ d✝) else 0 -/ rfl
  YR := Numerics.sp_YR
  YP := Numerics.sp_YP
  yz := Numerics.sp_yz
  mN := Numerics.sp_mN
  mT := Numerics.sp_mT
  dl := Numerics.sp_dl
  dl_ := by intros; /-> a✝ b✝ : ℕ  ⊢ Numerics.sp_dl a✝ b✝ = ↑(if a✝ = b✝ then 1 else 0) -/ rfl
  Z := Numerics.sp_Z
  Z_ := by intros; /-> a✝ b✝ c✝ d✝ : ℕ  ⊢ Numerics.sp_Z a✝ b✝ c✝ d✝ = ∑ e ∈ Finset.range 2, (Numerics.sp_Wg e a✝ b✝ c✝ d✝ + (i_p h).sg e * Numerics.sp_Wg e a✝ b✝ d✝ c✝) - Numerics.sp_YG 2 c✝ a✝ b✝ d✝ + Numerics.sp_YG 3 c✝ a✝ b✝ d✝ + 2 * Numerics.sp_YG 3 d✝ a✝ b✝ c✝ - Numerics.sp_YQ a✝ b✝ c✝ d✝ + if b✝ = d✝ then Numerics.sp_YR a✝ c✝ - Numerics.sp_YP a✝ c✝ - Numerics.sp_mN * Numerics.sp_dl a✝ c✝ else 0 -/ rfl
  trP := Numerics.sp_trP
  trP_ := by intros; /-> ⊢ Numerics.sp_trP = ∑ a ∈ Finset.range (i_b h).NM, Numerics.sp_YP a a -/ rfl
  Bf := Numerics.sp_Bf
  Bf_ := by intros; /-> a✝ c✝ : ℕ  ⊢ Numerics.sp_Bf a✝ c✝ = if (i_b h).lab a✝ = (i_b h).lab c✝ then (i_h h).Bz ((i_b h).am ((i_b h).lab a✝)) ((i_b h).idx a✝) ((i_b h).idx c✝) else 0 -/ rfl
  Yz := Numerics.sp_Yz
  Yz_ := by intros; /-> a✝ c✝ : ℕ  ⊢ Numerics.sp_Yz a✝ c✝ = ∑ t ∈ Finset.range (Numerics.sp_rk 2 ((i_p h).aL ((i_p h).lg a✝ c✝))), Numerics.sp_yz ((i_p h).lg a✝ c✝) t * Numerics.sp_yT (Numerics.sp_yo 2 ((i_p h).aL ((i_p h).lg a✝ c✝)) + (i_p h).gpos a✝ c✝) t -/ rfl
  orb := Numerics.sp_orb
  f0 := h.2.2.2.2.2.2.2.2.2.2.2.2.2.2.2.2.2.2.2.2.2.2.2.2.2.2.2.2.2.2.2.2.2.2.2.2.2.2.2.2.2.2.1
  f1 := h.2.2.2.2.2.2.2.2.2.2.2.2.2.2.2.2.2.2.2.2.2.2.2.2.2.2.2.2.2.2.2.2.2.2.2.2.2.2.2.2.2.2.2.1
  f2 := h.2.2.2.2.2.2.2.2.2.2.2.2.2.2.2.2.2.2.2.2.2.2.2.2.2.2.2.2.2.2.2.2.2.2.2.2.2.2.2.2.2.2.2.2.1
  f3 := h.2.2.2.2.2.2.2.2.2.2.2.2.2.2.2.2.2.2.2.2.2.2.2.2.2.2.2.2.2.2.2.2.2.2.2.2.2.2.2.2.2.2.2.2.2.1
  f4 := h.2.2.2.2.2.2.2.2.2.2.2.2.2.2.2.2.2.2.2.2.2.2.2.2.2.2.2.2.2.2.2.2.2.2.2.2.2.2.2.2.2.2.2.2.2.2.1
  f5 := h.2.2.2.2.2.2.2.2.2.2.2.2.2.2.2.2.2.2.2.2.2.2.2.2.2.2.2.2.2.2.2.2.2.2.2.2.2.2.2.2.2.2.2.2.2.2.2.1
  f6 := h.2.2.2.2.2.2.2.2.2.2.2.2.2.2.2.2.2.2.2.2.2.2.2.2.2.2.2.2.2.2.2.2.2.2.2.2.2.2.2.2.2.2.2.2.2.2.2.2.1
  f7 := h.2.2.2.2.2.2.2.2.2.2.2.2.2.2.2.2.2.2.2.2.2.2.2.2.2.2.2.2.2.2.2.2.2.2.2.2.2.2.2.2.2.2.2.2.2.2.2.2.2.1
  f8 := h.2.2.2.2.2.2.2.2.2.2.2.2.2.2.2.2.2.2.2.2.2.2.2.2.2.2.2.2.2.2.2.2.2.2.2.2.2.2.2.2.2.2.2.2.2.2.2.2.2.2.1
  f9 := h.2.2.2.2.2.2.2.2.2.2.2.2.2.2.2.2.2.2.2.2.2.2.2.2.2.2.2.2.2.2.2.2.2.2.2.2.2.2.2.2.2.2.2.2.2.2.2.2.2.2.2.1
  f10 := h.2.2.2.2.2.2.2.2.2.2.2.2.2.2.2.2.2.2.2.2.2.2.2.2.2.2.2.2.2.2.2.2.2.2.2.2.2.2.2.2.2.2.2.2.2.2.2.2.2.2.2.2.1
  f11 := h.2.2.2.2.2.2.2.2.2.2.2.2.2.2.2.2.2.2.2.2.2.2.2.2.2.2.2.2.2.2.2.2.2.2.2.2.2.2.2.2.2.2.2.2.2.2.2.2.2.2.2.2.2.1
  f12 := h.2.2.2.2.2.2.2.2.2.2.2.2.2.2.2.2.2.2.2.2.2.2.2.2.2.2.2.2.2.2.2.2.2.2.2.2.2.2.2.2.2.2.2.2.2.2.2.2.2.2.2.2.2.2.1
  f13 := h.2.2.2.2.2.2.2.2.2.2.2.2.2.2.2.2.2.2.2.2.2.2.2.2.2.2.2.2.2.2.2.2.2.2.2.2.2.2.2.2.2.2.2.2.2.2.2.2.2.2.2.2.2.2.2.1
  f14 := h.2.2.2.2.2.2.2.2.2.2.2.2.2.2.2.2.2.2.2.2.2.2.2.2.2.2.2.2.2.2.2.2.2.2.2.2.2.2.2.2.2.2.2.2.2.2.2.2.2.2.2.2.2.2.2.2.1
noncomputable def i_em (h : Facts) : TE (i_u h) (i_b h) where
  K := Numerics.em_K
  gr := Numerics.em_gr
  gi := Numerics.em_gi
  cr := Numerics.em_cr
  ci := Numerics.em_ci
  md := Numerics.em_md
  md_ := by intros; /-> x✝ y✝ : ℝ  ⊢ Numerics.em_md x✝ y✝ = √(x✝ * x✝ + y✝ * y✝) -/ rfl
  ag := Numerics.em_ag
  ag_ := by intros; /-> x✝ y✝ : ℝ  ⊢ Numerics.em_ag x✝ y✝ = if y✝ = 0 then 0 else Real.arctan (y✝ / x✝) -/ rfl
  qr := Numerics.em_qr
  qr_ := by intros; /-> p✝ q✝ x✝ y✝ : ℝ  ⊢ Numerics.em_qr p✝ q✝ x✝ y✝ = q✝ + p✝ * (x✝ * (p✝ + x✝) + y✝ * y✝) / ((p✝ + x✝) * (p✝ + x✝) + y✝ * y✝) -/ rfl
  qi := Numerics.em_qi
  qi_ := by intros; /-> p✝ x✝ y✝ : ℝ  ⊢ Numerics.em_qi p✝ x✝ y✝ = p✝ * p✝ * y✝ / ((p✝ + x✝) * (p✝ + x✝) + y✝ * y✝) -/ rfl
  cs := Numerics.em_cs
  cs_ := by intros; /-> h✝ : ℕ;  x✝ : ℝ  ⊢ Numerics.em_cs h✝ x✝ = if h✝ = 0 then Real.cos x✝ else Real.sin x✝ -/ rfl
  tf := Numerics.em_tf
  tf_ := by intros; rfl
  tt := Numerics.em_tt
  tt_ := by intros; /-> a✝ b✝ k✝ h✝ : ℕ  ⊢ Numerics.em_tt a✝ b✝ k✝ h✝ = if (i_b h).tD ((i_b h).tlo ((i_b h).tD a✝) + b✝) = (i_b h).tD a✝ then Numerics.em_tf ((i_b h).tD a✝) ((i_b h).tk a✝) ((i_b h).tk ((i_b h).tlo ((i_b h).tD a✝) + b✝)) ((i_b h).tp a✝) ((i_b h).tp ((i_b h).tlo ((i_b h).tD a✝) + b✝)) (Numerics.em_gr k✝) (Numerics.em_gi k✝) h✝ else 0 -/ rfl
  zf := Numerics.em_zf
  zf_ := by intros; rfl
  zt := Numerics.em_zt
  zt_ := by intros; /-> a✝ b✝ k✝ h✝ : ℕ  ⊢ Numerics.em_zt a✝ b✝ k✝ h✝ = (i_b h).eK a✝ * (i_b h).eK b✝ * Numerics.em_zf ((i_b h).ep a✝) ((i_b h).ep b✝) (((i_b h).eP a✝ - (i_b h).eP b✝) ^ 2) (Numerics.em_gr k✝) (Numerics.em_gi k✝) (Numerics.em_cr k✝) (Numerics.em_ci k✝) h✝ -/ rfl
  ztok := Numerics.em_ztok
  ztok_ := by intros; /-> a✝ b✝ : ℕ  ⊢ Numerics.em_ztok a✝ b✝ = if b✝ ≤ a✝ then 1 else 0 -/ rfl
  ztnr := Numerics.em_ztnr
  ztst := Numerics.em_ztst
  ztro := Numerics.em_ztro
  ztco := Numerics.em_ztco
  ztT := Numerics.em_ztT
  ztT_ := by intros; /-> r✝ c✝ k✝ h✝ : ℕ  ⊢ Numerics.em_ztT r✝ c✝ k✝ h✝ = if Numerics.em_ztok (Numerics.em_ztro r✝) (Numerics.em_ztco r✝ * 8 + c✝) = 1 then Numerics.em_zt (Numerics.em_ztro r✝) (Numerics.em_ztco r✝ * 8 + c✝) k✝ h✝ else 0 -/ rfl
  ztM := Numerics.em_ztM
  ztM_ := by intros; /-> a✝ b✝ k✝ h✝ : ℕ  ⊢ Numerics.em_ztM a✝ b✝ k✝ h✝ = let r := Numerics.em_ztst a✝ + b✝ / 8; if Numerics.em_ztro r = a✝ ∧ Numerics.em_ztco r = b✝ / 8 ∧ Numerics.em_ztok a✝ b✝ = 1 then Numerics.em_ztT r (b✝ % 8) k✝ h✝ else Numerics.em_zt a✝ b✝ k✝ h✝ -/ rfl
  pr := Numerics.em_pr
  pr_ := by intros; rfl
  prlo := Numerics.em_prlo
  prg := Numerics.em_prg
  prof := Numerics.em_prof
  prok := Numerics.em_prok
  prok_ := by intros; /-> a✝ b✝ : ℕ  ⊢ Numerics.em_prok a✝ b✝ = if b✝ ≤ a✝ ∧ Numerics.em_prlo a✝ ≤ b✝ then 1 else 0 -/ rfl
  prnr := Numerics.em_prnr
  prst := Numerics.em_prst
  prro := Numerics.em_prro
  prco := Numerics.em_prco
  prT := Numerics.em_prT
  prT_ := by intros; /-> r✝ c✝ : ℕ  ⊢ Numerics.em_prT r✝ c✝ = if Numerics.em_prok (Numerics.em_prro r✝) (Numerics.em_prco r✝ * 128 + c✝) = 1 then Numerics.em_pr (Numerics.em_prro r✝) (Numerics.em_prco r✝ * 128 + c✝) else 0 -/ rfl
  prM := Numerics.em_prM
  prM_ := by intros; /-> a✝ b✝ : ℕ  ⊢ Numerics.em_prM a✝ b✝ = let r := Numerics.em_prst a✝ + Numerics.em_prof (Numerics.em_prg a✝) (b✝ / 128); if Numerics.em_prro r = a✝ ∧ Numerics.em_prco r = b✝ / 128 ∧ Numerics.em_prok a✝ b✝ = 1 then Numerics.em_prT r (b✝ % 128) else Numerics.em_pr a✝ b✝ -/ rfl
  prS := Numerics.em_prS
  prS_ := by intros; /-> a✝ b✝ : ℕ  ⊢ Numerics.em_prS a✝ b✝ = Numerics.em_prM (max a✝ b✝) (min a✝ b✝) -/ rfl
  ha := Numerics.em_ha
  ha_ := by intros; /-> u✝ i✝ v✝ t✝ d✝ : ℕ  ⊢ Numerics.em_ha u✝ i✝ v✝ t✝ d✝ = ∑ s ∈ Finset.range ((i_b h).nsm ((i_b h).am u✝)), (i_b h).C ((i_b h).am u✝) i✝ s * Numerics.em_prS ((i_b h).di u✝ s v✝ t✝) d✝ -/ rfl
  hanr := Numerics.em_hanr
  hanc := Numerics.em_hanc
  halo := Numerics.em_halo
  haw := Numerics.em_haw
  hadr := Numerics.em_hadr
  haer := Numerics.em_haer
  haT := Numerics.em_haT
  haT_ := by intros; /-> r✝ c✝ : ℕ  ⊢ Numerics.em_haT r✝ c✝ = if c✝ < Numerics.em_haw r✝ then Numerics.em_ha (Numerics.em_hadr r✝ 0) (Numerics.em_hadr r✝ 1) (Numerics.em_hadr r✝ 2) (Numerics.em_hadr r✝ 3) (Numerics.em_halo r✝ + c✝) else 0 -/ rfl
  haM := Numerics.em_haM
  haM_ := by intros; /-> a0✝ a1✝ a2✝ a3✝ b0✝ : ℕ  ⊢ Numerics.em_haM a0✝ a1✝ a2✝ a3✝ b0✝ = let r := Numerics.em_haer a0✝ a1✝ a2✝ a3✝; let c := b0✝ - Numerics.em_halo r; if c < Numerics.em_haw r ∧ Numerics.em_hadr r 0 = a0✝ ∧ Numerics.em_hadr r 1 = a1✝ ∧ Numerics.em_hadr r 2 = a2✝ ∧ Numerics.em_hadr r 3 = a3✝ ∧ Numerics.em_halo r + c = b0✝ then Numerics.em_haT r c else Numerics.em_ha a0✝ a1✝ a2✝ a3✝ b0✝ -/ rfl
  hb := Numerics.em_hb
  hb_ := by intros; /-> u✝ i✝ v✝ j✝ d✝ : ℕ  ⊢ Numerics.em_hb u✝ i✝ v✝ j✝ d✝ = ∑ s ∈ Finset.range ((i_b h).nsm ((i_b h).am v✝)), (i_b h).C ((i_b h).am v✝) j✝ s * Numerics.em_haM u✝ i✝ v✝ s d✝ -/ rfl
  hbnr := Numerics.em_hbnr
  hbnc := Numerics.em_hbnc
  hblo := Numerics.em_hblo
  hbw := Numerics.em_hbw
  hbdr := Numerics.em_hbdr
  hber := Numerics.em_hber
  hbT := Numerics.em_hbT
  hbT_ := by intros; /-> r✝ c✝ : ℕ  ⊢ Numerics.em_hbT r✝ c✝ = if c✝ < Numerics.em_hbw r✝ then Numerics.em_hb (Numerics.em_hbdr r✝ 0) (Numerics.em_hbdr r✝ 1) (Numerics.em_hbdr r✝ 2) (Numerics.em_hbdr r✝ 3) (Numerics.em_hblo r✝ + c✝) else 0 -/ rfl
  hbM := Numerics.em_hbM
  hbM_ := by intros; /-> a0✝ a1✝ a2✝ a3✝ b0✝ : ℕ  ⊢ Numerics.em_hbM a0✝ a1✝ a2✝ a3✝ b0✝ = let r := Numerics.em_hber a0✝ a1✝ a2✝ a3✝; let c := b0✝ - Numerics.em_hblo r; if c < Numerics.em_hbw r ∧ Numerics.em_hbdr r 0 = a0✝ ∧ Numerics.em_hbdr r 1 = a1✝ ∧ Numerics.em_hbdr r 2 = a2✝ ∧ Numerics.em_hbdr r 3 = a3✝ ∧ Numerics.em_hblo r + c = b0✝ then Numerics.em_hbT r c else Numerics.em_hb a0✝ a1✝ a2✝ a3✝ b0✝ -/ rfl
  hc := Numerics.em_hc
  hc_ := by intros; /-> u✝ i✝ v✝ j✝ x✝ k✝ y✝ t✝ : ℕ  ⊢ Numerics.em_hc u✝ i✝ v✝ j✝ x✝ k✝ y✝ t✝ = ∑ s ∈ Finset.range ((i_b h).nsm ((i_b h).am x✝)), (i_b h).C ((i_b h).am x✝) k✝ s * Numerics.em_hbM u✝ i✝ v✝ j✝ ((i_b h).di x✝ s y✝ t✝) -/ rfl
  hcnr := Numerics.em_hcnr
  hcnc := Numerics.em_hcnc
  hclo := Numerics.em_hclo
  hcw := Numerics.em_hcw
  hcdr := Numerics.em_hcdr
  hcer := Numerics.em_hcer
  hcdc := Numerics.em_hcdc
  hcec := Numerics.em_hcec
  hcT := Numerics.em_hcT
  hcT_ := by intros; /-> r✝ c✝ : ℕ  ⊢ Numerics.em_hcT r✝ c✝ = if c✝ < Numerics.em_hcw r✝ then Numerics.em_hc (Numerics.em_hcdr r✝ 0) (Numerics.em_hcdr r✝ 1) (Numerics.em_hcdr r✝ 2) (Numerics.em_hcdr r✝ 3) (Numerics.em_hcdc (Numerics.em_hclo r✝ + c✝) 0) (Numerics.em_hcdc (Numerics.em_hclo r✝ + c✝) 1) (Numerics.em_hcdc (Numerics.em_hclo r✝ + c✝) 2) (Numerics.em_hcdc (Numerics.em_hclo r✝ + c✝) 3) else 0 -/ rfl
  hcM := Numerics.em_hcM
  hcM_ := by intros; rfl
  hd := Numerics.em_hd
  hd_ := by intros; /-> u✝ i✝ v✝ j✝ x✝ k✝ y✝ l✝ : ℕ  ⊢ Numerics.em_hd u✝ i✝ v✝ j✝ x✝ k✝ y✝ l✝ = ∑ s ∈ Finset.range ((i_b h).nsm ((i_b h).am y✝)), (i_b h).C ((i_b h).am y✝) l✝ s * Numerics.em_hcM u✝ i✝ v✝ j✝ x✝ k✝ y✝ s -/ rfl
  hdnr := Numerics.em_hdnr
  hdnc := Numerics.em_hdnc
  hdlo := Numerics.em_hdlo
  hdw := Numerics.em_hdw
  hddr := Numerics.em_hddr
  hder := Numerics.em_hder
  hddc := Numerics.em_hddc
  hdec := Numerics.em_hdec
  hdT := Numerics.em_hdT
  hdT_ := by intros; /-> r✝ c✝ : ℕ  ⊢ Numerics.em_hdT r✝ c✝ = if c✝ < Numerics.em_hdw r✝ then Numerics.em_hd (Numerics.em_hddr r✝ 0) (Numerics.em_hddr r✝ 1) (Numerics.em_hddr r✝ 2) (Numerics.em_hddr r✝ 3) (Numerics.em_hddc (Numerics.em_hdlo r✝ + c✝) 0) (Numerics.em_hddc (Numerics.em_hdlo r✝ + c✝) 1) (Numerics.em_hddc (Numerics.em_hdlo r✝ + c✝) 2) (Numerics.em_hddc (Numerics.em_hdlo r✝ + c✝) 3) else 0 -/ rfl
  hdM := Numerics.em_hdM
  hdM_ := by intros; rfl
  he := Numerics.em_he
  he_ := by intros; /-> u✝ i✝ v✝ j✝ x✝ k✝ y✝ l✝ : ℕ  ⊢ Numerics.em_he u✝ i✝ v✝ j✝ x✝ k✝ y✝ l✝ = if 10 ≤ x✝ + y✝ then Numerics.em_hdM u✝ i✝ v✝ j✝ x✝ k✝ y✝ l✝ else Numerics.em_hdM u✝ i✝ v✝ j✝ (10 - y✝) l✝ (10 - x✝) k✝ -/ rfl
  hf := Numerics.em_hf
  hf_ := by intros; /-> u✝ i✝ v✝ j✝ x✝ k✝ y✝ l✝ : ℕ  ⊢ Numerics.em_hf u✝ i✝ v✝ j✝ x✝ k✝ y✝ l✝ = if 10 ≤ u✝ + v✝ then Numerics.em_he u✝ i✝ v✝ j✝ x✝ k✝ y✝ l✝ else Numerics.em_he (10 - v✝) j✝ (10 - u✝) i✝ x✝ k✝ y✝ l✝ -/ rfl
  hg := Numerics.em_hg
  hg_ := by intros; /-> u✝ i✝ v✝ j✝ x✝ k✝ y✝ l✝ : ℕ  ⊢ Numerics.em_hg u✝ i✝ v✝ j✝ x✝ k✝ y✝ l✝ = if u✝ ≤ v✝ then Numerics.em_hf u✝ i✝ v✝ j✝ x✝ k✝ y✝ l✝ else Numerics.em_hf v✝ j✝ u✝ i✝ y✝ l✝ x✝ k✝ -/ rfl
  V := Numerics.em_V
  V_ := by intros; /-> a✝ b✝ c✝ d✝ : ℕ  ⊢ Numerics.em_V a✝ b✝ c✝ d✝ = Numerics.em_hg ((i_b h).lab a✝) ((i_b h).idx a✝) ((i_b h).lab c✝) ((i_b h).idx c✝) ((i_b h).lab b✝) ((i_b h).idx b✝) ((i_b h).lab d✝) ((i_b h).idx d✝) -/ rfl
  f0 := h.2.2.2.2.2.2.2.2.2.2.2.2.2.2.2.2.2.2.2.2.2.2.2.2.2.2.2.2.2.2.2.2.2.2.2.2.2.2.2.2.2.2.2.2.2.2.2.2.2.2.2.2.2.2.2.2.2.1
  f1 := h.2.2.2.2.2.2.2.2.2.2.2.2.2.2.2.2.2.2.2.2.2.2.2.2.2.2.2.2.2.2.2.2.2.2.2.2.2.2.2.2.2.2.2.2.2.2.2.2.2.2.2.2.2.2.2.2.2.2.1
noncomputable def i_sm (h : Facts) : TS (i_u h) (i_b h) (i_h h) (i_p h) (i_em h) where
  kap := Numerics.sm_kap
  low := Numerics.sm_low
  neg := Numerics.sm_neg
  ss := Numerics.sm_ss
  ss_ := by intros; /-> ⊢ Numerics.sm_ss = if Numerics.sm_neg = 0 then 0.52 else -0.52 -/ rfl
  grid := Numerics.sm_grid
  grid_ := by intros; /-> i✝ : ℕ  ⊢ Numerics.sm_grid i✝ = 2 * (Real.exp (1e-5 * ↑(i✝ + 3 * (i✝ - 240000))) - 1) -/ rfl
  vv := Numerics.sm_vv
  vv_ := by intros; /-> u✝ : ℝ  ⊢ Numerics.sm_vv u✝ = ∑ k ∈ Finset.range (i_em h).K, Real.exp (-(i_em h).gr k * u✝) * ((i_em h).cr k * Real.cos ((i_em h).gi k * u✝) + (i_em h).ci k * Real.sin ((i_em h).gi k * u✝)) -/ rfl
  vd := Numerics.sm_vd
  vd_ := by intros; /-> u✝ : ℝ  ⊢ Numerics.sm_vd u✝ = ∑ k ∈ Finset.range (i_em h).K, Real.exp (-(i_em h).gr k * u✝) * (((i_em h).cr k * (i_em h).gr k - (i_em h).ci k * (i_em h).gi k) * Real.cos ((i_em h).gi k * u✝) + ((i_em h).cr k * (i_em h).gi k + (i_em h).ci k * (i_em h).gr k) * Real.sin ((i_em h).gi k * u✝)) -/ rfl
  ve := Numerics.sm_ve
  ve_ := by intros; /-> u✝ : ℝ  ⊢ Numerics.sm_ve u✝ = ∑ k ∈ Finset.range (i_em h).K, Real.exp (-(i_em h).gr k * u✝) * (|(i_em h).cr k| + |(i_em h).ci k|) * ((i_em h).gr k ^ 2 + (i_em h).gi k ^ 2) -/ rfl
  vl := Numerics.sm_vl
  vl_ := by intros; /-> i✝ : ℕ  ⊢ Numerics.sm_vl i✝ = let u := Numerics.sm_grid i✝ ^ 2; let h := Numerics.sm_grid (i✝ + 1) ^ 2 - u; Numerics.sm_vv u - h * |Numerics.sm_vd u| - 3 * h ^ 2 * Numerics.sm_ve u -/ rfl
  NX := Numerics.sm_NX
  xm := Numerics.sm_xm
  xL := Numerics.sm_xL
  xe := Numerics.sm_xe
  xo := Numerics.sm_xo
  nx := Numerics.sm_nx
  rk := Numerics.sm_rk
  yo := Numerics.sm_yo
  yN := Numerics.sm_yN
  yW := Numerics.sm_yW
  yb := Numerics.sm_yb
  yty := Numerics.sm_yty
  yn := Numerics.sm_yn
  ypos := Numerics.sm_ypos
  yqa := Numerics.sm_yqa
  yqb := Numerics.sm_yqb
  X := Numerics.sm_X
  Xa := Numerics.sm_Xa
  Xa_ := by intros; /-> x✝ w✝ b✝ t✝ : ℕ  ⊢ Numerics.sm_Xa x✝ w✝ b✝ t✝ = ∑ j ∈ Finset.range ((i_b h).nc ((i_b h).am (10 - w✝))), Numerics.sm_X x✝ w✝ b✝ j * (i_b h).C ((i_b h).am (10 - w✝)) j t✝ -/ rfl
  Rh := Numerics.sm_Rh
  Rh_ := by intros; /-> x✝ w✝ s✝ t✝ : ℕ  ⊢ Numerics.sm_Rh x✝ w✝ s✝ t✝ = ∑ b ∈ Finset.range ((i_h h).ne ((i_b h).am (Numerics.sm_xL x✝ + w✝))), (i_h h).Ek ((i_b h).am (Numerics.sm_xL x✝ + w✝)) b s✝ * Numerics.sm_Xa x✝ w✝ b t✝ -/ rfl
  R := Numerics.sm_R
  R_ := by intros; /-> x✝ w✝ s✝ t✝ : ℕ  ⊢ Numerics.sm_R x✝ w✝ s✝ t✝ = if w✝ < 11 - Numerics.sm_xL x✝ then Numerics.sm_Rh x✝ w✝ s✝ t✝ + (i_p h).sg (Numerics.sm_xe x✝) * Numerics.sm_Rh x✝ (10 - Numerics.sm_xL x✝ - w✝) t✝ s✝ else 0 -/ rfl
  Vi := Numerics.sm_Vi
  Vi_ := by intros; /-> x✝ v✝ a✝ d✝ u✝ t✝ : ℕ  ⊢ Numerics.sm_Vi x✝ v✝ a✝ d✝ u✝ t✝ = ∑ b ∈ Finset.range ((i_b h).n ((i_b h).am (10 - v✝))), Numerics.sm_R x✝ v✝ a✝ b * (i_em h).prS d✝ ((i_b h).di u✝ t✝ (10 - v✝) b) -/ rfl
  Va := Numerics.sm_Va
  Va_ := by intros; rfl
  Vb := Numerics.sm_Vb
  Vb_ := by intros; /-> w✝ s✝ t✝ x✝ : ℕ  ⊢ Numerics.sm_Vb w✝ s✝ t✝ x✝ = if Numerics.sm_NX ≤ x✝ ∨ Numerics.sm_xm x✝ = 0 ∨ w✝ ≤ 5 then Numerics.sm_Va w✝ s✝ t✝ x✝ else Numerics.sm_Va (10 - w✝) s✝ t✝ x✝ -/ rfl
  VR := Numerics.sm_VR
  VR_ := by intros; /-> x✝ w✝ s✝ t✝ : ℕ  ⊢ Numerics.sm_VR x✝ w✝ s✝ t✝ = if t✝ ≤ s✝ then Numerics.sm_Vb w✝ s✝ t✝ x✝ else (i_p h).sg (Numerics.sm_xe x✝) * Numerics.sm_Vb (10 - Numerics.sm_xL x✝ - w✝) t✝ s✝ x✝ -/ rfl
  PR := Numerics.sm_PR
  PR_ := by intros; /-> x✝ a✝ b✝ : ℕ  ⊢ Numerics.sm_PR x✝ a✝ b✝ = ∑ s ∈ Finset.range ((i_b h).nsm ((i_b h).am ((i_b h).lab a✝))), (i_b h).C ((i_b h).am ((i_b h).lab a✝)) ((i_b h).idx a✝) s * ∑ t ∈ Finset.range ((i_b h).nsm ((i_b h).am ((i_b h).lab b✝))), (i_b h).C ((i_b h).am ((i_b h).lab b✝)) ((i_b h).idx b✝) t * Numerics.sm_VR x✝ (10 - (i_b h).lab b✝) s t -/ rfl
  RR := Numerics.sm_RR
  RR_ := by intros; /-> x✝ z✝ : ℕ  ⊢ Numerics.sm_RR x✝ z✝ = ∑ w ∈ Finset.range (11 - Numerics.sm_xL x✝), ∑ s ∈ Finset.range ((i_b h).n ((i_b h).am (Numerics.sm_xL x✝ + w))), ∑ t ∈ Finset.range ((i_b h).n ((i_b h).am (10 - w))), Numerics.sm_R x✝ w s t * Numerics.sm_VR z✝ w s t -/ rfl
  XX := Numerics.sm_XX
  XX_ := by intros; /-> x✝ z✝ : ℕ  ⊢ Numerics.sm_XX x✝ z✝ = ∑ w ∈ Finset.range (11 - Numerics.sm_xL x✝), ∑ b ∈ Finset.range ((i_h h).ne ((i_b h).am (Numerics.sm_xL x✝ + w))), ∑ j ∈ Finset.range ((i_b h).nc ((i_b h).am (10 - w))), Numerics.sm_X x✝ w b j * Numerics.sm_X z✝ w b j -/ rfl
  Om := Numerics.sm_Om
  Om_ := by intros; rfl
  Omnr := Numerics.sm_Omnr
  Omnc := Numerics.sm_Omnc
  Omlo := Numerics.sm_Omlo
  Omw := Numerics.sm_Omw
  Omdr := Numerics.sm_Omdr
  Omer := Numerics.sm_Omer
  OmT := Numerics.sm_OmT
  OmT_ := by intros; /-> r✝ c✝ : ℕ  ⊢ Numerics.sm_OmT r✝ c✝ = if c✝ < Numerics.sm_Omw r✝ then Numerics.sm_Om (Numerics.sm_Omdr r✝ 0) (Numerics.sm_Omdr r✝ 1) (Numerics.sm_Omdr r✝ 2) (Numerics.sm_Omlo r✝ + c✝) else 0 -/ rfl
  OmM := Numerics.sm_OmM
  OmM_ := by intros; /-> a0✝ a1✝ a2✝ b0✝ : ℕ  ⊢ Numerics.sm_OmM a0✝ a1✝ a2✝ b0✝ = let r := Numerics.sm_Omer a0✝ a1✝ a2✝; let c := b0✝ - Numerics.sm_Omlo r; if c < Numerics.sm_Omw r ∧ Numerics.sm_Omdr r 0 = a0✝ ∧ Numerics.sm_Omdr r 1 = a1✝ ∧ Numerics.sm_Omdr r 2 = a2✝ ∧ Numerics.sm_Omlo r + c = b0✝ then Numerics.sm_OmT r c else Numerics.sm_Om a0✝ a1✝ a2✝ b0✝ -/ rfl
  yrp := Numerics.sm_yrp
  yrc := Numerics.sm_yrc
  ysg := Numerics.sm_ysg
  ysr := Numerics.sm_ysr
  yI := Numerics.sm_yI
  yI_ := by intros; rfl
  yT := Numerics.sm_yT
  yT_ := by intros; /-> r✝ t✝ : ℕ  ⊢ Numerics.sm_yT r✝ t✝ = Numerics.sm_ysr r✝ * (↑(Numerics.sm_yI r✝ t✝) - 8388608) -/ rfl
  yu := Numerics.sm_yu
  yU := Numerics.sm_yU
  yU_ := by intros; /-> t✝ r✝ : ℕ  ⊢ Numerics.sm_yU t✝ r✝ = Numerics.sm_yT (Numerics.sm_yu + r✝) t✝ -/ rfl
  UO := Numerics.sm_UO
  UO_ := by intros; /-> L✝ e✝ p✝ t✝ : ℕ  ⊢ Numerics.sm_UO L✝ e✝ p✝ t✝ = let o := Numerics.sm_yo e✝ L✝ - Numerics.sm_yu; ∑ q ∈ Finset.range ((i_p h).nb L✝ e✝ + Numerics.sm_nx L✝ e✝), if Numerics.sm_yI (Numerics.sm_yo e✝ L✝ + q) t✝ = 8388608 then 0 else Numerics.sm_OmM L✝ e✝ p✝ q * Numerics.sm_yU t✝ (o + q) -/ rfl
  UOnr := Numerics.sm_UOnr
  UOnc := Numerics.sm_UOnc
  UOlo := Numerics.sm_UOlo
  UOw := Numerics.sm_UOw
  UOdr := Numerics.sm_UOdr
  UOer := Numerics.sm_UOer
  UOT := Numerics.sm_UOT
  UOT_ := by intros; /-> r✝ c✝ : ℕ  ⊢ Numerics.sm_UOT r✝ c✝ = if c✝ < Numerics.sm_UOw r✝ then Numerics.sm_UO (Numerics.sm_UOdr r✝ 0) (Numerics.sm_UOdr r✝ 1) (Numerics.sm_UOdr r✝ 2) (Numerics.sm_UOlo r✝ + c✝) else 0 -/ rfl
  UOM := Numerics.sm_UOM
  UOM_ := by intros; /-> a0✝ a1✝ a2✝ b0✝ : ℕ  ⊢ Numerics.sm_UOM a0✝ a1✝ a2✝ b0✝ = let r := Numerics.sm_UOer a0✝ a1✝ a2✝; let c := b0✝ - Numerics.sm_UOlo r; if c < Numerics.sm_UOw r ∧ Numerics.sm_UOdr r 0 = a0✝ ∧ Numerics.sm_UOdr r 1 = a1✝ ∧ Numerics.sm_UOdr r 2 = a2✝ ∧ Numerics.sm_UOlo r + c = b0✝ then Numerics.sm_UOT r c else Numerics.sm_UO a0✝ a1✝ a2✝ b0✝ -/ rfl
  dt := Numerics.sm_dt
  dt_ := by intros; /-> k✝ L✝ p✝ q✝ : ℕ  ⊢ Numerics.sm_dt k✝ L✝ p✝ q✝ = let a := Numerics.sm_yo k✝ L✝ + p✝; let b := Numerics.sm_yo k✝ L✝ + q✝; Numerics.sm_ysr a * Numerics.sm_ysr b * (↑(∑ t ∈ Finset.range (Numerics.sm_rk k✝ L✝), (Numerics.sm_yI a t * Numerics.sm_yI b t + 70368744177664)) - ↑(8388608 * ∑ t ∈ Finset.range (Numerics.sm_rk k✝ L✝), (Numerics.sm_yI a t + Numerics.sm_yI b t))) -/ rfl
  dtnr := Numerics.sm_dtnr
  dtnc := Numerics.sm_dtnc
  dtlo := Numerics.sm_dtlo
  dtw := Numerics.sm_dtw
  dtdr := Numerics.sm_dtdr
  dter := Numerics.sm_dter
  dtT := Numerics.sm_dtT
  dtT_ := by intros; /-> r✝ c✝ : ℕ  ⊢ Numerics.sm_dtT r✝ c✝ = if c✝ < Numerics.sm_dtw r✝ then Numerics.sm_dt (Numerics.sm_dtdr r✝ 0) (Numerics.sm_dtdr r✝ 1) (Numerics.sm_dtdr r✝ 2) (Numerics.sm_dtlo r✝ + c✝) else 0 -/ rfl
  dtM := Numerics.sm_dtM
  dtM_ := by intros; /-> a0✝ a1✝ a2✝ b0✝ : ℕ  ⊢ Numerics.sm_dtM a0✝ a1✝ a2✝ b0✝ = let r := Numerics.sm_dter a0✝ a1✝ a2✝; let c := b0✝ - Numerics.sm_dtlo r; if c < Numerics.sm_dtw r ∧ Numerics.sm_dtdr r 0 = a0✝ ∧ Numerics.sm_dtdr r 1 = a1✝ ∧ Numerics.sm_dtdr r 2 = a2✝ ∧ Numerics.sm_dtlo r + c = b0✝ then Numerics.sm_dtT r c else Numerics.sm_dt a0✝ a1✝ a2✝ b0✝ -/ rfl
  dS := Numerics.sm_dS
  dS_ := by intros; /-> k✝ l✝ p✝ q✝ : ℕ  ⊢ Numerics.sm_dS k✝ l✝ p✝ q✝ = Numerics.sm_dtM k✝ ((i_p h).aL l✝) (max p✝ q✝) (min p✝ q✝) -/ rfl
  Wg := Numerics.sm_Wg
  Wg_ := by intros; /-> e✝ a✝ b✝ c✝ d✝ : ℕ  ⊢ Numerics.sm_Wg e✝ a✝ b✝ c✝ d✝ = if (i_p h).lb a✝ b✝ = (i_p h).lb c✝ d✝ ∧ (i_p h).pos a✝ b✝ < (i_p h).nb ((i_p h).aL ((i_p h).lb a✝ b✝)) e✝ ∧ (i_p h).pos c✝ d✝ < (i_p h).nb ((i_p h).aL ((i_p h).lb a✝ b✝)) e✝ then Numerics.sm_dS e✝ ((i_p h).lb a✝ b✝) ((i_p h).pos a✝ b✝) ((i_p h).pos c✝ d✝) else 0 -/ rfl
  YG := Numerics.sm_YG
  YG_ := by intros; /-> k✝ a✝ b✝ c✝ d✝ : ℕ  ⊢ Numerics.sm_YG k✝ a✝ b✝ c✝ d✝ = if (i_p h).lg a✝ b✝ = (i_p h).lg c✝ d✝ then Numerics.sm_dS k✝ ((i_p h).lg a✝ b✝) ((i_p h).gpos a✝ b✝) ((i_p h).gpos c✝ d✝) else 0 -/ rfl
  YQ := Numerics.sm_YQ
  YQ_ := by intros; /-> a✝ b✝ c✝ d✝ : ℕ  ⊢ Numerics.sm_YQ a✝ b✝ c✝ d✝ = if (i_p h).lb a✝ b✝ = (i_p h).lb c✝ d✝ then Numerics.sm_dS 4 ((i_p h).lb a✝ b✝) ((i_p h).pos a✝ b✝) ((i_p h).pos c✝ d✝) else 0 -/ rfl
  YR := Numerics.sm_YR
  YP := Numerics.sm_YP
  yz := Numerics.sm_yz
  mN := Numerics.sm_mN
  mT := Numerics.sm_mT
  dl := Numerics.sm_dl
  dl_ := by intros; /-> a✝ b✝ : ℕ  ⊢ Numerics.sm_dl a✝ b✝ = ↑(if a✝ = b✝ then 1 else 0) -/ rfl
  Z := Numerics.sm_Z
  Z_ := by intros; /-> a✝ b✝ c✝ d✝ : ℕ  ⊢ Numerics.sm_Z a✝ b✝ c✝ d✝ = ∑ e ∈ Finset.range 2, (Numerics.sm_Wg e a✝ b✝ c✝ d✝ + (i_p h).sg e * Numerics.sm_Wg e a✝ b✝ d✝ c✝) - Numerics.sm_YG 2 c✝ a✝ b✝ d✝ + Numerics.sm_YG 3 c✝ a✝ b✝ d✝ + 2 * Numerics.sm_YG 3 d✝ a✝ b✝ c✝ - Numerics.sm_YQ a✝ b✝ c✝ d✝ + if b✝ = d✝ then Numerics.sm_YR a✝ c✝ - Numerics.sm_YP a✝ c✝ - Numerics.sm_mN * Numerics.sm_dl a✝ c✝ else 0 -/ rfl
  trP := Numerics.sm_trP
  trP_ := by intros; /-> ⊢ Numerics.sm_trP = ∑ a ∈ Finset.range (i_b h).NM, Numerics.sm_YP a a -/ rfl
  Bf := Numerics.sm_Bf
  Bf_ := by intros; /-> a✝ c✝ : ℕ  ⊢ Numerics.sm_Bf a✝ c✝ = if (i_b h).lab a✝ = (i_b h).lab c✝ then (i_h h).Bz ((i_b h).am ((i_b h).lab a✝)) ((i_b h).idx a✝) ((i_b h).idx c✝) else 0 -/ rfl
  Yz := Numerics.sm_Yz
  Yz_ := by intros; /-> a✝ c✝ : ℕ  ⊢ Numerics.sm_Yz a✝ c✝ = ∑ t ∈ Finset.range (Numerics.sm_rk 2 ((i_p h).aL ((i_p h).lg a✝ c✝))), Numerics.sm_yz ((i_p h).lg a✝ c✝) t * Numerics.sm_yT (Numerics.sm_yo 2 ((i_p h).aL ((i_p h).lg a✝ c✝)) + (i_p h).gpos a✝ c✝) t -/ rfl
  orb := Numerics.sm_orb
  f0 := h.2.2.2.2.2.2.2.2.2.2.2.2.2.2.2.2.2.2.2.2.2.2.2.2.2.2.2.2.2.2.2.2.2.2.2.2.2.2.2.2.2.2.2.2.2.2.2.2.2.2.2.2.2.2.2.2.2.2.2.1
  f1 := h.2.2.2.2.2.2.2.2.2.2.2.2.2.2.2.2.2.2.2.2.2.2.2.2.2.2.2.2.2.2.2.2.2.2.2.2.2.2.2.2.2.2.2.2.2.2.2.2.2.2.2.2.2.2.2.2.2.2.2.2.1
  f2 := h.2.2.2.2.2.2.2.2.2.2.2.2.2.2.2.2.2.2.2.2.2.2.2.2.2.2.2.2.2.2.2.2.2.2.2.2.2.2.2.2.2.2.2.2.2.2.2.2.2.2.2.2.2.2.2.2.2.2.2.2.2.1
  f3 := h.2.2.2.2.2.2.2.2.2.2.2.2.2.2.2.2.2.2.2.2.2.2.2.2.2.2.2.2.2.2.2.2.2.2.2.2.2.2.2.2.2.2.2.2.2.2.2.2.2.2.2.2.2.2.2.2.2.2.2.2.2.2.1
  f4 := h.2.2.2.2.2.2.2.2.2.2.2.2.2.2.2.2.2.2.2.2.2.2.2.2.2.2.2.2.2.2.2.2.2.2.2.2.2.2.2.2.2.2.2.2.2.2.2.2.2.2.2.2.2.2.2.2.2.2.2.2.2.2.2.1
  f5 := h.2.2.2.2.2.2.2.2.2.2.2.2.2.2.2.2.2.2.2.2.2.2.2.2.2.2.2.2.2.2.2.2.2.2.2.2.2.2.2.2.2.2.2.2.2.2.2.2.2.2.2.2.2.2.2.2.2.2.2.2.2.2.2.2.1
  f6 := h.2.2.2.2.2.2.2.2.2.2.2.2.2.2.2.2.2.2.2.2.2.2.2.2.2.2.2.2.2.2.2.2.2.2.2.2.2.2.2.2.2.2.2.2.2.2.2.2.2.2.2.2.2.2.2.2.2.2.2.2.2.2.2.2.2.1
  f7 := h.2.2.2.2.2.2.2.2.2.2.2.2.2.2.2.2.2.2.2.2.2.2.2.2.2.2.2.2.2.2.2.2.2.2.2.2.2.2.2.2.2.2.2.2.2.2.2.2.2.2.2.2.2.2.2.2.2.2.2.2.2.2.2.2.2.2.1
  f8 := h.2.2.2.2.2.2.2.2.2.2.2.2.2.2.2.2.2.2.2.2.2.2.2.2.2.2.2.2.2.2.2.2.2.2.2.2.2.2.2.2.2.2.2.2.2.2.2.2.2.2.2.2.2.2.2.2.2.2.2.2.2.2.2.2.2.2.2.1
  f9 := h.2.2.2.2.2.2.2.2.2.2.2.2.2.2.2.2.2.2.2.2.2.2.2.2.2.2.2.2.2.2.2.2.2.2.2.2.2.2.2.2.2.2.2.2.2.2.2.2.2.2.2.2.2.2.2.2.2.2.2.2.2.2.2.2.2.2.2.2.1
  f10 := h.2.2.2.2.2.2.2.2.2.2.2.2.2.2.2.2.2.2.2.2.2.2.2.2.2.2.2.2.2.2.2.2.2.2.2.2.2.2.2.2.2.2.2.2.2.2.2.2.2.2.2.2.2.2.2.2.2.2.2.2.2.2.2.2.2.2.2.2.2.1
  f11 := h.2.2.2.2.2.2.2.2.2.2.2.2.2.2.2.2.2.2.2.2.2.2.2.2.2.2.2.2.2.2.2.2.2.2.2.2.2.2.2.2.2.2.2.2.2.2.2.2.2.2.2.2.2.2.2.2.2.2.2.2.2.2.2.2.2.2.2.2.2.2.1
  f12 := h.2.2.2.2.2.2.2.2.2.2.2.2.2.2.2.2.2.2.2.2.2.2.2.2.2.2.2.2.2.2.2.2.2.2.2.2.2.2.2.2.2.2.2.2.2.2.2.2.2.2.2.2.2.2.2.2.2.2.2.2.2.2.2.2.2.2.2.2.2.2.2.1
  f13 := h.2.2.2.2.2.2.2.2.2.2.2.2.2.2.2.2.2.2.2.2.2.2.2.2.2.2.2.2.2.2.2.2.2.2.2.2.2.2.2.2.2.2.2.2.2.2.2.2.2.2.2.2.2.2.2.2.2.2.2.2.2.2.2.2.2.2.2.2.2.2.2.2.1
  f14 := h.2.2.2.2.2.2.2.2.2.2.2.2.2.2.2.2.2.2.2.2.2.2.2.2.2.2.2.2.2.2.2.2.2.2.2.2.2.2.2.2.2.2.2.2.2.2.2.2.2.2.2.2.2.2.2.2.2.2.2.2.2.2.2.2.2.2.2.2.2.2.2.2.2.1
lemma lastf (h : Facts) : ((((1.092 : ℝ) * ((9.3745 : ℝ) - (8 : ℝ))) < ((Numerics.«sp_low») - (Numerics.«c_top»))) ∧ ((((Numerics.«c_top») - (Numerics.«sm_low»)) < ((1.092 : ℝ) * ((11.3371 : ℝ) - (8 : ℝ)))) ∧ (((Numerics.«sp_neg») = (0 : ℕ)) ∧ (((Numerics.«sm_neg») ≠ (0 : ℕ)) ∧ (((Numerics.«o0_mm») = (0 : ℕ)) ∧ (((Numerics.«o0_ng») = (21 : ℕ)) ∧ (((Numerics.«o1_mm») = (1 : ℕ)) ∧ (((Numerics.«o1_ng») = (15 : ℕ)) ∧ (((Numerics.«o2_mm») = (2 : ℕ)) ∧ (((Numerics.«o2_ng») = (10 : ℕ)) ∧ (((Numerics.«o3_mm») = (3 : ℕ)) ∧ (((Numerics.«o3_ng») = (6 : ℕ)) ∧ (((Numerics.«o4_mm») = (4 : ℕ)) ∧ (((Numerics.«o4_ng») = (3 : ℕ)) ∧ (((Numerics.«o5_mm») = (5 : ℕ)) ∧ ((Numerics.«o5_ng») = (1 : ℕ))))))))))))))))) := …  -- left out, as it's much like another proof
end
section
theorem main : Facts → Claim (9.3745) ∧ ¬Claim (11.3371) := by
  intro h
  --> h : Facts
  obtain ⟨a, b, sp, sm, r⟩ := lastf h
  --> a : 1.092 * (9.3745 - 8) < Numerics.sp_low - Numerics.c_top
  --> b : Numerics.c_top - Numerics.sm_low < 1.092 * (11.3371 - 8);  sp : Numerics.sp_neg = 0
  --> sm : Numerics.sm_neg ≠ 0
  --> r : Numerics.o0_mm = 0 ∧ Numerics.o0_ng = 21 ∧ Numerics.o1_mm = 1 ∧ Numerics.o1_ng = 15 ∧ Numerics.o2_mm = 2 ∧ Numerics.o2_ng = 10 ∧ Numerics.o3_mm = 3 ∧ Numerics.o3_ng = 6 ∧ Numerics.o4_mm = 4 ∧ Numerics.o4_ng = 3 ∧ Numerics.o5_mm = 5 ∧ Numerics.o5_ng = 1
  let O (m : ℕ) := if m = 0 then i_o0 h else if m = 1 then i_o1 h else if m = 2 then i_o2 h else if m = 3 then i_o3 h else if m = 4 then i_o4 h else i_o5 h
  have k : ∀ m < 6, (O m).mm = m ∧ (O m).ng = (6-m)*(7-m)/2 := by
    obtain ⟨a0, b0, a1, b1, a2, b2, a3, b3, a4, b4, a5, b5⟩ := r
    --> a0 : Numerics.o0_mm = 0;  b0 : Numerics.o0_ng = 21;  a1 : Numerics.o1_mm = 1
    --> b1 : Numerics.o1_ng = 15;  a2 : Numerics.o2_mm = 2;  b2 : Numerics.o2_ng = 10
    --> a3 : Numerics.o3_mm = 3;  b3 : Numerics.o3_ng = 6;  a4 : Numerics.o4_mm = 4;  b4 : Numerics.o4_ng = 3
    --> a5 : Numerics.o5_mm = 5;  b5 : Numerics.o5_ng = 1
    intro m hm; interval_cases m
    --> m : ℕ;  hm : 0 < 6  ⊢ (O 0).mm = 0 ∧ (O 0).ng = (6 - 0) * (7 - 0) / 2
    exacts [⟨a0, b0⟩, ⟨a1, b1⟩, ⟨a2, b2⟩, ⟨a3, b3⟩, ⟨a4, b4⟩, ⟨a5, b5⟩]
  have hm : ∀ u < 11, (O ((i_b h).am u)).mm = (i_b h).am u := fun u hu => (k _ ((i_b h).am6 hu)).1
  have hn : ∑ u ∈ Finset.range 11, (O ((i_b h).am u)).ng = 91 := by
    rw [Finset.sum_congr rfl fun u hu => (k _ ((i_b h).am6 (Finset.mem_range.1 hu))).2]; simp only [(i_b h).am_]; /-> ⊢ ∑ x ∈ Finset.range 11, (6 - (x - 5 + (5 - x))) * (7 - (x - 5 + (5 - x))) / 2 = 91 -/ decide
  refine finish (i_c h).upper (a := (i_sp h).low) (b := (i_sm h).low) (fun ψ s => ?_) (fun ψ s => ?_) a b
  --> ψ : (Fin 8 → Space) → ℝ;  s : Mol.IsState ψ
  --> ⊢ (i_sp h).low ≤ Mol.energy ψ - nuclearRepulsion nuclei + 2.1 * 0.52 * (Av ψ - 8)
  · rw [← ((i_sp h).ss_.trans (if_pos sp))]; /-> ⊢ (i_sp h).low ≤ Mol.energy ψ - nuclearRepulsion nuclei + 2.1 * (i_sp h).ss * (Av ψ - 8) -/ exact (i_sp h).lower _ hm hn s
  --> ψ : (Fin 8 → Space) → ℝ;  s : Mol.IsState ψ
  --> ⊢ (i_sm h).low ≤ Mol.energy ψ - nuclearRepulsion nuclei + 2.1 * -0.52 * (Av ψ - 8)
  · rw [← ((i_sm h).ss_.trans (if_neg sm))]; /-> ⊢ (i_sm h).low ≤ Mol.energy ψ - nuclearRepulsion nuclei + 2.1 * (i_sm h).ss * (Av ψ - 8) -/ exact (i_sm h).lower _ hm hn s
end
```
